# CHB₂⁻ with one positive muon moving: bounds proved in Lean

## Problem

I want rigorous lower and upper bounds on the lowest energy, in hartree, of the following system. Start from the cluster CHB₂⁻, and replace its hydrogen nucleus by one positive muon, treated quantum mechanically like the 18 electrons and free to go anywhere. The other nuclei stay fixed. The lowest energy is the infimum of the spectrum, whether or not the particles stay together. The Hamiltonian is the nonrelativistic Coulomb one for point charges, with no other interaction. Energies include the repulsion of the fixed nuclei. The Lean file below gives their positions in bohr, and the masses in electron masses. Any total spin is allowed: the file shares identical particles evenly among their spin projections, which loses no energy level.

## Result

The exact value is between -93.001 and -88.0073. The bounds differ by 5.4% of the size of the lower one.

## The claim in Lean 4

```lean
import Mathlib

open MeasureTheory

abbrev Space := EuclideanSpace ℝ (Fin 3)

/-- `N` quantum particles: their masses, their potential energy, and a condition on their wave function. -/
structure Particles (N : ℕ) where
  mass : Fin N → ℝ
  potential : (Fin N → Space) → ℝ
  Allowed : ((Fin N → Space) → ℝ) → Prop

def Particles.IsState {N : ℕ} (S : Particles N) (ψ : (Fin N → Space) → ℝ) : Prop :=
  ContDiff ℝ (⊤ : ℕ∞) ψ ∧ HasCompactSupport ψ ∧ S.Allowed ψ ∧ ∫ x, ψ x ^ 2 = 1

noncomputable def kinetic {N : ℕ} (mass : Fin N → ℝ) (ψ : (Fin N → Space) → ℝ)
    (x : Fin N → Space) : ℝ :=
  ∑ i, ∑ k, fderiv ℝ ψ x (Pi.single i (EuclideanSpace.single k 1)) ^ 2 / (2 * mass i)

noncomputable def Particles.energy {N : ℕ} (S : Particles N) (ψ : (Fin N → Space) → ℝ) : ℝ :=
  ∫ x, (kinetic S.mass ψ x + S.potential x * ψ x ^ 2)

noncomputable def Particles.groundEnergy {N : ℕ} (S : Particles N) : ℝ :=
  sInf (S.energy '' {ψ | S.IsState ψ})

/-- The Pauli principle for electrons, of which the first `up` have spin up and the rest spin down. -/
def Pauli {N : ℕ} (up : ℕ) (ψ : (Fin N → Space) → ℝ) : Prop :=
  ∀ i j : Fin N, i ≠ j → (i.val < up ↔ j.val < up) → ∀ x, ψ (x ∘ Equiv.swap i j) = -ψ x

/-- The Coulomb energy of electrons at `x`, among nuclei given as (charge, position). -/
noncomputable def coulomb {N : ℕ} (nuclei : List (ℝ × Space)) (x : Fin N → Space) : ℝ :=
  ∑ i, ((∑ j ∈ Finset.Iio i, 1 / ‖x i - x j‖) - (nuclei.map fun n => n.1 / ‖x i - n.2‖).sum)

/-- The Coulomb repulsion of the nuclei, with each pair counted once. -/
noncomputable def nuclearRepulsion : List (ℝ × Space) → ℝ
  | [] => 0
  | n :: rest => (rest.map fun m => n.1 * m.1 / ‖n.2 - m.2‖).sum + nuclearRepulsion rest

/-- `N` electrons, `up` of them with spin up, among fixed nuclei. -/
noncomputable def molecule (N up : ℕ) (nuclei : List (ℝ × Space)) : Particles N where
  mass _ := 1
  potential x := coulomb nuclei x + nuclearRepulsion nuclei
  Allowed := Pauli up

/-- The same particles, with a further condition on their wave function. -/
def Particles.restrict {N : ℕ} (S : Particles N) (P : ((Fin N → Space) → ℝ) → Prop) : Particles N :=
  { S with Allowed := fun ψ => S.Allowed ψ ∧ P ψ }

/-- The same particles, with `V` added to their potential energy. -/
def Particles.perturb {N : ℕ} (S : Particles N) (V : (Fin N → Space) → ℝ) : Particles N :=
  { S with potential := fun x => S.potential x + V x }

/-- The energy levels, by the min-max principle. They are counted from 0, with multiplicity. -/
noncomputable def Particles.level {N : ℕ} (S : Particles N) (k : ℕ) : ℝ :=
  sInf {E | ∃ ψ : Fin (k + 1) → (Fin N → Space) → ℝ, ∀ c : Fin (k + 1) → ℝ, ∑ a, c a ^ 2 = 1 →
    S.IsState (∑ a, c a • ψ a) ∧ S.energy (∑ a, c a • ψ a) ≤ E}

noncomputable def mean {N : ℕ} (f ψ : (Fin N → Space) → ℝ) : ℝ :=
  ∫ x, f x * ψ x ^ 2

/-- The value of `A` in the ground state, or its least value if there are several: the lower limit of
`A ψ` as the energy of `ψ` tends to the lowest. -/
noncomputable def Particles.groundValue {N : ℕ} (S : Particles N) (A : ((Fin N → Space) → ℝ) → ℝ) : ℝ :=
  sSup {a | ∃ ε > 0, ∀ ψ, S.IsState ψ → S.energy ψ ≤ S.groundEnergy + ε → a ≤ A ψ}

/-- Moving point charges, among any fixed nuclei. Particles with the same label are identical and have
the same spin projection. They are bosons if that label is in `bosons`, and otherwise fermions. -/
noncomputable def moving (N : ℕ) (mass charge : Fin N → ℝ) (label : Fin N → ℕ) (bosons : List ℕ)
    (fixed : List (ℝ × Space)) : Particles N where
  mass := mass
  potential x := (∑ i, ((∑ j ∈ Finset.Iio i, charge i * charge j / ‖x i - x j‖) +
    (fixed.map fun n => charge i * n.1 / ‖x i - n.2‖).sum)) + nuclearRepulsion fixed
  Allowed ψ := ∀ i j, i ≠ j → label i = label j →
    ∀ x, ψ (x ∘ Equiv.swap i j) = if label i ∈ bosons then ψ x else -ψ x

noncomputable def nuclei : List (ℝ × Space) :=
  [(5, !₂[0, 0, -2.963]), (6, !₂[0, 0, -0.228]), (5, !₂[0, 0, 2.323])]

noncomputable def particles : Particles 19 :=
  moving 19
    (mass := ![1, 1, 1, 1, 1, 1, 1, 1, 1, 1, 1, 1, 1, 1, 1, 1, 1, 1, 206.768283])
    (charge := ![-1, -1, -1, -1, -1, -1, -1, -1, -1, -1, -1, -1, -1, -1, -1, -1, -1, -1, 1])
    (label := ![0, 0, 0, 0, 0, 0, 0, 0, 0, 1, 1, 1, 1, 1, 1, 1, 1, 1, 2])
    (bosons := []) (fixed := nuclei)

noncomputable def quantity : ℝ :=
  particles.groundEnergy

def Claim (bound : ℝ) : Prop :=
  bound ≤ quantity
```

## Numerical facts

These assertions were checked in ball arithmetic. The proof assumes them, as the proposition `Facts` about exact real numbers, with their definitions in the namespace `Numerics`. A body of `...` stands for an array in the certificate.

```python
# Left out here: 33 repetitive lines, which define qm_gauss_coefficient, qm_boys_down, qm_hermite_coulomb, qm_expansion, qm_product, dfac, binom.

def tri(a: Real, A: Real, i: Nat, b: Real, B: Real, j: Nat, c: Real, C: Real) -> Real:
    p = a + b + c
    P = (a * A + b * B + c * C) / p
    u = P - A
    v = P - B
    h = 1 / (2 * p)
    return exp(-(a * u ** 2 + b * v ** 2 + c * (P - C) ** 2)) * sqrt(pi / p) * sum(u ** (i - s) * binom(i, s) * sum(
        0 if (s + t) % 2 == 1 else v ** (j - t) * binom(j, t) * (dfac(s + t) * h ** ((s + t) // 2)) for t in range(j + 1)) for s in range(i + 1))
def trid(a: Real, A: Real, i: Nat, b: Real, B: Real, j: Nat, c: Real, C: Real) -> Real:
    return real(i) * j * tri(a, A, i - 1, b, B, j - 1, c, C) - real(i) * (2 * b) * tri(a, A, i - 1, b, B, j + 1, c, C) - 2 * a * j * tri(a, A, i + 1, b, B, j - 1, c, C) + 4 * a * b * tri(a, A, i + 1, b, B, j + 1, c, C)
def nucZ(a: Nat) -> Real:
    return real(6) if a==1 else real(5)
@table(3)
def nucP(a: Nat) -> Real:
    return -2.963 if a==0 else -0.228 if a==1 else 2.323
def cls2(c: Nat, d: Nat) -> Nat:
    return (c+d)%2+2*((c//2+d//2)%2)
def u_nT() -> Nat: ...
def u_nZ() -> Nat: ...
def u_n() -> Nat: ...
def u_M() -> Nat: ...
def u_ti(i0_: Nat) -> Nat: ...
def u_zi(i0_: Nat) -> Nat: ...
def u_x(i0_: Nat) -> Nat: ...
def u_y(i0_: Nat) -> Nat: ...
def u_z(i0_: Nat) -> Nat: ...
def u_off(i0_: Nat) -> Nat: ...
def u_len(i0_: Nat) -> Nat: ...
def u_ocl(i0_: Nat) -> Nat: ...
def u_ta0(i0_: Nat) -> Real: ...
def u_za0(i0_: Nat) -> Real: ...
def u_zc(i0_: Nat) -> Real: ...
def u_C0(i0_: Nat, i1_: Nat) -> Real: ...
@table(u_nT())
def u_ta(t: Nat) -> Real:
    return max(u_ta0(t),0.000001)
@table(u_nZ())
def u_za(t: Nat) -> Real:
    return max(u_za0(t),0.000001)
@table(u_n())
def u_cl(m: Nat) -> Nat:
    return u_ti(u_x(m))%2+2*(u_ti(u_y(m))%2)
@table(u_nT(),u_nT())
def u_Sx(s: Nat, t: Nat) -> Real:
    return tri(u_ta(s),0,u_ti(s),u_ta(t),0,u_ti(t),0,0)
@table(u_nZ(),u_nZ())
def u_Sz(s: Nat, t: Nat) -> Real:
    return tri(u_za(s),u_zc(s),u_zi(s),u_za(t),u_zc(t),u_zi(t),0,0)
@table(u_n(),u_n())
def u_S(m: Nat, n: Nat) -> Real:
    return u_Sx(u_x(m),u_x(n))*u_Sx(u_y(m),u_y(n))*u_Sz(u_z(m),u_z(n))
@table(u_M(),u_n())
def u_SC(i: Nat, m: Nat) -> Real:
    return sum(u_S(m,n)*u_C0(i,n) for n in range(u_n()))
@table(u_M(),u_M())
def u_GW(i: Nat, j: Nat) -> Real:
    return sum(u_C0(j,m)*u_SC(i,m) for m in range(u_n()))-sum(u_GW(k,j)*u_GW(k,i)/u_GW(k,k) for k in range(i))
@table(u_M(),u_M())
def u_GQ(k: Nat, i: Nat) -> Real:
    return u_GW(k,i)/sqrt(u_GW(k,k))
@table(u_M(),u_n())
def u_C(i: Nat, m: Nat) -> Real:
    return (u_C0(i,m)-sum(u_GQ(k,i)*u_C(k,m) for k in range(i)))/sqrt(u_GW(i,i))
def u_nsz() -> Nat: ...
def u_sz1(i0_: Nat) -> Nat: ...
def u_sz2(i0_: Nat) -> Nat: ...
def u_hxt(i0_: Nat) -> Nat: ...
def u_hzs(i0_: Nat) -> Nat: ...
def u_hzt(i0_: Nat) -> Nat: ...
def u_nH() -> Nat: ...
def u_hx(i0_: Nat) -> Nat: ...
def u_hy(i0_: Nat) -> Nat: ...
def u_hz(i0_: Nat) -> Nat: ...
def u_hcl(i0_: Nat) -> Nat: ...
def u_ho(i0_: Nat) -> Nat: ...
def u_hn(i0_: Nat) -> Nat: ...
def u_hmax() -> Nat: ...
def u_npp() -> Nat: ...
def u_pp1(i0_: Nat) -> Nat: ...
def u_pp2(i0_: Nat) -> Nat: ...
def u_pid(i0_: Nat, i1_: Nat) -> Nat: ...
def u_so(i0_: Nat) -> Nat: ...
def u_sd(i0_: Nat) -> Nat: ...
def u_nj() -> Nat: ...
def u_j1(i0_: Nat) -> Nat: ...
def u_j2(i0_: Nat) -> Nat: ...
def u_jid(i0_: Nat, i1_: Nat) -> Nat: ...
def u_jo(i0_: Nat) -> Nat: ...
def u_jn(i0_: Nat) -> Nat: ...
def u_jmax() -> Nat: ...
@table(u_nsz())
def u_zp(s: Nat) -> Real:
    return u_za(u_sz1(s))+u_za(u_sz2(s))
@table(u_nsz())
def u_zm(s: Nat) -> Real:
    return u_za(u_sz1(s))*u_zc(u_sz1(s))+u_za(u_sz2(s))*u_zc(u_sz2(s))
@table(u_nsz())
def u_zP(s: Nat) -> Real:
    return u_zm(s)/u_zp(s)
@table(u_nsz(),u_nsz())
def u_W(s: Nat, r: Nat) -> Real:
    return u_zp(s)*u_zp(r)/(u_zp(s)+u_zp(r))
@table(u_nsz(),u_nsz())
def u_X(s: Nat, r: Nat) -> Real:
    return u_W(s,r)*(u_zP(s)-u_zP(r))**2
@table(u_nsz(),u_nsz())
def u_top(s: Nat, r: Nat) -> Real:
    return boys(12,u_X(s,r))
@table(u_nsz(),u_nsz())
def u_ex(s: Nat, r: Nat) -> Real:
    return exp(-u_X(s,r))
@table(u_nsz(),u_nsz())
def u_V(s: Nat, r: Nat) -> Real:
    return 2*pi**2*sqrt(pi/(u_zp(s)+u_zp(r)))/(u_zp(s)*u_zp(r))
@table(13,13)
def u_g0(t: Nat, i: Nat) -> Real:
    return qm_gauss_coefficient(t,i,0)
def u_R1(s: Nat, r: Nat, n: Nat, t: Nat, u: Nat, v: Nat) -> Real:
    return u_V(s,r)*(-1)**n*sum(0 if u_g0(t,i)==0 else u_g0(t,i)*sum(0 if u_g0(u,j)==0 else u_g0(u,j)*sum(0 if 2*l<v else qm_gauss_coefficient(v,l,u_zP(s)-u_zP(r))*((-2*u_W(s,r))**(i+j+l)*qm_boys_down(i+j+l,12-(i+j+l),u_X(s,r),u_ex(s,r),u_top(s,r))) for l in range(v+1)) for j in range(u+1)) for i in range(t+1))
@table(u_nT(),u_nT(),8)
def u_Ex(s: Nat, r: Nat, t: Nat) -> Real:
    return qm_product(u_ta(s),0,u_ti(s),u_ta(r),0,u_ti(r),t)
@table(u_nZ(),u_nZ(),8)
def u_Ez(s: Nat, r: Nat, t: Nat) -> Real:
    return qm_product(u_za(s),u_zc(s),u_zi(s),u_za(r),u_zc(r),u_zi(r),t)
def u_src(i: Nat, t: Nat, u: Nat, v: Nat) -> Nat:
    return u_sd(u_so(i)+(t*7+u)*7+v)
@table(u_nj())
def u_jcl(j: Nat) -> Nat:
    return cls2(u_ocl(u_j1(j)),u_ocl(u_j2(j)))
def uv() -> Nat: ...
def uamp(i0_: Nat, i1_: Nat, i2_: Nat, i3_: Nat) -> Real: ...
def umu(i0_: Nat) -> Real: ...
@table(u_nT(),u_nT())
def uKx(s: Nat, t: Nat) -> Real:
    return trid(u_ta(s),0,u_ti(s),u_ta(t),0,u_ti(t),0,0)
@table(u_nZ(),u_nZ())
def uKz(s: Nat, t: Nat) -> Real:
    return trid(u_za(s),u_zc(s),u_zi(s),u_za(t),u_zc(t),u_zi(t),0,0)
@table(u_n(),u_n())
def uK0(m: Nat, n: Nat) -> Real:
    return uKx(u_x(m),u_x(n))*u_Sx(u_y(m),u_y(n))*u_Sz(u_z(m),u_z(n))+u_Sx(u_x(m),u_x(n))*uKx(u_y(m),u_y(n))*u_Sz(u_z(m),u_z(n))+u_Sx(u_x(m),u_x(n))*u_Sx(u_y(m),u_y(n))*uKz(u_z(m),u_z(n))
@table(u_n(),u_n())
def uN0(m: Nat, n: Nat) -> Real:
    a=u_za(u_z(m))
    b=u_za(u_z(n))
    A=u_zc(u_z(m))
    B=u_zc(u_z(n))
    return sum(nucZ(c)*(2*pi/(a+b)*sum(qm_product(a,0,u_ti(u_x(m)),b,0,u_ti(u_x(n)),t)*sum(qm_product(a,0,u_ti(u_y(m)),b,0,u_ti(u_y(n)),u)*sum(qm_product(a,A,u_zi(u_z(m)),b,B,u_zi(u_z(n)),v)*qm_hermite_coulomb(a+b,t,u,v,(a*0+b*0)/(a+b)-0,(a*0+b*0)/(a+b)-0,(a*A+b*B)/(a+b)-nucP(c)) for v in range(u_zi(u_z(m))+u_zi(u_z(n))+1)) for u in range(u_ti(u_y(m))+u_ti(u_y(n))+1)) for t in range(u_ti(u_x(m))+u_ti(u_x(n))+1))) for c in range(3))
@table(u_M(),u_n())
def uKh(q: Nat, m: Nat) -> Real:
    return sum(u_C(q,n)*uK0(m,n) for n in range(u_n()))
@table(u_M(),u_M())
def uK(p: Nat, q: Nat) -> Real:
    return sum(u_C(p,m)*uKh(q,m) for m in range(u_n()))
@table(u_M(),u_n())
def uNh(q: Nat, m: Nat) -> Real:
    return sum(u_C(q,n)*uN0(m,n) for n in range(u_n()))
@table(u_M(),u_M())
def uN(p: Nat, q: Nat) -> Real:
    return sum(u_C(p,m)*uNh(q,m) for m in range(u_n()))
umn = sum(umu(r)*umu(r) for r in range(u_M()))
def udl(p: Nat, q: Nat) -> Real:
    return real(1) if p==q else 0
def uU(a: Nat, i: Nat, b: Nat, j: Nat) -> Real:
    return uamp(a//2,i//2,b//2,j//2) if a%2==i%2 and b%2==j%2 else 0
@table(uv(),uv(),18,18)
def utt(a: Nat, b: Nat, i: Nat, j: Nat) -> Real:
    return uU(a,i,b,j)-uU(b,i,a,j)-uU(a,j,b,i)+uU(b,j,a,i)
@table(uv(),18,uv(),18)
def ut(a: Nat, i: Nat, b: Nat, j: Nat) -> Real:
    return utt(a,b,i,j)
def uX(a: Nat, i: Nat, c: Nat, k: Nat) -> Real:
    return sum(sum(ut(a,i,b,j)*ut(c,k,b,j) for j in range(18)) for b in range(uv()))
@table(uv(),uv())
def uDv(a: Nat, c: Nat) -> Real:
    return sum(uX(a,i,c,i) for i in range(18))/2
@table(18,18)
def uDo(i: Nat, k: Nat) -> Real:
    return sum(uX(a,i,a,k) for a in range(uv()))/2
unn = 1+sum(uDo(i,i) for i in range(18))/2
def uVV(a: Nat, b: Nat, c: Nat, f: Nat) -> Real:
    return sum(sum(utt(a,b,i,j)*utt(c,f,i,j) for j in range(i)) for i in range(18))
def uOO(i: Nat, j: Nat, k: Nat, l: Nat) -> Real:
    return sum(sum(ut(a,i,b,j)*ut(a,k,b,l) for b in range(uv())) for a in range(uv()))/2
def uVO(a: Nat, i: Nat, c: Nat, k: Nat) -> Real:
    return udl(i,k)*uDv(a,c)-uX(a,k,c,i)
def uG1(p: Nat, q: Nat) -> Real:
    return (udl(p,q)*unn-uDo(q,p) if q<18 else 0) if p<18 else 0 if q<18 else uDv(p-18,q-18)
def uG2(p: Nat, r: Nat, q: Nat, s: Nat) -> Real:
    return ((((udl(r,s)*udl(p,q)-udl(s,p)*udl(r,q))*unn-udl(r,s)*uDo(q,p)-udl(p,q)*uDo(s,r)+udl(s,p)*uDo(q,r)+udl(r,q)*uDo(s,p)+uOO(s,q,r,p) if s<18 else 0) if q<18 else 0 if s<18 else ut(q-18,p,s-18,r)) if r<18 else (0 if s<18 else uVO(r-18,p,s-18,q)) if q<18 else -uVO(r-18,p,q-18,s) if s<18 else 0) if p<18 else ((0 if s<18 else -uVO(p-18,r,s-18,q)) if q<18 else uVO(p-18,r,q-18,s) if s<18 else 0) if r<18 else (ut(p-18,q,r-18,s) if s<18 else 0) if q<18 else 0 if s<18 else uVV(p-18,r-18,q-18,s-18)
uone = sum(sum((uK(p//2,q//2)/2-uN(p//2,q//2) if p%2==q%2 else 0)*uG1(p,q) for q in range(18+uv())) for p in range(18+uv()))
def uEn() -> Real:
    @table(u_hmax(), u_nH())
    def u_Rt_(k: Nat, h: Nat) -> Real:
        g = u_ho(u_hcl(h)) + k
        return u_R1(u_hzs(u_hz(h)), u_hzs(u_hz(g)), u_hxt(u_hx(g)) + u_hxt(u_hy(g)) + u_hzt(u_hz(g)), u_hxt(u_hx(h)) + u_hxt(u_hx(g)), u_hxt(u_hy(h)) + u_hxt(u_hy(g)), u_hzt(u_hz(h)) + u_hzt(u_hz(g))) if k < u_hn(u_hcl(h)) else 0
    def u_R_(h: Nat, k: Nat) -> Real:
        return u_Rt_(k, h)
    @table(u_hmax(), u_npp())
    def u_T1t_(k: Nat, i: Nat) -> Real:
        m = u_pp1(i)
        n = u_pp2(i)
        return sum((u_Ex(u_x(m), u_x(n), t) * sum((u_Ex(u_y(m), u_y(n), u) * sum((u_Ez(u_z(m), u_z(n), v) * u_R_(u_src(i, t, u, v), k) for v in range(u_zi(u_z(m)) + u_zi(u_z(n)) + 1))) for u in range(u_ti(u_y(m)) + u_ti(u_y(n)) + 1))) for t in range(u_ti(u_x(m)) + u_ti(u_x(n)) + 1))) if k < u_hn(cls2(u_cl(m), u_cl(n))) else 0
    @table(u_hmax(), u_n(), u_M())
    def u_T2t_(k: Nat, m: Nat, q: Nat) -> Real:
        return sum((u_C(q, u_off(q) + t) * u_T1t_(k, u_pid(m, u_off(q) + t)) for t in range(u_len(q)))) if k < u_hn(cls2(u_cl(m), u_ocl(q))) and u_ocl(q) <= u_cl(m) else 0
    @table(u_hmax(), u_nj())
    def u_T3t_(k: Nat, j: Nat) -> Real:
        return sum((u_C(u_j1(j), u_off(u_j1(j)) + t) * u_T2t_(k, u_off(u_j1(j)) + t, u_j2(j)) for t in range(u_len(u_j1(j))))) if k < u_hn(u_jcl(j)) else 0
    def u_U0_(h: Nat, k: Nat) -> Real:
        return u_T3t_(h - u_ho(u_hcl(h)), u_jo(u_hcl(h)) + k) if k < u_jn(u_hcl(h)) else 0
    @table(u_jmax(), u_npp())
    def u_U1t_(k: Nat, i: Nat) -> Real:
        m = u_pp1(i)
        n = u_pp2(i)
        return sum((u_Ex(u_x(m), u_x(n), t) * sum((u_Ex(u_y(m), u_y(n), u) * sum((u_Ez(u_z(m), u_z(n), v) * u_U0_(u_src(i, t, u, v), k) for v in range(u_zi(u_z(m)) + u_zi(u_z(n)) + 1))) for u in range(u_ti(u_y(m)) + u_ti(u_y(n)) + 1))) for t in range(u_ti(u_x(m)) + u_ti(u_x(n)) + 1))) if k < u_jn(cls2(u_cl(m), u_cl(n))) else 0
    @table(u_jmax(), u_n(), u_M())
    def u_U2t_(k: Nat, m: Nat, q: Nat) -> Real:
        return sum((u_C(q, u_off(q) + t) * u_U1t_(k, u_pid(m, u_off(q) + t)) for t in range(u_len(q)))) if k < u_jn(cls2(u_cl(m), u_ocl(q))) and u_ocl(q) <= u_cl(m) else 0
    @table(u_jmax(), u_nj())
    def u_U3t_(k: Nat, j: Nat) -> Real:
        return sum((u_C(u_j1(j), u_off(u_j1(j)) + t) * u_U2t_(k, u_off(u_j1(j)) + t, u_j2(j)) for t in range(u_len(u_j1(j))))) if k < u_jn(u_jcl(j)) else 0
    def u_eri_(p: Nat, q: Nat, r: Nat, s: Nat) -> Real:
        return u_U3t_(u_jid(r, s) - u_jo(u_jcl(u_jid(r, s))), u_jid(p, q)) if u_jcl(u_jid(p, q)) == u_jcl(u_jid(r, s)) else 0
    @table(u_M(), u_M())
    def uJ_(p: Nat, q: Nat) -> Real:
        return sum((sum((umu(r) * u_eri_(p, q, r, s) * umu(s) for s in range(u_M()))) for r in range(u_M())))
    uem_ = sum((sum(((uJ_(p // 2, q // 2) if p % 2 == q % 2 else 0) * uG1(p, q) for q in range(18 + uv()))) for p in range(18 + uv())))
    def upq_(p: Nat, q: Nat) -> Real:
        return sum((sum((u_eri_(p // 2, q // 2, r // 2, s // 2) * uG2(p, r, q, s) * (real(1) if max(r, s) == max(p, q) else 2) if r % 2 == s % 2 and max(r, s) <= max(p, q) and (u_jcl(u_jid(p // 2, q // 2)) == u_jcl(u_jid(r // 2, s // 2))) else 0 for s in range(18 + uv()))) for r in range(18 + uv()))) if p % 2 == q % 2 else 0
    @table(18 + uv(), 18 + uv())
    def utw_(p: Nat, q: Nat) -> Real:
        return 0 if p < q else upq_(p, q) if p == q else 2 * upq_(p, q)
    utwo_ = sum((sum((utw_(p, q) for q in range(18 + uv()))) for p in range(18 + uv())))
    return (umn*((30/2.735+25/5.286+30/2.551)*unn+uone+utwo_/2)+unn*(sum(sum(umu(r)*uK(r,s)*umu(s) for s in range(u_M())) for r in range(u_M()))/(2*206.768283)+sum(sum(umu(r)*uN(r,s)*umu(s) for s in range(u_M())) for r in range(u_M())))-uem_)/(unn*umn)
uEnv = uEn()
# Left out here: 32 repetitive lines, which define qm_gauss_derivative, qm_overlap, qm_slopes, qm_triple, qm_cell, qm_below_gaussian, qm_below_shell, qm_below_soft, qm_below_power, qm_below_poles.

def ddv(p: Real, P: Real, q: Real, Q: Real, g: Real) -> Real:
    return pi / sqrt(p * q + g * (p + q)) * exp(-(p * q * g / (p * q + g * (p + q))) * (P - Q) ** 2)
def ddp(p: Real, q: Real, g: Real) -> Real:
    return p * q * g / (p * q + g * (p + q))
def ecg1(a: Real, A: Real, i: Nat, b: Real, B: Real, j: Nat, al: Real, be: Real, g: Real, C: Real) -> Real:
    P = (a * A + al * C) / (a + al)
    Q = (b * B + be * C) / (b + be)
    w = ddp(a + al, b + be, g)
    @table(j + 1)
    def F(s: Nat) -> Real:
        return (-1) ** s * qm_product(b, B, j, be, C, 0, s)
    return ddv(a + al, P, b + be, Q, g) * sum(qm_product(a, A, i, al, C, 0, t) * sum(F(s) * qm_gauss_derivative(t + s, w, P - Q) for s in range(j + 1)) for t in range(i + 1))
def dd0(p: Real, P: Real, t: Nat, q: Real, Q: Real, s: Nat) -> Real:
    return (-1) ** s * (sqrt(pi / (p + q)) * (qm_gauss_derivative(t + s, p * q / (p + q), P - Q) * exp(-(p * q / (p + q)) * (P - Q) ** 2)))
def dl0(p: Real, P: Real, t: Nat, b: Real, B: Real, j: Nat) -> Real:
    return sum(qm_product(b, B, j, 0, B, 0, s) * dd0(p, P, t, b, B, s) for s in range(j + 1))
def eint(g: Real, u: Real) -> Real:
    return sqrt(pi) / (2 * sqrt(g)) * erf(sqrt(g) * u)
def eint2(g: Real, u: Real) -> Real:
    return u * eint(g, u) + exp(-g * u ** 2) / (2 * g)
def boxbox(g: Real, a: Real, b: Real, c: Real, d: Real) -> Real:
    return (eint2(g, c - b) - eint2(g, d - b)) - (eint2(g, c - a) - eint2(g, d - a))
def boxov(a: Real, b: Real, c: Real, d: Real) -> Real:
    return max(min(b, d) - max(a, c), 0)
def dint(t: Nat, p: Real, u: Real) -> Real:
    return eint(p, u) if t == 0 else qm_gauss_derivative(t - 1, p, u) * exp(-p * u ** 2)
def boxline(a: Real, b: Real, q: Real, Q: Real, i: Nat, p: Real) -> Real:
    return sum(qm_product(q, Q, i, 0, Q, 0, t) * (dint(t, p, Q - a) - dint(t, p, Q - b)) for t in range(i + 1))
def lnn(i0_: Nat) -> Nat: ...
def mshn(i0_: Nat) -> Nat: ...
def msho(i0_: Nat) -> Nat: ...
def mdeg(i0_: Nat) -> Nat: ...
def lcf(i0_: Nat, i1_: Nat) -> Real: ...
def lex(i0_: Nat, i1_: Nat) -> Real: ...
def mshd(i0_: Nat) -> Real: ...
def rootk() -> Real: ...
def geps(i0_: Nat) -> Real: ...
def epsH() -> Real: ...
def czero() -> Real: ...
def msh(c: Nat, i: Nat, g: Real) -> Real:
    return g if i==0 else 0 if mshn(c)<i else mshd(msho(c)+i-1)
def bcon(c: Real, k: Nat) -> Real:
    return c if k==0 else 0
def bgau(c: Real, a: Real, n: Nat, r: Real, R: Real, k: Nat) -> Real:
    return bcon(c,k) if a==0 else qm_below_gaussian(c,a,n,r,R,k)
def blis(c: Real, L: Nat, n: Nat, r: Real, R: Real, k: Nat) -> Real:
    return sum(bgau(c*lcf(L,j),abs(lex(L,j)),n,r,R,k) for j in range(lnn(L)))
def bpro(c: Real, L: Nat, K: Nat, n: Nat, r: Real, R: Real, k: Nat) -> Real:
    return sum(sum(bgau(c*lcf(L,i)*lcf(K,j),abs(lex(L,i))+abs(lex(K,j)),n,r,R,k) for j in range(lnn(K))) for i in range(lnn(L)))
def lval(L: Nat, s: Real) -> Real:
    return sum(lcf(L,k)*exp(-abs(lex(L,k))*s) for k in range(lnn(L)))
def chkP(j: Nat, n: Nat, r: Real, R: Real, k: Nat) -> Real:
    return bpro(1,20+j,10+j,n,r,R,k)+bcon(-1,k)
assert all(all(0 <= chkP(j,mdeg(j),msh(j,ii,0),msh(j,ii+1,0),0)+sum(min(0,chkP(j,mdeg(j),msh(j,ii,0),msh(j,ii+1,0),kk+1)) for kk in range(mdeg(j))) for ii in range(mshn(j)+1)) for j in range(7))
assert all(all(0 <= blis(1,20+j,mdeg(7+j),msh(7+j,ii,0),msh(7+j,ii+1,0),0)+sum(min(0,blis(1,20+j,mdeg(7+j),msh(7+j,ii,0),msh(7+j,ii+1,0),kk+1)) for kk in range(mdeg(7+j))) for ii in range(mshn(7+j)+1)) for j in range(7))
def chkS(n: Nat, r: Real, R: Real, k: Nat) -> Real:
    return qm_below_poles(0,1,n,r,R,k)+blis(-1,0,n,r,R,k)+blis(-1,16,n,r,R,k)+bcon(czero(),k)
assert all(0 <= chkS(mdeg(14),msh(14,ii,0),msh(14,ii+1,0),0)+sum(min(0,chkS(mdeg(14),msh(14,ii,0),msh(14,ii+1,0),kk+1)) for kk in range(mdeg(14))) for ii in range(mshn(14)+1))
assert 0<epsH() and 0<rootk()
def chkV(a: Nat, n: Nat, r: Real, R: Real, k: Nat) -> Real:
    return qm_below_poles(epsH(),-nucZ(a),n,r,R,k)+blis(1,10+a,n,r,R,k)+blis(1,30+a,n,r,R,k)
assert all(all(0 <= chkV(a,mdeg(15+a),msh(15+a,ii,0),msh(15+a,ii+1,0),0)+sum(min(0,chkV(a,mdeg(15+a),msh(15+a,ii,0),msh(15+a,ii+1,0),kk+1)) for kk in range(mdeg(15+a))) for ii in range(mshn(15+a)+1)) for a in range(3))
def chkG(g: Nat, n: Nat, r: Real, R: Real, k: Nat) -> Real:
    return qm_below_power(-1,2,n,r,R,k)+bcon(geps(g),k)+sum(qm_below_gaussian(lcf(3+g,j)*sqrt(pi/lex(3+g,j))**3*exp(rootk()**2/(2*lex(3+g,j))),1/(2*lex(3+g,j)),n,r,R,k) for j in range(lnn(3+g)))
assert all(0<=geps(g) and all(0<=lcf(3+g,j) and 0<lex(3+g,j) for j in range(lnn(3+g))) and all(0 <= chkG(g,mdeg(18+g),msh(18+g,ii,rootk()),msh(18+g,ii+1,rootk()),0)+sum(min(0,chkG(g,mdeg(18+g),msh(18+g,ii,rootk()),msh(18+g,ii+1,rootk()),kk+1)) for kk in range(mdeg(18+g))) for ii in range(mshn(18+g)+1)) for g in range(2))
def o_nT() -> Nat: ...
def o_nZ() -> Nat: ...
def o_n() -> Nat: ...
def o_M() -> Nat: ...
def o_ti(i0_: Nat) -> Nat: ...
def o_zi(i0_: Nat) -> Nat: ...
def o_x(i0_: Nat) -> Nat: ...
def o_y(i0_: Nat) -> Nat: ...
def o_z(i0_: Nat) -> Nat: ...
def o_off(i0_: Nat) -> Nat: ...
def o_len(i0_: Nat) -> Nat: ...
def o_ocl(i0_: Nat) -> Nat: ...
def o_ta0(i0_: Nat) -> Real: ...
def o_za0(i0_: Nat) -> Real: ...
def o_zc(i0_: Nat) -> Real: ...
def o_C0(i0_: Nat, i1_: Nat) -> Real: ...
@table(o_nT())
def o_ta(t: Nat) -> Real:
    return max(o_ta0(t),0.000001)
@table(o_nZ())
def o_za(t: Nat) -> Real:
    return max(o_za0(t),0.000001)
@table(o_n())
def o_cl(m: Nat) -> Nat:
    return o_ti(o_x(m))%2+2*(o_ti(o_y(m))%2)
@table(o_nT(),o_nT())
def o_Sx(s: Nat, t: Nat) -> Real:
    return tri(o_ta(s),0,o_ti(s),o_ta(t),0,o_ti(t),0,0)
@table(o_nZ(),o_nZ())
def o_Sz(s: Nat, t: Nat) -> Real:
    return tri(o_za(s),o_zc(s),o_zi(s),o_za(t),o_zc(t),o_zi(t),0,0)
@table(o_n(),o_n())
def o_S(m: Nat, n: Nat) -> Real:
    return o_Sx(o_x(m),o_x(n))*o_Sx(o_y(m),o_y(n))*o_Sz(o_z(m),o_z(n))
@table(o_M(),o_n())
def o_SC(i: Nat, m: Nat) -> Real:
    return sum(o_S(m,n)*o_C0(i,n) for n in range(o_n()))
@table(o_M(),o_M())
def o_GW(i: Nat, j: Nat) -> Real:
    return sum(o_C0(j,m)*o_SC(i,m) for m in range(o_n()))-sum(o_GW(k,j)*o_GW(k,i)/o_GW(k,k) for k in range(i))
@table(o_M(),o_M())
def o_GQ(k: Nat, i: Nat) -> Real:
    return o_GW(k,i)/sqrt(o_GW(k,k))
@table(o_M(),o_n())
def o_C(i: Nat, m: Nat) -> Real:
    return (o_C0(i,m)-sum(o_GQ(k,i)*o_C(k,m) for k in range(i)))/sqrt(o_GW(i,i))
assert all(0<o_GW(i,i) for i in range(o_M()))
assert all(o_off(p)+o_len(p)<=o_n() and all(o_cl(m)==o_ocl(p) if o_off(p)<=m and m<o_off(p)+o_len(p) else o_C(p,m)==0 for m in range(o_n())) for p in range(o_M()))
def o_nsx() -> Nat: ...
def o_nsz() -> Nat: ...
def o_sx1(i0_: Nat) -> Nat: ...
def o_sx2(i0_: Nat) -> Nat: ...
def o_sz1(i0_: Nat) -> Nat: ...
def o_sz2(i0_: Nat) -> Nat: ...
def o_nhx() -> Nat: ...
def o_nhz() -> Nat: ...
def o_hxs(i0_: Nat) -> Nat: ...
def o_hxt(i0_: Nat) -> Nat: ...
def o_hzs(i0_: Nat) -> Nat: ...
def o_hzt(i0_: Nat) -> Nat: ...
def o_nH() -> Nat: ...
def o_hx(i0_: Nat) -> Nat: ...
def o_hy(i0_: Nat) -> Nat: ...
def o_hz(i0_: Nat) -> Nat: ...
def o_hcl(i0_: Nat) -> Nat: ...
def o_ho(i0_: Nat) -> Nat: ...
def o_hn(i0_: Nat) -> Nat: ...
def o_hmax() -> Nat: ...
def o_npp() -> Nat: ...
def o_pp1(i0_: Nat) -> Nat: ...
def o_pp2(i0_: Nat) -> Nat: ...
def o_pid(i0_: Nat, i1_: Nat) -> Nat: ...
def o_so(i0_: Nat) -> Nat: ...
def o_sd(i0_: Nat) -> Nat: ...
def o_nj() -> Nat: ...
def o_j1(i0_: Nat) -> Nat: ...
def o_j2(i0_: Nat) -> Nat: ...
def o_jid(i0_: Nat, i1_: Nat) -> Nat: ...
def o_jo(i0_: Nat) -> Nat: ...
def o_jn(i0_: Nat) -> Nat: ...
def o_jmax() -> Nat: ...
@table(o_nsx())
def o_xp(s: Nat) -> Real:
    return o_ta(o_sx1(s))+o_ta(o_sx2(s))
@table(o_nsz())
def o_zp(s: Nat) -> Real:
    return o_za(o_sz1(s))+o_za(o_sz2(s))
@table(o_nsz())
def o_zm(s: Nat) -> Real:
    return o_za(o_sz1(s))*o_zc(o_sz1(s))+o_za(o_sz2(s))*o_zc(o_sz2(s))
@table(o_nsz())
def o_zP(s: Nat) -> Real:
    return o_zm(s)/o_zp(s)
@table(o_nsx(),o_nsx(),lnn(26))
def o_Vx(s: Nat, r: Nat, k: Nat) -> Real:
    return ddv(o_xp(s),0,o_xp(r),0,abs(lex(26,k)))
@table(o_nsz(),o_nsz(),lnn(26))
def o_Vz(s: Nat, r: Nat, k: Nat) -> Real:
    return ddv(o_zp(s),o_zP(s),o_zp(r),o_zP(r),abs(lex(26,k)))
@table(o_nsx(),o_nsx(),lnn(26))
def o_Wx(s: Nat, r: Nat, k: Nat) -> Real:
    return ddp(o_xp(s),o_xp(r),abs(lex(26,k)))
@table(o_nsz(),o_nsz(),lnn(26))
def o_Wz(s: Nat, r: Nat, k: Nat) -> Real:
    return ddp(o_zp(s),o_zp(r),abs(lex(26,k)))
@table(o_nhx(),o_nhx(),lnn(26))
def o_Rx(i: Nat, j: Nat, k: Nat) -> Real:
    return o_Vx(o_hxs(i),o_hxs(j),k)*((-1)**o_hxt(j)*qm_gauss_derivative(o_hxt(i)+o_hxt(j),o_Wx(o_hxs(i),o_hxs(j),k),real(0)-0))
@table(o_nhz(),o_nhz(),lnn(26))
def o_Rz(i: Nat, j: Nat, k: Nat) -> Real:
    return lcf(26,k)*(o_Vz(o_hzs(i),o_hzs(j),k)*((-1)**o_hzt(j)*qm_gauss_derivative(o_hzt(i)+o_hzt(j),o_Wz(o_hzs(i),o_hzs(j),k),o_zP(o_hzs(i))-o_zP(o_hzs(j)))))
@table(o_hmax(),o_nH())
def o_Rt(k: Nat, h: Nat) -> Real:
    g=o_ho(o_hcl(h))+k
    return sum(o_Rx(o_hx(h),o_hx(g),l)*o_Rx(o_hy(h),o_hy(g),l)*o_Rz(o_hz(h),o_hz(g),l) for l in range(lnn(26))) if k<o_hn(o_hcl(h)) else 0
def o_R(h: Nat, k: Nat) -> Real:
    return o_Rt(k,h)
@table(o_nT(),o_nT(),8)
def o_Ex(s: Nat, r: Nat, t: Nat) -> Real:
    return qm_product(o_ta(s),0,o_ti(s),o_ta(r),0,o_ti(r),t)
@table(o_nZ(),o_nZ(),8)
def o_Ez(s: Nat, r: Nat, t: Nat) -> Real:
    return qm_product(o_za(s),o_zc(s),o_zi(s),o_za(r),o_zc(r),o_zi(r),t)
def o_src(i: Nat, t: Nat, u: Nat, v: Nat) -> Nat:
    return o_sd(o_so(i)+(t*7+u)*7+v)
@table(o_nj())
def o_jcl(j: Nat) -> Nat:
    return cls2(o_ocl(o_j1(j)),o_ocl(o_j2(j)))
@table(o_hmax(),o_npp())
def o_T1t(k: Nat, i: Nat) -> Real:
    m=o_pp1(i)
    n=o_pp2(i)
    return sum(o_Ex(o_x(m),o_x(n),t)*sum(o_Ex(o_y(m),o_y(n),u)*sum(o_Ez(o_z(m),o_z(n),v)*o_R(o_src(i,t,u,v),k) for v in range(o_zi(o_z(m))+o_zi(o_z(n))+1)) for u in range(o_ti(o_y(m))+o_ti(o_y(n))+1)) for t in range(o_ti(o_x(m))+o_ti(o_x(n))+1)) if k<o_hn(cls2(o_cl(m),o_cl(n))) else 0
@table(o_hmax(),o_n(),o_M())
def o_T2t(k: Nat, m: Nat, q: Nat) -> Real:
    return sum(o_C(q,o_off(q)+t)*o_T1t(k,o_pid(m,o_off(q)+t)) for t in range(o_len(q))) if k<o_hn(cls2(o_cl(m),o_ocl(q))) and o_ocl(q)<=o_cl(m) else 0
@table(o_hmax(),o_nj())
def o_T3t(k: Nat, j: Nat) -> Real:
    return sum(o_C(o_j1(j),o_off(o_j1(j))+t)*o_T2t(k,o_off(o_j1(j))+t,o_j2(j)) for t in range(o_len(o_j1(j)))) if k<o_hn(o_jcl(j)) else 0
def o_U0(h: Nat, k: Nat) -> Real:
    return o_T3t(h-o_ho(o_hcl(h)),o_jo(o_hcl(h))+k) if k<o_jn(o_hcl(h)) else 0
@table(o_jmax(),o_npp())
def o_U1t(k: Nat, i: Nat) -> Real:
    m=o_pp1(i)
    n=o_pp2(i)
    return sum(o_Ex(o_x(m),o_x(n),t)*sum(o_Ex(o_y(m),o_y(n),u)*sum(o_Ez(o_z(m),o_z(n),v)*o_U0(o_src(i,t,u,v),k) for v in range(o_zi(o_z(m))+o_zi(o_z(n))+1)) for u in range(o_ti(o_y(m))+o_ti(o_y(n))+1)) for t in range(o_ti(o_x(m))+o_ti(o_x(n))+1)) if k<o_jn(cls2(o_cl(m),o_cl(n))) else 0
@table(o_jmax(),o_n(),o_M())
def o_U2t(k: Nat, m: Nat, q: Nat) -> Real:
    return sum(o_C(q,o_off(q)+t)*o_U1t(k,o_pid(m,o_off(q)+t)) for t in range(o_len(q))) if k<o_jn(cls2(o_cl(m),o_ocl(q))) and o_ocl(q)<=o_cl(m) else 0
@table(o_jmax(),o_nj())
def o_U3t(k: Nat, j: Nat) -> Real:
    return sum(o_C(o_j1(j),o_off(o_j1(j))+t)*o_U2t(k,o_off(o_j1(j))+t,o_j2(j)) for t in range(o_len(o_j1(j)))) if k<o_jn(o_jcl(j)) else 0
def o_eri(p: Nat, q: Nat, r: Nat, s: Nat) -> Real:
    return o_U3t(o_jid(r,s)-o_jo(o_jcl(o_jid(r,s))),o_jid(p,q)) if o_jcl(o_jid(p,q))==o_jcl(o_jid(r,s)) else 0
assert all(all(o_Ex(o_x(o_pp1(i)),o_x(o_pp2(i)),t)==0 or all(o_Ex(o_y(o_pp1(i)),o_y(o_pp2(i)),u)==0 or all(o_src(i,t,u,v)<o_nH() and o_hcl(o_src(i,t,u,v))==cls2(o_cl(o_pp1(i)),o_cl(o_pp2(i))) and o_xp(o_hxs(o_hx(o_src(i,t,u,v))))==o_ta(o_x(o_pp1(i)))+o_ta(o_x(o_pp2(i))) and o_hxt(o_hx(o_src(i,t,u,v)))==t and o_xp(o_hxs(o_hy(o_src(i,t,u,v))))==o_ta(o_y(o_pp1(i)))+o_ta(o_y(o_pp2(i))) and o_hxt(o_hy(o_src(i,t,u,v)))==u and o_zp(o_hzs(o_hz(o_src(i,t,u,v))))==o_za(o_z(o_pp1(i)))+o_za(o_z(o_pp2(i))) and o_zm(o_hzs(o_hz(o_src(i,t,u,v))))==o_za(o_z(o_pp1(i)))*o_zc(o_z(o_pp1(i)))+o_za(o_z(o_pp2(i)))*o_zc(o_z(o_pp2(i))) and o_hzt(o_hz(o_src(i,t,u,v)))==v for v in range(o_zi(o_z(o_pp1(i)))+o_zi(o_z(o_pp2(i)))+1)) for u in range(o_ti(o_y(o_pp1(i)))+o_ti(o_y(o_pp2(i)))+1)) for t in range(o_ti(o_x(o_pp1(i)))+o_ti(o_x(o_pp2(i)))+1)) for i in range(o_npp()))
assert all(all(o_pid(m,n)<o_npp() and (o_pp1(o_pid(m,n))==m and o_pp2(o_pid(m,n))==n or o_pp1(o_pid(m,n))==n and o_pp2(o_pid(m,n))==m) for n in range(o_n())) for m in range(o_n()))
assert all(all(o_jid(m,n)<o_nj() and (o_j1(o_jid(m,n))==m and o_j2(o_jid(m,n))==n or o_j1(o_jid(m,n))==n and o_j2(o_jid(m,n))==m) for n in range(o_M())) for m in range(o_M()))
assert all(o_j1(j)<o_M() and o_j2(j)<o_M() and o_jo(o_jcl(j))<=j and j<o_jo(o_jcl(j))+o_jn(o_jcl(j)) and o_ocl(o_j2(j))<=o_ocl(o_j1(j)) for j in range(o_nj()))
assert all(o_ho(o_hcl(h))<=h and h<o_ho(o_hcl(h))+o_hn(o_hcl(h)) and all(o_jo(o_hcl(h))+k<o_nj() and o_jcl(o_jo(o_hcl(h))+k)==o_hcl(h) for k in range(o_jn(o_hcl(h)))) for h in range(o_nH()))
def b_nT() -> Nat: ...
def b_nZ() -> Nat: ...
def b_max() -> Nat: ...
def b_ti(i0_: Nat) -> Nat: ...
def b_zi(i0_: Nat) -> Nat: ...
def b_x(i0_: Nat) -> Nat: ...
def b_y(i0_: Nat) -> Nat: ...
def b_z(i0_: Nat) -> Nat: ...
def b_off(i0_: Nat) -> Nat: ...
def b_len(i0_: Nat) -> Nat: ...
def f_nT() -> Nat: ...
def f_n() -> Nat: ...
def f_ti(i0_: Nat) -> Nat: ...
def f_x(i0_: Nat) -> Nat: ...
def f_y(i0_: Nat) -> Nat: ...
def f_z(i0_: Nat) -> Nat: ...
def b_ta0(i0_: Nat) -> Real: ...
def b_za0(i0_: Nat) -> Real: ...
def b_zc(i0_: Nat) -> Real: ...
def f_ta0(i0_: Nat) -> Real: ...
@table(b_nT())
def b_ta(t: Nat) -> Real:
    return max(b_ta0(t),0.000001)
@table(b_nZ())
def b_za(t: Nat) -> Real:
    return max(b_za0(t),0.000001)
@table(f_nT())
def f_ta(t: Nat) -> Real:
    return max(f_ta0(t),0.000001)
assert all(all(b_ti(b_x(b_off(c)+t))%2+2*(b_ti(b_y(b_off(c)+t))%2)==c for t in range(b_len(c))) for c in range(4))
assert all(o_ocl(p)<4 and o_len(p)<=b_len(o_ocl(p)) and all(o_ta(o_x(o_off(p)+t))==b_ta(b_x(b_off(o_ocl(p))+t)) and o_ti(o_x(o_off(p)+t))==b_ti(b_x(b_off(o_ocl(p))+t)) and o_ta(o_y(o_off(p)+t))==b_ta(b_y(b_off(o_ocl(p))+t)) and o_ti(o_y(o_off(p)+t))==b_ti(b_y(b_off(o_ocl(p))+t)) and o_za(o_z(o_off(p)+t))==b_za(b_z(b_off(o_ocl(p))+t)) and o_zc(o_z(o_off(p)+t))==b_zc(b_z(b_off(o_ocl(p))+t)) and o_zi(o_z(o_off(p)+t))==b_zi(b_z(b_off(o_ocl(p))+t)) for t in range(o_len(p))) for p in range(o_M()))
@table(o_M(),b_max())
def bC(p: Nat, t: Nat) -> Real:
    return o_C(p,o_off(p)+t) if t<o_len(p) else 0
@table(b_nT(),b_nT())
def bSx(s: Nat, t: Nat) -> Real:
    return tri(b_ta(s),0,b_ti(s),b_ta(t),0,b_ti(t),0,0)
@table(b_nZ(),b_nZ())
def bSz(s: Nat, t: Nat) -> Real:
    return tri(b_za(s),b_zc(s),b_zi(s),b_za(t),b_zc(t),b_zi(t),0,0)
@table(b_nT(),b_nT())
def bKx(s: Nat, t: Nat) -> Real:
    return trid(b_ta(s),0,b_ti(s),b_ta(t),0,b_ti(t),0,0)
@table(b_nZ(),b_nZ())
def bKz(s: Nat, t: Nat) -> Real:
    return trid(b_za(s),b_zc(s),b_zi(s),b_za(t),b_zc(t),b_zi(t),0,0)
@table(2,b_nT(),b_nT(),lnn(3))
def bGx(g: Nat, s: Nat, t: Nat, k: Nat) -> Real:
    return ecg1(b_ta(s),0,b_ti(s),b_ta(t),0,b_ti(t),0,0,abs(lex(3+g,k)),0) if k<lnn(3+g) else 0
@table(2,b_nZ(),b_nZ(),lnn(3))
def bGz(g: Nat, s: Nat, t: Nat, k: Nat) -> Real:
    return ecg1(b_za(s),b_zc(s),b_zi(s),b_za(t),b_zc(t),b_zi(t),0,0,abs(lex(3+g,k)),0) if k<lnn(3+g) else 0
def bSe(m: Nat, n: Nat) -> Real:
    return bSx(b_x(m),b_x(n))*bSx(b_y(m),b_y(n))*bSz(b_z(m),b_z(n))
@table(4,b_max(),b_max())
def bS(c: Nat, t: Nat, u: Nat) -> Real:
    return bSe(b_off(c)+t,b_off(c)+u) if t<b_len(c) and u<b_len(c) else 0
def bKe(m: Nat, n: Nat) -> Real:
    return bKx(b_x(m),b_x(n))*bSx(b_y(m),b_y(n))*bSz(b_z(m),b_z(n))+bSx(b_x(m),b_x(n))*bKx(b_y(m),b_y(n))*bSz(b_z(m),b_z(n))+bSx(b_x(m),b_x(n))*bSx(b_y(m),b_y(n))*bKz(b_z(m),b_z(n))
@table(4,b_max(),b_max())
def bK(c: Nat, t: Nat, u: Nat) -> Real:
    return bKe(b_off(c)+t,b_off(c)+u) if t<b_len(c) and u<b_len(c) else 0
def bGe(g: Nat, m: Nat, n: Nat) -> Real:
    return geps(g)*bSe(m,n)+sum(lcf(3+g,k)*(bGx(g,b_x(m),b_x(n),k)*bGx(g,b_y(m),b_y(n),k)*bGz(g,b_z(m),b_z(n),k)) for k in range(lnn(3+g)))
@table(2,4,b_max(),b_max())
def bG(g: Nat, c: Nat, t: Nat, u: Nat) -> Real:
    return bGe(g,b_off(c)+t,b_off(c)+u) if t<b_len(c) and u<b_len(c) else 0
@table(3,b_nT(),b_nT(),max(lnn(10),max(lnn(11),lnn(12))))
def bVx(a: Nat, s: Nat, t: Nat, k: Nat) -> Real:
    return tri(b_ta(s),0,b_ti(s),b_ta(t),0,b_ti(t),abs(lex(10+a,k)),0)
@table(3,b_nZ(),b_nZ(),max(lnn(10),max(lnn(11),lnn(12))))
def bVz(a: Nat, s: Nat, t: Nat, k: Nat) -> Real:
    return tri(b_za(s),b_zc(s),b_zi(s),b_za(t),b_zc(t),b_zi(t),abs(lex(10+a,k)),nucP(a))
def bVe(a: Nat, m: Nat, n: Nat) -> Real:
    return sum(lcf(10+a,k)*(bVx(a,b_x(m),b_x(n),k)*bVx(a,b_y(m),b_y(n),k)*bVz(a,b_z(m),b_z(n),k)) for k in range(lnn(10+a)))
def bV(a: Nat, c: Nat, t: Nat, u: Nat) -> Real:
    return bVe(a,b_off(c)+t,b_off(c)+u) if t<b_len(c) and u<b_len(c) else 0
@table(3,b_nT(),b_nT(),max(lnn(13),max(lnn(14),lnn(15))))
def bWx(a: Nat, s: Nat, t: Nat, k: Nat) -> Real:
    return tri(b_ta(s),0,b_ti(s),b_ta(t),0,b_ti(t),abs(lex(13+a,k)),0)
@table(3,b_nZ(),b_nZ(),max(lnn(13),max(lnn(14),lnn(15))))
def bWz(a: Nat, s: Nat, t: Nat, k: Nat) -> Real:
    return tri(b_za(s),b_zc(s),b_zi(s),b_za(t),b_zc(t),b_zi(t),abs(lex(13+a,k)),nucP(a))
def bWe(a: Nat, m: Nat, n: Nat) -> Real:
    return sum(lcf(13+a,k)*(bWx(a,b_x(m),b_x(n),k)*bWx(a,b_y(m),b_y(n),k)*bWz(a,b_z(m),b_z(n),k)) for k in range(lnn(13+a)))
def bW(a: Nat, c: Nat, t: Nat, u: Nat) -> Real:
    return bWe(a,b_off(c)+t,b_off(c)+u) if t<b_len(c) and u<b_len(c) else 0
@table(3,b_nT(),b_nT(),max(lnn(20),max(lnn(21),lnn(22))))
def bRx(a: Nat, s: Nat, t: Nat, k: Nat) -> Real:
    return tri(b_ta(s),0,b_ti(s),b_ta(t),0,b_ti(t),abs(lex(20+a,k)),0)
@table(3,b_nZ(),b_nZ(),max(lnn(20),max(lnn(21),lnn(22))))
def bRz(a: Nat, s: Nat, t: Nat, k: Nat) -> Real:
    return tri(b_za(s),b_zc(s),b_zi(s),b_za(t),b_zc(t),b_zi(t),abs(lex(20+a,k)),nucP(a))
def bRe(a: Nat, m: Nat, n: Nat) -> Real:
    return sum(lcf(20+a,k)*(bRx(a,b_x(m),b_x(n),k)*bRx(a,b_y(m),b_y(n),k)*bRz(a,b_z(m),b_z(n),k)) for k in range(lnn(20+a)))
def bR(a: Nat, c: Nat, t: Nat, u: Nat) -> Real:
    return bRe(a,b_off(c)+t,b_off(c)+u) if t<b_len(c) and u<b_len(c) else 0
@table(3,b_nT(),b_nT(),max(lnn(23),max(lnn(24),lnn(25))))
def bOx(a: Nat, s: Nat, t: Nat, k: Nat) -> Real:
    return tri(b_ta(s),0,b_ti(s),b_ta(t),0,b_ti(t),abs(lex(23+a,k)),0)
@table(3,b_nZ(),b_nZ(),max(lnn(23),max(lnn(24),lnn(25))))
def bOz(a: Nat, s: Nat, t: Nat, k: Nat) -> Real:
    return tri(b_za(s),b_zc(s),b_zi(s),b_za(t),b_zc(t),b_zi(t),abs(lex(23+a,k)),nucP(a))
def bOe(a: Nat, m: Nat, n: Nat) -> Real:
    return sum(lcf(23+a,k)*(bOx(a,b_x(m),b_x(n),k)*bOx(a,b_y(m),b_y(n),k)*bOz(a,b_z(m),b_z(n),k)) for k in range(lnn(23+a)))
def bO(a: Nat, c: Nat, t: Nat, u: Nat) -> Real:
    return bOe(a,b_off(c)+t,b_off(c)+u) if t<b_len(c) and u<b_len(c) else 0
def gmn() -> Nat: ...
def nrow() -> Nat: ...
def crn(i0_: Nat, i1_: Nat) -> Nat: ...
def crr(i0_: Nat, i1_: Nat, i2_: Nat) -> Nat: ...
def zblk(i0_: Nat) -> Nat: ...
def zmat(i0_: Nat, i1_: Nat) -> Nat: ...
def zpl(i0_: Nat, i1_: Nat) -> Nat: ...
def zoff(i0_: Nat) -> Nat: ...
def zsz(i0_: Nat) -> Nat: ...
def znm() -> Nat: ...
def lnb() -> Nat: ...
def lni() -> Nat: ...
def frn(i0_: Nat) -> Nat: ...
def frp(i0_: Nat, i1_: Nat) -> Nat: ...
def frq(i0_: Nat, i1_: Nat) -> Nat: ...
def fnb() -> Nat: ...
def foff(i0_: Nat) -> Nat: ...
def fmax() -> Nat: ...
def chi0(i0_: Nat, i1_: Nat) -> Real: ...
def gma0(i0_: Nat, i1_: Nat) -> Real: ...
def gmg(i0_: Nat, i1_: Nat) -> Real: ...
def gmc(i0_: Nat, i1_: Nat) -> Real: ...
def gmt(i0_: Nat, i1_: Nat, i2_: Nat) -> Real: ...
def gmT(i0_: Nat, i1_: Nat, i2_: Nat) -> Real: ...
def gmz(i0_: Nat, i1_: Nat) -> Real: ...
def epsB() -> Real: ...
def crc(i0_: Nat, i1_: Nat, i2_: Nat) -> Real: ...
def zsc(i0_: Nat, i1_: Nat) -> Real: ...
def zdat(i0_: Nat) -> Real: ...
def ldat(i0_: Nat, i1_: Nat) -> Real: ...
def frc(i0_: Nat, i1_: Nat) -> Real: ...
@table(o_M(),o_n())
def chiS(p: Nat, m: Nat) -> Real:
    return sum(chi0(p,n)*o_S(m,n) for n in range(o_n()))
@table(o_M(),o_M())
def chiO(p: Nat, q: Nat) -> Real:
    return sum(o_C(q,m)*chiS(p,m) for m in range(o_n()))
@table(o_M(),o_n())
def chiC(p: Nat, m: Nat) -> Real:
    return o_C(p,m)+(chi0(p,m)-sum(chiO(p,q)*o_C(q,m) for q in range(o_M())))
@table(3,gmn())
def gma(a: Nat, e: Nat) -> Real:
    return max(gma0(a,e),0.000001)
@table(3,gmn())
def eGg(a: Nat, e: Nat) -> Real:
    return abs(abs(gmg(a,e))+abs(0))
@table(3,o_nT(),gmn(),4)
def eGxA(a: Nat, s: Nat, e: Nat, u: Nat) -> Real:
    return qm_product(o_ta(s),real(0),o_ti(s),abs(abs(gma(a,e))+abs(0)),real(0),0,u)
@table(3,o_nT(),gmn(),4)
def eGxB(a: Nat, s: Nat, e: Nat, u: Nat) -> Real:
    return (-1)**u*qm_product(o_ta(s),real(0),o_ti(s),abs(gma(a,e)),real(0),0,u)
@table(3,o_nT(),gmn())
def eGxp(a: Nat, s: Nat, e: Nat) -> Real:
    return o_ta(s)+abs(abs(gma(a,e))+abs(0))
@table(3,o_nT(),gmn())
def eGxq(a: Nat, s: Nat, e: Nat) -> Real:
    return o_ta(s)+abs(gma(a,e))
@table(3,o_nT(),gmn())
def eGxP(a: Nat, s: Nat, e: Nat) -> Real:
    return (o_ta(s)*real(0)+abs(abs(gma(a,e))+abs(0))*real(0))/eGxp(a,s,e)
@table(3,o_nT(),gmn())
def eGxQ(a: Nat, s: Nat, e: Nat) -> Real:
    return (o_ta(s)*real(0)+abs(gma(a,e))*real(0))/eGxq(a,s,e)
@table(3,o_nT(),o_nT(),gmn())
def eGx(a: Nat, s: Nat, t: Nat, e: Nat) -> Real:
    p=eGxp(a,s,e)
    q=eGxq(a,t,e)
    w=ddp(p,q,eGg(a,e))
    d=eGxP(a,s,e)-eGxQ(a,t,e)
    return pi/sqrt(p*q+eGg(a,e)*(p+q))*exp(-w*d**2)*sum(eGxA(a,s,e,u)*sum(eGxB(a,t,e,v)*qm_gauss_derivative(u+v,w,d) for v in range(o_ti(t)+1)) for u in range(o_ti(s)+1))
@table(3,o_nZ(),gmn(),4)
def eGzA(a: Nat, s: Nat, e: Nat, u: Nat) -> Real:
    return qm_product(o_za(s),o_zc(s),o_zi(s),abs(abs(gma(a,e))+abs(0)),nucP(a),0,u)
@table(3,o_nZ(),gmn(),4)
def eGzB(a: Nat, s: Nat, e: Nat, u: Nat) -> Real:
    return (-1)**u*qm_product(o_za(s),o_zc(s),o_zi(s),abs(gma(a,e)),nucP(a),0,u)
@table(3,o_nZ(),gmn())
def eGzp(a: Nat, s: Nat, e: Nat) -> Real:
    return o_za(s)+abs(abs(gma(a,e))+abs(0))
@table(3,o_nZ(),gmn())
def eGzq(a: Nat, s: Nat, e: Nat) -> Real:
    return o_za(s)+abs(gma(a,e))
@table(3,o_nZ(),gmn())
def eGzP(a: Nat, s: Nat, e: Nat) -> Real:
    return (o_za(s)*o_zc(s)+abs(abs(gma(a,e))+abs(0))*nucP(a))/eGzp(a,s,e)
@table(3,o_nZ(),gmn())
def eGzQ(a: Nat, s: Nat, e: Nat) -> Real:
    return (o_za(s)*o_zc(s)+abs(gma(a,e))*nucP(a))/eGzq(a,s,e)
@table(3,o_nZ(),o_nZ(),gmn())
def eGz(a: Nat, s: Nat, t: Nat, e: Nat) -> Real:
    p=eGzp(a,s,e)
    q=eGzq(a,t,e)
    w=ddp(p,q,eGg(a,e))
    d=eGzP(a,s,e)-eGzQ(a,t,e)
    return pi/sqrt(p*q+eGg(a,e)*(p+q))*exp(-w*d**2)*sum(eGzA(a,s,e,u)*sum(eGzB(a,t,e,v)*qm_gauss_derivative(u+v,w,d) for v in range(o_zi(t)+1)) for u in range(o_zi(s)+1))
@table(3,o_n(),o_n())
def eG(a: Nat, m: Nat, n: Nat) -> Real:
    return sum(gmc(a,e)*(eGx(a,o_x(m),o_x(n),e)*eGx(a,o_y(m),o_y(n),e)*eGz(a,o_z(m),o_z(n),e)) for e in range(gmn()))
@table(3,lnn(26),gmn())
def eRg(a: Nat, k: Nat, e: Nat) -> Real:
    return abs(abs(gmg(a,e))+abs(lex(26,k)))
@table(3,o_nT(),lnn(26),gmn(),4)
def eRxA(a: Nat, s: Nat, k: Nat, e: Nat, u: Nat) -> Real:
    return qm_product(o_ta(s),real(0),o_ti(s),abs(abs(gma(a,e))+abs(0)),real(0),0,u)
@table(3,o_nT(),lnn(26),gmn(),4)
def eRxB(a: Nat, s: Nat, k: Nat, e: Nat, u: Nat) -> Real:
    return (-1)**u*qm_product(o_ta(s),real(0),o_ti(s),abs(gma(a,e)),real(0),0,u)
@table(3,o_nT(),lnn(26),gmn())
def eRxp(a: Nat, s: Nat, k: Nat, e: Nat) -> Real:
    return o_ta(s)+abs(abs(gma(a,e))+abs(0))
@table(3,o_nT(),lnn(26),gmn())
def eRxq(a: Nat, s: Nat, k: Nat, e: Nat) -> Real:
    return o_ta(s)+abs(gma(a,e))
@table(3,o_nT(),lnn(26),gmn())
def eRxP(a: Nat, s: Nat, k: Nat, e: Nat) -> Real:
    return (o_ta(s)*real(0)+abs(abs(gma(a,e))+abs(0))*real(0))/eRxp(a,s,k,e)
@table(3,o_nT(),lnn(26),gmn())
def eRxQ(a: Nat, s: Nat, k: Nat, e: Nat) -> Real:
    return (o_ta(s)*real(0)+abs(gma(a,e))*real(0))/eRxq(a,s,k,e)
@table(3,o_nT(),o_nT(),lnn(26),gmn())
def eRx(a: Nat, s: Nat, t: Nat, k: Nat, e: Nat) -> Real:
    p=eRxp(a,s,k,e)
    q=eRxq(a,t,k,e)
    w=ddp(p,q,eRg(a,k,e))
    d=eRxP(a,s,k,e)-eRxQ(a,t,k,e)
    return pi/sqrt(p*q+eRg(a,k,e)*(p+q))*exp(-w*d**2)*sum(eRxA(a,s,k,e,u)*sum(eRxB(a,t,k,e,v)*qm_gauss_derivative(u+v,w,d) for v in range(o_ti(t)+1)) for u in range(o_ti(s)+1))
@table(3,o_nZ(),lnn(26),gmn(),4)
def eRzA(a: Nat, s: Nat, k: Nat, e: Nat, u: Nat) -> Real:
    return qm_product(o_za(s),o_zc(s),o_zi(s),abs(abs(gma(a,e))+abs(0)),nucP(a),0,u)
@table(3,o_nZ(),lnn(26),gmn(),4)
def eRzB(a: Nat, s: Nat, k: Nat, e: Nat, u: Nat) -> Real:
    return (-1)**u*qm_product(o_za(s),o_zc(s),o_zi(s),abs(gma(a,e)),nucP(a),0,u)
@table(3,o_nZ(),lnn(26),gmn())
def eRzp(a: Nat, s: Nat, k: Nat, e: Nat) -> Real:
    return o_za(s)+abs(abs(gma(a,e))+abs(0))
@table(3,o_nZ(),lnn(26),gmn())
def eRzq(a: Nat, s: Nat, k: Nat, e: Nat) -> Real:
    return o_za(s)+abs(gma(a,e))
@table(3,o_nZ(),lnn(26),gmn())
def eRzP(a: Nat, s: Nat, k: Nat, e: Nat) -> Real:
    return (o_za(s)*o_zc(s)+abs(abs(gma(a,e))+abs(0))*nucP(a))/eRzp(a,s,k,e)
@table(3,o_nZ(),lnn(26),gmn())
def eRzQ(a: Nat, s: Nat, k: Nat, e: Nat) -> Real:
    return (o_za(s)*o_zc(s)+abs(gma(a,e))*nucP(a))/eRzq(a,s,k,e)
@table(3,o_nZ(),o_nZ(),lnn(26),gmn())
def eRz(a: Nat, s: Nat, t: Nat, k: Nat, e: Nat) -> Real:
    p=eRzp(a,s,k,e)
    q=eRzq(a,t,k,e)
    w=ddp(p,q,eRg(a,k,e))
    d=eRzP(a,s,k,e)-eRzQ(a,t,k,e)
    return pi/sqrt(p*q+eRg(a,k,e)*(p+q))*exp(-w*d**2)*sum(eRzA(a,s,k,e,u)*sum(eRzB(a,t,k,e,v)*qm_gauss_derivative(u+v,w,d) for v in range(o_zi(t)+1)) for u in range(o_zi(s)+1))
@table(3,o_n(),o_n())
def eR(a: Nat, m: Nat, n: Nat) -> Real:
    return sum(lcf(26,k)*sum(gmc(a,e)*(eRx(a,o_x(m),o_x(n),k,e)*eRx(a,o_y(m),o_y(n),k,e)*eRz(a,o_z(m),o_z(n),k,e)) for e in range(gmn())) for k in range(lnn(26)))
@table(3,3,gmn())
def eOg(a: Nat, k: Nat, e: Nat) -> Real:
    return abs(abs(gmg(a,e))+abs(0))
@table(3,o_nT(),3,gmn(),4)
def eOxA(a: Nat, s: Nat, k: Nat, e: Nat, u: Nat) -> Real:
    return qm_product(o_ta(s),real(0),o_ti(s),abs(abs(gma(a,e))+abs(lex(23+a,k))),real(0),0,u)
@table(3,o_nT(),3,gmn(),4)
def eOxB(a: Nat, s: Nat, k: Nat, e: Nat, u: Nat) -> Real:
    return (-1)**u*qm_product(o_ta(s),real(0),o_ti(s),abs(gma(a,e)),real(0),0,u)
@table(3,o_nT(),3,gmn())
def eOxp(a: Nat, s: Nat, k: Nat, e: Nat) -> Real:
    return o_ta(s)+abs(abs(gma(a,e))+abs(lex(23+a,k)))
@table(3,o_nT(),3,gmn())
def eOxq(a: Nat, s: Nat, k: Nat, e: Nat) -> Real:
    return o_ta(s)+abs(gma(a,e))
@table(3,o_nT(),3,gmn())
def eOxP(a: Nat, s: Nat, k: Nat, e: Nat) -> Real:
    return (o_ta(s)*real(0)+abs(abs(gma(a,e))+abs(lex(23+a,k)))*real(0))/eOxp(a,s,k,e)
@table(3,o_nT(),3,gmn())
def eOxQ(a: Nat, s: Nat, k: Nat, e: Nat) -> Real:
    return (o_ta(s)*real(0)+abs(gma(a,e))*real(0))/eOxq(a,s,k,e)
@table(3,o_nT(),o_nT(),3,gmn())
def eOx(a: Nat, s: Nat, t: Nat, k: Nat, e: Nat) -> Real:
    p=eOxp(a,s,k,e)
    q=eOxq(a,t,k,e)
    w=ddp(p,q,eOg(a,k,e))
    d=eOxP(a,s,k,e)-eOxQ(a,t,k,e)
    return pi/sqrt(p*q+eOg(a,k,e)*(p+q))*exp(-w*d**2)*sum(eOxA(a,s,k,e,u)*sum(eOxB(a,t,k,e,v)*qm_gauss_derivative(u+v,w,d) for v in range(o_ti(t)+1)) for u in range(o_ti(s)+1))
@table(3,o_nZ(),3,gmn(),4)
def eOzA(a: Nat, s: Nat, k: Nat, e: Nat, u: Nat) -> Real:
    return qm_product(o_za(s),o_zc(s),o_zi(s),abs(abs(gma(a,e))+abs(lex(23+a,k))),nucP(a),0,u)
@table(3,o_nZ(),3,gmn(),4)
def eOzB(a: Nat, s: Nat, k: Nat, e: Nat, u: Nat) -> Real:
    return (-1)**u*qm_product(o_za(s),o_zc(s),o_zi(s),abs(gma(a,e)),nucP(a),0,u)
@table(3,o_nZ(),3,gmn())
def eOzp(a: Nat, s: Nat, k: Nat, e: Nat) -> Real:
    return o_za(s)+abs(abs(gma(a,e))+abs(lex(23+a,k)))
@table(3,o_nZ(),3,gmn())
def eOzq(a: Nat, s: Nat, k: Nat, e: Nat) -> Real:
    return o_za(s)+abs(gma(a,e))
@table(3,o_nZ(),3,gmn())
def eOzP(a: Nat, s: Nat, k: Nat, e: Nat) -> Real:
    return (o_za(s)*o_zc(s)+abs(abs(gma(a,e))+abs(lex(23+a,k)))*nucP(a))/eOzp(a,s,k,e)
@table(3,o_nZ(),3,gmn())
def eOzQ(a: Nat, s: Nat, k: Nat, e: Nat) -> Real:
    return (o_za(s)*o_zc(s)+abs(gma(a,e))*nucP(a))/eOzq(a,s,k,e)
@table(3,o_nZ(),o_nZ(),3,gmn())
def eOz(a: Nat, s: Nat, t: Nat, k: Nat, e: Nat) -> Real:
    p=eOzp(a,s,k,e)
    q=eOzq(a,t,k,e)
    w=ddp(p,q,eOg(a,k,e))
    d=eOzP(a,s,k,e)-eOzQ(a,t,k,e)
    return pi/sqrt(p*q+eOg(a,k,e)*(p+q))*exp(-w*d**2)*sum(eOzA(a,s,k,e,u)*sum(eOzB(a,t,k,e,v)*qm_gauss_derivative(u+v,w,d) for v in range(o_zi(t)+1)) for u in range(o_zi(s)+1))
@table(3,o_n(),o_n())
def eO(a: Nat, m: Nat, n: Nat) -> Real:
    return sum(lcf(23+a,k)*sum(gmc(a,e)*(eOx(a,o_x(m),o_x(n),k,e)*eOx(a,o_y(m),o_y(n),k,e)*eOz(a,o_z(m),o_z(n),k,e)) for e in range(gmn())) for k in range(lnn(23+a)))
@table(3,3,gmn(),gmn())
def eTc(a: Nat, k: Nat, e: Nat, f: Nat) -> Real:
    return sqrt(pi/(abs(abs(gma(a,e))+abs(abs(gma(a,f))+abs(lex(23+a,k))))+abs(gmg(a,e))+abs(gmg(a,f))))**3
@table(3,3,gmn(),gmn())
def eTg(a: Nat, k: Nat, e: Nat, f: Nat) -> Real:
    return abs(abs(gmg(a,e))*abs(gmg(a,f))/(abs(abs(gma(a,e))+abs(abs(gma(a,f))+abs(lex(23+a,k))))+abs(gmg(a,e))+abs(gmg(a,f))))
@table(3,o_nT(),3,gmn(),gmn(),4)
def eTxA(a: Nat, s: Nat, k: Nat, e: Nat, f: Nat, u: Nat) -> Real:
    return qm_product(o_ta(s),real(0),o_ti(s),abs(abs(abs(abs(gma(a,e))+abs(abs(gma(a,f))+abs(lex(23+a,k))))*abs(gmg(a,e))/(abs(abs(gma(a,e))+abs(abs(gma(a,f))+abs(lex(23+a,k))))+abs(gmg(a,e))+abs(gmg(a,f))))+abs(gma(a,e))),real(0),0,u)
@table(3,o_nT(),3,gmn(),gmn(),4)
def eTxB(a: Nat, s: Nat, k: Nat, e: Nat, f: Nat, u: Nat) -> Real:
    return (-1)**u*qm_product(o_ta(s),real(0),o_ti(s),abs(abs(abs(abs(gma(a,e))+abs(abs(gma(a,f))+abs(lex(23+a,k))))*abs(gmg(a,f))/(abs(abs(gma(a,e))+abs(abs(gma(a,f))+abs(lex(23+a,k))))+abs(gmg(a,e))+abs(gmg(a,f))))+abs(gma(a,f))),real(0),0,u)
@table(3,o_nT(),3,gmn(),gmn())
def eTxp(a: Nat, s: Nat, k: Nat, e: Nat, f: Nat) -> Real:
    return o_ta(s)+abs(abs(abs(abs(gma(a,e))+abs(abs(gma(a,f))+abs(lex(23+a,k))))*abs(gmg(a,e))/(abs(abs(gma(a,e))+abs(abs(gma(a,f))+abs(lex(23+a,k))))+abs(gmg(a,e))+abs(gmg(a,f))))+abs(gma(a,e)))
@table(3,o_nT(),3,gmn(),gmn())
def eTxq(a: Nat, s: Nat, k: Nat, e: Nat, f: Nat) -> Real:
    return o_ta(s)+abs(abs(abs(abs(gma(a,e))+abs(abs(gma(a,f))+abs(lex(23+a,k))))*abs(gmg(a,f))/(abs(abs(gma(a,e))+abs(abs(gma(a,f))+abs(lex(23+a,k))))+abs(gmg(a,e))+abs(gmg(a,f))))+abs(gma(a,f)))
@table(3,o_nT(),3,gmn(),gmn())
def eTxP(a: Nat, s: Nat, k: Nat, e: Nat, f: Nat) -> Real:
    return (o_ta(s)*real(0)+abs(abs(abs(abs(gma(a,e))+abs(abs(gma(a,f))+abs(lex(23+a,k))))*abs(gmg(a,e))/(abs(abs(gma(a,e))+abs(abs(gma(a,f))+abs(lex(23+a,k))))+abs(gmg(a,e))+abs(gmg(a,f))))+abs(gma(a,e)))*real(0))/eTxp(a,s,k,e,f)
@table(3,o_nT(),3,gmn(),gmn())
def eTxQ(a: Nat, s: Nat, k: Nat, e: Nat, f: Nat) -> Real:
    return (o_ta(s)*real(0)+abs(abs(abs(abs(gma(a,e))+abs(abs(gma(a,f))+abs(lex(23+a,k))))*abs(gmg(a,f))/(abs(abs(gma(a,e))+abs(abs(gma(a,f))+abs(lex(23+a,k))))+abs(gmg(a,e))+abs(gmg(a,f))))+abs(gma(a,f)))*real(0))/eTxq(a,s,k,e,f)
@table(3,o_nT(),o_nT(),3,gmn(),gmn())
def eTx(a: Nat, s: Nat, t: Nat, k: Nat, e: Nat, f: Nat) -> Real:
    p=eTxp(a,s,k,e,f)
    q=eTxq(a,t,k,e,f)
    w=ddp(p,q,eTg(a,k,e,f))
    d=eTxP(a,s,k,e,f)-eTxQ(a,t,k,e,f)
    return pi/sqrt(p*q+eTg(a,k,e,f)*(p+q))*exp(-w*d**2)*sum(eTxA(a,s,k,e,f,u)*sum(eTxB(a,t,k,e,f,v)*qm_gauss_derivative(u+v,w,d) for v in range(o_ti(t)+1)) for u in range(o_ti(s)+1))
@table(3,o_nZ(),3,gmn(),gmn(),4)
def eTzA(a: Nat, s: Nat, k: Nat, e: Nat, f: Nat, u: Nat) -> Real:
    return qm_product(o_za(s),o_zc(s),o_zi(s),abs(abs(abs(abs(gma(a,e))+abs(abs(gma(a,f))+abs(lex(23+a,k))))*abs(gmg(a,e))/(abs(abs(gma(a,e))+abs(abs(gma(a,f))+abs(lex(23+a,k))))+abs(gmg(a,e))+abs(gmg(a,f))))+abs(gma(a,e))),nucP(a),0,u)
@table(3,o_nZ(),3,gmn(),gmn(),4)
def eTzB(a: Nat, s: Nat, k: Nat, e: Nat, f: Nat, u: Nat) -> Real:
    return (-1)**u*qm_product(o_za(s),o_zc(s),o_zi(s),abs(abs(abs(abs(gma(a,e))+abs(abs(gma(a,f))+abs(lex(23+a,k))))*abs(gmg(a,f))/(abs(abs(gma(a,e))+abs(abs(gma(a,f))+abs(lex(23+a,k))))+abs(gmg(a,e))+abs(gmg(a,f))))+abs(gma(a,f))),nucP(a),0,u)
@table(3,o_nZ(),3,gmn(),gmn())
def eTzp(a: Nat, s: Nat, k: Nat, e: Nat, f: Nat) -> Real:
    return o_za(s)+abs(abs(abs(abs(gma(a,e))+abs(abs(gma(a,f))+abs(lex(23+a,k))))*abs(gmg(a,e))/(abs(abs(gma(a,e))+abs(abs(gma(a,f))+abs(lex(23+a,k))))+abs(gmg(a,e))+abs(gmg(a,f))))+abs(gma(a,e)))
@table(3,o_nZ(),3,gmn(),gmn())
def eTzq(a: Nat, s: Nat, k: Nat, e: Nat, f: Nat) -> Real:
    return o_za(s)+abs(abs(abs(abs(gma(a,e))+abs(abs(gma(a,f))+abs(lex(23+a,k))))*abs(gmg(a,f))/(abs(abs(gma(a,e))+abs(abs(gma(a,f))+abs(lex(23+a,k))))+abs(gmg(a,e))+abs(gmg(a,f))))+abs(gma(a,f)))
@table(3,o_nZ(),3,gmn(),gmn())
def eTzP(a: Nat, s: Nat, k: Nat, e: Nat, f: Nat) -> Real:
    return (o_za(s)*o_zc(s)+abs(abs(abs(abs(gma(a,e))+abs(abs(gma(a,f))+abs(lex(23+a,k))))*abs(gmg(a,e))/(abs(abs(gma(a,e))+abs(abs(gma(a,f))+abs(lex(23+a,k))))+abs(gmg(a,e))+abs(gmg(a,f))))+abs(gma(a,e)))*nucP(a))/eTzp(a,s,k,e,f)
@table(3,o_nZ(),3,gmn(),gmn())
def eTzQ(a: Nat, s: Nat, k: Nat, e: Nat, f: Nat) -> Real:
    return (o_za(s)*o_zc(s)+abs(abs(abs(abs(gma(a,e))+abs(abs(gma(a,f))+abs(lex(23+a,k))))*abs(gmg(a,f))/(abs(abs(gma(a,e))+abs(abs(gma(a,f))+abs(lex(23+a,k))))+abs(gmg(a,e))+abs(gmg(a,f))))+abs(gma(a,f)))*nucP(a))/eTzq(a,s,k,e,f)
@table(3,o_nZ(),o_nZ(),3,gmn(),gmn())
def eTz(a: Nat, s: Nat, t: Nat, k: Nat, e: Nat, f: Nat) -> Real:
    p=eTzp(a,s,k,e,f)
    q=eTzq(a,t,k,e,f)
    w=ddp(p,q,eTg(a,k,e,f))
    d=eTzP(a,s,k,e,f)-eTzQ(a,t,k,e,f)
    return pi/sqrt(p*q+eTg(a,k,e,f)*(p+q))*exp(-w*d**2)*sum(eTzA(a,s,k,e,f,u)*sum(eTzB(a,t,k,e,f,v)*qm_gauss_derivative(u+v,w,d) for v in range(o_zi(t)+1)) for u in range(o_zi(s)+1))
@table(3,o_n(),o_n())
def eT(a: Nat, m: Nat, n: Nat) -> Real:
    return sum(lcf(23+a,k)*sum(gmc(a,e)*sum(gmc(a,f)*(eTc(a,k,e,f)*(eTx(a,o_x(m),o_x(n),k,e,f)*eTx(a,o_y(m),o_y(n),k,e,f)*eTz(a,o_z(m),o_z(n),k,e,f))) for f in range(gmn())) for e in range(gmn())) for k in range(lnn(23+a)))
@table(3,o_n(),o_n())
def eW(a: Nat, m: Nat, n: Nat) -> Real:
    return sum(lcf(23+a,k)*(tri(o_ta(o_x(m)),0,o_ti(o_x(m)),o_ta(o_x(n)),0,o_ti(o_x(n)),abs(lex(23+a,k)),0)*tri(o_ta(o_y(m)),0,o_ti(o_y(m)),o_ta(o_y(n)),0,o_ti(o_y(n)),abs(lex(23+a,k)),0)*tri(o_za(o_z(m)),o_zc(o_z(m)),o_zi(o_z(m)),o_za(o_z(n)),o_zc(o_z(n)),o_zi(o_z(n)),abs(lex(23+a,k)),nucP(a))) for k in range(lnn(23+a)))
@table(3,o_M(),o_n())
def gmC(a: Nat, q: Nat, m: Nat) -> Real:
    return sum(gmt(a,q,p)*o_C(p,m) for p in range(o_M()))
@table(3,o_M(),o_n())
def mGh(a: Nat, q: Nat, m: Nat) -> Real:
    return sum(chiC(q,n)*eG(a,m,n) for n in range(o_n()))
@table(3,o_M(),o_M())
def mG(a: Nat, p: Nat, q: Nat) -> Real:
    return sum(chiC(p,m)*mGh(a,q,m) for m in range(o_n()))
@table(3,o_M(),o_n())
def mRh(a: Nat, q: Nat, m: Nat) -> Real:
    return sum(o_C(q,n)*eR(a,m,n) for n in range(o_n()))
@table(3,o_M(),o_M())
def mR(a: Nat, p: Nat, q: Nat) -> Real:
    return sum(o_C(p,m)*mRh(a,q,m) for m in range(o_n()))
@table(3,o_M(),o_n())
def m1h(a: Nat, q: Nat, m: Nat) -> Real:
    return sum(chiC(q,n)*eT(a,m,n) for n in range(o_n()))
@table(3,o_M(),o_M())
def m1(a: Nat, p: Nat, q: Nat) -> Real:
    return sum(o_C(p,m)*m1h(a,q,m) for m in range(o_n()))
@table(3,o_M(),o_n())
def m2h(a: Nat, q: Nat, m: Nat) -> Real:
    return sum(o_C(q,n)*eO(a,m,n) for n in range(o_n()))
@table(3,o_M(),o_M())
def m2(a: Nat, p: Nat, q: Nat) -> Real:
    return sum(gmC(a,p,m)*m2h(a,q,m) for m in range(o_n()))
@table(3,o_M(),o_n())
def m3h(a: Nat, q: Nat, m: Nat) -> Real:
    return sum(chiC(q,n)*eT(a,m,n) for n in range(o_n()))
@table(3,o_M(),o_M())
def m3(a: Nat, p: Nat, q: Nat) -> Real:
    return sum(chiC(p,m)*m3h(a,q,m) for m in range(o_n()))
@table(3,o_M(),o_n())
def m4h(a: Nat, q: Nat, m: Nat) -> Real:
    return sum(chiC(q,n)*eO(a,m,n) for n in range(o_n()))
@table(3,o_M(),o_M())
def m4(a: Nat, p: Nat, q: Nat) -> Real:
    return sum(gmC(a,p,m)*m4h(a,q,m) for m in range(o_n()))
@table(3,o_M(),o_n())
def m5h(a: Nat, q: Nat, m: Nat) -> Real:
    return sum(gmC(a,q,n)*eW(a,m,n) for n in range(o_n()))
@table(3,o_M(),o_M())
def m5(a: Nat, p: Nat, q: Nat) -> Real:
    return sum(gmC(a,p,m)*m5h(a,q,m) for m in range(o_n()))
def gm1(a: Nat, b: Nat, e: Nat, f: Nat, u: Real, g: Real, C: Real, D: Real) -> Real:
    return ecg1(gma(b,f),D,0,gma(b,f),D,0,abs(abs(gma(a,e))+abs(u)),abs(gma(a,e)),abs(abs(gmg(a,e))+abs(abs(gmg(b,f))+abs(g))),C)
def gmBB(a: Nat, b: Nat, u: Real, g: Real) -> Real:
    return sum(gmc(b,f)*sum(gmc(a,e)*(gm1(a,b,e,f,u,g,0,0)*gm1(a,b,e,f,u,g,0,0)*gm1(a,b,e,f,u,g,nucP(a),nucP(b))) for e in range(gmn())) for f in range(gmn()))
@table(3)
def gmK(a: Nat) -> Real:
    return 1/4*sum(lcf(23+a,k)*gmBB(a,a,lex(23+a,k),0) for k in range(lnn(23+a)))+sum((1/2*m1(a,q,q)-m2(a,q,q))+(1/4*m3(a,q,q)-m4(a,q,q)+m5(a,q,q)) for q in range(o_M()))
@table(3,o_M(),o_M())
def gmRes(a: Nat, p: Nat, q: Nat) -> Real:
    return mR(a,p,q)-sum(sum(gmT(a,r,s)*o_eri(p,r,q,s) for s in range(o_M())) for r in range(o_M()))
@table(3,3)
def gmN(a: Nat, b: Nat) -> Real:
    return sum(lcf(26,k)*gmBB(a,b,0,lex(26,k)) for k in range(lnn(26)))-sum(sum(gmT(a,p,q)*mR(b,p,q) for q in range(o_M())) for p in range(o_M()))-sum(sum(gmT(b,p,q)*gmRes(a,p,q) for q in range(o_M())) for p in range(o_M()))
@table(3)
def gmE(a: Nat) -> Real:
    return show(sum(sum(gmRes(a,p,q)**2 for q in range(o_M())) for p in range(o_M()))/epsB()+2*gmK(a))
@table(3,o_M(),o_M())
def gmD(a: Nat, r: Nat, s: Nat) -> Real:
    return 2*(mG(a,r,s)-gmT(a,r,s))-sum(gmN(a,b)*(gmz(b,r)*gmz(b,s)) for b in range(3))-gmE(a)*(gmz(a,r)*gmz(a,s))
def zM(m: Nat, i: Nat, j: Nat) -> Real:
    return zdat(zoff(m)+max(i,j)*(max(i,j)+1)//2+min(i,j))
assert all(psd(zsz(m),lambda i,j: zM(m,i,j)) for m in range(znm()))
assert all(all(zmat(s,zblk(i))<znm() and zpl(s,i)<zsz(zmat(s,zblk(i))) for i in range(nrow())) for s in range(3))
def zZ(s: Nat, i: Nat, j: Nat) -> Real:
    return zsc(s,i)*zsc(s,j)*zM(zmat(s,zblk(i)),zpl(s,i),zpl(s,j)) if zblk(i)==zblk(j) else 0
def zE(i: Nat, j: Nat) -> Real:
    return zZ(0,i,j)+(1/2*sum(ldat(i,l)*ldat(j,l) for l in range(lni())) if zblk(i)<lnb() else 0) if zblk(i)==zblk(j) else 0
def zP(c: Nat, p: Nat, q: Nat, r: Nat, s: Nat) -> Real:
    return sum(crc(p,q,t)*sum(crc(r,s,u)*zZ(c,crr(p,q,t),crr(r,s,u)) for u in range(crn(r,s))) for t in range(crn(p,q)))
def zPE(p: Nat, q: Nat, r: Nat, s: Nat) -> Real:
    return sum(crc(p,q,t)*sum(crc(r,s,u)*zE(crr(p,q,t),crr(r,s,u)) for u in range(crn(r,s))) for t in range(crn(p,q)))
@table(lnb()*lni(),o_M(),o_M())
def zL(l: Nat, p: Nat, q: Nat) -> Real:
    return sum(crc(p,q,t)*(ldat(crr(p,q,t),l%lni()) if zblk(crr(p,q,t))==l//lni() else 0) for t in range(crn(p,q)))
assert all(all(all(crr(p,q,t)<nrow() for t in range(crn(p,q))) for q in range(o_M())) for p in range(o_M()))
assert all(all(all(zL(l,p,q)==-zL(l,q,p) for q in range(o_M())) for p in range(o_M())) for l in range(lnb()*lni()))
@table(o_M(),o_M(),o_M(),o_M())
def zY(p: Nat, q: Nat, r: Nat, s: Nat) -> Real:
    return 2*(zPE(p,r,s,q)-zP(1,p,r,s,q)-(zP(1,p,s,r,q)+zP(1,q,r,s,p))+zP(2,p,q,r,s))-sum(gmz(a,p)*gmz(a,q)*gmD(a,r,s) for a in range(3))
@table(o_M(),o_M())
def zX(p: Nat, r: Nat) -> Real:
    return sum(zPE(p,q,r,q)+3*zP(1,p,q,r,q)-2*zP(2,q,p,q,r)-2*zP(2,p,q,r,q)+zP(2,q,p,r,q)+zP(2,p,q,q,r) for q in range(o_M()))
zE0 = show(sum(sum(4*zP(2,p,q,p,q)-2*zP(2,p,q,q,p) for q in range(o_M())) for p in range(o_M())))
assert 0<epsB() and foff(0)==0 and foff(fnb())==o_M()*o_M() and all(foff(b)<=foff(b+1) for b in range(fnb()))
assert all(1<=frn(i) and all(frp(i,t)<o_M() and frq(i,t)<o_M() for t in range(frn(i))) for i in range(o_M()*o_M()))
def fB(i: Nat, p: Nat, q: Nat) -> Real:
    return sum(frc(i,t) if frp(i,t)==p and frq(i,t)==q else 0 for t in range(frn(i)))
assert all(all(sum(frc(i,t)*fB(j,frp(i,t),frq(i,t)) for t in range(frn(i)))==(real(frn(i)) if i==j else 0) for j in range(o_M()*o_M())) for i in range(o_M()*o_M()))
def fW(i: Nat, j: Nat) -> Real:
    return sum(frc(i,t)*sum(frc(j,u)*o_eri(frp(i,t),frp(j,u),frq(i,t),frq(j,u)) for u in range(frn(j))) for t in range(frn(i)))/(real(frn(i))*frn(j))
def fY(i: Nat, j: Nat) -> Real:
    return sum(frc(i,t)*sum(frc(j,u)*zY(frp(i,t),frq(i,t),frp(j,u),frq(j,u)) for u in range(frn(j))) for t in range(frn(i)))
assert show(sum(sum(sum(abs(fW(foff(b)+i,j)+fW(j,foff(b)+i)) for j in range(foff(b))) for i in range(foff(b+1)-foff(b))) for b in range(fnb())))<=epsB()
assert show(sum(sum(sum(abs(fY(foff(b)+i,j)+fY(j,foff(b)+i)) for j in range(foff(b))) for i in range(foff(b+1)-foff(b))) for b in range(fnb())))<=epsB()
def fblk(i0_: Nat) -> Nat: ...
assert all(all(fblk(foff(b)+i)==b for i in range(foff(b+1)-foff(b))) for b in range(fnb()))
def fsz(b: Nat) -> Nat:
    return foff(b+1)-foff(b)
@table(o_M()*o_M(),fmax())
def fWb(r: Nat, j: Nat) -> Real:
    return (fW(r,foff(fblk(r))+j)+fW(foff(fblk(r))+j,r))/2+(4*epsB() if r==foff(fblk(r))+j else 0) if j<fsz(fblk(r)) else 0
@table(o_M()*o_M(),fmax())
def fYb(r: Nat, j: Nat) -> Real:
    return (fY(r,foff(fblk(r))+j)+fY(foff(fblk(r))+j,r) if foff(fblk(r))+j<r else fY(r,r)+epsB()) if foff(fblk(r))+j<=r else 0
@table(o_M()*o_M(),fmax())
def fT(r: Nat, k: Nat) -> Real:
    return sum(fYb(foff(fblk(r))+k,l)*fWb(r,l) for l in range(k+1)) if k<fsz(fblk(r)) else 0
@table(o_M()*o_M(),fmax())
def fU(r: Nat, j: Nat) -> Real:
    return fWb(r,j)-sum(fWb(r,k)*fT(foff(fblk(r))+j,k) for k in range(fsz(fblk(r)))) if j<fsz(fblk(r)) else 0
assert all(psd(fsz(b),lambda i,j: fWb(foff(b)+i,j)-(epsB() if i==j else 0)) and psd(fsz(b),lambda i,j: fU(foff(b)+i,j)) for b in range(fnb()))
def auxN(a: Real, b: Real, B: Real, i: Nat, c: Real, C: Real, j: Nat) -> Real:
    p = 2 * a * b / (2 * a - b)
    q = 2 * a * c / (2 * a - c)
    return sum(qm_product(b, B, i, 0, B, 0, s) / sqrt(pi / (p + 2 * a)) * dd0(p, B, s, q, C, t) * (qm_product(c, C, j, 0, C, 0, t) / sqrt(pi / (q + 2 * a))) for s in range(i + 1) for t in range(j + 1))
def xn() -> Nat: ...
def xnc() -> Nat: ...
def xk0(i0_: Nat) -> Nat: ...
def xi0(i0_: Nat, i1_: Nat) -> Nat: ...
def xsh(i0_: Nat) -> Nat: ...
def osh(i0_: Nat) -> Nat: ...
def snH() -> Nat: ...
def sho(i0_: Nat) -> Nat: ...
def shn(i0_: Nat) -> Nat: ...
def shmax() -> Nat: ...
def ska(i0_: Nat) -> Nat: ...
def sks(i0_: Nat) -> Nat: ...
def skx(i0_: Nat) -> Nat: ...
def sky(i0_: Nat) -> Nat: ...
def skz(i0_: Nat) -> Nat: ...
def sidx(i0_: Nat, i1_: Nat, i2_: Nat, i3_: Nat, i4_: Nat) -> Nat: ...
def snx() -> Nat: ...
def snz() -> Nat: ...
def sx1(i0_: Nat) -> Nat: ...
def sx2(i0_: Nat) -> Nat: ...
def sxt(i0_: Nat) -> Nat: ...
def sz1(i0_: Nat) -> Nat: ...
def sz2(i0_: Nat) -> Nat: ...
def szt(i0_: Nat) -> Nat: ...
def xa0(i0_: Nat) -> Real: ...
def xz0(i0_: Nat) -> Real: ...
def xtau0(i0_: Nat, i1_: Nat) -> Real: ...
xN = xn()+3*xnc()
@table(xN)
def xa(m: Nat) -> Real:
    return max(xa0(m) if m<xn() else abs(lex(30+(m-xn())//xnc(),(m-xn())%xnc())),0.000001)
@table(xN)
def xz(m: Nat) -> Real:
    return xz0(m) if m<xn() else nucP((m-xn())//xnc())
def xi(m: Nat, k: Nat) -> Nat:
    return xi0(m,k) if m<xn() else 0
def xsig(m: Nat) -> Real:
    return 0 if m<xn() else lcf(30+(m-xn())//xnc(),(m-xn())%xnc())
def xtau(l: Nat, m: Nat) -> Real:
    return xtau0(l,m) if m<xn() else 0
assert all(0<lcf(0,k) and 0<lex(0,k) for k in range(lnn(0)))
assert all(xk0(m)<lnn(0) and xa(m)<2*lex(0,xk0(m)) for m in range(xN))
assert all(lnn(30+a)==xnc() and all(0.000001<=abs(lex(30+a,k)) and 0<=lcf(30+a,k) for k in range(xnc())) for a in range(3))
@table(xN,xN)
def xG(m: Nat, l: Nat) -> Real:
    return sqrt(pi/(4*lex(0,xk0(m))))**3/lcf(0,xk0(m))*(auxN(lex(0,xk0(m)),xa(m),0,xi(m,0),xa(l),0,xi(l,0))*auxN(lex(0,xk0(m)),xa(m),0,xi(m,1),xa(l),0,xi(l,1))*auxN(lex(0,xk0(m)),xa(m),xz(m),xi(m,2),xa(l),xz(l),xi(l,2))) if xk0(m)==xk0(l) else 0
@table(lnb()*lni(),xN)
def xGt(k: Nat, m: Nat) -> Real:
    return sum(xG(m,j)*xtau(k,j) for j in range(xN))
assert psd(lnb()*lni(),lambda l,k: (real(1) if l==k else 0)-sum(xtau(l,m)*xGt(k,m) for m in range(xN)))
xSS = show(sum(sum(xsig(i)*xG(i,j)*xsig(j) for j in range(xN)) for i in range(xN)))
@table(o_M(),xn(),o_M())
def sL(p: Nat, m: Nat, q: Nat) -> Real:
    return sum(zL(l,p,q)*xtau0(l,m) for l in range(lnb()*lni()))
@table(o_M(),o_n(),xn())
def sC(p: Nat, n: Nat, m: Nat) -> Real:
    return sum(sL(p,m,q)*o_C(q,n) for q in range(o_M()))
@table(snx())
def sxp(j: Nat) -> Real:
    return xa(sx1(j))+o_ta(sx2(j))
@table(snz())
def szp(j: Nat) -> Real:
    return xa(sz1(j))+o_za(sz2(j))
@table(snz())
def szm(j: Nat) -> Real:
    return xa(sz1(j))*xz(sz1(j))+o_za(sz2(j))*o_zc(sz2(j))
@table(xn(),2,o_nT(),8)
def sEx(m: Nat, k: Nat, s: Nat, t: Nat) -> Real:
    return qm_product(xa(m),0,xi(m,k),o_ta(s),0,o_ti(s),t)
@table(xn(),o_nZ(),8)
def sEz(m: Nat, s: Nat, t: Nat) -> Real:
    return qm_product(xa(m),xz(m),xi(m,2),o_za(s),o_zc(s),o_zi(s),t)
@table(o_M(),snH())
def sE(p: Nat, h: Nat) -> Real:
    return sum(sum(sC(p,n,m)*(sEx(m,0,o_x(n),sxt(skx(h)))*(sEx(m,1,o_y(n),sxt(sky(h)))*sEz(m,o_z(n),szt(skz(h))))) if ska(h)==xsh(m) else 0 for m in range(xn())) if sks(h)==osh(n) else 0 for n in range(o_n()))
assert all(sidx(ska(h),sks(h),sxt(skx(h)),sxt(sky(h)),szt(skz(h)))==h for h in range(snH()))
assert all(all(all(all(all(sidx(xsh(m),osh(n),t,u,v)<snH() and ska(sidx(xsh(m),osh(n),t,u,v))==xsh(m) and sks(sidx(xsh(m),osh(n),t,u,v))==osh(n) and sxt(skx(sidx(xsh(m),osh(n),t,u,v)))==t and sxt(sky(sidx(xsh(m),osh(n),t,u,v)))==u and szt(skz(sidx(xsh(m),osh(n),t,u,v)))==v and sxp(skx(sidx(xsh(m),osh(n),t,u,v)))==xa(m)+o_ta(o_x(n)) and sxp(sky(sidx(xsh(m),osh(n),t,u,v)))==xa(m)+o_ta(o_y(n)) and szp(skz(sidx(xsh(m),osh(n),t,u,v)))==xa(m)+o_za(o_z(n)) and szm(skz(sidx(xsh(m),osh(n),t,u,v)))==xa(m)*xz(m)+o_za(o_z(n))*o_zc(o_z(n)) for v in range(xi(m,2)+o_zi(o_z(n))+1)) for u in range(xi(m,1)+o_ti(o_y(n))+1)) for t in range(xi(m,0)+o_ti(o_x(n))+1)) for n in range(o_n())) for m in range(xn()))
assert all(sho(o_ocl(p))+shn(o_ocl(p))<=snH() and all(sxt(skx(h))%2+2*(sxt(sky(h))%2)==o_ocl(p) if sho(o_ocl(p))<=h and h<sho(o_ocl(p))+shn(o_ocl(p)) else sE(p,h)==0 for h in range(snH())) for p in range(o_M()))
@table(snx(),snx())
def sOx(i: Nat, j: Nat) -> Real:
    return dd0(sxp(i),0,sxt(i),sxp(j),0,sxt(j))
@table(snz(),snz())
def sOz(i: Nat, j: Nat) -> Real:
    return dd0(szp(i),szm(i)/szp(i),szt(i),szp(j),szm(j)/szp(j),szt(j))
@table(snx(),b_nT())
def sBx(i: Nat, t: Nat) -> Real:
    return dl0(sxp(i),0,sxt(i),b_ta(t),0,b_ti(t))
@table(snz(),b_nZ())
def sBz(i: Nat, t: Nat) -> Real:
    return dl0(szp(i),szm(i)/szp(i),szt(i),b_za(t),b_zc(t),b_zi(t))
def sOe(h: Nat, g: Nat) -> Real:
    return sOx(skx(h),skx(g))*sOx(sky(h),sky(g))*sOz(skz(h),skz(g))
def sBe(h: Nat, n: Nat) -> Real:
    return sBx(skx(h),b_x(n))*sBx(sky(h),b_y(n))*sBz(skz(h),b_z(n))
@table(o_M(),shmax())
def sT(q: Nat, t: Nat) -> Real:
    return sum(sE(q,sho(o_ocl(q))+u)*sOe(sho(o_ocl(q))+t,sho(o_ocl(q))+u) for u in range(shn(o_ocl(q)))) if t<shn(o_ocl(q)) else 0
def sS(p: Nat, q: Nat) -> Real:
    return sum(sE(p,sho(o_ocl(q))+t)*sT(q,t) for t in range(shn(o_ocl(q)))) if o_ocl(p)==o_ocl(q) else 0
@table(o_M(),b_max())
def sB(p: Nat, t: Nat) -> Real:
    return sum(sE(p,sho(o_ocl(p))+u)*sBe(sho(o_ocl(p))+u,b_off(o_ocl(p))+t) for u in range(shn(o_ocl(p)))) if t<b_len(o_ocl(p)) else 0
def ngr() -> Nat: ...
def gnc(i0_: Nat) -> Nat: ...
def gls(i0_: Nat) -> Nat: ...
def gnn(i0_: Nat) -> Nat: ...
def gnb(i0_: Nat) -> Nat: ...
def gbo(i0_: Nat) -> Nat: ...
def gbg(i0_: Nat) -> Nat: ...
def gbn() -> Nat: ...
def tix(i0_: Nat, i1_: Nat, i2_: Nat) -> Nat: ...
def tp(i0_: Nat, i1_: Nat) -> Nat: ...
def tq(i0_: Nat, i1_: Nat) -> Nat: ...
def tax(i0_: Nat, i1_: Nat) -> Nat: ...
def tdep(i0_: Nat, i1_: Nat) -> Nat: ...
def ia0(i0_: Nat, i1_: Nat, i2_: Nat) -> Nat: ...
def ib0(i0_: Nat, i1_: Nat, i2_: Nat) -> Nat: ...
def tne(i0_: Nat, i1_: Nat) -> Nat: ...
def tni(i0_: Nat, i1_: Nat) -> Nat: ...
def temax(i0_: Nat) -> Nat: ...
def timax(i0_: Nat) -> Nat: ...
def eof(i0_: Nat, i1_: Nat) -> Nat: ...
def emax() -> Nat: ...
def ecl(i0_: Nat) -> Nat: ...
def en() -> Nat: ...
def ny() -> Nat: ...
def yisP(i0_: Nat) -> Nat: ...
def femb(i0_: Nat) -> Nat: ...
def gkk(i0_: Nat) -> Real: ...
def gth(i0_: Nat) -> Real: ...
def get(i0_: Nat) -> Real: ...
def gL(i0_: Nat) -> Real: ...
def tend(i0_: Nat, i1_: Nat, i2_: Nat) -> Real: ...
def tmid(i0_: Nat, i1_: Nat) -> Real: ...
def grid0(i0_: Nat) -> Real: ...
def elam(i0_: Nat) -> Real: ...
def yb0(i0_: Nat, i1_: Nat) -> Real: ...
def ymix(i0_: Nat, i1_: Nat) -> Real: ...
def ef(i0_: Nat, i1_: Nat) -> Real: ...
def gz(g: Nat, a: Nat) -> Real:
    return nucP(a) if g==0 else 0
@table(2048)
def grid(i: Nat) -> Real:
    return 0 if i==0 else grid0(i)
@table(ngr(),3,2048)
def tM(g: Nat, a: Nat, i: Nat) -> Real:
    return lval(gls(g)+a,grid(i))
def look(d: Nat, i: Nat, s: Real) -> Nat:
    return i if d==0 else look(d-1,i+2**(d-1) if grid(i+2**(d-1))<=s else i,s)
def tub(g: Nat, x: Real, y: Real, z: Real, Z: Real) -> Real:
    r=x**2+y**2
    return max(sum(tM(g,a,look(11,0,r+max(0,max(z-gz(g,a),gz(g,a)-Z))**2)) for a in range(gnc(g)))-gkk(g),0)
def riem(g: Nat, L: Real, m: Real, t: Real, d: Nat, x: Real, X: Real, y: Real, Y: Real, z: Real, Z: Real) -> Real:
    return ((L-m)**2/(L-min(tub(g,x,y,z,Z),t))+(2*m-L))*((X-x)*(Y-y)*(Z-z)) if d==0 else riem(g,L,m,t,d-1,x,(x+X)/2,y,Y,z,Z)+riem(g,L,m,t,d-1,(x+X)/2,X,y,Y,z,Z) if d%3==0 else riem(g,L,m,t,d-1,x,X,y,(y+Y)/2,z,Z)+riem(g,L,m,t,d-1,x,X,(y+Y)/2,Y,z,Z) if d%3==1 else riem(g,L,m,t,d-1,x,X,y,Y,z,(z+Z)/2)+riem(g,L,m,t,d-1,x,X,y,Y,(z+Z)/2,Z)
def ia(g: Nat, k: Nat, s: Nat) -> Real:
    return tend(g,k,ia0(g,k,s))
def ib(g: Nat, k: Nat, s: Nat) -> Real:
    return tend(g,k,ib0(g,k,s))
def tlo(g: Nat, i: Nat, k: Nat) -> Real:
    return ia(g,k//2,tix(g,i,k))
def thi(g: Nat, i: Nat, k: Nat) -> Real:
    return ib(g,k//2,tix(g,i,k))
def tleaf(g: Nat, j: Nat) -> Nat:
    return tp(g,gnn(g)+j)
def ttop(g: Nat, i: Nat) -> Real:
    return tub(g,tlo(g,i,0),tlo(g,i,1),tlo(g,i,2),thi(g,i,2))
def tLam(g: Nat, i: Nat) -> Real:
    return gth(g)*min((pi/(thi(g,i,0)-tlo(g,i,0)))**2,min((pi/(thi(g,i,1)-tlo(g,i,1)))**2,(pi/(thi(g,i,2)-tlo(g,i,2)))**2))
def tc1(g: Nat, j: Nat) -> Real:
    i=tleaf(g,j)
    return max(riem(g,tLam(g,i),tmid(g,j),ttop(g,i),tdep(g,j),tlo(g,i,0),thi(g,i,0),tlo(g,i,1),thi(g,i,1),tlo(g,i,2),thi(g,i,2))/((thi(g,i,0)-tlo(g,i,0))*(thi(g,i,1)-tlo(g,i,1))*(thi(g,i,2)-tlo(g,i,2)))**2,0.000001)
@table(gbn())
def tc(J: Nat) -> Real:
    return tc1(gbg(J),J-gbo(gbg(J)))
assert all(0<gth(g) and 0<get(g) and 0<=gL(g) and tlo(g,0,0)==0 and tlo(g,0,1)==0 and gL(g)<=thi(g,0,0) and gL(g)<=thi(g,0,1) and all(tlo(g,0,2)<=gz(g,a)-gL(g) and gz(g,a)+gL(g)<=thi(g,0,2) and all(0<=lcf(gls(g)+a,k) for k in range(lnn(gls(g)+a))) for a in range(gnc(g))) and sum(lval(gls(g)+a,gL(g)**2) for a in range(gnc(g)))<=gkk(g) for g in range(ngr()))
assert all(all(tp(g,i)<2*gnn(g)+1 and tq(g,i)<2*gnn(g)+1 and tq(g,tp(g,i))==i and tp(g,tq(g,i))==i for i in range(2*gnn(g)+1)) for g in range(ngr()))
assert all(all(0<=tlo(g,i,0) and 0<=tlo(g,i,1) and all(tlo(g,i,k)<thi(g,i,k) and tix(g,i,k)<tni(g,k//2) and ia0(g,k//2,tix(g,i,k))<tne(g,k//2) and ib0(g,k//2,tix(g,i,k))<tne(g,k//2) for k in range(3)) for i in range(2*gnn(g)+1)) for g in range(ngr()))
assert all(all(tax(g,i)<3 and all(tlo(g,2*i+1,k)==tlo(g,tp(g,i),k) and thi(g,2*i+2,k)==thi(g,tp(g,i),k) and (thi(g,2*i+1,k)==tlo(g,2*i+2,k) if k==tax(g,i) else thi(g,2*i+1,k)==thi(g,tp(g,i),k) and tlo(g,2*i+2,k)==tlo(g,tp(g,i),k)) for k in range(3)) for i in range(gnn(g))) for g in range(ngr()))
assert all(gnb(g)<=gnn(g)+1 and all(gbg(gbo(g)+j)==g and ttop(g,tleaf(g,j))<tLam(g,tleaf(g,j)) if j<gnb(g) else ttop(g,tleaf(g,j))<=0 for j in range(gnn(g)+1)) for g in range(ngr()))
def yb(k: Nat, t: Nat) -> Real:
    return yb0(k,t) if yisP(k)==0 else 0
@table(en(),b_max())
def eC(k: Nat, t: Nat) -> Real:
    return yb(k,t)+sum(ymix(k,p)*bC(p,t) if o_ocl(p)==ecl(k) else 0 for p in range(o_M())) if k<ny() else sum(ef(k,f) if femb(f)==t else 0 for f in range(f_n()))
@table(en(),b_max())
def eGrh(q: Nat, t: Nat) -> Real:
    return sum(eC(q,u)*bG(1,ecl(q),t,u) for u in range(b_len(ecl(q)))) if t<b_len(ecl(q)) else 0
def eGr(p: Nat, q: Nat) -> Real:
    return sum(eC(p,t)*eGrh(q,t) for t in range(b_len(ecl(q)))) if ecl(p)==ecl(q) else 0
def ecn(g: Nat, c: Nat) -> Nat:
    return eof(g,c+1)-eof(g,c)
assert all(all(eof(g,c)<=eof(g,c+1) and all(ecl(eof(g,c)+j)==c and 0<elam(eof(g,c)+j) for j in range(ecn(g,c))) and psd(ecn(g,c),lambda i,j: (1-get(g)/elam(eof(g,c)+i) if i==j else 0)-eGr(eof(g,c)+i,eof(g,c)+j)) for c in range(4)) for g in range(ngr()))
@table(ngr(),temax(0),temax(0),lnn(3+1))
def tEx(g: Nat, s: Nat, t: Nat, k: Nat) -> Real:
    return eint2(lex(3+1,k),tend(g,0,t)-tend(g,0,s)) if s<tne(g,0) and t<tne(g,0) else 0
def tBx(g: Nat, s: Nat, t: Nat, k: Nat) -> Real:
    return (tEx(g,ib0(g,0,s),ia0(g,0,t),k)-tEx(g,ib0(g,0,s),ib0(g,0,t),k))-(tEx(g,ia0(g,0,s),ia0(g,0,t),k)-tEx(g,ia0(g,0,s),ib0(g,0,t),k))
@table(ngr(),temax(0),temax(0),lnn(3+1))
def tEm(g: Nat, s: Nat, t: Nat, k: Nat) -> Real:
    return eint2(lex(3+1,k),-tend(g,0,t)-tend(g,0,s)) if s<tne(g,0) and t<tne(g,0) else 0
def tBm(g: Nat, s: Nat, t: Nat, k: Nat) -> Real:
    return (tEm(g,ib0(g,0,s),ib0(g,0,t),k)-tEm(g,ib0(g,0,s),ia0(g,0,t),k))-(tEm(g,ia0(g,0,s),ib0(g,0,t),k)-tEm(g,ia0(g,0,s),ia0(g,0,t),k))
@table(ngr(),temax(1),temax(1),lnn(3+1))
def tEz(g: Nat, s: Nat, t: Nat, k: Nat) -> Real:
    return eint2(lex(3+1,k),tend(g,1,t)-tend(g,1,s)) if s<tne(g,1) and t<tne(g,1) else 0
def tBz(g: Nat, s: Nat, t: Nat, k: Nat) -> Real:
    return (tEz(g,ib0(g,1,s),ia0(g,1,t),k)-tEz(g,ib0(g,1,s),ib0(g,1,t),k))-(tEz(g,ia0(g,1,s),ia0(g,1,t),k)-tEz(g,ia0(g,1,s),ib0(g,1,t),k))
@table(ngr(),2,timax(0),timax(0),lnn(3+1))
def tXX(g: Nat, p: Nat, s: Nat, t: Nat, k: Nat) -> Real:
    return tBx(g,s,t,k)+(-1)**p*tBm(g,s,t,k)
@table(ngr(),timax(1),timax(1),lnn(3+1))
def tZZ(g: Nat, s: Nat, t: Nat, k: Nat) -> Real:
    return tBz(g,s,t,k)
@table(ngr(),2,timax(0),timax(0))
def tOX(g: Nat, p: Nat, s: Nat, t: Nat) -> Real:
    return boxov(ia(g,0,s),ib(g,0,s),ia(g,0,t),ib(g,0,t))+(-1)**p*boxov(ia(g,0,s),ib(g,0,s),-ib(g,0,t),-ia(g,0,t))
@table(ngr(),timax(1),timax(1))
def tOZ(g: Nat, s: Nat, t: Nat) -> Real:
    return boxov(ia(g,1,s),ib(g,1,s),ia(g,1,t),ib(g,1,t))
def tGG(g: Nat, c: Nat, x: Nat, y: Nat, z: Nat, X: Nat, Y: Nat, Z: Nat) -> Real:
    return geps(1)*(tOX(g,c%2,x,X)*tOX(g,c//2,y,Y)*tOZ(g,z,Z))+sum(lcf(3+1,k)*(tXX(g,c%2,x,X,k)*tXX(g,c//2,y,Y,k)*tZZ(g,z,Z,k)) for k in range(lnn(3+1)))
@table(ngr(),timax(0),b_nT(),lnn(3+1))
def tLx(g: Nat, s: Nat, t: Nat, k: Nat) -> Real:
    return sqrt(pi/(b_ta(t)+lex(3+1,k)))*boxline(ia(g,0,s),ib(g,0,s),b_ta(t),0,b_ti(t),b_ta(t)*lex(3+1,k)/(b_ta(t)+lex(3+1,k))) if s<tni(g,0) else 0
@table(ngr(),timax(0),b_nT())
def tKx(g: Nat, s: Nat, t: Nat) -> Real:
    return boxline(ia(g,0,s),ib(g,0,s),b_ta(t),0,b_ti(t),b_ta(t)) if s<tni(g,0) else 0
@table(ngr(),timax(1),b_nZ(),lnn(3+1))
def tLz(g: Nat, s: Nat, t: Nat, k: Nat) -> Real:
    return sqrt(pi/(b_za(t)+lex(3+1,k)))*boxline(ia(g,1,s),ib(g,1,s),b_za(t),b_zc(t),b_zi(t),b_za(t)*lex(3+1,k)/(b_za(t)+lex(3+1,k))) if s<tni(g,1) else 0
@table(ngr(),timax(1),b_nZ())
def tKz(g: Nat, s: Nat, t: Nat) -> Real:
    return boxline(ia(g,1,s),ib(g,1,s),b_za(t),b_zc(t),b_zi(t),b_za(t)) if s<tni(g,1) else 0
def tGB(g: Nat, x: Nat, y: Nat, z: Nat, n: Nat) -> Real:
    return geps(1)*(tKx(g,x,b_x(n))*tKx(g,y,b_y(n))*tKz(g,z,b_z(n)))+sum(lcf(3+1,k)*(tLx(g,x,b_x(n),k)*tLx(g,y,b_y(n),k)*tLz(g,z,b_z(n),k)) for k in range(lnn(3+1)))
@table(gbn(),b_off(4))
def tP(J: Nat, n: Nat) -> Real:
    g=gbg(J)
    return tGB(g,tix(g,tleaf(g,J-gbo(g)),0),tix(g,tleaf(g,J-gbo(g)),1),tix(g,tleaf(g,J-gbo(g)),2),n)
@table(gbn(),4,emax())
def tGE(J: Nat, c: Nat, j: Nat) -> Real:
    return sum(eC(eof(gbg(J),c)+j,t)*tP(J,b_off(c)+t) for t in range(b_len(c))) if j<ecn(gbg(J),c) else 0
assert all(all(psd(gnb(g),lambda I,J: 0 if I<J else (get(g)/tc(gbo(g)+I) if I==J else 0)+(real(1) if I==J else 2)*(4*sum(tGE(gbo(g)+I,c,j)*tGE(gbo(g)+J,c,j) for j in range(ecn(g,c)))-tGG(g,c,tix(g,tleaf(g,I),0),tix(g,tleaf(g,I),1),tix(g,tleaf(g,I),2),tix(g,tleaf(g,J),0),tix(g,tleaf(g,J),1),tix(g,tleaf(g,J),2)))) for c in range(4)) for g in range(ngr()))
def hx0(i0_: Nat, i1_: Nat) -> Real: ...
def hys(i0_: Nat, i1_: Nat, i2_: Nat) -> Real: ...
def hsy0(i0_: Nat, i1_: Nat) -> Real: ...
def hpp(i0_: Nat, i1_: Nat) -> Real: ...
def hbeta(i0_: Nat) -> Real: ...
def chem() -> Real: ...
def hgq() -> Real: ...
def hkq() -> Real: ...
def hk1() -> Real: ...
def her() -> Real: ...
def eta1() -> Real: ...
def yeps() -> Real: ...
def gh2(i0_: Nat) -> Real: ...
def ymix2(i0_: Nat, i1_: Nat) -> Real: ...
def yD(i0_: Nat) -> Real: ...
def yH(i0_: Nat) -> Real: ...
def hH(i0_: Nat, i1_: Nat) -> Real: ...
htau = 1-32*epsH()
hM = o_M()+ny()
@table(hM)
def hcl(p: Nat) -> Nat:
    return o_ocl(p) if p<o_M() else ecl(p-o_M())
def hoff(p: Nat) -> Nat:
    return 0 if p<o_M() else yisP(p-o_M())
@table(hM,b_max())
def hOh(q: Nat, t: Nat) -> Real:
    return sum(hx0(q,u)*bS(hcl(q),t,u) for u in range(b_len(hcl(q)))) if t<b_len(hcl(q)) else 0
def hO(p: Nat, q: Nat) -> Real:
    return sum(bC(p,t)*hOh(q,t) for t in range(b_len(hcl(q)))) if hcl(p)==hcl(q) else 0
@table(o_M(),hM)
def hOt(p: Nat, q: Nat) -> Real:
    return hO(p,q)
@table(hM,b_max())
def hd(q: Nat, t: Nat) -> Real:
    return hx0(q,t)-sum(hOt(p,q)*bC(p,t) if o_ocl(p)==hcl(q) else 0 for p in range(o_M())) if hoff(q)==0 else hx0(q,t)
assert all(all(o_off(p)<=m and m<o_off(p)+o_len(p) or chiC(p,m)==0 for m in range(o_n())) for p in range(o_M()))
@table(hM,b_max())
def hy(p: Nat, t: Nat) -> Real:
    return (chiC(p,o_off(p)+t) if t<o_len(p) else 0)+hd(p,t) if p<o_M() else hd(p,t)
@table(hM,b_max())
def hy1(p: Nat, t: Nat) -> Real:
    return htau*hy(p,t)-2*hgq()*hd(p,t)
def hsy(p: Nat, t: Nat) -> Real:
    return hsy0(p,t) if p<o_M() else 0
@table(hM,b_max())
def hF(q: Nat, t: Nat) -> Real:
    return rootk()**2*hy1(q,t)+chem()*hy(q,t)+hkq()*hd(q,t)+sum(hys(a,q,t) for a in range(6))+1/2*hsy(q,t)+sum(hpp(q,k)*eC(k,t) if ecl(k)==hcl(q) else 0 for k in range(ny()))
@table(6,hM,b_max())
def hsv(a: Nat, p: Nat, t: Nat) -> Real:
    return hy(p,t) if a<3 else hd(p,t)
def hVe(a: Nat, m: Nat, n: Nat) -> Real:
    return bVe(a,m,n) if a<3 else bWe(a-3,m,n)
@table(6,4,b_max(),b_max())
def hV(a: Nat, c: Nat, t: Nat, u: Nat) -> Real:
    return hVe(a,b_off(c)+t,b_off(c)+u) if t<b_len(c) and u<b_len(c) else 0
def hRe(a: Nat, m: Nat, n: Nat) -> Real:
    return bRe(a,m,n) if a<3 else bOe(a-3,m,n)
@table(6,4,b_max(),b_max())
def hR(a: Nat, c: Nat, t: Nat, u: Nat) -> Real:
    return hRe(a,b_off(c)+t,b_off(c)+u) if t<b_len(c) and u<b_len(c) else 0
@table(hM,b_max())
def h1h(q: Nat, t: Nat) -> Real:
    return sum(hy(q,u)*bK(hcl(q),t,u) for u in range(b_len(hcl(q)))) if t<b_len(hcl(q)) else 0
def h1(p: Nat, q: Nat) -> Real:
    return sum(hy(p,t)*h1h(q,t) for t in range(b_len(hcl(q)))) if hcl(p)==hcl(q) else 0
@table(hM,b_max())
def h2h(q: Nat, t: Nat) -> Real:
    return sum(hy(q,u)*bS(hcl(q),t,u) for u in range(b_len(hcl(q)))) if t<b_len(hcl(q)) else 0
def h2(p: Nat, q: Nat) -> Real:
    return sum(hy(p,t)*h2h(q,t) for t in range(b_len(hcl(q)))) if hcl(p)==hcl(q) else 0
@table(hM,b_max())
def h3h(q: Nat, t: Nat) -> Real:
    return sum(hd(q,u)*bK(hcl(q),t,u) for u in range(b_len(hcl(q)))) if t<b_len(hcl(q)) else 0
def h3(p: Nat, q: Nat) -> Real:
    return sum(hd(p,t)*h3h(q,t) for t in range(b_len(hcl(q)))) if hcl(p)==hcl(q) else 0
@table(hM,b_max())
def h4h(q: Nat, t: Nat) -> Real:
    return sum(hd(q,u)*bS(hcl(q),t,u) for u in range(b_len(hcl(q)))) if t<b_len(hcl(q)) else 0
def h4(p: Nat, q: Nat) -> Real:
    return sum(hd(p,t)*h4h(q,t) for t in range(b_len(hcl(q)))) if hcl(p)==hcl(q) else 0
@table(6,hM,b_max())
def h5h(a: Nat, q: Nat, t: Nat) -> Real:
    return sum(hsv(a,q,u)*hV(a,hcl(q),t,u) for u in range(b_len(hcl(q)))) if t<b_len(hcl(q)) else 0
def h5(a: Nat, p: Nat, q: Nat) -> Real:
    return sum(hsv(a,p,t)*h5h(a,q,t) for t in range(b_len(hcl(q)))) if hcl(p)==hcl(q) else 0
@table(6,hM,b_max())
def h6h(a: Nat, q: Nat, t: Nat) -> Real:
    return sum(hys(a,q,u)*hR(a,hcl(q),t,u) for u in range(b_len(hcl(q)))) if t<b_len(hcl(q)) else 0
def h6(a: Nat, p: Nat, q: Nat) -> Real:
    return sum(hys(a,p,t)*h6h(a,q,t) for t in range(b_len(hcl(q)))) if hcl(p)==hcl(q) else 0
@table(6,hM,b_max())
def h7h(a: Nat, q: Nat, t: Nat) -> Real:
    return sum(hsv(a,q,u)*bS(hcl(q),t,u) for u in range(b_len(hcl(q)))) if t<b_len(hcl(q)) else 0
def h7(a: Nat, p: Nat, q: Nat) -> Real:
    return sum(hys(a,p,t)*h7h(a,q,t) for t in range(b_len(hcl(q)))) if hcl(p)==hcl(q) else 0
@table(hM,b_max())
def h8h(q: Nat, t: Nat) -> Real:
    return sum(hsy(q,u)*bS(hcl(q),t,u) for u in range(b_len(hcl(q)))) if t<b_len(hcl(q)) else 0
def h8(p: Nat, q: Nat) -> Real:
    return sum(hsy(p,t)*h8h(q,t) for t in range(b_len(hcl(q)))) if hcl(p)==hcl(q) else 0
@table(hM,b_max())
def h9h(q: Nat, t: Nat) -> Real:
    return sum(hy1(q,u)*bK(hcl(q),t,u) for u in range(b_len(hcl(q)))) if t<b_len(hcl(q)) else 0
def h9(p: Nat, q: Nat) -> Real:
    return sum(hy1(p,t)*h9h(q,t) for t in range(b_len(hcl(q)))) if hcl(p)==hcl(q) else 0
@table(hM,b_max())
def h10h(q: Nat, t: Nat) -> Real:
    return sum(hy1(q,u)*bS(hcl(q),t,u) for u in range(b_len(hcl(q)))) if t<b_len(hcl(q)) else 0
def h10(p: Nat, q: Nat) -> Real:
    return sum(hy1(p,t)*h10h(q,t) for t in range(b_len(hcl(q)))) if hcl(p)==hcl(q) else 0
@table(hM,b_max())
def h11h(q: Nat, t: Nat) -> Real:
    return sum(hy1(q,u)*bS(hcl(q),t,u) for u in range(b_len(hcl(q)))) if t<b_len(hcl(q)) else 0
def h11(p: Nat, q: Nat) -> Real:
    return sum(hF(p,t)*h11h(q,t) for t in range(b_len(hcl(q)))) if hcl(p)==hcl(q) else 0
@table(hM,b_max())
def h12h(q: Nat, t: Nat) -> Real:
    return sum(hF(q,u)*bG(0,hcl(q),t,u) for u in range(b_len(hcl(q)))) if t<b_len(hcl(q)) else 0
def h12(p: Nat, q: Nat) -> Real:
    return sum(hF(p,t)*h12h(q,t) for t in range(b_len(hcl(q)))) if hcl(p)==hcl(q) else 0
def h13(p: Nat, q: Nat) -> Real:
    return (sum(hsy(q,t)*sB(p,t) for t in range(b_len(hcl(q)))) if o_ocl(p)==hcl(q) else 0) if p<o_M() else 0
def h14(p: Nat, q: Nat) -> Real:
    return (sum(hy(q,t)*sB(p,t) for t in range(b_len(hcl(q)))) if o_ocl(p)==hcl(q) else 0) if p<o_M() else 0
def h15(p: Nat, q: Nat) -> Real:
    return sS(p,q) if p<o_M() and q<o_M() else 0
@table(hM,hM)
def hE(p: Nat, q: Nat) -> Real:
    return htau/2*h1(p,q)-chem()*h2(p,q)-hgq()*h3(p,q)-hkq()*h4(p,q)-sum((1+1/hbeta(a))*h5(a,p,q)+1/hbeta(a)*(h6(a,p,q)-2*h7(a,p,q)) for a in range(6))-1/(4*hk1())*(h15(p,q)-h13(q,p)-(h13(p,q)-h8(p,q)))-1/her()*(1/2*h9(p,q)+rootk()**2*h10(p,q)-2*h11(p,q)+h12(p,q))-h14(p,q)
htot = her()+get(0)+eta1()*(1+yeps())
assert all(0<hbeta(a) for a in range(6)) and 0<hk1() and 0<her() and 0<=gkk(0) and 0<yeps() and 0<gh2(0) and 0<ngr() and gnc(0)==3 and eof(0,0)==0 and eof(0,4)==ny() and htot/2<=htau/2-hgq()-12*gh2(0)-gth(0) and htot*rootk()**2<=-(chem()+hkq()+hk1()+gkk(0))
def chkM(a: Nat, n: Nat, r: Real, R: Real, k: Nat) -> Real:
    return qm_below_poles(gh2(0),0,n,r,R,k)+blis(1,gls(0)+a,n,r,R,k)+blis(-(1+hbeta(a)),10+a,n,r,R,k)+blis(-(1+hbeta(3+a)),13+a,n,r,R,k)
assert all(all(0 <= chkM(a,mdeg(20+a),msh(20+a,ii,0),msh(20+a,ii+1,0),0)+sum(min(0,chkM(a,mdeg(20+a),msh(20+a,ii,0),msh(20+a,ii+1,0),kk+1)) for kk in range(mdeg(20+a))) for ii in range(mshn(20+a)+1)) for a in range(3))
@table(ny(),b_max())
def yb2(q: Nat, t: Nat) -> Real:
    return sum(ymix2(q,k)*eC(k,t) if ecl(k)==ecl(q) else 0 for k in range(ny()))
@table(ny(),b_max())
def yy(k: Nat, t: Nat) -> Real:
    return hd(o_M()+k,t)
@table(ny(),b_max())
def y5h(q: Nat, t: Nat) -> Real:
    return sum(eC(q,u)*bS(ecl(q),t,u) for u in range(b_len(ecl(q)))) if t<b_len(ecl(q)) else 0
def y5(p: Nat, q: Nat) -> Real:
    return sum(yy(p,t)*y5h(q,t) for t in range(b_len(ecl(q)))) if ecl(p)==ecl(q) else 0
@table(ny(),b_max())
def y1h(q: Nat, t: Nat) -> Real:
    return sum(yy(q,u)*bK(ecl(q),t,u) for u in range(b_len(ecl(q)))) if t<b_len(ecl(q)) else 0
def y1(p: Nat, q: Nat) -> Real:
    return sum(yy(p,t)*y1h(q,t) for t in range(b_len(ecl(q)))) if ecl(p)==ecl(q) else 0
@table(ny(),b_max())
def y2h(q: Nat, t: Nat) -> Real:
    return sum(yy(q,u)*bS(ecl(q),t,u) for u in range(b_len(ecl(q)))) if t<b_len(ecl(q)) else 0
def y2(p: Nat, q: Nat) -> Real:
    return sum(yy(p,t)*y2h(q,t) for t in range(b_len(ecl(q)))) if ecl(p)==ecl(q) else 0
@table(ny(),b_max())
def y3h(q: Nat, t: Nat) -> Real:
    return sum(yy(q,u)*bS(ecl(q),t,u) for u in range(b_len(ecl(q)))) if t<b_len(ecl(q)) else 0
def y3(p: Nat, q: Nat) -> Real:
    return sum(yb2(p,t)*y3h(q,t) for t in range(b_len(ecl(q)))) if ecl(p)==ecl(q) else 0
@table(ny(),b_max())
def y4h(q: Nat, t: Nat) -> Real:
    return sum(yb2(q,u)*bG(0,ecl(q),t,u) for u in range(b_len(ecl(q)))) if t<b_len(ecl(q)) else 0
def y4(p: Nat, q: Nat) -> Real:
    return sum(yb2(p,t)*y4h(q,t) for t in range(b_len(ecl(q)))) if ecl(p)==ecl(q) else 0
@table(ny(),ny())
def yA(i: Nat, j: Nat) -> Real:
    return 1/2*y1(i,j)+rootk()**2*y2(i,j)
assert psd(ny(),lambda i,j: (yD(i) if i==j else 0)-(yA(i,j)+1/yeps()*(yA(i,j)-2*y3(i,j)+y4(i,j))))
assert all(ecl(k)<4 and 0<yD(k) and 0<yH(k) and 0<=elam(k) for k in range(ny()))
@table(ny())
def yN(k: Nat) -> Real:
    return 1/yH(k) if yisP(k)==0 else 0
hth = 2*gth(0)+get(0)
def yGr(k: Nat, l: Nat) -> Real:
    return y5(k,l) if yisP(k)==0 and yisP(l)==0 else real(1) if k==l else 0
assert psd(ny(),lambda i,j: yGr(i,j)-(0.000001 if i==j else 0))
def hB(p: Nat, q: Nat) -> Real:
    return hH(p,q) if p<o_M() and q<o_M() else yH(p-o_M()) if p==q else 0
assert psd(hM,lambda p,q: hE(p,q)-hB(p,q) if hoff(p)==0 and hoff(q)==0 else real(1) if p==q else 0)
def ncl() -> Nat: ...
def ncc() -> Nat: ...
def cS(i0_: Nat) -> Nat: ...
def cA(i0_: Nat) -> Nat: ...
def cT(i0_: Nat) -> Nat: ...
def cG(i0_: Nat) -> Nat: ...
def cH(i0_: Nat) -> Nat: ...
def cg(i0_: Nat) -> Nat: ...
def cfar(i0_: Nat) -> Nat: ...
def cvar(i0_: Nat) -> Real: ...
def cq(i0_: Nat, i1_: Nat) -> Real: ...
def ct(i0_: Nat) -> Real: ...
def clam(i0_: Nat) -> Real: ...
def csg(i0_: Nat) -> Real: ...
def ck2(i0_: Nat) -> Real: ...
def ck3(i0_: Nat) -> Real: ...
def ct2(i0_: Nat) -> Real: ...
def ctu(i0_: Nat) -> Real: ...
def ceu(i0_: Nat) -> Real: ...
def ctau(i0_: Nat) -> Real: ...
def cdl(i0_: Nat) -> Real: ...
def cg0(i0_: Nat) -> Real: ...
def csd(i0_: Nat) -> Real: ...
def cdm(i0_: Nat) -> Real: ...
def cf1(i0_: Nat, i1_: Nat, i2_: Nat) -> Real: ...
def cf2(i0_: Nat, i1_: Nat, i2_: Nat) -> Real: ...
def cf3(i0_: Nat, i1_: Nat, i2_: Nat) -> Real: ...
def cnu(i0_: Nat) -> Real: ...
def cw() -> Real: ...
def cpw(i0_: Nat) -> Real: ...
@table(f_nT(),f_nT())
def fS1(s: Nat, t: Nat) -> Real:
    return tri(f_ta(s),0,f_ti(s),f_ta(t),0,f_ti(t),0,0)
@table(f_nT(),f_nT())
def fK1(s: Nat, t: Nat) -> Real:
    return trid(f_ta(s),0,f_ti(s),f_ta(t),0,f_ti(t),0,0)
def fG1(k: Nat, s: Nat, t: Nat) -> Real:
    return ecg1(f_ta(s),0,f_ti(s),f_ta(t),0,f_ti(t),0,0,abs(lex(3+0,k)),0)
@table(f_n(),f_n())
def fS(f: Nat, g: Nat) -> Real:
    return fS1(f_x(f),f_x(g))*fS1(f_y(f),f_y(g))*fS1(f_z(f),f_z(g))
@table(f_n(),f_n())
def fK(f: Nat, g: Nat) -> Real:
    return fK1(f_x(f),f_x(g))*fS1(f_y(f),f_y(g))*fS1(f_z(f),f_z(g))+fS1(f_x(f),f_x(g))*fK1(f_y(f),f_y(g))*fS1(f_z(f),f_z(g))+fS1(f_x(f),f_x(g))*fS1(f_y(f),f_y(g))*fK1(f_z(f),f_z(g))
@table(f_n(),f_n())
def fX(f: Nat, g: Nat) -> Real:
    return fK1(f_x(f),f_x(g))*fS1(f_y(f),f_y(g))*fS1(f_z(f),f_z(g))+fS1(f_x(f),f_x(g))*fS1(f_y(f),f_y(g))*fK1(f_z(f),f_z(g))
@table(f_n(),f_n())
def fG(f: Nat, g: Nat) -> Real:
    return geps(0)*fS(f,g)+sum(lcf(3+0,k)*(fG1(k,f_x(f),f_x(g))*fG1(k,f_y(f),f_y(g))*fG1(k,f_z(f),f_z(g))) for k in range(lnn(3+0)))
def cn(c: Nat) -> Nat:
    return eof(cg(c),4)-eof(cg(c),0)
def ce(c: Nat, k: Nat) -> Nat:
    return eof(cg(c),0)+k
def blo(c: Real, v: Real, s: Real, L: Nat, n: Nat, r: Real, R: Real, k: Nat) -> Real:
    return sum(bgau(c*(s*lcf(L,j)*exp(-abs(lex(L,j))*v) if 0<s*lcf(L,j) else s*lcf(L,j)),abs(lex(L,j) if 0<s*lcf(L,j) else max(0,abs(lex(L,j))-lex(L,j)**2*v)),n,r,R,k) for j in range(lnn(L)))
def bhd(y: Real, z: Real, g: Real, a: Real, l: Real, n: Nat, r: Real, R: Real, k: Nat) -> Real:
    return qm_below_poles(y,z+g*(2*l*exp(-abs(a)*R**2)),n,r,R,k)+bcon(-g*(exp(-abs(a)*r**2)*(l**2+2*abs(a)*l*R)),k) if r<R else qm_below_poles(y,z,n,r,R,k)+bcon(-g*(exp(-abs(a)*r**2)*l**2+l*(abs(a)+2)*exp(-abs(a)*r**2/2)),k)
def bkq(s: Real, c: Nat, n: Nat, r: Real, R: Real, k: Nat) -> Real:
    return sum(bgau(s*(cq(c,j)*lcf(0,j)),abs(lex(0,j)),n,r,R,k) for j in range(lnn(0)))
def cgam(c: Nat) -> Real:
    return lcf(cG(c),0)*exp(-abs(lex(cG(c),0))*cvar(c))
def chk1(c: Nat, n: Nat, r: Real, R: Real, k: Nat) -> Real:
    return bhd(0,0,cgam(c),lex(cG(c),0),clam(c),n,r,R,k)+blo(1,cvar(c),1,cA(c),n,r,R,k)
def chk2(c: Nat, n: Nat, r: Real, R: Real, k: Nat) -> Real:
    return qm_below_poles(csg(c)*gh2(cg(c)),0,n,r,R,k)+blis(csg(c),gls(cg(c)),n,r,R,k)+bcon(ck2(c)-csg(c)*gkk(cg(c)),k)+blo(1,cvar(c),-1,cS(c),n,r,R,k)
def chk3(c: Nat, n: Nat, r: Real, R: Real, k: Nat) -> Real:
    return bhd((1+1/ct(c))*epsH(),-(1+1/ct(c)),cgam(c),lex(cG(c),0),clam(c),n,r,R,k)+blo(1,cvar(c),1,cA(c),n,r,R,k)+bkq(1+1/ct(c),c,n,r,R,k)+blo(1+1/ct(c),cvar(c),1,cS(c),n,r,R,k)
def chk4(c: Nat, n: Nat, r: Real, R: Real, k: Nat) -> Real:
    return qm_below_poles(csg(c)*gh2(cg(c))+(1+ct(c))*epsH(),-(1+ct(c)),n,r,R,k)+blis(csg(c),gls(cg(c)),n,r,R,k)+bcon(ck2(c)-csg(c)*gkk(cg(c)),k)+blo(1,cvar(c),-1,cS(c),n,r,R,k)+bkq(1+ct(c),c,n,r,R,k)+blo(1+ct(c),cvar(c),1,cS(c),n,r,R,k)
def chk5(c: Nat, n: Nat, r: Real, R: Real, k: Nat) -> Real:
    return blis(1,cT(c),n,r,R,k)+blis(-1,cS(c),n,r,R,k)+blis(-1,cA(c),n,r,R,k)+bpro(-(1/ck3(c)),cS(c),cS(c),n,r,R,k)
def ceta(c: Nat) -> Real:
    return eta1()-(ctu(c)*hth+ceu(c))/(1+yeps())
def cerr(c: Nat) -> Real:
    return (1+1/ct2(c))*(cvar(c)/4)**2*sum(elam(ce(c,k))*sum(ef(ce(c,k),f)*sum(ef(ce(c,k),g)*fX(f,g) for g in range(f_n())) for f in range(f_n())) for k in range(cn(c))) if cfar(c)==0 else 0
@table(ncl(),f_n(),f_n())
def cLam(c: Nat, f: Nat, g: Nat) -> Real:
    return csg(c)*(1+ct2(c))*sum(elam(ce(c,k))*(ef(ce(c,k),f)*ef(ce(c,k),g)) for k in range(cn(c)))
assert all(0<ck3(c) and 0<ctu(c) and 0<ceu(c) and 0<ceta(c) and all(0 <= chk5(c,mdeg(27+5*c),msh(27+5*c,ii,0),msh(27+5*c,ii+1,0),0)+sum(min(0,chk5(c,mdeg(27+5*c),msh(27+5*c,ii,0),msh(27+5*c,ii+1,0),kk+1)) for kk in range(mdeg(27+5*c))) for ii in range(mshn(27+5*c)+1)) for c in range(ncl()))
assert all(0<ct(c) and 0<csg(c) and 0<gh2(cg(c)) and 0<=clam(c) and 0<=lcf(cG(c),0) and lnn(cG(c))==1 and all(0 <= chk1(c,mdeg(23+5*c),msh(23+5*c,ii,0),msh(23+5*c,ii+1,0),0)+sum(min(0,chk1(c,mdeg(23+5*c),msh(23+5*c,ii,0),msh(23+5*c,ii+1,0),kk+1)) for kk in range(mdeg(23+5*c))) for ii in range(mshn(23+5*c)+1)) and all(0 <= chk2(c,mdeg(24+5*c),msh(24+5*c,ii,0),msh(24+5*c,ii+1,0),0)+sum(min(0,chk2(c,mdeg(24+5*c),msh(24+5*c,ii,0),msh(24+5*c,ii+1,0),kk+1)) for kk in range(mdeg(24+5*c))) for ii in range(mshn(24+5*c)+1)) and all(0 <= chk3(c,mdeg(25+5*c),msh(25+5*c,ii,0),msh(25+5*c,ii+1,0),0)+sum(min(0,chk3(c,mdeg(25+5*c),msh(25+5*c,ii,0),msh(25+5*c,ii+1,0),kk+1)) for kk in range(mdeg(25+5*c))) for ii in range(mshn(25+5*c)+1)) and all(0 <= chk4(c,mdeg(26+5*c),msh(26+5*c,ii,0),msh(26+5*c,ii+1,0),0)+sum(min(0,chk4(c,mdeg(26+5*c),msh(26+5*c,ii,0),msh(26+5*c,ii+1,0),kk+1)) for kk in range(mdeg(26+5*c))) for ii in range(mshn(26+5*c)+1)) for c in range(ncc()))
assert all(cg(c)!=0 and cg(c)<ngr() and gnc(cg(c))==1 and 0<ct2(c) and csg(c)*(4*gh2(cg(c))+gth(cg(c))+get(cg(c))/2+cerr(c))<=hgq() and csg(c)*get(cg(c))*rootk()**2+ck2(c)+ck3(c)<=hkq() and all(ny()<=ce(c,k) and 0<=elam(ce(c,k)) and all(ef(ce(c,k),f)==0 or femb(f)<b_len(ecl(ce(c,k))) and b_ta(b_x(b_off(ecl(ce(c,k)))+femb(f)))==f_ta(f_x(f)) and b_ti(b_x(b_off(ecl(ce(c,k)))+femb(f)))==f_ti(f_x(f)) and b_ta(b_y(b_off(ecl(ce(c,k)))+femb(f)))==f_ta(f_y(f)) and b_ti(b_y(b_off(ecl(ce(c,k)))+femb(f)))==f_ti(f_y(f)) and b_za(b_z(b_off(ecl(ce(c,k)))+femb(f)))==f_ta(f_z(f)) and b_zc(b_z(b_off(ecl(ce(c,k)))+femb(f)))==0 and b_zi(b_z(b_off(ecl(ce(c,k)))+femb(f)))==f_ti(f_z(f)) for f in range(f_n())) for k in range(cn(c))) for c in range(ncc()))
def cb2(c: Nat) -> Real:
    return abs(lex(cH(c),0))/2
def fO1(c: Nat, s: Nat, t: Nat) -> Real:
    return tri(max(f_ta(s)-cb2(c),0.000001),0,f_ti(s),max(f_ta(t)-cb2(c),0.000001),0,f_ti(t),0,0)
def fO2(c: Nat, k: Nat, s: Nat, t: Nat) -> Real:
    return ecg1(max(f_ta(s)-cb2(c),0.000001),0,f_ti(s),max(f_ta(t)-cb2(c),0.000001),0,f_ti(t),0,0,abs(lex(3+0,k)),0)
@table(ncl(),f_n(),f_n())
def fO(c: Nat, f: Nat, g: Nat) -> Real:
    return geps(0)*(fO1(c,f_x(f),f_x(g))*fO1(c,f_y(f),f_y(g))*fO1(c,f_z(f),f_z(g)))+sum(lcf(3+0,k)*(fO2(c,k,f_x(f),f_x(g))*fO2(c,k,f_y(f),f_y(g))*fO2(c,k,f_z(f),f_z(g))) for k in range(lnn(3+0)))
@table(ncl(),f_n(),f_n())
def fO0(c: Nat, f: Nat, g: Nat) -> Real:
    return fO1(c,f_x(f),f_x(g))*fO1(c,f_y(f),f_y(g))*fO1(c,f_z(f),f_z(g))
@table(ncl())
def cU0(c: Nat) -> Real:
    return sum(sum(lcf(gls(0)+a,k)*exp(-(abs(lex(gls(0)+a,k))*abs(lex(cH(c),0))/(abs(lex(gls(0)+a,k))+abs(lex(cH(c),0))))*cdm(c)) for k in range(lnn(gls(0)+a))) for a in range(3))
def fA(f: Nat, g: Nat) -> Real:
    return 1/2*fK(f,g)+rootk()**2*fS(f,g)
def cQ(c: Nat, k: Nat, l: Nat) -> Real:
    return 1/ceta(c)*sum((cf1(c,k,f)-cf2(c,k,f))*sum((cf1(c,l,g)-cf2(c,l,g))*fG(f,g) for g in range(f_n())) for f in range(f_n()))+ctau(c)*sum(cf1(c,k,f)*sum(cf1(c,l,g)*fO(c,f,g) for g in range(f_n())) for f in range(f_n()))+1/ceu(c)*(((1+ctu(c))*hth)**2*sum(cf3(c,k,f)*sum(cf3(c,l,g)*fA(f,g) for g in range(f_n())) for f in range(f_n()))-2*((1+ctu(c))*hth)*sum(cf2(c,k,f)*sum(cf3(c,l,g)*fS(f,g) for g in range(f_n())) for f in range(f_n()))+sum(cf2(c,k,f)*sum(cf2(c,l,g)*fG(f,g) for g in range(f_n())) for f in range(f_n())))+(1+ctu(c))*hth*sum(cf3(c,k,f)*sum(cf3(c,l,g)*fA(f,g) for g in range(f_n())) for f in range(f_n()))+(1+1/ctu(c))*(2*gth(0)*rootk()**2)*sum(cf3(c,k,f)*sum(cf3(c,l,g)*fS(f,g) for g in range(f_n())) for f in range(f_n()))+(1+1/ctu(c))*cU0(c)*sum(cf3(c,k,f)*sum(cf3(c,l,g)*fO0(c,f,g) for g in range(f_n())) for f in range(f_n()))+(1+ctu(c))*ctau(c)*sum(cf3(c,k,f)*sum(cf3(c,l,g)*fO(c,f,g) for g in range(f_n())) for f in range(f_n()))
def cpf(c: Nat, k: Nat, f: Nat) -> Real:
    return (sqrt(csg(c)*elam(ce(c,k)))*ef(ce(c,k),f)-cf1(c,k,f))/sqrt(1-cg0(c)-csd(c))
@table(ncl())
def cex(c: Nat) -> Real:
    return 0 if cfar(c)==0 else 2*sum(sum(cpf(c,k,f)*sum(cpf(c,k,g)*fS(f,g) for g in range(f_n())) for f in range(f_n()))+ctau(c)/cw()*sum(cpf(c,k,f)*sum(cpf(c,k,g)*fO(c,f,g) for g in range(f_n())) for f in range(f_n())) for k in range(cn(c)))
assert all(0<cnu(p) for p in range(o_M())) and 0<cw()
assert all(cfar(c)==0 or 0<cg0(c) and 0<csd(c) and 0<1-cg0(c)-csd(c) and 0<cdl(c) and 0<abs(lex(cH(c),0)) and 3*cb2(c)+rootk()**2<=cpw(c) and all(0.000001<=f_ta(f_x(f))-cb2(c) and f_ta(f_y(f))==f_ta(f_x(f)) and f_ta(f_z(f))==f_ta(f_x(f)) or all(cf1(c,k,f)==0 and cf3(c,k,f)==0 and ef(ce(c,k),f)==0 for k in range(cn(c))) for f in range(f_n())) and psd(cn(c),lambda k,l: (cg0(c) if k==l else 0)-cQ(c,k,l)) and psd(cn(c),lambda k,l: (cdl(c)*csd(c) if k==l else 0)-ctau(c)*sum(cf1(c,k,f)*sum(cf1(c,l,g)*fO(c,f,g) for g in range(f_n())) for f in range(f_n()))) for c in range(ncc()))
def nC() -> Nat: ...
def nCn() -> Nat: ...
def kc(i0_: Nat) -> Nat: ...
def kx(i0_: Nat) -> Nat: ...
def kz(i0_: Nat) -> Nat: ...
def ksx(i0_: Nat, i1_: Nat, i2_: Nat) -> Nat: ...
def ksy(i0_: Nat, i1_: Nat, i2_: Nat) -> Nat: ...
def ksz(i0_: Nat, i1_: Nat, i2_: Nat) -> Nat: ...
def slxc(i0_: Nat) -> Nat: ...
def slzc(i0_: Nat) -> Nat: ...
def nslx(i0_: Nat) -> Nat: ...
def nslz(i0_: Nat) -> Nat: ...
def ncox() -> Nat: ...
def ncoz() -> Nat: ...
def kr(i0_: Nat) -> Nat: ...
def zbo(i0_: Nat) -> Nat: ...
def dnb() -> Nat: ...
def dn() -> Nat: ...
def nczn() -> Nat: ...
def frn2(i0_: Nat) -> Nat: ...
def frep(i0_: Nat, i1_: Nat) -> Nat: ...
def fyz(i0_: Nat) -> Nat: ...
def gxn(i0_: Nat) -> Nat: ...
def gxc(i0_: Nat, i1_: Nat) -> Nat: ...
def gxm(i0_: Nat, i1_: Nat, i2_: Nat) -> Nat: ...
def gxt(i0_: Nat, i1_: Nat) -> Nat: ...
def gxg(i0_: Nat, i1_: Nat) -> Nat: ...
def gxp(i0_: Nat, i1_: Nat) -> Nat: ...
def cox(i0_: Nat) -> Real: ...
def coz(i0_: Nat) -> Real: ...
def slxa(i0_: Nat) -> Real: ...
def slza(i0_: Nat) -> Real: ...
def kY0(i0_: Nat, i1_: Nat, i2_: Nat) -> Real: ...
def kX1(i0_: Nat, i1_: Nat, i2_: Nat) -> Real: ...
def kX2(i0_: Nat, i1_: Nat, i2_: Nat) -> Real: ...
def kX3(i0_: Nat, i1_: Nat, i2_: Nat) -> Real: ...
def kxi0(i0_: Nat, i1_: Nat, i2_: Nat) -> Real: ...
def kze(i0_: Nat, i1_: Nat, i2_: Nat) -> Real: ...
def kal(i0_: Nat, i1_: Nat, i2_: Nat) -> Real: ...
def kde(i0_: Nat) -> Real: ...
def dmo(i0_: Nat, i1_: Nat) -> Real: ...
def kl(j: Nat, w: Nat) -> Nat:
    return cS(kc(j)) if w==0 else cT(kc(j)) if w==1 else cG(kc(j)) if w==2 else cH(kc(j))
assert all(kc(j)<ncl() and 0<=kde(j) and all(all(slxa(ksx(j,w,k))==lex(kl(j,w),k) and cox(slxc(ksx(j,w,k)))==cox(kx(j)) and slxa(ksy(j,w,k))==lex(kl(j,w),k) and cox(slxc(ksy(j,w,k)))==0 and slza(ksz(j,w,k))==lex(kl(j,w),k) and coz(slzc(ksz(j,w,k)))==coz(kz(j)) for k in range(lnn(kl(j,w)))) for w in range(4)) for j in range(nC()))
assert all(zbo(zblk(i))+(zbo(zblk(i)+1)-zbo(zblk(i)))<=nrow() and all(zblk(l)==zblk(i) if zbo(zblk(i))<=l and l<zbo(zblk(i))+(zbo(zblk(i)+1)-zbo(zblk(i))) else zblk(i)!=zblk(l) for l in range(nrow())) for i in range(nrow()))
@table(nslx(3),o_nT(),o_nT())
def qOx(s: Nat, a: Nat, b: Nat) -> Real:
    return tri(o_ta(a),0,o_ti(a),o_ta(b),0,o_ti(b),abs(slxa(s)),cox(slxc(s)))
@table(nslz(3),o_nZ(),o_nZ())
def qOz(s: Nat, a: Nat, b: Nat) -> Real:
    return tri(o_za(a),o_zc(a),o_zi(a),o_za(b),o_zc(b),o_zi(b),abs(slza(s)),coz(slzc(s)))
@table(nslx(1),o_nT(),o_nT())
def qKx(s: Nat, a: Nat, b: Nat) -> Real:
    return trid(o_ta(a),0,o_ti(a),o_ta(b),0,o_ti(b),abs(slxa(s)),cox(slxc(s)))
@table(nslz(1),o_nZ(),o_nZ())
def qKz(s: Nat, a: Nat, b: Nat) -> Real:
    return trid(o_za(a),o_zc(a),o_zi(a),o_za(b),o_zc(b),o_zi(b),abs(slza(s)),coz(slzc(s)))
@table(nslx(2),f_nT(),o_nT())
def qFx(s: Nat, a: Nat, b: Nat) -> Real:
    return tri(f_ta(a),cox(slxc(s)),f_ti(a),o_ta(b),0,o_ti(b),abs(slxa(s)),cox(slxc(s)))
@table(nslz(2),f_nT(),o_nZ())
def qFz(s: Nat, a: Nat, b: Nat) -> Real:
    return tri(f_ta(a),coz(slzc(s)),f_ti(a),o_za(b),o_zc(b),o_zi(b),abs(slza(s)),coz(slzc(s)))
@table(nslx(0),b_nT(),b_nT())
def qBx(s: Nat, a: Nat, b: Nat) -> Real:
    return tri(b_ta(a),0,b_ti(a),b_ta(b),0,b_ti(b),abs(slxa(s)),cox(slxc(s)))
@table(nslz(0),b_nZ(),b_nZ())
def qBz(s: Nat, a: Nat, b: Nat) -> Real:
    return tri(b_za(a),b_zc(a),b_zi(a),b_za(b),b_zc(b),b_zi(b),abs(slza(s)),coz(slzc(s)))
@table(nslx(0),b_nT(),b_nT())
def qDx(s: Nat, a: Nat, b: Nat) -> Real:
    return trid(b_ta(a),0,b_ti(a),b_ta(b),0,b_ti(b),abs(slxa(s)),cox(slxc(s)))/2
@table(nslz(0),b_nZ(),b_nZ())
def qDz(s: Nat, a: Nat, b: Nat) -> Real:
    return trid(b_za(a),b_zc(a),b_zi(a),b_za(b),b_zc(b),b_zi(b),abs(slza(s)),coz(slzc(s)))/2
@table(ncox(),f_nT(),b_nT())
def rBx(s: Nat, a: Nat, b: Nat) -> Real:
    return tri(f_ta(a),cox(s),f_ti(a),b_ta(b),0,b_ti(b),0,0)
@table(f_nT(),b_nT())
def rBy(a: Nat, b: Nat) -> Real:
    return tri(f_ta(a),0,f_ti(a),b_ta(b),0,b_ti(b),0,0)
@table(ncoz(),f_nT(),b_nZ())
def rBz(s: Nat, a: Nat, b: Nat) -> Real:
    return tri(f_ta(a),coz(s),f_ti(a),b_za(b),b_zc(b),b_zi(b),0,0)
mU = max(lnn(gls(0)),max(lnn(gls(0)+1),lnn(gls(0)+2)))
@table(ncox(),3,f_nT(),f_nT(),mU)
def rUx(s: Nat, c: Nat, a: Nat, b: Nat, k: Nat) -> Real:
    return tri(f_ta(a),cox(s),f_ti(a),f_ta(b),cox(s),f_ti(b),abs(lex(gls(0)+c,k)),0)
@table(3,f_nT(),f_nT(),mU)
def rUy(c: Nat, a: Nat, b: Nat, k: Nat) -> Real:
    return tri(f_ta(a),0,f_ti(a),f_ta(b),0,f_ti(b),abs(lex(gls(0)+c,k)),0)
@table(ncoz(),3,f_nT(),f_nT(),mU)
def rUz(s: Nat, c: Nat, a: Nat, b: Nat, k: Nat) -> Real:
    return tri(f_ta(a),coz(s),f_ti(a),f_ta(b),coz(s),f_ti(b),abs(lex(gls(0)+c,k)),nucP(c))
@table(o_M(),b_max())
def chB(p: Nat, t: Nat) -> Real:
    return chiC(p,o_off(p)+t) if t<o_len(p) else 0
@table(o_M(),b_max())
def mmB(p: Nat, t: Nat) -> Real:
    return chB(p,t)-bC(p,t)
@table(4,b_max(),b_max())
def kPY(c: Nat, t: Nat, u: Nat) -> Real:
    return sum(yN(k)*(yy(k,t)*yy(k,u)) if ecl(k)==c else 0 for k in range(ny()))+sum(elam(k)*(eC(k,t)*eC(k,u)) if ecl(k)==c else 0 for k in range(ny()))+sum(cnu(k)*(hd(k,t)*hd(k,u)) if hcl(k)==c else 0 for k in range(o_M()))+sum(cw()*(mmB(k,t)*mmB(k,u)) if o_ocl(k)==c else 0 for k in range(o_M())) if t<b_len(c) and u<=t else 0
@table(ncl())
def cpa(c: Nat) -> Real:
    return abs(cpw(c))
def kHe(j: Nat, m: Nat, n: Nat) -> Real:
    return sum(lcf(cH(kc(j)),k)*(((cpa(kc(j))*qBx(ksx(j,3,k),b_x(m),b_x(n))+qDx(ksx(j,3,k),b_x(m),b_x(n)))*qBx(ksy(j,3,k),b_y(m),b_y(n))+qBx(ksx(j,3,k),b_x(m),b_x(n))*qDx(ksy(j,3,k),b_y(m),b_y(n)))*qBz(ksz(j,3,k),b_z(m),b_z(n))+qBx(ksx(j,3,k),b_x(m),b_x(n))*qBx(ksy(j,3,k),b_y(m),b_y(n))*qDz(ksz(j,3,k),b_z(m),b_z(n))) for k in range(lnn(cH(kc(j)))))
def kTR(j: Nat) -> Real:
    return sum(sum(sum(0 if t<u else kPY(c,t,u)*kHe(j,b_off(c)+t,b_off(c)+u) if t==u else 2*(kPY(c,t,u)*kHe(j,b_off(c)+t,b_off(c)+u)) for u in range(b_len(c))) for t in range(b_len(c))) for c in range(4))
assert all(cfar(kc(j))==0 or kTR(j)<=ctau(kc(j)) for j in range(nC()))
def kSe(j: Nat, m: Nat, n: Nat) -> Real:
    return sum(lcf(cS(kc(j)),k)*(qOx(ksx(j,0,k),o_x(m),o_x(n))*qOx(ksy(j,0,k),o_y(m),o_y(n))*qOz(ksz(j,0,k),o_z(m),o_z(n))) for k in range(lnn(cS(kc(j)))))
def kTe(j: Nat, m: Nat, n: Nat) -> Real:
    return sum(lcf(cT(kc(j)),k)*(qOx(ksx(j,1,k),o_x(m),o_x(n))*qOx(ksy(j,1,k),o_y(m),o_y(n))*qOz(ksz(j,1,k),o_z(m),o_z(n))) for k in range(lnn(cT(kc(j)))))+sum(lcf(cG(kc(j)),k)*(qKx(ksx(j,2,k),o_x(m),o_x(n))*qOx(ksy(j,2,k),o_y(m),o_y(n))*qOz(ksz(j,2,k),o_z(m),o_z(n))+qOx(ksx(j,2,k),o_x(m),o_x(n))*qKx(ksy(j,2,k),o_y(m),o_y(n))*qOz(ksz(j,2,k),o_z(m),o_z(n))+qOx(ksx(j,2,k),o_x(m),o_x(n))*qOx(ksy(j,2,k),o_y(m),o_y(n))*qKz(ksz(j,2,k),o_z(m),o_z(n))) for k in range(lnn(cG(kc(j)))))
def kSp(j: Nat, i: Nat) -> Real:
    return kSe(j,o_pp1(i),o_pp2(i)) if o_cl(o_pp1(i))//2==o_cl(o_pp2(i))//2 else 0
def kSh(j: Nat, q: Nat, m: Nat) -> Real:
    return sum(chiC(q,o_off(q)+t)*kSp(j,o_pid(m,o_off(q)+t)) for t in range(o_len(q))) if o_cl(m)//2==o_ocl(q)//2 else 0
def kTp(j: Nat, i: Nat) -> Real:
    return kTe(j,o_pp1(i),o_pp2(i)) if o_cl(o_pp1(i))//2==o_cl(o_pp2(i))//2 else 0
def kTh(j: Nat, q: Nat, m: Nat) -> Real:
    return sum(chiC(q,o_off(q)+t)*kTp(j,o_pid(m,o_off(q)+t)) for t in range(o_len(q))) if o_cl(m)//2==o_ocl(q)//2 else 0
def kFe(j: Nat, m: Nat, n: Nat) -> Real:
    return sum(lcf(cS(kc(j)),k)*(qFx(ksx(j,0,k),f_x(m),o_x(n))*qFx(ksy(j,0,k),f_y(m),o_y(n))*qFz(ksz(j,0,k),f_z(m),o_z(n))) for k in range(lnn(cS(kc(j)))))
@table(nczn(),f_n(),b_off(4))
def kYZ(z: Nat, f: Nat, n: Nat) -> Real:
    return rBy(f_y(f),b_y(n))*rBz(z,f_z(f),b_z(n))
def kFB(j: Nat, f: Nat, n: Nat) -> Real:
    return rBx(kx(j),f_x(f),b_x(n))*rBy(f_y(f),b_y(n))*rBz(kz(j),f_z(f),b_z(n))
@table(nczn(),frn2(0),ny(),gxn(0))
def kFYw(z: Nat, h: Nat, k: Nat, g: Nat) -> Real:
    return sum(yy(k,gxm(ecl(k),g,i))*kYZ(z,frep(ecl(k)//2,h),b_off(ecl(k))+gxm(ecl(k),g,i)) for i in range(gxc(ecl(k),g))) if h<frn2(ecl(k)//2) else 0
def kFY(j: Nat, f: Nat, k: Nat) -> Real:
    return sum(rBx(kx(j),f_x(f),gxt(ecl(k),g))*kFYw(kz(j),fyz(f),k,g) for g in range(gxn(ecl(k)))) if f_ti(f_y(f))%2==ecl(k)//2 else 0
@table(nczn(),frn2(0),ny(),gxn(0))
def kFEw(z: Nat, h: Nat, k: Nat, g: Nat) -> Real:
    return sum(eC(k,gxm(ecl(k),g,i))*kYZ(z,frep(ecl(k)//2,h),b_off(ecl(k))+gxm(ecl(k),g,i)) for i in range(gxc(ecl(k),g))) if h<frn2(ecl(k)//2) else 0
def kFE(j: Nat, f: Nat, k: Nat) -> Real:
    return sum(rBx(kx(j),f_x(f),gxt(ecl(k),g))*kFEw(kz(j),fyz(f),k,g) for g in range(gxn(ecl(k)))) if f_ti(f_y(f))%2==ecl(k)//2 else 0
@table(nczn(),frn2(0),o_M(),gxn(0))
def kFDw(z: Nat, h: Nat, k: Nat, g: Nat) -> Real:
    return sum(hd(k,gxm(hcl(k),g,i))*kYZ(z,frep(hcl(k)//2,h),b_off(hcl(k))+gxm(hcl(k),g,i)) for i in range(gxc(hcl(k),g))) if h<frn2(hcl(k)//2) else 0
def kFD(j: Nat, f: Nat, k: Nat) -> Real:
    return sum(rBx(kx(j),f_x(f),gxt(hcl(k),g))*kFDw(kz(j),fyz(f),k,g) for g in range(gxn(hcl(k)))) if f_ti(f_y(f))%2==hcl(k)//2 else 0
@table(nCn(),f_n(),o_M())
def kFP(j: Nat, f: Nat, p: Nat) -> Real:
    return sum(o_C(p,o_off(p)+t)*kFB(j,f,b_off(o_ocl(p))+t) for t in range(o_len(p)))
@table(nCn(),f_n(),o_M())
def kFC(j: Nat, f: Nat, p: Nat) -> Real:
    return sum(chiC(p,o_off(p)+t)*kFB(j,f,b_off(o_ocl(p))+t) for t in range(o_len(p)))
def kn(j: Nat) -> Nat:
    return f_n() if cfar(kc(j))==0 else 0
@table(nCn(),f_n(),o_M())
def kY(j: Nat, f: Nat, p: Nat) -> Real:
    return kY0(j,f,p)/512
def kR(j: Nat, p: Nat, r: Nat) -> Real:
    return sum(o_C(r,o_off(r)+t)*kSh(j,p,o_off(r)+t) for t in range(o_len(r)))-sum(kFP(j,f,r)*kY(j,f,p) for f in range(kn(j)))
def kV(j: Nat, f: Nat, q: Nat) -> Real:
    return sum(fS(f,g)*kY(j,g,q) for g in range(kn(j)))-2*sum(chiC(q,o_off(q)+t)*kFe(j,f,o_off(q)+t) for t in range(o_len(q)))
@table(ny())
def yDi(k: Nat) -> Real:
    return 1/yD(k)
def kG1(j: Nat, f: Nat, g: Nat) -> Real:
    return fG(f,g)-sum(yDi(k)*(kFY(j,f,k)*kFY(j,g,k)) for k in range(ny()))
def kG2(j: Nat, f: Nat, g: Nat) -> Real:
    return sum(yN(k)*(kFY(j,f,k)*kFY(j,g,k)) for k in range(ny()))
def kt1(j: Nat) -> Real:
    return (1+ctu(kc(j)))*hth
def kG3(j: Nat, f: Nat, g: Nat) -> Real:
    return (1/ceu(kc(j))*kt1(j)**2+kt1(j))*fA(f,g)+(1+1/ctu(kc(j)))*(sum(sum(lcf(gls(0)+c,k)*(rUx(kx(j),c,f_x(f),f_x(g),k)*rUy(c,f_y(f),f_y(g),k)*rUz(kz(j),c,f_z(f),f_z(g),k)) for k in range(lnn(gls(0)+c))) for c in range(3))+2*gth(0)*rootk()**2*fS(f,g))+(1+ctu(kc(j)))*sum(elam(k)*(kFE(j,f,k)*kFE(j,g,k)) for k in range(ny()))
def kX0(j: Nat, a: Nat, f: Nat) -> Real:
    return kX1(j,a,f)-kX2(j,a,f)
def kK(j: Nat, a: Nat, b: Nat) -> Real:
    return 2*kX1(j,a,b)-(1/ceta(kc(j))*sum(kX0(j,a,f)*sum(kX0(j,b,g)*kG1(j,f,g) for g in range(f_n())) for f in range(f_n()))+sum(kX1(j,a,f)*sum(kX1(j,b,g)*kG2(j,f,g) for g in range(f_n())) for f in range(f_n()))+1/ceu(kc(j))*(sum(kX2(j,a,f)*sum(kX2(j,b,g)*fG(f,g) for g in range(f_n())) for f in range(f_n()))-2*kt1(j)*sum(kX2(j,a,f)*sum(kX3(j,b,g)*fS(f,g) for g in range(f_n())) for f in range(f_n())))+sum(kX3(j,a,f)*sum(kX3(j,b,g)*kG3(j,f,g) for g in range(f_n())) for f in range(f_n())))
def kKL(j: Nat, f: Nat, b: Nat) -> Real:
    return sum(kK(j,f,g)*(-kFD(j,g,b) if b<o_M() else (real(1) if g==b-o_M() else 0)) for g in range(kn(j)))
@table(nrow(),dn())
def dZ(i: Nat, t: Nat) -> Real:
    return sum(zZ(0,i,zbo(zblk(i))+u)*dmo(zbo(zblk(i))+u,t) for u in range(zbo(zblk(i)+1)-zbo(zblk(i)))) if zblk(i)<dnb() else 0
def kd(j: Nat, i: Nat) -> Real:
    return sum(kal(j,zblk(i),t)*dmo(i,t) for t in range(dn())) if zblk(i)<dnb() else 0
def kZd(j: Nat, i: Nat) -> Real:
    return sum(kal(j,zblk(i),t)*dZ(i,t) for t in range(dn())) if zblk(i)<dnb() else 0
def kRR(j: Nat, p: Nat, q: Nat) -> Real:
    return sum(kR(j,p,r)*kR(j,q,r) for r in range(o_M()))
def kA(j: Nat, p: Nat, q: Nat) -> Real:
    return hH(p,q)+(2*sum(crc(p,q,t)*kZd(j,crr(p,q,t)) for t in range(crn(p,q)))-zX(p,q))+(kde(j)-cdl(kc(j))/cnu(p) if p==q else 0)-sum(chiC(p,o_off(p)+t)*kTh(j,q,o_off(p)+t) for t in range(o_len(p)))-1/ck3(kc(j))*(sum(kY(j,f,p)*kV(j,f,q) for f in range(kn(j)))-(0 if p<q else kRR(j,p,q) if p==q else 2*kRR(j,p,q)))
def kxi(j: Nat, k: Nat, p: Nat) -> Real:
    return kxi0(j,k,p)*0.000244140625
def kMat(j: Nat, a: Nat, b: Nat) -> Real:
    return ((kA(j,a,b) if b<o_M() else 0) if a<o_M() else -(2*kY(j,a-o_M(),b) if b<o_M() else cLam(kc(j),a-o_M(),b-o_M())))+sum((-kFD(j,f,a) if a<o_M() else (real(1) if f==a-o_M() else 0))*kKL(j,f,b) for f in range(kn(j)))+sum((kxi(j,k,a) if a<o_M() else kze(j,k,a-o_M()))*(kxi(j,k,b) if b<o_M() else kze(j,k,b-o_M())) for k in range(kr(j)))
def kOK(j: Nat) -> Real:
    @table(o_npp())
    def kSp_(i: Nat) -> Real:
        return kSe(j,o_pp1(i),o_pp2(i)) if o_cl(o_pp1(i))//2==o_cl(o_pp2(i))//2 else 0
    @table(o_M(),o_n())
    def kSh_(q: Nat, m: Nat) -> Real:
        return sum(chiC(q,o_off(q)+t)*kSp_(o_pid(m,o_off(q)+t)) for t in range(o_len(q))) if o_cl(m)//2==o_ocl(q)//2 else 0
    @table(o_npp())
    def kTp_(i: Nat) -> Real:
        return kTe(j,o_pp1(i),o_pp2(i)) if o_cl(o_pp1(i))//2==o_cl(o_pp2(i))//2 else 0
    @table(o_M(),o_n())
    def kTh_(q: Nat, m: Nat) -> Real:
        return sum(chiC(q,o_off(q)+t)*kTp_(o_pid(m,o_off(q)+t)) for t in range(o_len(q))) if o_cl(m)//2==o_ocl(q)//2 else 0
    @table(f_n(),o_n())
    def kFe_(m: Nat, n: Nat) -> Real:
        return sum(lcf(cS(kc(j)),k)*(qFx(ksx(j,0,k),f_x(m),o_x(n))*qFx(ksy(j,0,k),f_y(m),o_y(n))*qFz(ksz(j,0,k),f_z(m),o_z(n))) for k in range(lnn(cS(kc(j)))))
    @table(kn(j),ny())
    def kFY_(f: Nat, k: Nat) -> Real:
        return sum(rBx(kx(j),f_x(f),gxt(ecl(k),g))*kFYw(kz(j),fyz(f),k,g) for g in range(gxn(ecl(k)))) if f_ti(f_y(f))%2==ecl(k)//2 else 0
    @table(kn(j),ny())
    def kFE_(f: Nat, k: Nat) -> Real:
        return sum(rBx(kx(j),f_x(f),gxt(ecl(k),g))*kFEw(kz(j),fyz(f),k,g) for g in range(gxn(ecl(k)))) if f_ti(f_y(f))%2==ecl(k)//2 else 0
    @table(kn(j),o_M())
    def kFD_(f: Nat, k: Nat) -> Real:
        return sum(rBx(kx(j),f_x(f),gxt(hcl(k),g))*kFDw(kz(j),fyz(f),k,g) for g in range(gxn(hcl(k)))) if f_ti(f_y(f))%2==hcl(k)//2 else 0
    @table(o_M(),o_M())
    def kR_(p: Nat, r: Nat) -> Real:
        return sum(o_C(r,o_off(r)+t)*kSh_(p,o_off(r)+t) for t in range(o_len(r)))-sum(kFP(j,f,r)*kY(j,f,p) for f in range(kn(j)))
    @table(f_n(),o_M())
    def kV_(f: Nat, q: Nat) -> Real:
        return sum(fS(f,g)*kY(j,g,q) for g in range(kn(j)))-2*sum(chiC(q,o_off(q)+t)*kFe_(f,o_off(q)+t) for t in range(o_len(q)))
    @table(kn(j),f_n())
    def kG1_(f: Nat, g: Nat) -> Real:
        return fG(f,g)-sum(yDi(k)*(kFY_(f,k)*kFY_(g,k)) for k in range(ny()))
    @table(kn(j),f_n())
    def kG2_(f: Nat, g: Nat) -> Real:
        return sum(yN(k)*(kFY_(f,k)*kFY_(g,k)) for k in range(ny()))
    @table(kn(j),f_n())
    def kG3_(f: Nat, g: Nat) -> Real:
        return (1/ceu(kc(j))*kt1(j)**2+kt1(j))*fA(f,g)+(1+1/ctu(kc(j)))*(sum(sum(lcf(gls(0)+c,k)*(rUx(kx(j),c,f_x(f),f_x(g),k)*rUy(c,f_y(f),f_y(g),k)*rUz(kz(j),c,f_z(f),f_z(g),k)) for k in range(lnn(gls(0)+c))) for c in range(3))+2*gth(0)*rootk()**2*fS(f,g))+(1+ctu(kc(j)))*sum(elam(k)*(kFE_(f,k)*kFE_(g,k)) for k in range(ny()))
    @table(kn(j),f_n())
    def kX0_(a: Nat, f: Nat) -> Real:
        return kX1(j,a,f)-kX2(j,a,f)
    @table(kn(j),f_n())
    def kK_(a: Nat, b: Nat) -> Real:
        return 2*kX1(j,a,b)-(1/ceta(kc(j))*sum(kX0_(a,f)*sum(kX0_(b,g)*kG1_(f,g) for g in range(f_n())) for f in range(f_n()))+sum(kX1(j,a,f)*sum(kX1(j,b,g)*kG2_(f,g) for g in range(f_n())) for f in range(f_n()))+1/ceu(kc(j))*(sum(kX2(j,a,f)*sum(kX2(j,b,g)*fG(f,g) for g in range(f_n())) for f in range(f_n()))-2*kt1(j)*sum(kX2(j,a,f)*sum(kX3(j,b,g)*fS(f,g) for g in range(f_n())) for f in range(f_n())))+sum(kX3(j,a,f)*sum(kX3(j,b,g)*kG3_(f,g) for g in range(f_n())) for f in range(f_n())))
    @table(f_n(),o_M()+f_n())
    def kKL_(f: Nat, b: Nat) -> Real:
        return sum(kK_(f,g)*(-kFD_(g,b) if b<o_M() else (real(1) if g==b-o_M() else 0)) for g in range(kn(j)))
    def kRR_(p: Nat, q: Nat) -> Real:
        return sum(kR_(p,r)*kR_(q,r) for r in range(o_M()))
    def kA_(p: Nat, q: Nat) -> Real:
        return hH(p,q)+(2*sum(crc(p,q,t)*kZd(j,crr(p,q,t)) for t in range(crn(p,q)))-zX(p,q))+(kde(j)-cdl(kc(j))/cnu(p) if p==q else 0)-sum(chiC(p,o_off(p)+t)*kTh_(q,o_off(p)+t) for t in range(o_len(p)))-1/ck3(kc(j))*(sum(kY(j,f,p)*kV_(f,q) for f in range(kn(j)))-(0 if p<q else kRR_(p,q) if p==q else 2*kRR_(p,q)))
    def kMat_(a: Nat, b: Nat) -> Real:
        return ((kA_(a,b) if b<o_M() else 0) if a<o_M() else -(2*kY(j,a-o_M(),b) if b<o_M() else cLam(kc(j),a-o_M(),b-o_M())))+sum((-kFD_(f,a) if a<o_M() else (real(1) if f==a-o_M() else 0))*kKL_(f,b) for f in range(kn(j)))+sum((kxi(j,k,a) if a<o_M() else kze(j,k,a-o_M()))*(kxi(j,k,b) if b<o_M() else kze(j,k,b-o_M())) for k in range(kr(j)))
    @table(94,94)
    def es94(a: Nat, b: Nat) -> Real:
        return (kMat_(a,b)+kMat_(b,a) if a<o_M()+kn(j) else real(1) if a==b else 0) if b<=a else 0
    @table(93)
    def el93(a: Nat) -> Real:
        return es94(93,a)/es94(93,93)
    @table(93,93)
    def es93(a: Nat, b: Nat) -> Real:
        return es94(a,b)-el93(a)*es94(93,b) if b<=a else 0
    @table(92)
    def el92(a: Nat) -> Real:
        return es93(92,a)/es93(92,92)
    @table(92,92)
    def es92(a: Nat, b: Nat) -> Real:
        return es93(a,b)-el92(a)*es93(92,b) if b<=a else 0
    @table(91)
    def el91(a: Nat) -> Real:
        return es92(91,a)/es92(91,91)
    @table(91,91)
    def es91(a: Nat, b: Nat) -> Real:
        return es92(a,b)-el91(a)*es92(91,b) if b<=a else 0
    @table(90)
    def el90(a: Nat) -> Real:
        return es91(90,a)/es91(90,90)
    … (536 more lines like those above)
        return es2(a,b)-el1(a)*es2(1,b) if b<=a else 0
    ep1=es1(0,0)
    ep2=min(ep1,es2(1,1))
    ep3=min(ep2,es3(2,2))
    ep4=min(ep3,es4(3,3))
    ep5=min(ep4,es5(4,4))
    ep6=min(ep5,es6(5,5))
    ep7=min(ep6,es7(6,6))
    … (86 more lines like those above)
    ep94=min(ep93,es94(93,93))
    return ep94
assert all(o_M()+kn(j)<=94 and 0<kOK(j) for j in range(nC()))
assert all(fyz(f)<frn2(f_ti(f_y(f))%2) and f_y(frep(f_ti(f_y(f))%2,fyz(f)))==f_y(f) and f_z(frep(f_ti(f_y(f))%2,fyz(f)))==f_z(f) for f in range(f_n()))
assert all(all(gxg(c,t)<gxn(c) and gxp(c,t)<gxc(c,gxg(c,t)) and gxm(c,gxg(c,t),gxp(c,t))==t for t in range(b_len(c))) and all(all(gxm(c,g,i)<b_len(c) and gxg(c,gxm(c,g,i))==g and gxp(c,gxm(c,g,i))==i and b_x(b_off(c)+gxm(c,g,i))==gxt(c,g) for i in range(gxc(c,g))) for g in range(gxn(c))) for c in range(4))
def kpx(j: Nat, k: Nat, p: Nat) -> Real:
    return kxi(j,k,p)-sum(kze(j,k,f)*kFC(j,f,p) for f in range(kn(j)))
@table(nC())
def kE(j: Nat) -> Real:
    return -zE0-sum(kd(j,i)*kZd(j,i) for i in range(nrow()))-2*sum(sum(kpx(j,k,p)*(kpx(j,k,p)+2*sum(kze(j,k,f)*kFP(j,f,p) for f in range(kn(j)))) for p in range(o_M()))+sum(sum(kze(j,k,f)*fS(f,g)*kze(j,k,g) for g in range(kn(j))) for f in range(kn(j))) for k in range(kr(j)))-18*kde(j)
def qn() -> Nat: ...
def qc(i0_: Nat) -> Nat: ...
def qk(i0_: Nat, i1_: Nat) -> Nat: ...
def cinf() -> Nat: ...
def jinf() -> Nat: ...
def qx(i0_: Nat) -> Real: ...
def qz(i0_: Nat) -> Real: ...
def qh(i0_: Nat) -> Real: ...
def qL() -> Real: ...
def binf() -> Real: ...
def lowE() -> Real: ...
def qlam(i: Nat, a: Nat) -> Real:
    return 1/sqrt((qx(i)+qh(i)/2)**2+(qz(i)+qh(i)/2-nucP(a))**2+qh(i)**2/2)
def qco(c: Nat, a: Nat, k: Nat) -> Real:
    return cq(c,xk0(xn()+(xnc()*a+k)))*lcf(30+a,k)
@table(ncl())
def qE(c: Nat) -> Real:
    return 18*chem()-9*sum(lcf(0,k) for k in range(lnn(0)))-sum(cq(c,k)*cq(c,k)*lcf(0,k) for k in range(lnn(0)))/2-xSS/2-153*czero()+(30/2.735+25/5.286+30/2.551)-cex(c)
def qphi(i: Nat, c: Nat, j: Nat) -> Real:
    return sum(nucZ(a)*(3*qlam(i,a)-qlam(i,a)**3*(cox(kx(j))**2+(coz(kz(j))-nucP(a))**2))/2-sum(qco(c,a,k)*exp(abs(lex(30+a,k))*cvar(c))*exp(-abs(lex(30+a,k))*(cox(kx(j))**2+(coz(kz(j))-nucP(a))**2)) for k in range(lnn(30+a))) for a in range(3))
assert ncc()<=ncl() and all(all(all(0<=qco(c,a,k) for k in range(lnn(30+a))) for a in range(3)) and (cdl(c)==0 if cfar(c)==0 else lnn(cH(c))==1 and 1<=lcf(cH(c),0)*exp(-abs(lex(cH(c),0))*cvar(c))) for c in range(ncc()))
assert all(qc(i)==0 or i<qc(i) and qc(i)+3<qn() and all(qh(qc(i)+t)==qh(i)/2 and qx(qc(i)+t)==qx(i)+(t%2)*(qh(i)/2) and qz(qc(i)+t)==qz(i)+(t//2)*(qh(i)/2) for t in range(4)) for i in range(qn()))
assert all(qc(i)!=0 or 0<qh(i) and 0<=qx(i) and kc(qk(i,0))<ncc() and qh(i)**2/2<=cvar(kc(qk(i,0))) and (cfar(kc(qk(i,0)))==0 or all(cdm(kc(qk(i,0)))<=qx(i)**2+max(0,max(qz(i)-nucP(a),nucP(a)-(qz(i)+qh(i))))**2 for a in range(3))) and all(qk(i,t)<nC() and kc(qk(i,t))==kc(qk(i,0)) and cox(kx(qk(i,t)))==qx(i)+(t%2)*qh(i) and coz(kz(qk(i,t)))==qz(i)+(t//2)*qh(i) and lowE()<=kE(qk(i,t))+qphi(i,kc(qk(i,0)),qk(i,t))+qE(kc(qk(i,0))) for t in range(4)) for i in range(qn()))
assert 0<qn() and 0<=qL() and qx(0)==0 and qL()<=qh(0) and all(qz(0)<=nucP(a)-qL() and nucP(a)+qL()<=qz(0)+qh(0) for a in range(3)) and qz(0)<=0-qL() and 0+qL()<=qz(0)+qh(0)
qeps = exp(-(abs(binf())*abs(binf())/(abs(binf())+abs(binf())))*qL()**2)
def qli(w: Nat, c: Nat) -> Nat:
    return cA(c) if w==0 else cG(c) if w==1 else cH(c)
assert cinf()<ncc() and jinf()<nC() and cfar(cinf())!=0 and cfar(kc(jinf()))!=0 and 0<abs(binf()) and 0<=cvar(cinf()) and cox(kx(jinf()))==0 and coz(kz(jinf()))==0 and cdm(cinf())<=qL()**2 and cS(kc(jinf()))==cS(cinf()) and all(lex(cS(cinf()),k)==0 for k in range(lnn(cS(cinf())))) and ck3(kc(jinf()))==ck3(cinf()) and cdl(kc(jinf()))==cdl(cinf()) and ctau(kc(jinf()))==ctau(cinf()) and cpw(kc(jinf()))==cpw(cinf()) and all(lnn(qli(w,kc(jinf())))==2 and lex(qli(w,kc(jinf())),0)==0 and lex(qli(w,kc(jinf())),1)==binf() and sum(lcf(qli(w,cinf()),k) for k in range(lnn(qli(w,cinf()))))<=-lcf(qli(w,kc(jinf())),1) and -lcf(qli(w,kc(jinf())),1)*(1+qeps)+sum(lcf(qli(w,cinf()),k) if lex(qli(w,cinf()),k)==0 else 0 for k in range(lnn(qli(w,cinf()))))<=lcf(qli(w,kc(jinf())),0) and all(0<=lcf(qli(w,cinf()),k) and (lex(qli(w,cinf()),k)==0 or abs(binf())<=abs(lex(qli(w,cinf()),k))) for k in range(lnn(qli(w,cinf())))) for w in range(3)) and lowE()<=kE(jinf())-sum(sum(qco(cinf(),a,k)*exp(-abs(lex(30+a,k))*qL()**2) for k in range(lnn(30+a))) for a in range(3))+qE(cinf())
assert all(0<u_GW(i,i) for i in range(u_M()))
assert all(u_off(p)+u_len(p)<=u_n() and all(u_cl(m)==u_ocl(p) if u_off(p)<=m and m<u_off(p)+u_len(p) else u_C(p,m)==0 for m in range(u_n())) for p in range(u_M()))
def u_nsx() -> Nat: ...
def u_sx1(i0_: Nat) -> Nat: ...
def u_sx2(i0_: Nat) -> Nat: ...
def u_nhx() -> Nat: ...
def u_nhz() -> Nat: ...
def u_hxs(i0_: Nat) -> Nat: ...
@table(u_nsx())
def u_xp(s: Nat) -> Real:
    return u_ta(u_sx1(s))+u_ta(u_sx2(s))
def u_Rt(k: Nat, h: Nat) -> Real:
    g=u_ho(u_hcl(h))+k
    return u_R1(u_hzs(u_hz(h)),u_hzs(u_hz(g)),u_hxt(u_hx(g))+u_hxt(u_hy(g))+u_hzt(u_hz(g)),u_hxt(u_hx(h))+u_hxt(u_hx(g)),u_hxt(u_hy(h))+u_hxt(u_hy(g)),u_hzt(u_hz(h))+u_hzt(u_hz(g))) if k<u_hn(u_hcl(h)) else 0
def u_R(h: Nat, k: Nat) -> Real:
    return u_Rt(k,h)
def u_T1t(k: Nat, i: Nat) -> Real:
    m=u_pp1(i)
    n=u_pp2(i)
    return sum(u_Ex(u_x(m),u_x(n),t)*sum(u_Ex(u_y(m),u_y(n),u)*sum(u_Ez(u_z(m),u_z(n),v)*u_R(u_src(i,t,u,v),k) for v in range(u_zi(u_z(m))+u_zi(u_z(n))+1)) for u in range(u_ti(u_y(m))+u_ti(u_y(n))+1)) for t in range(u_ti(u_x(m))+u_ti(u_x(n))+1)) if k<u_hn(cls2(u_cl(m),u_cl(n))) else 0
def u_T2t(k: Nat, m: Nat, q: Nat) -> Real:
    return sum(u_C(q,u_off(q)+t)*u_T1t(k,u_pid(m,u_off(q)+t)) for t in range(u_len(q))) if k<u_hn(cls2(u_cl(m),u_ocl(q))) and u_ocl(q)<=u_cl(m) else 0
def u_T3t(k: Nat, j: Nat) -> Real:
    return sum(u_C(u_j1(j),u_off(u_j1(j))+t)*u_T2t(k,u_off(u_j1(j))+t,u_j2(j)) for t in range(u_len(u_j1(j)))) if k<u_hn(u_jcl(j)) else 0
def u_U0(h: Nat, k: Nat) -> Real:
    return u_T3t(h-u_ho(u_hcl(h)),u_jo(u_hcl(h))+k) if k<u_jn(u_hcl(h)) else 0
def u_U1t(k: Nat, i: Nat) -> Real:
    m=u_pp1(i)
    n=u_pp2(i)
    return sum(u_Ex(u_x(m),u_x(n),t)*sum(u_Ex(u_y(m),u_y(n),u)*sum(u_Ez(u_z(m),u_z(n),v)*u_U0(u_src(i,t,u,v),k) for v in range(u_zi(u_z(m))+u_zi(u_z(n))+1)) for u in range(u_ti(u_y(m))+u_ti(u_y(n))+1)) for t in range(u_ti(u_x(m))+u_ti(u_x(n))+1)) if k<u_jn(cls2(u_cl(m),u_cl(n))) else 0
def u_U2t(k: Nat, m: Nat, q: Nat) -> Real:
    return sum(u_C(q,u_off(q)+t)*u_U1t(k,u_pid(m,u_off(q)+t)) for t in range(u_len(q))) if k<u_jn(cls2(u_cl(m),u_ocl(q))) and u_ocl(q)<=u_cl(m) else 0
def u_U3t(k: Nat, j: Nat) -> Real:
    return sum(u_C(u_j1(j),u_off(u_j1(j))+t)*u_U2t(k,u_off(u_j1(j))+t,u_j2(j)) for t in range(u_len(u_j1(j)))) if k<u_jn(u_jcl(j)) else 0
def u_eri(p: Nat, q: Nat, r: Nat, s: Nat) -> Real:
    return u_U3t(u_jid(r,s)-u_jo(u_jcl(u_jid(r,s))),u_jid(p,q)) if u_jcl(u_jid(p,q))==u_jcl(u_jid(r,s)) else 0
assert all(all(u_Ex(u_x(u_pp1(i)),u_x(u_pp2(i)),t)==0 or all(u_Ex(u_y(u_pp1(i)),u_y(u_pp2(i)),u)==0 or all(u_src(i,t,u,v)<u_nH() and u_hcl(u_src(i,t,u,v))==cls2(u_cl(u_pp1(i)),u_cl(u_pp2(i))) and u_xp(u_hxs(u_hx(u_src(i,t,u,v))))==u_ta(u_x(u_pp1(i)))+u_ta(u_x(u_pp2(i))) and u_hxt(u_hx(u_src(i,t,u,v)))==t and u_xp(u_hxs(u_hy(u_src(i,t,u,v))))==u_ta(u_y(u_pp1(i)))+u_ta(u_y(u_pp2(i))) and u_hxt(u_hy(u_src(i,t,u,v)))==u and u_zp(u_hzs(u_hz(u_src(i,t,u,v))))==u_za(u_z(u_pp1(i)))+u_za(u_z(u_pp2(i))) and u_zm(u_hzs(u_hz(u_src(i,t,u,v))))==u_za(u_z(u_pp1(i)))*u_zc(u_z(u_pp1(i)))+u_za(u_z(u_pp2(i)))*u_zc(u_z(u_pp2(i))) and u_hzt(u_hz(u_src(i,t,u,v)))==v for v in range(u_zi(u_z(u_pp1(i)))+u_zi(u_z(u_pp2(i)))+1)) for u in range(u_ti(u_y(u_pp1(i)))+u_ti(u_y(u_pp2(i)))+1)) for t in range(u_ti(u_x(u_pp1(i)))+u_ti(u_x(u_pp2(i)))+1)) for i in range(u_npp()))
assert all(all(u_pid(m,n)<u_npp() and (u_pp1(u_pid(m,n))==m and u_pp2(u_pid(m,n))==n or u_pp1(u_pid(m,n))==n and u_pp2(u_pid(m,n))==m) for n in range(u_n())) for m in range(u_n()))
assert all(all(u_jid(m,n)<u_nj() and (u_j1(u_jid(m,n))==m and u_j2(u_jid(m,n))==n or u_j1(u_jid(m,n))==n and u_j2(u_jid(m,n))==m) for n in range(u_M())) for m in range(u_M()))
assert all(u_j1(j)<u_M() and u_j2(j)<u_M() and u_jo(u_jcl(j))<=j and j<u_jo(u_jcl(j))+u_jn(u_jcl(j)) and u_ocl(u_j2(j))<=u_ocl(u_j1(j)) for j in range(u_nj()))
assert all(u_ho(u_hcl(h))<=h and h<u_ho(u_hcl(h))+u_hn(u_hcl(h)) and all(u_jo(u_hcl(h))+k<u_nj() and u_jcl(u_jo(u_hcl(h))+k)==u_hcl(h) for k in range(u_jn(u_hcl(h)))) for h in range(u_nH()))
assert all(u_ho(u_hcl(h))+u_hn(u_hcl(h))<=u_nH() and u_xp(u_hxs(u_hx(h)))==u_zp(u_hzs(u_hz(h))) and u_xp(u_hxs(u_hy(h)))==u_zp(u_hzs(u_hz(h))) and u_hxt(u_hx(h))+u_hxt(u_hy(h))+u_hzt(u_hz(h))<=6 for h in range(u_nH()))
def upE() -> Real: ...
assert all(u_ta(u_x(m))==u_za(u_z(m)) and u_ta(u_y(m))==u_za(u_z(m)) for m in range(u_n())) and 18+uv()==2*u_M()
def uJ(p: Nat, q: Nat) -> Real:
    return sum(sum(umu(r)*u_eri(p,q,r,s)*umu(s) for s in range(u_M())) for r in range(u_M()))
def uem() -> Real:
    return sum(sum((uJ(p//2,q//2) if p%2==q%2 else 0)*uG1(p,q) for q in range(18+uv())) for p in range(18+uv()))
def upq(p: Nat, q: Nat) -> Real:
    return sum(sum(u_eri(p//2,q//2,r//2,s//2)*uG2(p,r,q,s)*(real(1) if max(r,s)==max(p,q) else 2) if r%2==s%2 and max(r,s)<=max(p,q) and u_jcl(u_jid(p//2,q//2))==u_jcl(u_jid(r//2,s//2)) else 0 for s in range(18+uv())) for r in range(18+uv())) if p%2==q%2 else 0
def utw(p: Nat, q: Nat) -> Real:
    return 0 if p<q else upq(p,q) if p==q else 2*upq(p,q)
def utwo() -> Real:
    return sum(sum(utw(p,q) for q in range(18+uv())) for p in range(18+uv()))
assert 0<unn*umn and show(uEnv)<upE()
assert -93.001<=lowE() and upE()<=-88.0073
```

The certificate's arrays, by value or by size: o_nT = 38; o_nZ = 57; o_n = 165; o_M = 80; o_ti = [0, 1, 0, 1, 0, 1, 2, 3, 0, 1, 2, 3, 0, 1, 2, 0, 1, 2, 0, 1, 2, 0, 1, 2, 0, 1, 0, 1, 0, 1, 0, 1, 0, 0, 0, 0, 0, 0]; o_zi: 57; o_x: 165; o_y: 165; o_z: 165; o_off: 80; o_len: 80; o_ocl: 80; o_ta0: 38; o_za0: 57; o_zc: 57; o_C0: 80 × 165; o_nsx = 171; o_nsz = 378; o_sx1: 171; o_sx2: 171; o_sz1: 378; o_sz2: 378; o_nhx = 551; o_nhz = 1218; o_hxs: 551; o_hxt: 551; o_hzs: 1218; o_hzt: 1218; o_nH = 6171; o_hx: 6171; o_hy: 6171; o_hz: 6171; o_hcl: 6171; o_ho = [0, 2562, 4002, 5442, 6171]; o_hn = [2562, 1440, 1440, 729]; o_hmax = 2562; o_npp = 13695; o_pp1: 13695; o_pp2: 13695; o_pid: 165 × 165; o_so: 13695; o_sd: 129654; o_nj = 3240; o_j1: 3240; o_j2: 3240; o_jid: 80 × 80; o_jo = [0, 1104, 1896, 2688, 3240]; o_jn = [1104, 792, 792, 552]; o_jmax = 1104; chi0: 80 × 165; gmn = 11; gma0: 3 × 11; gmg: 3 × 11; gmc: 3 × 11; gmt: 3 × 80 × 80; gmT: 3 × 80 × 80; gmz: 3 × 80; epsB = 2e-06; nrow = 6400; crn: 80 × 80; crr: 80 × 80 × 2; crc: 80 × 80 × 2; zblk: 6400; zmat: 3 × 14; zpl: 3 × 6400; zoff: 25; zsz = [1320, 1240, 704, 320, 100, 24, 4, 296, 1320, 1240, 704, 320, 100, 24, 4, 296, 1320, 1240, 704, 320, 100, 24, 4, 296]; znm = 24; lnb = 9; lni = 18; zsc: 3 × 6400; zdat: 5970348; ldat: 6400 × 18; frn: 6400; frp: 6400 × 4; frq: 6400 × 4; frc: 6400 × 4; fnb = 28; foff: 29; fmax = 688; ….

The calls to `show` printed:

```text
[0.03453642565292755254051658 +/- 4.97e-27]
[0.03813613842437870866831300 +/- 7.19e-27]
[0.03432125947583878992144456 +/- 7.52e-27]
[4.380188633988993652203916 +/- 9.30e-26]
[9.949725608609915735155229e-13 +/- 9.14e-22]
[3.909823007246277994413148e-17 +/- 5.50e-25]
[70.51809432125793971839524 +/- 3.93e-24]
[-88.00735148208182350794876 +/- 2.62e-24]
```

## Proof

Comments that start with `-->` or `/->` are Lean's own output: what is new in the first goal and its hypotheses before the next tactic, apart from very long entries. In them, … is a subterm that hasn't changed since that goal or hypothesis was last shown.

```lean
-- Left out here: 1270 repetitive declarations (Config, unit, unitOf, …, overlap_wave).
section
noncomputable section
namespace W
open QM Finset Real Numerics Filter Topology

def FnS : Submodule ℝ (Space → ℝ) where
  carrier := {f | Trial f ∧ ContDiff ℝ (⊤ : ℕ∞) f}
  add_mem' a b := ⟨a.1.add b.1, a.2.add b.2⟩
  zero_mem' := ⟨Trial.zero, contDiff_const⟩
  smul_mem' c _ a := ⟨a.1.const_mul c, contDiff_const.mul a.2⟩
def Fn : Type := FnS
instance : AddCommGroup Fn := inferInstanceAs (AddCommGroup FnS)
instance : Module ℝ Fn := inferInstanceAs (Module ℝ FnS)
def ev (u : Fn) (x : Space) : ℝ := Subtype.val u x
def mkF (f : Space → ℝ) (h : Trial f) (h' : ContDiff ℝ (⊤ : ℕ∞) f) : Fn := ⟨f, h, h'⟩
@[simp] theorem ev_mk (f h h') : ev (mkF f h h') = f := rfl
theorem fext {u v : Fn} (h : ∀ x, ev u x = ev v x) : u = v := Subtype.ext (funext h)
@[simp] theorem ev_add (u v : Fn) (x) : ev (u + v) x = ev u x + ev v x := rfl
@[simp] theorem ev_sub (u v : Fn) (x) : ev (u - v) x = ev u x - ev v x := rfl
@[simp] theorem ev_neg (u : Fn) (x) : ev (-u) x = -ev u x := rfl
@[simp] theorem ev_zero (x) : ev 0 x = 0 := rfl
@[simp] theorem ev_smul (c : ℝ) (u : Fn) (x) : ev (c • u) x = c * ev u x := rfl
@[simp] theorem ev_sum {ι} (s : Finset ι) (u : ι → Fn) (x) : ev (∑ i ∈ s, u i) x = ∑ i ∈ s, ev (u i) x := by
  classical induction s using Finset.induction <;> simp [*]
@[fun_prop] theorem ev_trial (u : Fn) : Trial fun x => ev u x := (Subtype.property u).1
@[fun_prop] theorem ev_smooth (u : Fn) : ContDiff ℝ (⊤ : ℕ∞) fun x => ev u x := (Subtype.property u).2
@[fun_prop] theorem ev_rapid (u : Fn) : Rapid fun x => ev u x := (ev_trial u).rapid
@[fun_prop] theorem ev_cont (u : Fn) : Continuous fun x => ev u x := (ev_smooth u).continuous
theorem ev_diff (u : Fn) (x) : DifferentiableAt ℝ (ev u) x := (ev_smooth u).differentiable (by simp) x
def mul : Fn →ₗ[ℝ] Fn →ₗ[ℝ] Fn :=
  LinearMap.mk₂ ℝ (fun u v => mkF (fun x => ev u x * ev v x) (by fun_prop) ((ev_smooth u).mul (ev_smooth v)))
    (fun _ _ _ => fext fun x => by simp; ring) (fun _ _ _ => fext fun x => by simp; /-> ⊢ x✝² * ev x✝¹ x * ev x✝ x = x✝² * (ev x✝¹ x * ev x✝ x) -/ ring)
    (fun _ _ _ => fext fun x => by simp; ring) (fun _ _ _ => fext fun x => by simp; /-> ⊢ ev x✝¹ x * (x✝² * ev x✝ x) = x✝² * (ev x✝¹ x * ev x✝ x) -/ ring)
@[simp] theorem ev_mul (u v : Fn) (x) : ev (mul u v) x = ev u x * ev v x := rfl
def dv (k : Fin 3) (u : Fn) (x : Space) : ℝ := pd (unit k) (ev u) x
@[fun_prop] theorem dv_rapid (k u) : Rapid fun x => dv k u x := by
  have : Trial (ev u) := ev_trial u
  unfold dv; /-> ⊢ Rapid fun x => pd (unit k) (ev u) x -/ fun_prop
@[simp] theorem dv_add (k u v x) : dv k (u + v) x = dv k u x + dv k v x := pd_add (ev_diff u x) (ev_diff v x)
@[simp] theorem dv_smul (k) (c : ℝ) (u x) : dv k (c • u) x = c * dv k u x := pd_const_mul c

abbrev BF := Fn →ₗ[ℝ] Fn →ₗ[ℝ] ℝ
open Classical in
def wt (V : Space → ℝ) (x : Space) : ℝ := if Weight V then V x else 0
@[fun_prop] theorem wt_weight (V) : Weight fun x => wt V x := by
  unfold wt; split_ifs with h
  --> h : Weight V  ⊢ Weight fun x => V x
  · exact h
  --> h : ¬Weight V  ⊢ Weight fun x => 0
  · fun_prop
def mkB (F : Fn → Fn → Space → ℝ) (i : ∀ u v, Integrable (F u v)) (s : ∀ u v x, F u v x = F v u x)
    (a : ∀ u v w x, F (u + v) w x = F u w x + F v w x) (m : ∀ (c : ℝ) u v x, F (c • u) v x = c * F u v x) : BF :=
  LinearMap.mk₂ ℝ (fun u v => ∫ x, F u v x)
    (fun u v w => by simp only [a]; /-> ⊢ ∫ (x : Space), F u w x + F v w x = (∫ (x : Space), F u w x) + ∫ (x : Space), F v w x -/ exact integral_add (i _ _) (i _ _))
    (fun c u v => by simp only [m]; /-> ⊢ ∫ (x : Space), c * F u v x = c • ∫ (x : Space), F u v x -/ exact integral_const_mul _ _)
    (fun u v w => by simp only [s u, a]; /-> ⊢ ∫ (x : Space), F v u x + F w u x = (∫ (x : Space), F v u x) + ∫ (x : Space), F w u x -/ exact integral_add (i _ _) (i _ _))
    (fun c u v => by simp only [s u, m]; /-> ⊢ ∫ (x : Space), c * F v u x = c • ∫ (x : Space), F v u x -/ exact integral_const_mul _ _)
def pot (V : Space → ℝ) : BF := mkB (fun u v x => wt V x * (ev u x * ev v x)) (fun _ _ => by fun_prop)
  (by intros; ring) (by intros; simp; ring) (by intros; simp; /-> c✝ : ℝ;  u✝ v✝ : Fn;  x✝ : Space  ⊢ wt V x✝ * (c✝ * ev u✝ x✝ * ev v✝ x✝) = c✝ * (wt V x✝ * (ev u✝ x✝ * ev v✝ x✝)) -/ ring)
def kin (V : Space → ℝ) : BF := mkB (fun u v x => wt V x * ∑ k, dv k u x * dv k v x) (fun _ _ => by fun_prop)
  (by intros; simp only [Fin.sum_univ_three]; ring) (by intros; simp [Fin.sum_univ_three]; /-> u✝ v✝ w✝ : Fn;  x✝ : Space  ⊢ wt V x✝ * ((dv 0 u✝ x✝ + dv 0 v✝ x✝) * dv 0 w✝ x✝ + (dv 1 u✝ x✝ + dv 1 v✝ x✝) * dv 1 w✝ x✝ + (dv 2 u✝ x✝ + dv 2 v✝ x✝) * dv 2 w✝ x✝) = wt V x✝ * (dv 0 u✝ x✝ * dv 0 w✝ x✝ + dv 1 u✝ x✝ * dv 1 w✝ x✝ + dv 2 u✝ x✝ * dv 2 w✝ x✝) + wt V x✝ * (dv 0 v✝ x✝ * dv 0 w✝ x✝ + dv 1 v✝ x✝ * dv 1 w✝ x✝ + dv 2 v✝ x✝ * dv 2 w✝ x✝) -/ ring)
  (by intros; simp [Fin.sum_univ_three]; /-> c✝ : ℝ;  u✝ v✝ : Fn;  x✝ : Space  ⊢ wt V x✝ * (c✝ * dv 0 u✝ x✝ * dv 0 v✝ x✝ + c✝ * dv 1 u✝ x✝ * dv 1 v✝ x✝ + c✝ * dv 2 u✝ x✝ * dv 2 v✝ x✝) = c✝ * (wt V x✝ * (dv 0 u✝ x✝ * dv 0 v✝ x✝ + dv 1 u✝ x✝ * dv 1 v✝ x✝ + dv 2 u✝ x✝ * dv 2 v✝ x✝)) -/ ring)
variable {V U : Space → ℝ}
theorem pot_eq (h : Weight V) (u v) : pot V u v = ∫ x, V x * (ev u x * ev v x) := by simp [pot, mkB, wt, h]
theorem kin_eq (h : Weight V) (u v) : kin V u v = ∫ x, V x * ∑ k, dv k u x * dv k v x := by simp [kin, mkB, wt, h]
theorem pot_comm (V u v) : pot V u v = pot V v u := by simp [pot, mkB, mul_comm]
theorem kin_comm (V u v) : kin V u v = kin V v u := by simp [kin, mkB, mul_comm]
def ov : BF := pot fun _ => 1
def gr : BF := kin fun _ => 1
theorem ov_eq (u v) : ov u v = ∫ x, ev u x * ev v x := by simp [ov, pot_eq (Weight.const 1)]
theorem ov_comm (u v) : ov u v = ov v u := pot_comm _ _ _
theorem gr_comm (u v) : gr u v = gr v u := kin_comm _ _ _
theorem ov_self (u) : ov u u = ∫ x, ev u x ^ 2 := by simp [ov_eq, sq]
theorem pot_self (h : Weight V) (u) : pot V u u = ∫ x, V x * ev u x ^ 2 := by simp [pot_eq h, sq]
theorem kin_self (h : Weight V) (u) : kin V u u = ∫ x, V x * gradSq (ev u) x := by simp [kin_eq h, sq, gradSq, dv]
theorem gr_self (u) : gr u u = ∫ x, gradSq (ev u) x := by simp [gr, kin_self (Weight.const 1)]
theorem gsq_nonneg (f x) : 0 ≤ gradSq f x := sum_nonneg fun _ _ => sq_nonneg _
theorem ov_nonneg (u) : 0 ≤ ov u u := by rw [ov_self]; /-> ⊢ 0 ≤ ∫ (x : Space), ev u x ^ 2 -/ positivity
theorem gr_nonneg (u) : 0 ≤ gr u u := by rw [gr_self]; /-> ⊢ 0 ≤ ∫ (x : Space), gradSq (ev u) x -/ exact integral_nonneg (gsq_nonneg _)

theorem ae_pos (C : Space) : ∀ᵐ x : Space, 0 < ‖x - C‖ := by
  filter_upwards [volume.ae_ne C] with x h using norm_pos_iff.2 (sub_ne_zero.2 h)

/-- Gaussians and their sums. -/
def ga (a : ℝ) (C x : Space) : ℝ := exp (-|a| * ‖x - C‖ ^ 2)
def gs (n : ℕ) (c a : ℕ → ℝ) (r : ℝ) : ℝ := ∑ k ∈ range n, c k * exp (-|a k| * r ^ 2)
def gp (n : ℕ) (c a : ℕ → ℝ) (C x : Space) : ℝ := gs n c a ‖x - C‖
theorem gp_eq (n c a C x) : gp n c a C x = ∑ k ∈ range n, c k * ga (a k) C x := rfl
theorem ga_pos (a C x) : 0 < ga a C x := exp_pos _
theorem ga_le (a C x) : ga a C x ≤ 1 := exp_le_one_iff.2 (by rw [neg_mul, neg_nonpos]; /-> ⊢ 0 ≤ |a| * ‖x - C‖ ^ 2 -/ positivity)
@[fun_prop] theorem ga_cont (a C) : Continuous fun x => ga a C x := by unfold ga; /-> ⊢ Continuous fun x => rexp (-|a| * ‖x - C‖ ^ 2) -/ fun_prop
@[fun_prop] theorem ga_slow (a C) : Slow fun x => ga a C x :=
  Slow.of_bounded (ga_cont a C).measurable 1 fun x => by rw [abs_of_pos (ga_pos ..)]; /-> ⊢ ga a C x ≤ 1 -/ exact ga_le ..
@[fun_prop] theorem gp_slow (n c a C) : Slow fun x => gp n c a C x := by simp only [gp_eq]; /-> ⊢ Slow fun x => ∑ k ∈ range n, c k * ga (a k) C x -/ fun_prop
@[fun_prop] theorem gp_cont (n c a C) : Continuous fun x => gp n c a C x := by simp only [gp_eq]; /-> ⊢ Continuous fun x => ∑ k ∈ range n, c k * ga (a k) C x -/ fun_prop
theorem ga_w (a C) : Weight (ga a C) := (ga_slow a C).weight
theorem gp_w (n c a C) : Weight (gp n c a C) := (gp_slow n c a C).weight
theorem ga_zero (C) : ga 0 C = fun _ => 1 := by funext x; /-> x : Space  ⊢ ga 0 C x = 1 -/ simp [ga]
theorem pot_gp (n c a C u v) : pot (gp n c a C) u v = ∑ k ∈ range n, c k * pot (ga (a k) C) u v := by
  simp only [pot_eq (gp_w ..), pot_eq (ga_w ..), gp_eq, sum_mul, mul_assoc]
  --> ⊢ ∫ (x : Space), ∑ x_1 ∈ range n, c x_1 * (ga (a x_1) C x * (ev u x * ev v x)) = ∑ x ∈ range n, c x * ∫ (x_1 : Space), ga (a x) C x_1 * (ev u x_1 * ev v x_1)
  simp (disch := fun_prop) only [integral_finsetSum, integral_const_mul]
theorem kin_gp (n c a C u v) : kin (gp n c a C) u v = ∑ k ∈ range n, c k * kin (ga (a k) C) u v := by
  simp only [kin_eq (gp_w ..), kin_eq (ga_w ..), gp_eq, sum_mul, mul_assoc]
  --> ⊢ ∫ (x : Space), ∑ x_1 ∈ range n, c x_1 * (ga (a x_1) C x * ∑ k, dv k u x * dv k v x) = ∑ x ∈ range n, c x * ∫ (x_1 : Space), ga (a x) C x_1 * ∑ k, dv k u x_1 * dv k v x_1
  simp (disch := fun_prop) only [integral_finsetSum, integral_const_mul]

/-- Linear combinations. -/
def lc (n : ℕ) (c : ℕ → ℝ) (f : ℕ → Fn) : Fn := ∑ i ∈ range n, c i • f i
theorem ev_lc (n c f x) : ev (lc n c f) x = ∑ i ∈ range n, c i * ev (f i) x := by simp [lc]
theorem lc_left (B : BF) (n c f v) : B (lc n c f) v = ∑ i ∈ range n, c i * B (f i) v := by simp [lc]
theorem lc_right (B : BF) (n c f v) : B v (lc n c f) = ∑ i ∈ range n, c i * B v (f i) := by simp [lc]
theorem lc_quad (B : BF) (n c f g) : B (lc n c f) (lc n c g) = quad n (fun i j => B (f i) (g j)) c := by
  rw [lc_left]; simp only [lc_right, quad, mul_sum]
  --> ⊢ ∑ x ∈ range n, ∑ i ∈ range n, c x * (c i * (B (f x)) (g i)) = ∑ x ∈ range n, ∑ x_1 ∈ range n, c x * (B (f x)) (g x_1) * c x_1
  exact sum_congr rfl fun _ _ => sum_congr rfl fun _ _ => by ring
theorem lc_add (n c) (f g : ℕ → Fn) : lc n c (fun i => f i + g i) = lc n c f + lc n c g := by simp [lc, sum_add_distrib]
theorem lc_sub (n c) (f g : ℕ → Fn) : lc n c (fun i => f i - g i) = lc n c f - lc n c g := by simp [lc, smul_sub]
theorem lc_smul (n c) (t : ℝ) (f : ℕ → Fn) : lc n c (fun i => t • f i) = t • lc n c f := by
  simp [lc, smul_sum, smul_comm t]
theorem lc_sum (n c m) (f : ℕ → ℕ → Fn) : lc n c (fun i => ∑ k ∈ range m, f k i) = ∑ k ∈ range m, lc n c (f k) := by
  simp only [lc, smul_sum]; /-> ⊢ ∑ x ∈ range n, ∑ x_1 ∈ range m, c x • f x_1 x = ∑ k ∈ range m, ∑ i ∈ range n, c i • f k i -/ exact sum_comm
theorem lc_lc (n c m) (C : ℕ → ℕ → ℝ) (f) :
    lc n c (fun i => lc m (C i) f) = lc m (fun k => ∑ i ∈ range n, c i * C i k) f := by
  simp only [lc, smul_sum, sum_smul, mul_smul]; /-> ⊢ ∑ i ∈ range n, ∑ x ∈ range m, c i • C i x • f x = ∑ x ∈ range m, ∑ x_1 ∈ range n, c x_1 • C x_1 x • f x -/ exact sum_comm
theorem lc_cadd (n f) (c d : ℕ → ℝ) : lc n (fun i => c i + d i) f = lc n c f + lc n d f := by
  simp [lc, sum_add_distrib, add_smul]
theorem lc_csub (n f) (c d : ℕ → ℝ) : lc n (fun i => c i - d i) f = lc n c f - lc n d f := by simp [lc, sub_smul]
theorem lc_cmul (n f) (t : ℝ) (c : ℕ → ℝ) : lc n (fun i => t * c i) f = t • lc n c f := by simp [lc, smul_sum, mul_smul]
theorem lc_csum (n f m) (c : ℕ → ℕ → ℝ) : lc n (fun i => ∑ k ∈ range m, c k i) f = ∑ k ∈ range m, lc n (c k) f := by
  simp only [lc, sum_smul]; /-> ⊢ ∑ x ∈ range n, ∑ i ∈ range m, c i x • f x = ∑ k ∈ range m, ∑ i ∈ range n, c k i • f i -/ exact sum_comm
theorem scongr {M} [AddCommMonoid M] {n} {f g : ℕ → M} (h : ∀ i < n, f i = g i) : ∑ i ∈ range n, f i = ∑ i ∈ range n, g i :=
  sum_congr rfl fun i hi => h i (mem_range.1 hi)
theorem szero {M} [AddCommMonoid M] {n} {f : ℕ → M} (h : ∀ i < n, f i = 0) : ∑ i ∈ range n, f i = 0 :=
  sum_eq_zero fun i hi => h i (mem_range.1 hi)
theorem sle {n} {f g : ℕ → ℝ} (h : ∀ i < n, f i ≤ g i) : ∑ i ∈ range n, f i ≤ ∑ i ∈ range n, g i :=
  sum_le_sum fun i hi => h i (mem_range.1 hi)
theorem lc_congr {n c f g} (h : ∀ i < n, f i = g i) : lc n c f = lc n c g := scongr fun i hi => by rw [h i hi]
theorem qcongr {n} {A B : ℕ → ℕ → ℝ} (h : ∀ i < n, ∀ j < n, A i j = B i j) (c) : quad n A c = quad n B c :=
  scongr fun i hi => scongr fun j hj => by rw [h i hi j hj]
theorem quad_tr (n) (A : ℕ → ℕ → ℝ) (c) : quad n (fun i j => A j i) c = quad n A c := by
  unfold quad; rw [sum_comm]; exact scongr fun i _ => scongr fun j _ => by ring
theorem quad_sym {n} {A B : ℕ → ℕ → ℝ} (h : ∀ i < n, ∀ j < n, A i j + A j i = B i j + B j i) (c) :
    quad n A c = quad n B c := by
  have := qcongr h c
  rw [quad_add, quad_add, quad_tr n A, quad_tr n B] at this; linarith
theorem quad_tri {n} {A : ℕ → ℕ → ℝ} (h : ∀ i < n, ∀ j < n, A i j = A j i) (c) :
    quad n (fun i j => if i < j then 0 else if i = j then A i j else 2 * A i j) c = quad n A c := by
  refine quad_sym (fun i hi j hj => ?_) c
  have := h i hi j hj
  split_ifs <;> first | omega | linarith
theorem band {M} [AddCommMonoid M] {n o l} {f : ℕ → M} (h : o + l ≤ n) (z : ∀ i < n, ¬(o ≤ i ∧ i < o + l) → f i = 0) :
    ∑ i ∈ range n, f i = ∑ t ∈ range l, f (o + t) := by
  rw [← sum_subset (s₁ := Ico o (o + l)) (fun i hi => by simp at hi ⊢; /-> i : ℕ;  hi : o ≤ i ∧ i < o + l  ⊢ i < n -/ omega)
    (fun i hi h => z i (mem_range.1 hi) (by simpa using h)), sum_Ico_eq_sum_range]; /-> ⊢ ∑ k ∈ range (o + l - o), f (o + k) = ∑ t ∈ range l, f (o + t) -/ simp

def ON (M : ℕ) (φ : ℕ → Fn) := ∀ p < M, ∀ q < M, ov (φ p) (φ q) = if p = q then 1 else 0
def co (φ : ℕ → Fn) (u : Fn) (p : ℕ) : ℝ := ov (φ p) u
def Pp (M : ℕ) (φ : ℕ → Fn) (u : Fn) : Fn := lc M (co φ u) φ
def Qp (M : ℕ) (φ : ℕ → Fn) (u : Fn) : Fn := u - Pp M φ u
variable {M : ℕ} {φ : ℕ → Fn}
theorem ON.co (h : ON M φ) {p} (hp : p < M) (c) : ov (φ p) (lc M c φ) = c p := by
  rw [lc_right, scongr fun q hq => by rw [h p hp q hq]]; /-> ⊢ (∑ i ∈ range M, c i * if p = i then 1 else 0) = c p -/ simp [hp]
theorem ON.perp (h : ON M φ) (u) {p} (hp : p < M) : ov (φ p) (Qp M φ u) = 0 := by
  simp [Qp, Pp, h.co hp, W.co]
theorem perp_lc {w} (h : ∀ p < M, ov (φ p) w = 0) (c) : ov (lc M c φ) w = 0 := by
  rw [lc_left]; /-> ⊢ ∑ i ∈ range M, c i * (ov (φ i)) w = 0 -/ exact szero fun p hp => by simp [h p hp]
theorem ON.QQ' (h : ON M φ) (u v) : ov (Qp M φ u) (Qp M φ v) = ov u (Qp M φ v) := by
  nth_rw 1 [Qp]; /-> ⊢ (ov (u - Pp M φ u)) (Qp M φ v) = (ov u) (Qp M φ v) -/ simp [Pp, perp_lc fun p hp => h.perp v hp]
theorem ov_Q (u v) : ov u (Qp M φ v) = ov u v - ∑ p ∈ range M, ov (φ p) u * ov (φ p) v := by
  rw [Qp, map_sub, Pp, lc_right]; /-> ⊢ (ov u) v - ∑ i ∈ range M, co φ v i * (ov u) (φ i) = (ov u) v - ∑ p ∈ range M, (ov (φ p)) u * (ov (φ p)) v -/ simp [co, ov_comm u, mul_comm]

/-- Extending inequalities from test functions. -/
def Cl (q : (Space → ℝ) → ℝ) := ∀ F f, Approximates F f → Tendsto (fun n => q (F n)) atTop (𝓝 (q f))
variable {q r : (Space → ℝ) → ℝ}
theorem Cl.add (a : Cl q) (b : Cl r) : Cl fun f => q f + r f := fun F f h => (a F f h).add (b F f h)
theorem Cl.sub (a : Cl q) (b : Cl r) : Cl fun f => q f - r f := fun F f h => (a F f h).sub (b F f h)
theorem Cl.mul (a : Cl q) (c : ℝ) : Cl fun f => c * q f := fun F f h => (a F f h).const_mul c
theorem Cl.sq (a : Cl q) : Cl fun f => q f ^ 2 := fun F f h => (a F f h).pow 2
theorem Cl.sum {ι} (s : Finset ι) {q : ι → _} (a : ∀ i, Cl (q i)) : Cl fun f => ∑ i ∈ s, q i f :=
  fun F f h => tendsto_finsetSum s fun i _ => a i F f h
theorem Cl.lin (h : Weight V) : Cl fun f => ∫ x, V x * f x := fun _ _ a => a.value.integral_mul h
theorem Cl.pot (h : Weight V) : Cl fun f => ∫ x, V x * f x ^ 2 := fun _ _ a => a.value.sq.integral_mul h
theorem Cl.kin (h : Weight V) : Cl fun f => ∫ x, V x * gradSq f x := fun _ _ a => a.gradSq.integral_mul h
theorem Cl.ov : Cl fun f => ∫ x, f x ^ 2 := fun _ _ a => a.value.sq.integral
theorem Cl.gr : Cl fun f => ∫ x, gradSq f x := fun _ _ a => a.gradSq.integral
theorem Cl.le (a : Cl q) (b : Cl r) (h : ∀ f, Test f → q f ≤ r f) (u : Fn) : q (ev u) ≤ r (ev u) := by
  obtain ⟨F, hF⟩ := (ev_trial u).exists_approximates
  --> F : ℕ → Space → ℝ;  hF : Approximates F fun x => ev u x
  exact le_of_tendsto_of_tendsto' (a F _ hF) (b F _ hF) fun n => h _ (hF.test n)

def i2 (C x : Space) : ℝ := 1 / ‖x - C‖ ^ 2
def i1 (C x : Space) : ℝ := 1 / ‖x - C‖
@[fun_prop] theorem i2_w (C) : Weight fun x => i2 C x := by unfold i2; /-> ⊢ Weight fun x => 1 / ‖x - C‖ ^ 2 -/ fun_prop
@[fun_prop] theorem i1_w (C) : Weight fun x => i1 C x := by unfold i1; fun_prop
theorem hardyF (C u) : pot (i2 C) u u ≤ 4 * gr u u := by
  rw [pot_self (i2_w C), gr_self]
  --> ⊢ ∫ (x : Space), i2 C x * ev u x ^ 2 ≤ 4 * ∫ (x : Space), gradSq (ev u) x
  exact (Cl.pot (i2_w C)).le (Cl.gr.mul 4) (fun f hf => hardy hf C) u

/-- `f` is integrable with integral `a`. -/
def HI (f : Space → ℝ) (a : ℝ) := Integrable f ∧ ∫ x, f x = a
variable {f g : Space → ℝ} {a b : ℝ}
theorem HI.add (p : HI f a) (q : HI g b) : HI (fun x => f x + g x) (a + b) :=
  ⟨p.1.add q.1, by rw [integral_add p.1 q.1, p.2, q.2]⟩
theorem HI.sub (p : HI f a) (q : HI g b) : HI (fun x => f x - g x) (a - b) :=
  ⟨p.1.sub q.1, by rw [integral_sub p.1 q.1, p.2, q.2]⟩
theorem HI.mul (p : HI f a) (c : ℝ) : HI (fun x => c * f x) (c * a) := ⟨p.1.const_mul c, by rw [integral_const_mul, p.2]⟩
theorem HI.sum {ι} (s : Finset ι) {f : ι → Space → ℝ} {a : ι → ℝ} (p : ∀ i, HI (f i) (a i)) :
    HI (fun x => ∑ i ∈ s, f i x) (∑ i ∈ s, a i) := …  -- left out, as it's much like another proof
theorem HI.le (p : HI f a) (q : HI g b) (C : Space) (h : ∀ x, 0 < ‖x - C‖ → f x ≤ g x) : a ≤ b := by
  rw [← p.2, ← q.2]; /-> ⊢ ∫ (x : Space), f x ≤ ∫ (x : Space), g x -/ exact integral_mono_ae p.1 q.1 ((ae_pos C).mono h)
theorem hpot (h : Weight V) (u v) : HI (fun x => V x * (ev u x * ev v x)) (pot V u v) := ⟨by fun_prop, (pot_eq h u v).symm⟩
theorem hov (u v) : HI (fun x => ev u x * ev v x) (ov u v) := ⟨by fun_prop, (ov_eq u v).symm⟩
theorem hkin (h : Weight V) (u) : HI (fun x => V x * gradSq (ev u) x) (kin V u u) :=
  have : Trial (ev u) := ev_trial u
  ⟨by fun_prop, (kin_self h u).symm⟩
end W
end
end

-- Module Ints
section
noncomputable section
namespace W
open QM Finset Real Numerics QM.Gaussian QM.HermiteGaussian

structure Ty where
  a : ℝ
  c : ℝ
  i : ℕ
  pos : 0 < a
def Ty.l (t : Ty) (x : ℝ) : ℝ := line t.a t.c t.i x
def Ty.d (t : Ty) (x : ℝ) : ℝ := D t.i t.a (t.c - x)
def sep (f g h : ℝ → ℝ) (x : Space) : ℝ := f (x 0) * g (x 1) * h (x 2)
theorem int_sep (f g h) : ∫ x, sep f g h x = (∫ x, f x) * (∫ x, g x) * ∫ x, h x := by
  simpa [Fin.prod_univ_three, sep] using integral_prod_coord ![f, g, h]
theorem nsq (x : Space) : ‖x‖ ^ 2 = x 0 ^ 2 + x 1 ^ 2 + x 2 ^ 2 := by
  rw [EuclideanSpace.real_norm_sq_eq, Fin.sum_univ_three]
theorem exp3 (a : ℝ) (x y : Space) : exp (-a * ‖x - y‖ ^ 2) =
    exp (-a * (x 0 - y 0) ^ 2) * exp (-a * (x 1 - y 1) ^ 2) * exp (-a * (x 2 - y 2) ^ 2) := by
  simp only [nsq, mul_add, exp_add, PiLp.sub_apply]
theorem trial_sep {f g h} (a : Trial f) (b : Trial g) (c : Trial h) : Trial (sep f g h) := by
  have := (Trial.prod (u := ![f, g, h]) (fun i => by fin_cases i <;> assumption)).comp
    (Proper.equiv (EuclideanSpace.equiv (Fin 3) ℝ))
  simp only [Fin.prod_univ_three] at this; exact this
@[fun_prop] theorem Ty.dt (t : Ty) : Trial fun x => t.d x := (trial_D t.pos t.i).comp (Proper.id.const_sub t.c)
@[fun_prop] theorem Ty.lt (t : Ty) : Trial fun x => t.l x := by
  have := (Trial.gaussian (Proper.id.sub_const t.c) t.pos).mul_tempered (g := fun x : ℝ => (x - t.c) ^ t.i) (by fun_prop)
  --> this : Trial fun x => rexp (-t.a * ‖x - t.c‖ ^ 2) * (x - t.c) ^ t.i
  simpa [Ty.l, line, mul_comm] using this
@[fun_prop] theorem Ty.ds (t : Ty) : ContDiff ℝ (⊤ : ℕ∞) fun x => t.d x :=
  (contDiff_D t.i).comp₂ contDiff_const (by fun_prop)
@[fun_prop] theorem Ty.ls (t : Ty) : ContDiff ℝ (⊤ : ℕ∞) fun x => t.l x := by unfold Ty.l line; /-> ⊢ ContDiff ℝ ↑⊤ fun x => (x - t.c) ^ t.i * rexp (-t.a * (x - t.c) ^ 2) -/ fun_prop
def pr (x y z : Ty) : Fn := mkF (sep x.l y.l z.l) (trial_sep x.lt y.lt z.lt) (by unfold sep; /-> ⊢ ContDiff ℝ ↑⊤ fun x_1 => x.l (x_1.ofLp 0) * y.l (x_1.ofLp 1) * z.l (x_1.ofLp 2) -/ fun_prop)
def he (x y z : Ty) : Fn := mkF (sep x.d y.d z.d) (trial_sep x.dt y.dt z.dt) (by unfold sep; /-> ⊢ ContDiff ℝ ↑⊤ fun x_1 => x.d (x_1.ofLp 0) * y.d (x_1.ofLp 1) * z.d (x_1.ofLp 2) -/ fun_prop)

theorem int_mom {p : ℝ} (hp : 0 < p) (n : ℕ) : Integrable (line p 0 n) := (Ty.lt ⟨p, 0, n, hp⟩).integrable
theorem mom {p : ℝ} (hp : 0 < p) (n : ℕ) : ∫ x, line p 0 n x =
    √(π / p) * if n % 2 = 1 then 0 else dfac n * (1 / (2 * p)) ^ (n / 2) := by
  have r (n : ℕ) : ∫ x, line p 0 (n + 1) x = n / (2 * p) * ∫ x, line p 0 (n - 1) x := by
    have := integral_eq_zero_of_hasDerivAt_of_integrable (hasDerivAt_line (a := p) (A := 0) (i := n))
      (((int_mom hp _).const_mul _).sub ((int_mom hp _).const_mul _)) (int_mom hp n)
    --> this : ∫ (x : ℝ), line' p 0 n x = 0
    unfold line' at this
    --> this : ∫ (x : ℝ), ↑n * line p 0 (n - 1) x - 2 * p * line p 0 (n + 1) x = 0
    rw [integral_sub ((int_mom hp _).const_mul _) ((int_mom hp _).const_mul _), integral_const_mul,
      integral_const_mul] at this
    --> this : (↑n * ∫ (a : ℝ), line p 0 (n - 1) a) - 2 * p * ∫ (a : ℝ), line p 0 (n + 1) a = 0
    field_simp; /-> ⊢ (∫ (x : ℝ), line p 0 (n + 1) x) * 2 * p = ↑n * ∫ (x : ℝ), line p 0 (n - 1) x -/ linarith
  induction n using Nat.twoStepInduction with
  --> ⊢ ∫ (x : ℝ), line p 0 0 x = √(π / p) * if 0 % 2 = 1 then 0 else dfac 0 * (1 / (2 * p)) ^ (0 / 2)
  | zero => rw [dfac]; /-> ⊢ ∫ (x : ℝ), line p 0 0 x = √(π / p) * if 0 % 2 = 1 then 0 else (if 0 = 0 then 1 else if 0 = 1 then 0 else ↑(0 - 1) * dfac (0 - 2)) * (1 / (2 * p)) ^ (0 / 2) -/ simpa [line] using integral_gaussian p
  --> ⊢ ∫ (x : ℝ), line p 0 1 x = √(π / p) * if 1 % 2 = 1 then 0 else dfac 1 * (1 / (2 * p)) ^ (1 / 2)
  | one => simp [r 0]
  | more n h _ =>
    --> h : ∫ (x : ℝ), line p 0 n x = √(π / p) * if n % 2 = 1 then 0 else dfac n * (1 / (2 * p)) ^ (n / 2)
    --> a✝ : ∫ (x : ℝ), line p 0 (n + 1) x = √(π / p) * if (n + 1) % 2 = 1 then 0 else dfac (n + 1) * (1 / (2 * p)) ^ ((n + 1) / 2)
    --> ⊢ ∫ (x : ℝ), line p 0 (n + 2) x = √(π / p) * if (n + 2) % 2 = 1 then 0 else dfac (n + 2) * (1 / (2 * p)) ^ ((n + 2) / 2)
    rw [r, dfac, Nat.add_sub_cancel, h]
    --> ⊢ ↑(n + 1) / (2 * p) * (√(π / p) * if n % 2 = 1 then 0 else dfac n * (1 / (2 * p)) ^ (n / 2)) = √(π / p) * if (n + 2) % 2 = 1 then 0 else (if n + 2 = 0 then 1 else if n + 2 = 1 then 0 else ↑(n + 2 - 1) * dfac (n + 2 - 2)) * (1 / (2 * p)) ^ ((n + 2) / 2)
    simp only [Nat.add_mod_right]
    --> ⊢ … = √(π / p) * if n % 2 = 1 then 0 else …
    split_ifs <;> first | omega | contradiction | (simp [pow_succ]; try ring)
def Ty.o (s t : Ty) (c C : ℝ) := tri s.a s.c s.i t.a t.c t.i c C
def Ty.k (s t : Ty) (c C : ℝ) := trid s.a s.c s.i t.a t.c t.i c C
theorem tri_eq {a b c : ℝ} (hp : 0 < a + b + c) (A B C i j) :
    ∫ x, exp (-c * (x - C) ^ 2) * (line a A i x * line b B j x) = tri a A i b B j c C := by
  unfold tri; extract_lets p P u v h
  --> p P u v h : ℝ
  --> ⊢ … = rexp (-(a * u ^ 2 + b * v ^ 2 + c * (P - C) ^ 2)) * √(π / p) * ∑ s ∈ range (i + 1), u ^ (i - s) * binom i s * ∑ t ∈ range (j + 1), if (s + t) % 2 = 1 then 0 else v ^ (j - t) * binom j t * (dfac (s + t) * h ^ ((s + t) / 2))
  rw [← integral_add_right_eq_self _ P]
  --> ⊢ ∫ (x : ℝ), rexp (-c * (x + P - C) ^ 2) * (line a A i (x + P) * line b B j (x + P)) ∂volume = …
  have e (x : ℝ) : exp (-c * (x + P - C) ^ 2) * (line a A i (x + P) * line b B j (x + P)) =
      exp (-(a * u ^ 2 + b * v ^ 2 + c * (P - C) ^ 2)) * ∑ s ∈ range (i + 1), ∑ t ∈ range (j + 1),
        u ^ (i - s) * binom i s * (v ^ (j - t) * binom j t) * line p 0 (s + t) x := by
    have : P * (a + b + c) = a * A + b * B + c * C := div_mul_cancel₀ _ hp.ne'
    have e : exp (-c * (x + P - C) ^ 2) * exp (-a * (x + u) ^ 2) * exp (-b * (x + v) ^ 2) =
        exp (-(a * u ^ 2 + b * v ^ 2 + c * (P - C) ^ 2)) * exp (-p * x ^ 2) := by
      simp only [← exp_add, u, v, p]; congr 1; /-> ⊢ -c * (x + P - C) ^ 2 + -a * (x + (P - A)) ^ 2 + -b * (x + (P - B)) ^ 2 = -(a * (P - A) ^ 2 + b * (P - B) ^ 2 + c * (P - C) ^ 2) + -(a + b + c) * x ^ 2 -/ linear_combination (-2 * x) * this
    have f : ∑ s ∈ range (i + 1), ∑ t ∈ range (j + 1),
        u ^ (i - s) * binom i s * (v ^ (j - t) * binom j t) * line p 0 (s + t) x =
        (x + u) ^ i * (x + v) ^ j * exp (-p * x ^ 2) := by
      rw [add_pow, add_pow, sum_mul_sum]; simp only [sum_mul, line, binom]
      --> ⊢ ∑ s ∈ range (i + 1), ∑ t ∈ range (j + 1), u ^ (i - s) * ↑(i.choose s) * (v ^ (j - t) * ↑(j.choose t)) * ((x - 0) ^ (s + t) * rexp (-p * (x - 0) ^ 2)) = ∑ x_1 ∈ range (i + 1), ∑ i_1 ∈ range (j + 1), x ^ x_1 * u ^ (i - x_1) * ↑(i.choose x_1) * (x ^ i_1 * v ^ (j - i_1) * ↑(j.choose i_1)) * rexp (-p * x ^ 2)
      exact scongr fun _ _ => scongr fun _ _ => by rw [sub_zero]; /-> x✝² : x✝³ < i + 1;  x✝ : x✝¹ < j + 1  ⊢ u ^ (i - x✝³) * ↑(i.choose x✝³) * (v ^ (j - x✝¹) * ↑(j.choose x✝¹)) * (x ^ (x✝³ + x✝¹) * rexp (-p * x ^ 2)) = x ^ x✝³ * u ^ (i - x✝³) * ↑(i.choose x✝³) * (x ^ x✝¹ * v ^ (j - x✝¹) * ↑(j.choose x✝¹)) * rexp (-p * x ^ 2) -/ ring
    rw [f]; simp only [line]
    --> ⊢ rexp (-c * (x + P - C) ^ 2) * ((x + P - A) ^ i * rexp (-a * (x + P - A) ^ 2) * ((x + P - B) ^ j * rexp (-b * (x + P - B) ^ 2))) = … * ((x + u) ^ i * (x + v) ^ j * rexp (-p * x ^ 2))
    rw [show x + P - A = x + u from add_sub_assoc .., show x + P - B = x + v from add_sub_assoc ..]
    --> ⊢ rexp (-c * (x + P - C) ^ 2) * ((x + u) ^ i * rexp (-a * (x + u) ^ 2) * ((x + v) ^ j * rexp (-b * (x + v) ^ 2))) = …
    linear_combination (x + u) ^ i * (x + v) ^ j * e
  simp only [e]
  --> ⊢ ∫ (x : ℝ), … * ∑ s ∈ range (i + 1), ∑ t ∈ range (j + 1), u ^ (i - s) * binom i s * (v ^ (j - t) * binom j t) * line p 0 (s + t) x ∂volume = rexp (-(a * u ^ 2 + b * v ^ 2 + c * (P - C) ^ 2)) * √(π / p) * …
  rw [integral_const_mul, mul_assoc, integral_finsetSum _ fun _ _ =>
    integrable_finsetSum _ fun _ _ => (int_mom hp _).const_mul _]
  --> ⊢ … * ∑ i_1 ∈ range (i + 1), ∫ (a_1 : ℝ), ∑ i_2 ∈ range (j + 1), u ^ (i - i_1) * binom i i_1 * (v ^ (j - i_2) * binom j i_2) * line (a + b + c) 0 (i_1 + i_2) a_1 = … * (√(π / p) * …)
  congr 1; rw [mul_sum]; refine scongr fun s _ => ?_
  --> s : ℕ;  x✝ : s < i + 1
  --> ⊢ ∫ (a_1 : ℝ), ∑ i_1 ∈ range (j + 1), u ^ (i - s) * binom i s * (v ^ (j - i_1) * binom j i_1) * line (a + b + c) 0 (s + i_1) a_1 = √(π / p) * (u ^ (i - s) * binom i s * …)
  rw [integral_finsetSum _ fun _ _ => (int_mom hp _).const_mul _, mul_sum, mul_sum]
  --> ⊢ ∑ i_1 ∈ range (j + 1), ∫ (a_1 : ℝ), … = ∑ i_1 ∈ range (j + 1), √(π / p) * (u ^ (i - s) * binom i s * if (s + i_1) % 2 = 1 then 0 else v ^ (j - i_1) * binom j i_1 * (dfac (s + i_1) * h ^ ((s + i_1) / 2)))
  refine scongr fun t _ => ?_
  --> t : ℕ;  x✝ : t < j + 1
  --> ⊢ ∫ (a_1 : ℝ), u ^ (i - s) * binom i s * (v ^ (j - t) * binom j t) * line (a + b + c) 0 (s + t) a_1 = √(π / p) * (u ^ (i - s) * binom i s * if (s + t) % 2 = 1 then 0 else v ^ (j - t) * binom j t * (dfac (s + t) * h ^ ((s + t) / 2)))
  rw [integral_const_mul, mom hp]; simp only [h, p]; /-> ⊢ … * (√(π / (a + b + c)) * if (s + t) % 2 = 1 then 0 else dfac (s + t) * (1 / (2 * (a + b + c))) ^ ((s + t) / 2)) = √(π / (a + b + c)) * (u ^ (i - s) * binom i s * if (s + t) % 2 = 1 then 0 else v ^ (j - t) * binom j t * (dfac (s + t) * (1 / (2 * (a + b + c))) ^ ((s + t) / 2))) -/ split_ifs <;> ring
theorem Ty.o_eq (s t : Ty) (c C : ℝ) : ∫ x, exp (-|c| * (x - C) ^ 2) * (s.l x * t.l x) = s.o t |c| C :=
  tri_eq (by have := s.pos; have := t.pos; positivity) ..
def Ty.l' (t : Ty) := line' t.a t.c t.i
theorem Ty.k_eq (s t : Ty) (c C : ℝ) : ∫ x, exp (-|c| * (x - C) ^ 2) * (s.l' x * t.l' x) = s.k t |c| C := by
  have hp : 0 < s.a + t.a + |c| := by have := s.pos; have := t.pos; /-> this✝ : 0 < s.a;  this : 0 < t.a -/ positivity
  have I (i j) (k : ℝ) : Integrable fun x => k * (exp (-|c| * (x - C) ^ 2) * (line s.a s.c i x * line t.a t.c j x)) :=
    ((integrable_line_mul (add_pos s.pos t.pos)).bdd_mul (c := 1) (by fun_prop)
      (.of_forall fun x => by simp; positivity)).const_mul k
  simp only [Ty.k, trid, ← tri_eq hp, ← integral_const_mul]
  rw [← integral_sub (I ..) (I ..), ← integral_sub _ (I ..), ← integral_add _ (I ..)]
  · congr 1; funext x; simp only [Ty.l', line']; /-> x : ℝ  ⊢ (long) -/ ring
  --> ⊢ Integrable (fun a => ↑s.i * ↑t.i * (rexp (-|c| * (a - C) ^ 2) * (line s.a s.c (s.i - 1) a * line t.a t.c (t.i - 1) a)) - ↑s.i * (2 * t.a) * (rexp (-|c| * (a - C) ^ 2) * (line s.a s.c (s.i - 1) a * line t.a t.c (t.i + 1) a)) - 2 * s.a * ↑t.i * (rexp (-|c| * (a - C) ^ 2) * (line s.a s.c (s.i + 1) a * line t.a t.c (t.i - 1) a))) volume
  · exact ((I ..).sub (I ..)).sub (I ..)
  --> ⊢ Integrable (fun a => ↑s.i * ↑t.i * (rexp (-|c| * (a - C) ^ 2) * (line s.a s.c (s.i - 1) a * line t.a t.c (t.i - 1) a)) - ↑s.i * (2 * t.a) * (rexp (-|c| * (a - C) ^ 2) * (line s.a s.c (s.i - 1) a * line t.a t.c (t.i + 1) a))) volume
  · exact (I ..).sub (I ..)
theorem pot_pr (c C x y z x' y' z') : pot (ga c C) (pr x y z) (pr x' y' z') =
    x.o x' |c| (C 0) * y.o y' |c| (C 1) * z.o z' |c| (C 2) := by
  simp only [pot_eq (ga_w ..), ← Ty.o_eq, ← int_sep]
  --> ⊢ ∫ (x_1 : Space), ga c C x_1 * (ev (pr x y z) x_1 * ev (pr x' y' z') x_1) = ∫ (x_1 : Space), sep (fun x_2 => rexp (-|c| * (x_2 - C.ofLp 0) ^ 2) * (x.l x_2 * x'.l x_2)) (fun x => rexp (-|c| * (x - C.ofLp 1) ^ 2) * (y.l x * y'.l x)) (fun x => rexp (-|c| * (x - C.ofLp 2) ^ 2) * (z.l x * z'.l x)) x_1
  congr 1; funext v; simp only [ga, exp3, pr, ev_mk, sep]; /-> v : Space  ⊢ (long) -/ ring
theorem dv_pr (k x y z v) : dv k (pr x y z) v =
    ∏ j, if j = k then (![x, y, z] j).l' (v j) else (![x, y, z] j).l (v j) := by
  rw [← pd_prod_coord (f := fun j => (![x, y, z] j).l) (f' := fun j => (![x, y, z] j).l') fun j => hasDerivAt_line]
  --> ⊢ dv k (pr x y z) v = pd (unit k) (fun y_1 => ∏ j, (![x, y, z] j).l (y_1.ofLp j)) v
  simp only [Fin.prod_univ_three]; /-> ⊢ dv k (pr x y z) v = pd (unit k) (fun y_1 => (![x, y, z] 0).l (y_1.ofLp 0) * (![x, y, z] 1).l (y_1.ofLp 1) * (![x, y, z] 2).l (y_1.ofLp 2)) v -/ rfl
theorem kin_pr (c C x y z x' y' z') : kin (ga c C) (pr x y z) (pr x' y' z') =
    x.k x' |c| (C 0) * y.o y' |c| (C 1) * z.o z' |c| (C 2) + x.o x' |c| (C 0) * y.k y' |c| (C 1) * z.o z' |c| (C 2) +
    x.o x' |c| (C 0) * y.o y' |c| (C 1) * z.k z' |c| (C 2) := by
  simp only [kin_eq (ga_w ..), ← Ty.o_eq, ← Ty.k_eq, ← int_sep, mul_sum]
  rw [integral_finsetSum _ fun _ _ => by fun_prop, Fin.sum_univ_three]
  congr 1; congr 1
  --> ⊢ ∫ (a : Space), ga c C a * (dv 0 (pr x y z) a * dv 0 (pr x' y' z') a) = ∫ (x_1 : Space), sep (fun x_2 => rexp (-|c| * (x_2 - C.ofLp 0) ^ 2) * (x.l' x_2 * x'.l' x_2)) (fun x => rexp (-|c| * (x - C.ofLp 1) ^ 2) * (y.l x * y'.l x)) (fun x => rexp (-|c| * (x - C.ofLp 2) ^ 2) * (z.l x * z'.l x)) x_1
  all_goals congr 1; funext v; simp only [ga, exp3, sep, dv_pr, Fin.prod_univ_three]; simp; ring
theorem ov_pr (x y z x' y' z') : ov (pr x y z) (pr x' y' z') = x.o x' 0 0 * y.o y' 0 0 * z.o z' 0 0 := by
  simpa [ga_zero, ov] using pot_pr 0 0 x y z x' y' z'
theorem gr_pr (x y z x' y' z') : gr (pr x y z) (pr x' y' z') = x.k x' 0 0 * y.o y' 0 0 * z.o z' 0 0 +
    x.o x' 0 0 * y.k y' 0 0 * z.o z' 0 0 + x.o x' 0 0 * y.o y' 0 0 * z.k z' 0 0 := by
  simpa [ga_zero, gr] using kin_pr 0 0 x y z x' y' z'

/-- The Gaussian interaction. -/
def gk (g : ℝ) (f h : Space → ℝ) : ℝ := ∫ x, ∫ y, f x * h y * ga g 0 (x - y)
def gk1 (g : ℝ) (f h : ℝ → ℝ) : ℝ := ∫ x, f x * ∫ y, h y * exp (-g * (y - x) ^ 2)
theorem gk_sep (g a b c d e f) : gk g (sep a b c) (sep d e f) = gk1 |g| a d * gk1 |g| b e * gk1 |g| c f := by
  simp only [gk, gk1, ← int_sep]; congr 1; funext x
  --> x : Space
  --> ⊢ ∫ (y : Space), sep a b c x * sep d e f y * ga g 0 (x - y) = sep (fun x => a x * ∫ (y : ℝ), d y * rexp (-|g| * (y - x) ^ 2)) (fun x => b x * ∫ (y : ℝ), e y * rexp (-|g| * (y - x) ^ 2)) (fun x => c x * ∫ (y : ℝ), f y * rexp (-|g| * (y - x) ^ 2)) x
  conv_rhs => simp only [sep, ← integral_const_mul (a _), ← integral_const_mul (b _), ← integral_const_mul (c _)]
  --> ⊢ … = ((∫ (a_1 : ℝ), a (x.ofLp 0) * (d a_1 * rexp (-|g| * (a_1 - x.ofLp 0) ^ 2))) * ∫ (a : ℝ), b (x.ofLp 1) * (e a * rexp (-|g| * (a - x.ofLp 1) ^ 2))) * ∫ (a : ℝ), c (x.ofLp 2) * (f a * rexp (-|g| * (a - x.ofLp 2) ^ 2))
  rw [← int_sep]; congr 1; funext y
  --> y : Space  ⊢ … = sep (fun a_1 => …) (fun a => …) (fun a => …) y
  rw [ga, sub_zero, norm_sub_rev, exp3]; simp only [sep]; ring
theorem gk_int {f h : Space → ℝ} (g) (a : Rapid f) (b : Rapid h) :
    Integrable (fun z : Space × Space => f z.1 * h z.2 * ga g 0 (z.1 - z.2)) (volume.prod volume) :=
  (a.integrable.mul_prod b.integrable).mul_bdd (c := 1) (by fun_prop)
    (.of_forall fun x => by rw [norm_of_nonneg (ga_pos ..).le]; /-> ⊢ ga g 0 (x.1 - x.2) ≤ 1 -/ exact ga_le ..)
theorem gk_comm {f h : Space → ℝ} (g) (a : Rapid f) (b : Rapid h) : gk g f h = gk g h f := by
  unfold gk; rw [integral_integral_swap (gk_int g a b)]
  --> ⊢ ∫ (y : Space) (x : Space), f x * h y * ga g 0 (x - y) = ∫ (x : Space) (y : Space), h x * f y * ga g 0 (x - y)
  simp only [ga, sub_zero]; congr 1; funext x; congr 1; funext y; rw [norm_sub_rev]; /-> x y : Space  ⊢ f y * h x * rexp (-|g| * ‖x - y‖ ^ 2) = h x * f y * rexp (-|g| * ‖x - y‖ ^ 2) -/ ring
theorem gk_sum {ι} (s : Finset ι) (c : ι → ℝ) {f : ι → Space → ℝ} {h} (g) (a : ∀ i, Rapid (f i)) (b : Rapid h) :
    gk g (fun x => ∑ i ∈ s, c i * f i x) h = ∑ i ∈ s, c i * gk g (f i) h := by
  simpa [gk] using interaction_sum_sum (σ := fun _ => h) (ga_w g 0) s (range 1) c (fun _ => 1) (fun i _ => a i) (fun _ _ => b)
theorem gk_add {f f' h : Space → ℝ} (g) (a : Rapid f) (a' : Rapid f') (b : Rapid h) :
    gk g (fun x => f x + f' x) h = gk g f h + gk g f' h := by
  simpa using gk_sum univ (fun _ => 1) (f := ![f, f']) g (fun i => by fin_cases i <;> assumption) b
theorem gk_mul (f h : Space → ℝ) (g c) : gk g (fun x => c * f x) h = c * gk g f h := by
  simp only [gk, mul_assoc c, integral_const_mul]
def gB (g : ℝ) : BF := LinearMap.mk₂ ℝ (fun u v => gk g (ev u) (ev v))
  (fun u v w => gk_add g (ev_rapid u) (ev_rapid v) (ev_rapid w)) (fun c u v => gk_mul ..)
  (fun u v w => by simp only [gk_comm g (ev_rapid u) (ev_rapid _)]; /-> ⊢ (gk g (fun x => ev (v + w) x) fun x => ev u x) = (gk g (fun x => ev v x) fun x => ev u x) + gk g (fun x => ev w x) fun x => ev u x -/ exact gk_add g (ev_rapid v) (ev_rapid w) (ev_rapid u))
  (fun c u v => by simp only [gk_comm g (ev_rapid u) (ev_rapid _)]; /-> ⊢ (gk g (fun x => ev (c • v) x) fun x => ev u x) = c • gk g (fun x => ev v x) fun x => ev u x -/ exact gk_mul ..)
theorem gB_eq (g u v) : gB g u v = gk g (ev u) (ev v) := rfl
def kB (n : ℕ) (c a : ℕ → ℝ) : BF := ∑ k ∈ range n, c k • gB (a k)
theorem kB_eq (n c a u v) : kB n c a u v = ∑ k ∈ range n, c k * gB (a k) u v := by simp [kB]
theorem gB_comm (g u v) : gB g u v = gB g v u := gk_comm g (ev_rapid u) (ev_rapid v)
theorem kB_comm (n c a u v) : kB n c a u v = kB n c a v u := by simp only [kB_eq, gB_comm _ u]

theorem conv_D {q g : ℝ} (hq : 0 < q) (hg : 0 ≤ g) (s Q x) :
    ∫ y, D s q (Q - y) * exp (-g * (y - x) ^ 2) = √(π / (q + g)) * D s (q * g / (q + g)) (Q - x) := by
  simpa only [D_zero, add_zero] using integral_D_mul_D hq hg s 0 Q x
theorem int_DD {p q : ℝ} (hp : 0 < p) (hq : 0 ≤ q) (t s P Q) : ∫ x, D t p (P - x) * D s q (Q - x) = dd0 p P t q Q s := by
  have := integral_D_mul_D hp hq t s P Q
  --> this : ∫ (x : ℝ), D t p (P - x) * D s q (x - Q) = √(π / (p + q)) * D (t + s) (p * q / (p + q)) (P - Q)
  rw [D] at this
  --> this : … = √(π / (p + q)) * (qm_gauss_derivative (t + s) (p * q / (p + q)) (P - Q) * rexp (-(p * q / (p + q)) * (P - Q) ^ 2))
  rw [dd0, ← this, ← integral_const_mul]; congr 1; funext x
  --> x : ℝ  ⊢ D t p (P - x) * D s q (Q - x) = (-1) ^ s * (D t p (P - x) * D s q (x - Q))
  rw [← neg_sub x Q, D_neg]; /-> ⊢ D t p (P - x) * ((-1) ^ s * D s q (x - Q)) = (-1) ^ s * (D t p (P - x) * D s q (x - Q)) -/ ring
theorem gk1_DD {p q g : ℝ} (hp : 0 < p) (hq : 0 < q) (hg : 0 ≤ g) (t s P Q) :
    gk1 g (fun x => D t p (P - x)) (fun x => D s q (Q - x)) =
      ddv p P q Q g * ((-1) ^ s * qm_gauss_derivative (t + s) (ddp p q g) (P - Q)) := by
  simp only [gk1, conv_D hq hg, mul_left_comm _ (√_), integral_const_mul]
  --> ⊢ √(π / (q + g)) * ∫ (a : ℝ), D t p (P - a) * D s (q * g / (q + g)) (Q - a) = …
  rw [int_DD hp (by positivity)]
  --> ⊢ √(π / (q + g)) * dd0 p P t (q * g / (q + g)) Q s = …
  have e : p * (q * g / (q + g)) / (p + q * g / (q + g)) = p * q * g / (p * q + g * (p + q)) := by field_simp; /-> ⊢ g * (p * q + g * (p + q)) = g * (p * (q + g) + q * g) -/ ring
  have f : √(π / (q + g)) * √(π / (p + q * g / (q + g))) = π / √(p * q + g * (p + q)) := by
    rw [← sqrt_mul (by positivity), show π / (q + g) * (π / (p + q * g / (q + g))) = π ^ 2 / (p * q + g * (p + q)) by
      field_simp; ring, sqrt_div (sq_nonneg _), sqrt_sq pi_pos.le]
  simp only [dd0, ddv, ddp, e, ← f]; /-> ⊢ √(π / (q + g)) * ((-1) ^ s * (√(π / (p + q * g / (q + g))) * (qm_gauss_derivative (t + s) (p * q * g / (p * q + g * (p + q))) (P - Q) * rexp (-(p * q * g / (p * q + g * (p + q))) * (P - Q) ^ 2)))) = √(π / (q + g)) * √(π / (p + q * g / (q + g))) * rexp (-(p * q * g / (p * q + g * (p + q))) * (P - Q) ^ 2) * ((-1) ^ s * qm_gauss_derivative (t + s) (p * q * g / (p * q + g * (p + q))) (P - Q)) -/ ring
theorem conv_sum {q g : ℝ} (hq : 0 < q) (hg : 0 ≤ g) (n) (e : ℕ → ℝ) (Q x) :
    ∫ y, (∑ s ∈ range n, e s * D s q (Q - y)) * exp (-g * (y - x) ^ 2) =
      ∑ s ∈ range n, e s * (√(π / (q + g)) * D s (q * g / (q + g)) (Q - x)) := by
  simp only [sum_mul, mul_assoc, ← conv_D hq hg, ← integral_const_mul]
  --> ⊢ ∫ (y : ℝ), ∑ x_1 ∈ range n, e x_1 * (D x_1 q (Q - y) * rexp (-g * (y - x) ^ 2)) = ∑ x_1 ∈ range n, ∫ (a : ℝ), e x_1 * (D x_1 q (Q - a) * rexp (-g * (a - x) ^ 2))
  exact integral_finsetSum _ fun s _ => ((Ty.dt ⟨q, Q, s, hq⟩).integrable.mul_bdd (c := 1) (by fun_prop)
    (.of_forall fun x => by simp; positivity)).const_mul _
theorem gk1_sum {p q g : ℝ} (hp : 0 < p) (hq : 0 < q) (hg : 0 ≤ g) (n m) (e f : ℕ → ℝ) (P Q) :
    gk1 g (fun x => ∑ t ∈ range n, e t * D t p (P - x)) (fun x => ∑ s ∈ range m, f s * D s q (Q - x)) =
      ∑ t ∈ range n, ∑ s ∈ range m, e t * gk1 g (fun x => D t p (P - x)) (fun x => D s q (Q - x)) * f s := by
  simp only [gk1, conv_sum hq hg, conv_D hq hg]
  --> ⊢ ∫ (x : ℝ), (∑ t ∈ range n, e t * D t p (P - x)) * ∑ s ∈ range m, f s * (√(π / (q + g)) * D s (q * g / (q + g)) (Q - x)) = ∑ x ∈ range n, ∑ x_1 ∈ range m, (e x * ∫ (x_2 : ℝ), D x p (P - x_2) * (√(π / (q + g)) * D x_1 (q * g / (q + g)) (Q - x_2))) * f x_1
  exact integral_sum_mul_sum _ _ _ _ fun t _ s _ => ((Ty.dt ⟨p, P, t, hp⟩).mul_tempered
    ((Tempered.const _).mul ((tempered_D (by positivity) s).comp (by fun_prop)))).integrable
def Ty.e (s t : Ty) (al be g C : ℝ) := ecg1 s.a s.c s.i t.a t.c t.i al be g C
theorem Ty.e_eq (s t : Ty) (al be g C : ℝ) :
    gk1 |g| (fun x => s.l x * line |al| C 0 x) (fun x => t.l x * line |be| C 0 x) = s.e t |al| |be| |g| C := by
  have hp : 0 < s.a + |al| := by have := s.pos; /-> this : 0 < s.a -/ positivity
  have hq : 0 < t.a + |be| := by have := t.pos; /-> this : 0 < t.a -/ positivity
  simp only [Ty.l, line_mul hp.ne', line_mul hq.ne', gk1_sum hp hq (abs_nonneg g), gk1_DD hp hq (abs_nonneg g),
    Ty.e, ecg1, mul_sum, add_zero]
  exact scongr fun _ _ => scongr fun _ _ => by ring
/-- Multiplication by a Gaussian. -/
def gm (a : ℝ) (C : Space) : Fn →ₗ[ℝ] Fn where
  toFun u := mkF (fun x => ga a C x * ev u x)
    ((ev_trial u).tempered_mul (Tempered.gaussian (by fun_prop) (abs_nonneg a)))
    (ContDiff.mul (by unfold ga; simp only [nsq]; fun_prop) (ev_smooth u))
  map_add' _ _ := fext fun x => by simp; /-> ⊢ ga a C x * (ev x✝¹ x + ev x✝ x) = ga a C x * ev x✝¹ x + ga a C x * ev x✝ x -/ ring
  map_smul' _ _ := fext fun x => by simp; /-> ⊢ ga a C x * (x✝¹ * ev x✝ x) = x✝¹ * (ga a C x * ev x✝ x) -/ ring
@[simp] theorem ev_gm (a C u x) : ev (gm a C u) x = ga a C x * ev u x := rfl
theorem gm_zero (C u) : gm 0 C u = u := fext fun x => by simp [ga_zero]
def eB (al be g : ℝ) (C : Space) : BF := (gB g).compl₁₂ (gm al C) (gm be C)
theorem eB_eq (al be g C u v) : eB al be g C u v = gB g (gm al C u) (gm be C v) := rfl
theorem eB_pr (al be g C x y z x' y' z') : eB al be g C (pr x y z) (pr x' y' z') =
    x.e x' |al| |be| |g| (C 0) * y.e y' |al| |be| |g| (C 1) * z.e z' |al| |be| |g| (C 2) := by
  simp only [eB_eq, gB_eq, ← Ty.e_eq, ← gk_sep]
  --> ⊢ gk g (ev ((gm al C) (pr x y z))) (ev ((gm be C) (pr x' y' z'))) = gk g (sep (fun x_1 => x.l x_1 * line |al| (C.ofLp 0) 0 x_1) (fun x => y.l x * line |al| (C.ofLp 1) 0 x) fun x => z.l x * line |al| (C.ofLp 2) 0 x) (sep (fun x => x'.l x * line |be| (C.ofLp 0) 0 x) (fun x => y'.l x * line |be| (C.ofLp 1) 0 x) fun x => z'.l x * line |be| (C.ofLp 2) 0 x)
  congr 1 <;> (funext v; simp only [ev_gm, ga, exp3, pr, ev_mk, sep, line]; ring)
theorem gB_pr (g x y z x' y' z') : gB g (pr x y z) (pr x' y' z') = x.e x' 0 0 |g| 0 * y.e y' 0 0 |g| 0 * z.e z' 0 0 |g| 0 := by
  simpa [eB_eq, gm_zero] using eB_pr 0 0 g 0 x y z x' y' z'
def Ty.dd (s t : Ty) (g : ℝ) := ddv s.a s.c t.a t.c g * ((-1) ^ t.i * qm_gauss_derivative (s.i + t.i) (ddp s.a t.a g) (s.c - t.c))
theorem gB_he (g x y z x' y' z') : gB g (he x y z) (he x' y' z') = x.dd x' |g| * y.dd y' |g| * z.dd z' |g| := by
  have (s t : Ty) : gk1 |g| s.d t.d = s.dd t |g| := gk1_DD s.pos t.pos (abs_nonneg g) ..
  simp only [gB_eq, he, ev_mk, gk_sep, this]
theorem int_sep2 (a b c d e f) : ∫ x, sep a b c x * sep d e f x = (∫ x, a x * d x) * (∫ x, b x * e x) * ∫ x, c x * f x := by
  rw [← int_sep]; congr 1; funext x; simp only [sep]; /-> x : Space  ⊢ a (x.ofLp 0) * b (x.ofLp 1) * c (x.ofLp 2) * (d (x.ofLp 0) * e (x.ofLp 1) * f (x.ofLp 2)) = a (x.ofLp 0) * d (x.ofLp 0) * (b (x.ofLp 1) * e (x.ofLp 1)) * (c (x.ofLp 2) * f (x.ofLp 2)) -/ ring
def Ty.d0 (s t : Ty) := dd0 s.a s.c s.i t.a t.c t.i
def Ty.dl (s t : Ty) := dl0 s.a s.c s.i t.a t.c t.i
theorem ov_he (x y z x' y' z') : ov (he x y z) (he x' y' z') = x.d0 x' * y.d0 y' * z.d0 z' := by
  have (s t : Ty) : ∫ x, s.d x * t.d x = s.d0 t := int_DD s.pos t.pos.le ..
  simp only [ov_eq, he, ev_mk, int_sep2, this]
theorem Ty.l_eq (t : Ty) (x) : t.l x = ∑ s ∈ range (t.i + 1), qm_product t.a t.c t.i 0 t.c 0 s * D s t.a (t.c - x) := by
  have := line_mul (a := t.a) (b := 0) (A := t.c) (B := t.c) (i := t.i) (j := 0) (by simpa using t.pos.ne') x
  --> this : line t.a t.c t.i x * line 0 t.c 0 x = ∑ t_1 ∈ range (t.i + 0 + 1), qm_product t.a t.c t.i 0 t.c 0 t_1 * D t_1 (t.a + 0) ((t.a * t.c + 0 * t.c) / (t.a + 0) - x)
  simpa [line, Ty.l, t.pos.ne'] using this
theorem ov_he_pr (x y z x' y' z') : ov (he x y z) (pr x' y' z') = x.dl x' * y.dl y' * z.dl z' := by
  have (s t : Ty) : ∫ x, s.d x * t.l x = s.dl t := by
    simp only [Ty.l_eq, mul_sum, mul_left_comm (s.d _), Ty.dl, dl0, ← int_DD s.pos t.pos.le, ← integral_const_mul]
    --> ⊢ ∫ (x : ℝ), ∑ x_1 ∈ range (t.i + 1), qm_product t.a t.c t.i 0 t.c 0 x_1 * (s.d x * D x_1 t.a (t.c - x)) = ∑ x ∈ range (t.i + 1), ∫ (a : ℝ), qm_product t.a t.c t.i 0 t.c 0 x * (D s.i s.a (s.c - a) * D x t.a (t.c - a))
    exact integral_finsetSum _ fun k _ => (s.dt.mul_tempered (Ty.dt ⟨t.a, t.c, k, t.pos⟩).tempered).integrable.const_mul _
  simp only [ov_eq, he, pr, ev_mk, int_sep2, this]

/-- Products of primitives. -/
def Ty.p (s t : Ty) (k : ℕ) : Ty := ⟨s.a + t.a, (s.a * s.c + t.a * t.c) / (s.a + t.a), k, add_pos s.pos t.pos⟩
def Ty.E (s t : Ty) (k : ℕ) := qm_product s.a s.c s.i t.a t.c t.i k
theorem mul_pr (x y z x' y' z') : mul (pr x y z) (pr x' y' z') = lc (x.i + x'.i + 1) (x.E x') fun t =>
    lc (y.i + y'.i + 1) (y.E y') fun u => lc (z.i + z'.i + 1) (z.E z') fun v => he (x.p x' t) (y.p y' u) (z.p z' v) := by
  have h (s t : Ty) (v) : s.l v * t.l v = ∑ k ∈ range (s.i + t.i + 1), s.E t k * (s.p t k).d v :=
    line_mul (add_pos s.pos t.pos).ne' v
  refine fext fun v => ?_
  --> v : Space  ⊢ ev ((mul (pr x y z)) (pr x' y' z')) v = ev (lc (x.i + x'.i + 1) (x.E x') …) v
  simp only [ev_mul, ev_lc, pr, he, ev_mk, sep]
  --> ⊢ x.l (v.ofLp 0) * y.l (v.ofLp 1) * z.l (v.ofLp 2) * (x'.l (v.ofLp 0) * y'.l (v.ofLp 1) * z'.l (v.ofLp 2)) = ∑ x_1 ∈ range (x.i + x'.i + 1), x.E x' x_1 * ∑ x_2 ∈ range (y.i + y'.i + 1), y.E y' x_2 * ∑ i ∈ range (z.i + z'.i + 1), z.E z' i * ((x.p x' x_1).d (v.ofLp 0) * (y.p y' x_2).d (v.ofLp 1) * (z.p z' i).d (v.ofLp 2))
  trans (x.l (v 0) * x'.l (v 0)) * ((y.l (v 1) * y'.l (v 1)) * (z.l (v 2) * z'.l (v 2)))
  --> ⊢ … = x.l (v.ofLp 0) * x'.l (v.ofLp 0) * (y.l (v.ofLp 1) * y'.l (v.ofLp 1) * (z.l (v.ofLp 2) * z'.l (v.ofLp 2)))
  · ring
  --> ⊢ x.l (v.ofLp 0) * x'.l (v.ofLp 0) * (y.l (v.ofLp 1) * y'.l (v.ofLp 1) * (z.l (v.ofLp 2) * z'.l (v.ofLp 2))) = …
  rw [h, h, h, sum_mul]; refine scongr fun _ _ => ?_
  --> x✝¹ : ℕ;  x✝ : x✝¹ < x.i + x'.i + 1
  --> ⊢ x.E x' x✝¹ * (x.p x' x✝¹).d (v.ofLp 0) * ((∑ k ∈ range (y.i + y'.i + 1), y.E y' k * (y.p y' k).d (v.ofLp 1)) * ∑ k ∈ range (z.i + z'.i + 1), z.E z' k * (z.p z' k).d (v.ofLp 2)) = x.E x' x✝¹ * ∑ x_1 ∈ range (y.i + y'.i + 1), y.E y' x_1 * ∑ i ∈ range (z.i + z'.i + 1), z.E z' i * ((x.p x' x✝¹).d (v.ofLp 0) * (y.p y' x_1).d (v.ofLp 1) * (z.p z' i).d (v.ofLp 2))
  rw [sum_mul]; simp only [mul_sum]; /-> ⊢ ∑ x_1 ∈ range (y.i + y'.i + 1), ∑ i ∈ range (z.i + z'.i + 1), … * (y.E y' x_1 * (y.p y' x_1).d (v.ofLp 1) * (z.E z' i * (z.p z' i).d (v.ofLp 2))) = ∑ x_1 ∈ range (y.i + y'.i + 1), ∑ i ∈ range (z.i + z'.i + 1), x.E x' x✝¹ * (y.E y' x_1 * (z.E z' i * …)) -/ exact scongr fun _ _ => scongr fun _ _ => by ring

/-- Reflections. -/
def rf (i j : ℕ) : Space ≃ₗᵢ[ℝ] Space := LinearIsometryEquiv.piLpCongrRight 2 fun k =>
  if ![i, j, 0] k % 2 = 0 then LinearIsometryEquiv.refl ℝ ℝ else LinearIsometryEquiv.neg ℝ
theorem rf_apply (i j x k) : rf i j x k = (-1) ^ (![i, j, 0] k) * x k := by
  rw [neg_one_pow_eq_pow_mod_two]
  --> ⊢ ((rf i j) x).ofLp k = (-1) ^ (![i, j, 0] k % 2) * x.ofLp k
  rcases Nat.mod_two_eq_zero_or_one (![i, j, 0] k) with h | h <;> simp [rf, h]
theorem int_iso (Q : Space ≃ₗᵢ[ℝ] Space) (f : Space → ℝ) : ∫ x, f (Q x) = ∫ x, f x :=
  Q.measurePreserving.integral_comp Q.toHomeomorph.measurableEmbedding f
def sg (c i j : ℕ) : ℝ := (-1) ^ (c % 2 * i + c / 2 * j)
def Par (c : ℕ) (f : Space → ℝ) := ∀ i j x, f (rf i j x) = sg c i j * f x
theorem sg_ne {c d} (hc : c < 4) (hd : d < 4) (h : c ≠ d) : ∃ i j, sg c i j * sg d i j = -1 := by
  interval_cases c <;> interval_cases d <;> first | omega | (use 1, 0; norm_num [sg]; done) | (use 0, 1; norm_num [sg])
theorem Par.int {c d f g} (a : Par c f) (b : Par d g) (hc : c < 4) (hd : d < 4) (h : c ≠ d) : ∫ x, f x * g x = 0 := by
  obtain ⟨i, j, e⟩ := sg_ne hc hd h
  --> i j : ℕ;  e : sg c i j * sg d i j = -1
  have := int_iso (rf i j) fun x => f x * g x
  --> this : ∫ (x : Space), f ((rf i j) x) * g ((rf i j) x) = ∫ (x : Space), f x * g x
  have k (x) : f (rf i j x) * g (rf i j x) = -1 * (f x * g x) := by rw [a, b, ← e]; /-> ⊢ sg c i j * f x * (sg d i j * g x) = sg c i j * sg d i j * (f x * g x) -/ ring
  simp only [k, integral_const_mul] at this; /-> this : -1 * ∫ (a : Space), f a * g a = ∫ (a : Space), f a * g a -/ linarith
theorem Par.gk {c d f g} (a : Par c f) (b : Par d g) (hc : c < 4) (hd : d < 4) (h : c ≠ d) (k) : gk k f g = 0 := by
  obtain ⟨i, j, e⟩ := sg_ne hc hd h
  --> i j : ℕ;  e : sg c i j * sg d i j = -1
  have : W.gk k f g = -1 * W.gk k f g := by
    unfold W.gk; conv_lhs => rw [← int_iso (rf i j)]
    --> ⊢ ∫ (x : Space) (y : Space), f ((rf i j) x) * g y * ga k 0 ((rf i j) x - y) = -1 * ∫ (x : Space) (y : Space), f x * g y * ga k 0 (x - y)
    rw [← integral_const_mul]; congr 1; funext x
    --> x : Space
    --> ⊢ ∫ (y : Space), f ((rf i j) x) * g y * ga k 0 ((rf i j) x - y) = -1 * ∫ (y : Space), f x * g y * ga k 0 (x - y)
    conv_lhs => rw [← int_iso (rf i j)]
    --> ⊢ ∫ (x_1 : Space), f ((rf i j) x) * g ((rf i j) x_1) * ga k 0 ((rf i j) x - (rf i j) x_1) = …
    rw [← integral_const_mul]; congr 1; funext y
    --> y : Space
    --> ⊢ f ((rf i j) x) * g ((rf i j) y) * ga k 0 ((rf i j) x - (rf i j) y) = -1 * (f x * g y * ga k 0 (x - y))
    simp only [a i j, b i j, ga, sub_zero, ← map_sub, LinearIsometryEquiv.norm_map, ← e]; /-> ⊢ sg c i j * f x * (sg d i j * g y) * rexp (-|k| * ‖x - y‖ ^ 2) = sg c i j * sg d i j * (f x * g y * rexp (-|k| * ‖x - y‖ ^ 2)) -/ ring
  linarith
theorem par_sep {f g h : ℝ → ℝ} {a b : ℕ} (p : ∀ x, f (-x) = (-1) ^ a * f x) (q : ∀ x, g (-x) = (-1) ^ b * g x) :
    Par (a % 2 + 2 * (b % 2)) (sep f g h) := by
  have k {f : ℝ → ℝ} {a : ℕ} (p : ∀ x, f (-x) = (-1) ^ a * f x) (i : ℕ) (x) : f ((-1) ^ i * x) = (-1) ^ (a % 2 * i) * f x := by
    induction i with
    --> ⊢ f ((-1) ^ 0 * x) = (-1) ^ (a % 2 * 0) * f x
    | zero => simp
    --> h : f ((-1) ^ i * x) = (-1) ^ (a % 2 * i) * f x
    --> ⊢ f ((-1) ^ (i + 1) * x) = (-1) ^ (a % 2 * (i + 1)) * f x
    | succ i h => rw [pow_succ, mul_neg_one, neg_mul, p, h, neg_one_pow_eq_pow_mod_two (n := a)]; /-> ⊢ (-1) ^ (a % 2) * ((-1) ^ (a % 2 * i) * f x) = (-1) ^ (a % 2 * (i + 1)) * f x -/ ring
  intro i j x
  --> i j : ℕ;  x : Space  ⊢ sep f g h ((rf i j) x) = sg (a % 2 + 2 * (b % 2)) i j * sep f g h x
  simp only [sep, rf_apply, sg, k p, k q]
  --> ⊢ (-1) ^ (a % 2 * ![i, j, 0] 0) * f (x.ofLp 0) * ((-1) ^ (b % 2 * ![i, j, 0] 1) * g (x.ofLp 1)) * h ((-1) ^ ![i, j, 0] 2 * x.ofLp 2) = (-1) ^ ((a % 2 + 2 * (b % 2)) % 2 * i + (a % 2 + 2 * (b % 2)) / 2 * j) * (f (x.ofLp 0) * g (x.ofLp 1) * h (x.ofLp 2))
  rw [show (a % 2 + 2 * (b % 2)) % 2 = a % 2 by omega, show (a % 2 + 2 * (b % 2)) / 2 = b % 2 by omega]
  --> ⊢ … = (-1) ^ (a % 2 * i + b % 2 * j) * …
  simp; /-> ⊢ (-1) ^ (a % 2 * i) * f (x.ofLp 0) * ((-1) ^ (b % 2 * j) * g (x.ofLp 1)) * h (x.ofLp 2) = … -/ ring
theorem Ty.l_neg {t : Ty} (h : t.c = 0) (x) : t.l (-x) = (-1) ^ t.i * t.l x := by
  simp only [Ty.l, line, h, sub_zero, neg_sq]; rw [neg_pow]; /-> ⊢ (-1) ^ t.i * x ^ t.i * rexp (-t.a * x ^ 2) = (-1) ^ t.i * (x ^ t.i * rexp (-t.a * x ^ 2)) -/ ring
theorem par_pr {x y z : Ty} (a : x.c = 0) (b : y.c = 0) : Par (x.i % 2 + 2 * (y.i % 2)) (ev (pr x y z)) :=
  par_sep (Ty.l_neg a) (Ty.l_neg b)
theorem par_he {x y z : Ty} (a : x.c = 0) (b : y.c = 0) : Par (x.i % 2 + 2 * (y.i % 2)) (ev (he x y z)) :=
  par_sep (fun v => by simp only [Ty.d, a, zero_sub]; rw [D_neg]) (fun v => by simp only [Ty.d, b, zero_sub]; /-> ⊢ D y.i y.a (- -v) = (-1) ^ y.i * D y.i y.a (-v) -/ rw [D_neg])
theorem par_lc {c n d f} (h : ∀ i < n, d i = 0 ∨ Par c (ev (f i))) : Par c (ev (lc n d f)) := fun i j x => by
  --> ⊢ ev (lc n d f) ((rf i j) x) = sg c i j * ev (lc n d f) x
  simp only [ev_lc, mul_sum]; refine scongr fun k hk => ?_
  --> k : ℕ;  hk : k < n  ⊢ d k * ev (f k) ((rf i j) x) = sg c i j * (d k * ev (f k) x)
  rcases h k hk with h | h
  --> h : d k = 0
  · simp [h]
  --> h : Par c (ev (f k))
  · rw [h]; /-> ⊢ d k * (sg c i j * ev (f k) x) = sg c i j * (d k * ev (f k) x) -/ ring
theorem par_mul {c d u v} (a : Par c (ev u)) (b : Par d (ev v)) :
    Par ((c + d) % 2 + 2 * ((c / 2 + d / 2) % 2)) (ev (mul u v)) := fun i j x => by
  --> ⊢ ev ((mul u) v) ((rf i j) x) = sg ((c + d) % 2 + 2 * ((c / 2 + d / 2) % 2)) i j * ev ((mul u) v) x
  simp only [ev_mul, a i j, b i j, sg]
  --> ⊢ (-1) ^ (c % 2 * i + c / 2 * j) * ev u x * ((-1) ^ (d % 2 * i + d / 2 * j) * ev v x) = (-1) ^ (… % 2 * i + ((c + d) % 2 + 2 * ((c / 2 + d / 2) % 2)) / 2 * j) * (ev u x * ev v x)
  rw [show ((c + d) % 2 + 2 * ((c / 2 + d / 2) % 2)) % 2 = (c + d) % 2 by omega,
    show ((c + d) % 2 + 2 * ((c / 2 + d / 2) % 2)) / 2 = (c / 2 + d / 2) % 2 by omega]
  --> ⊢ … = (-1) ^ ((c + d) % 2 * i + (c / 2 + d / 2) % 2 * j) * (ev u x * ev v x)
  simp only [pow_add, pow_mul, ← neg_one_pow_eq_pow_mod_two]; /-> ⊢ ((-1) ^ c) ^ i * ((-1) ^ (c / 2)) ^ j * ev u x * (((-1) ^ d) ^ i * ((-1) ^ (d / 2)) ^ j * ev v x) = ((-1) ^ c * (-1) ^ d) ^ i * ((-1) ^ (c / 2) * (-1) ^ (d / 2)) ^ j * (ev u x * ev v x) -/ ring
end W
end
end

-- Module Sos
section
noncomputable section
namespace W
open QM Finset Real Numerics QM.Fock
open scoped RealInnerProductSpace

def S2 (M : ℕ) (f : ℕ → ℕ → ℝ) := ∑ p ∈ range M, ∑ q ∈ range M, f p q
def S4 (M : ℕ) (f : ℕ → ℕ → ℕ → ℕ → ℝ) := S2 M fun p q => S2 M fun r s => f p q r s
variable {M : ℕ}
theorem S2c {f g} (h : ∀ p < M, ∀ q < M, f p q = g p q) : S2 M f = S2 M g := scongr fun p hp => scongr (h p hp)
theorem S4c {f g} (h : ∀ p < M, ∀ q < M, ∀ r < M, ∀ s < M, f p q r s = g p q r s) : S4 M f = S4 M g :=
  S2c fun p hp q hq => S2c (h p hp q hq)
theorem S2_add (f g : ℕ → ℕ → ℝ) : S2 M (fun p q => f p q + g p q) = S2 M f + S2 M g := by simp [S2, sum_add_distrib]
theorem S2_sub (f g : ℕ → ℕ → ℝ) : S2 M (fun p q => f p q - g p q) = S2 M f - S2 M g := by simp [S2]
theorem S2_mul (c : ℝ) (f : ℕ → ℕ → ℝ) : S2 M (fun p q => c * f p q) = c * S2 M f := by simp [S2, mul_sum]
theorem S2_sum {ι} (s : Finset ι) (f : ι → ℕ → ℕ → ℝ) : S2 M (fun p q => ∑ i ∈ s, f i p q) = ∑ i ∈ s, S2 M (f i) := by
  simp only [S2]; rw [sum_comm (s := s)]; exact scongr fun _ _ => sum_comm
theorem S2_sw (f) : S2 M f = S2 M fun p q => f q p := sum_comm
theorem S4_34 (f) : S4 M f = S4 M fun p q r s => f p q s r := S2c fun _ _ _ _ => sum_comm
theorem S4_23 (f) : S4 M f = S4 M fun p q r s => f p r q s := scongr fun _ _ => sum_comm
theorem S4_12 (f) : S4 M f = S4 M fun p q r s => f q p r s := S2_sw _
def dl (p q : ℕ) : ℝ := if p = q then 1 else 0
theorem dl_comm (p q) : dl p q = dl q p := by simp [dl, eq_comm]
theorem S4_dl (Z : ℕ → ℕ → ℕ → ℕ → ℝ) (g : ℕ → ℕ → ℝ) :
    S4 M (fun p q r s => Z p q r s * (dl q s * g p r)) = S2 M fun p r => (∑ q ∈ range M, Z p q r q) * g p r := by
  rw [S4_23]; refine S2c fun p _ r _ => ?_
  --> p : ℕ;  x✝¹ : p < M;  r : ℕ;  x✝ : r < M
  --> ⊢ (S2 M fun r_1 s => (fun p q r s => Z p r q s * (dl r s * g p q)) p r r_1 s) = (∑ q ∈ range M, Z p q r q) * g p r
  rw [sum_mul]; /-> ⊢ (S2 M fun r_1 s => (fun p q r s => Z p r q s * (dl r s * g p q)) p r r_1 s) = ∑ i ∈ range M, Z p i r i * g p r -/ exact scongr fun q hq => by simp [dl, hq]

section
variable (φ : ℕ → Fn) (Ψ : Fock)
def an (s p : ℕ) := destroy s (ev (φ p))
def cr (s p : ℕ) := create s (ev (φ p))
def g1 (p q : ℕ) : ℝ := ∑ s ∈ range 2, ⟪an φ s p Ψ, an φ s q Ψ⟫
def g2 (p q r s : ℕ) : ℝ := ∑ a ∈ range 2, ∑ b ∈ range 2, ⟪an φ b q (an φ a p Ψ), an φ b s (an φ a r Ψ)⟫
def ex (a b p q : ℕ) : Fock := cr φ b q (an φ a p Ψ)
def E1 (p q : ℕ) : Fock := ex φ Ψ 0 0 p q + ex φ Ψ 1 1 p q
def V2 (M : ℕ) (B : ℕ → ℕ → ℝ) (v : ℕ → ℕ → Fock) : Fock := ∑ p ∈ range M, ∑ q ∈ range M, B p q • v p q
theorem V2_left (B v w) : ⟪V2 M B v, w⟫ = S2 M fun p q => B p q * ⟪v p q, w⟫ := by
  simp only [V2, S2, sum_inner, real_inner_smul_left]
theorem V2_inner (B B' v) : ⟪V2 M B v, V2 M B' v⟫ = S4 M fun p q r s => B p q * B' r s * ⟪v p q, v r s⟫ := by
  rw [V2_left]; refine S2c fun p _ q _ => ?_
  --> p : ℕ;  x✝¹ : p < M;  q : ℕ;  x✝ : q < M
  --> ⊢ B p q * ⟪v p q, V2 M B' v⟫ = S2 M fun r s => (fun p q r s => B p q * B' r s * ⟪v p q, v r s⟫) p q r s
  simp only [V2, S2, inner_sum, real_inner_smul_right, mul_sum, mul_assoc]
def ZP (n : ℕ) (B : ℕ → ℕ → ℕ → ℝ) (Z : ℕ → ℕ → ℝ) (p q r s : ℕ) := ∑ i ∈ range n, B i p q * ∑ j ∈ range n, B j r s * Z i j
theorem ZP_eq (n B Z) (v : ℕ → ℕ → Fock) : S4 M (fun p q r s => ZP n B Z p q r s * ⟪v p q, v r s⟫) =
    ∑ i ∈ range n, ∑ j ∈ range n, Z i j * ⟪V2 M (B i) v, V2 M (B j) v⟫ := by
  simp only [V2_inner, S4, ← S2_mul, ← S2_sum]
  --> ⊢ (S2 M fun p q => S2 M fun r s => ZP n B Z p q r s * ⟪v p q, v r s⟫) = S2 M fun p q => S2 M fun p_1 q_1 => ∑ i ∈ range n, ∑ i_1 ∈ range n, Z i i_1 * (B i p q * B i_1 p_1 q_1 * ⟪v p q, v p_1 q_1⟫)
  refine S4c fun p _ q _ r _ s _ => ?_
  --> p : ℕ;  x✝³ : p < M;  q : ℕ;  x✝² : q < M;  r : ℕ;  x✝¹ : r < M;  s : ℕ;  x✝ : s < M
  --> ⊢ ZP n B Z p q r s * ⟪v p q, v r s⟫ = ∑ i ∈ range n, ∑ i_1 ∈ range n, Z i i_1 * (B i p q * B i_1 r s * ⟪v p q, v r s⟫)
  simp only [ZP, sum_mul, mul_sum]; /-> ⊢ ∑ x ∈ range n, ∑ i ∈ range n, B x p q * (B i r s * Z x i) * ⟪v p q, v r s⟫ = … -/ exact scongr fun _ _ => scongr fun _ _ => by ring
theorem ZP_pos {n Z} (h : psd n Z) (B) (v : ℕ → ℕ → Fock) : 0 ≤ S4 M fun p q r s => ZP n B Z p q r s * ⟪v p q, v r s⟫ := by
  rw [ZP_eq]; /-> ⊢ 0 ≤ ∑ i ∈ range n, ∑ j ∈ range n, Z i j * ⟪V2 M (B i) v, V2 M (B j) v⟫ -/ exact sum_inner_nonneg h _
variable {φ} {p q r s : ℕ}
theorem ac (h : ON M φ) (hp : p < M) (hq : q < M) (a b u) :
    an φ a p (cr φ b q u) = (dl a b * dl p q) • u - cr φ b q (an φ a p u) := by
  rw [an, cr, destroy_create _ _ _ (ev_rapid _) (ev_rapid _), ← ov_eq, h p hp q hq]; simp [dl]
  --> ⊢ (if a = b then if p = q then u else 0 else 0) = if p = q then if a = b then u else 0 else 0
  split_ifs <;> rfl
theorem adj (a p u w) : ⟪cr φ a p u, w⟫ = ⟪u, an φ a p w⟫ := inner_create ..
theorem adj' (a p u w) : ⟪w, cr φ a p u⟫ = ⟪an φ a p w, u⟫ := by rw [real_inner_comm, adj, real_inner_comm]
theorem cc (h : ON M φ) (hp : p < M) (hq : q < M) (a b u w) :
    ⟪cr φ a p u, cr φ b q w⟫ = dl a b * dl p q * ⟪u, w⟫ - ⟪an φ b q u, an φ a p w⟫ := by
  rw [adj, ac h hp hq, inner_sub_right, adj', real_inner_smul_right]
theorem aa (a b p q u) : an φ a p (an φ b q u) = -an φ b q (an φ a p u) := destroy_destroy ..
theorem G1 (h : ON M φ) (hq : q < M) (hs : s < M) :
    ⟪E1 φ Ψ p q, E1 φ Ψ r s⟫ = dl q s * g1 φ Ψ p r + g2 φ Ψ p s q r := by
  simp only [E1, ex, inner_add_left, inner_add_right, cc h hq hs, aa _ _ q r, inner_neg_right, g1, g2, sum_range_succ, sum_range_zero]
  generalize dl q s = d; simp [dl]; /-> d : ℝ  ⊢ (long) -/ ring
theorem G3 (h : ON M φ) (hq : q < M) (hs : s < M) :
    ⟪ex φ Ψ 0 0 p q - ex φ Ψ 1 1 p q, ex φ Ψ 0 0 r s - ex φ Ψ 1 1 r s⟫ + 2 * ⟪ex φ Ψ 0 1 p q, ex φ Ψ 0 1 r s⟫ +
      2 * ⟪ex φ Ψ 1 0 p q, ex φ Ψ 1 0 r s⟫ = 3 * (dl q s * g1 φ Ψ p r) - 2 * g2 φ Ψ p s r q - g2 φ Ψ p s q r := by
  simp only [ex, inner_sub_left, inner_sub_right, cc h hq hs, aa _ _ q r, inner_neg_right, g1, g2, sum_range_succ, sum_range_zero]
  generalize dl q s = d; simp [dl]; ring
theorem GQ (h : ON M φ) (hp : p < M) (hq : q < M) (hr : r < M) (hs : s < M) :
    ∑ a ∈ range 2, ∑ b ∈ range 2, ⟪cr φ a p (cr φ b q Ψ), cr φ a r (cr φ b s Ψ)⟫ =
      4 * (dl q s * (dl p r * ⟪Ψ, Ψ⟫)) - 2 * (dl q r * (dl p s * ⟪Ψ, Ψ⟫)) - 2 * (dl p r * g1 φ Ψ q s) - 2 * (dl q s * g1 φ Ψ p r) +
      dl p s * g1 φ Ψ q r + dl q r * g1 φ Ψ p s + g2 φ Ψ p q r s := by
  have e (p q) : g1 φ Ψ p q = ∑ s ∈ range 2, ⟪an φ s q Ψ, an φ s p Ψ⟫ := scongr fun _ _ => real_inner_comm ..
  have f : g2 φ Ψ p q r s = ∑ a ∈ range 2, ∑ b ∈ range 2, ⟪an φ b s (an φ a r Ψ), an φ b q (an φ a p Ψ)⟫ :=
    scongr fun _ _ => scongr fun _ _ => real_inner_comm ..
  simp only [cc h hp hr, ac h hr hq, ac h hp hs, inner_sub_left, inner_sub_right, cc h hq hs, real_inner_smul_left, real_inner_smul_right]
  --> ⊢ ∑ x ∈ range 2, ∑ x_1 ∈ range 2, (dl x x * dl p r * (dl x_1 x_1 * dl q s * ⟪Ψ, Ψ⟫ - ⟪(an φ x_1 s) Ψ, (an φ x_1 q) Ψ⟫) - (dl x x_1 * dl p s * (dl x x_1 * dl r q * ⟪Ψ, Ψ⟫) - dl x x_1 * dl p s * ⟪(cr φ x_1 q) ((an φ x r) Ψ), Ψ⟫ - (dl x x_1 * dl r q * ⟪Ψ, (cr φ x_1 s) ((an φ x p) Ψ)⟫ - (dl x_1 x_1 * dl q s * ⟪(an φ x r) Ψ, (an φ x p) Ψ⟫ - ⟪(an φ x_1 s) ((an φ x r) Ψ), (an φ x_1 q) ((an φ x p) Ψ)⟫)))) = …
  simp only [adj, adj', e, f, sum_range_succ, sum_range_zero, dl_comm r q]
  generalize dl q s = d; generalize dl p r = d; generalize dl q r = d; generalize dl p s = d; simp [dl]; /-> d✝² d✝¹ d✝ d : ℝ  ⊢ (long) -/ ring

def Y00 (Ze Z3 ZQ : ℕ → ℕ → ℕ → ℕ → ℝ) (p q r s : ℕ) := Ze p r s q - Z3 p r s q - 2 * Z3 p s r q + ZQ p q r s
def X0 (M : ℕ) (Ze Z3 ZQ : ℕ → ℕ → ℕ → ℕ → ℝ) (p r : ℕ) :=
  ∑ q ∈ range M, (Ze p q r q + 3 * Z3 p q r q - 2 * ZQ q p q r - 2 * ZQ p q r q + ZQ q p r q + ZQ p q q r)
def E0 (M : ℕ) (ZQ : ℕ → ℕ → ℕ → ℕ → ℝ) := S2 M fun p q => 4 * ZQ p q p q - 2 * ZQ p q q p
theorem sos0 (h : ON M φ) {n z3 zq} (h3 : psd n z3) (hQ : psd n zq) (B Ze) :
    S4 M (fun p q r s => Ze p q r s * ⟪E1 φ Ψ p q, E1 φ Ψ r s⟫) ≤
    S4 M (fun p q r s => Y00 Ze (ZP n B z3) (ZP n B zq) p q r s * g2 φ Ψ p q r s) +
      S2 M (fun p r => X0 M Ze (ZP n B z3) (ZP n B zq) p r * g1 φ Ψ p r) + E0 M (ZP n B zq) * ⟪Ψ, Ψ⟫ := by
  have a := add_nonneg (add_nonneg (ZP_pos (M := M) h3 B fun p q => ex φ Ψ 0 0 p q - ex φ Ψ 1 1 p q)
    (mul_nonneg zero_le_two (ZP_pos (M := M) h3 B (ex φ Ψ 0 1)))) (mul_nonneg zero_le_two (ZP_pos (M := M) h3 B (ex φ Ψ 1 0)))
  --> a : 0 ≤ ((S4 M fun p q r s => ZP n B z3 p q r s * ⟪ex φ Ψ 0 0 p q - ex φ Ψ 1 1 p q, ex φ Ψ 0 0 r s - ex φ Ψ 1 1 r s⟫) + 2 * S4 M fun p q r s => ZP n B z3 p q r s * ⟪ex φ Ψ 0 1 p q, ex φ Ψ 0 1 r s⟫) + 2 * S4 M fun p q r s => ZP n B z3 p q r s * ⟪ex φ Ψ 1 0 p q, ex φ Ψ 1 0 r s⟫
  have b := sum_nonneg (s := range 2) fun a _ => sum_nonneg (s := range 2) fun b _ =>
    ZP_pos (M := M) hQ B fun p q => cr φ a p (cr φ b q Ψ)
  --> b : 0 ≤ ∑ i ∈ range 2, ∑ i_1 ∈ range 2, S4 M fun p q r s => ZP n B zq p q r s * ⟪(cr φ i p) ((cr φ i_1 q) Ψ), (cr φ i r) ((cr φ i_1 s) Ψ)⟫
  generalize ZP n B z3 = Z3 at *; generalize ZP n B zq = ZQ at *
  --> Z3 : ℕ → ℕ → ℕ → ℕ → ℝ
  --> a : 0 ≤ ((S4 M fun p q r s => Z3 p q r s * …) + 2 * S4 M fun p q r s => Z3 p q r s * ⟪ex φ Ψ 0 1 p q, ex φ Ψ 0 1 r s⟫) + 2 * S4 M fun p q r s => Z3 p q r s * ⟪ex φ Ψ 1 0 p q, ex φ Ψ 1 0 r s⟫
  --> ZQ : ℕ → ℕ → ℕ → ℕ → ℝ;  b : 0 ≤ ∑ i ∈ range 2, ∑ i_1 ∈ range 2, S4 M fun p q r s => ZQ p q r s * …
  --> ⊢ … ≤ ((S4 M fun p q r s => Y00 Ze Z3 ZQ p q r s * g2 φ Ψ p q r s) + S2 M fun p r => X0 M Ze Z3 ZQ p r * g1 φ Ψ p r) + E0 M ZQ * ⟪Ψ, Ψ⟫
  have a' : 0 ≤ 3 * S4 M (fun p q r s => Z3 p q r s * (dl q s * g1 φ Ψ p r)) -
      2 * S4 M (fun p q r s => Z3 p q r s * g2 φ Ψ p s r q) - S4 M (fun p q r s => Z3 p q r s * g2 φ Ψ p s q r) := by
    refine a.trans_eq ?_; simp only [S4, ← S2_mul, ← S2_add, ← S2_sub]
    exact S4c fun p _ q hq r _ s hs => by linear_combination Z3 p q r s * G3 Ψ (p := p) (r := r) h hq hs
  have b' : 0 ≤ 4 * S4 M (fun p q r s => ZQ p q r s * (dl q s * (dl p r * ⟪Ψ, Ψ⟫))) -
      2 * S4 M (fun p q r s => ZQ p q r s * (dl q r * (dl p s * ⟪Ψ, Ψ⟫))) -
      2 * S4 M (fun p q r s => ZQ p q r s * (dl p r * g1 φ Ψ q s)) - 2 * S4 M (fun p q r s => ZQ p q r s * (dl q s * g1 φ Ψ p r)) +
      S4 M (fun p q r s => ZQ p q r s * (dl p s * g1 φ Ψ q r)) + S4 M (fun p q r s => ZQ p q r s * (dl q r * g1 φ Ψ p s)) +
      S4 M (fun p q r s => ZQ p q r s * g2 φ Ψ p q r s) := by
    refine b.trans_eq ?_; simp only [S4, ← S2_mul, ← S2_add, ← S2_sub, ← S2_sum, ← mul_sum]
    exact S4c fun p hp q hq r hr s hs => by rw [GQ Ψ h hp hq hr hs]; /-> p : ℕ;  hp : p < M;  q : ℕ;  hq : q < M;  r : ℕ;  hr : r < M;  s : ℕ;  hs : s < M  ⊢ (long) -/ ring
  have c : S4 M (fun p q r s => Ze p q r s * ⟪E1 φ Ψ p q, E1 φ Ψ r s⟫) =
      S4 M (fun p q r s => Ze p q r s * (dl q s * g1 φ Ψ p r)) + S4 M (fun p q r s => Ze p q r s * g2 φ Ψ p s q r) := by
    simp only [S4, ← S2_add]; /-> ⊢ (S2 M fun p q => S2 M fun r s => …) = S2 M fun p q => S2 M fun p_1 q_1 => Ze p q p_1 q_1 * (dl q q_1 * g1 φ Ψ p p_1) + Ze p q p_1 q_1 * g2 φ Ψ p q_1 q p_1 -/ exact S4c fun p _ q hq r _ s hs => by rw [G1 Ψ h hq hs]; /-> p : ℕ;  x✝¹ : p < M;  q : ℕ;  hq : q < M;  r : ℕ;  x✝ : r < M;  s : ℕ;  hs : s < M  ⊢ Ze p q r s * (dl q s * g1 φ Ψ p r + g2 φ Ψ p s q r) = Ze p q r s * (dl q s * g1 φ Ψ p r) + Ze p q r s * g2 φ Ψ p s q r -/ ring
  have p1 (Z : ℕ → ℕ → ℕ → ℕ → ℝ) := (S4_34 (M := M) fun p q r s => Z p q r s * g2 φ Ψ p s q r).trans (S4_23 _)
  --> p1 : ∀ (Z : ℕ → ℕ → ℕ → ℕ → ℝ), (S4 M fun p q r s => Z p q r s * g2 φ Ψ p s q r) = S4 M fun p q r s => Z p r s q * g2 φ Ψ p q r s
  have p2 := ((S4_34 (M := M) fun p q r s => Z3 p q r s * g2 φ Ψ p s r q).trans (S4_23 _)).trans (S4_34 _)
  --> p2 : (S4 M fun p q r s => Z3 p q r s * g2 φ Ψ p s r q) = S4 M fun p q r s => Z3 p s r q * g2 φ Ψ p q r s
  rw [S4_34 fun p q r s => ZQ p q r s * (dl q r * (dl p s * _)), S4_34 fun p q r s => ZQ p q r s * (dl q r * g1 φ Ψ p s),
    S4_12 fun p q r s => ZQ p q r s * (dl p s * g1 φ Ψ q r),
    (S4_12 fun p q r s => ZQ p q r s * (dl p r * g1 φ Ψ q s)).trans (S4_34 _)] at b'
  --> b' : 0 ≤ (((((… - 2 * S4 M fun p q r s => ZQ p q s r * (dl q s * (dl p r * ⟪Ψ, Ψ⟫))) - 2 * S4 M fun p q r s => ZQ q p s r * (dl q s * g1 φ Ψ p r)) - …) + S4 M fun p q r s => ZQ q p r s * (dl q s * g1 φ Ψ p r)) + S4 M fun p q r s => ZQ p q s r * (dl q s * g1 φ Ψ p r)) + …
  simp only [S4_dl] at a' b' c
  --> a' : 0 ≤ ((3 * S2 M fun p r => (∑ q ∈ range M, Z3 p q r q) * g1 φ Ψ p r) - …) - …
  --> b' : 0 ≤ ((((((4 * S2 M fun p r => (∑ q ∈ range M, ZQ p q r q) * (dl p r * ⟪Ψ, Ψ⟫)) - 2 * S2 M fun p r => (∑ q ∈ range M, ZQ p q q r) * (dl p r * ⟪Ψ, Ψ⟫)) - 2 * S2 M fun p r => (∑ q ∈ range M, ZQ q p q r) * g1 φ Ψ p r) - 2 * S2 M fun p r => (∑ q ∈ range M, ZQ p q r q) * g1 φ Ψ p r) + S2 M fun p r => (∑ q ∈ range M, ZQ q p r q) * g1 φ Ψ p r) + S2 M fun p r => (∑ q ∈ range M, ZQ p q q r) * g1 φ Ψ p r) + …
  --> c : … = (S2 M fun p r => (∑ q ∈ range M, Ze p q r q) * g1 φ Ψ p r) + …
  have d (f : ℕ → ℕ → ℝ) : S2 M (fun p r => f p r * (dl p r * ⟪Ψ, Ψ⟫)) = (∑ p ∈ range M, f p p) * ⟪Ψ, Ψ⟫ := by
    rw [sum_mul]; /-> ⊢ (S2 M fun p r => f p r * (dl p r * ⟪Ψ, Ψ⟫)) = ∑ i ∈ range M, f i i * ⟪Ψ, Ψ⟫ -/ exact scongr fun q hq => by simp [dl, hq]
  simp only [d] at b'
  --> b' : 0 ≤ ((((4 * ((∑ p ∈ range M, ∑ q ∈ range M, ZQ p q p q) * ⟪Ψ, Ψ⟫) - 2 * ((∑ p ∈ range M, ∑ q ∈ range M, ZQ p q q p) * ⟪Ψ, Ψ⟫) - …) - …) + …) + …) + …
  rw [c, p1]; rw [p1, p2] at a'
  --> a' : 0 ≤ (… - 2 * S4 M fun p q r s => Z3 p s r q * g2 φ Ψ p q r s) - S4 M fun p q r s => Z3 p r s q * g2 φ Ψ p q r s
  --> ⊢ ((S2 M fun p r => (∑ q ∈ range M, Ze p q r q) * g1 φ Ψ p r) + S4 M fun p q r s => Ze p r s q * g2 φ Ψ p q r s) ≤ …
  simp only [Y00, X0, E0, S4, sum_add_distrib, sum_sub_distrib, ← mul_sum, add_mul, sub_mul, mul_assoc, S2_add, S2_sub, S2_mul] at a' b' ⊢
  --> a' : 0 ≤ (… - 2 * S2 M fun p q => S2 M fun r s => Z3 p s r q * g2 φ Ψ p q r s) - S2 M fun p q => S2 M fun r s => Z3 p r s q * g2 φ Ψ p q r s
  --> b' : 0 ≤ … + S2 M fun p q => S2 M fun r s => ZQ p q r s * g2 φ Ψ p q r s  ⊢ (long)
  simp only [S2] at a' b' ⊢; /-> a' : 0 ≤ 3 * ∑ x ∈ range M, ∑ x_1 ∈ range M, (∑ q ∈ range M, Z3 x q x_1 q) * g1 φ Ψ x x_1 - 2 * ∑ x ∈ range M, ∑ q ∈ range M, ∑ x_1 ∈ range M, ∑ x_2 ∈ range M, Z3 x x_2 x_1 q * g2 φ Ψ x q x_1 x_2 - ∑ x ∈ range M, ∑ q ∈ range M, ∑ x_1 ∈ range M, ∑ x_2 ∈ range M, Z3 x x_1 x_2 q * g2 φ Ψ x q x_1 x_2  ⊢ (long) -/ linarith

def Y0 (Ze Z3 ZQ : ℕ → ℕ → ℕ → ℕ → ℝ) (p q r s : ℕ) := Ze p r s q - Z3 p r s q - (Z3 p s r q + Z3 q r s p) + ZQ p q r s
theorem g2_swap (p q r s : ℕ) : g2 φ Ψ q p s r = g2 φ Ψ p q r s := by
  unfold g2; rw [sum_comm]
  --> ⊢ ∑ y ∈ range 2, ∑ x ∈ range 2, ⟪(an φ y p) ((an φ x q) Ψ), (an φ y r) ((an φ x s) Ψ)⟫ = ∑ a ∈ range 2, ∑ b ∈ range 2, ⟪(an φ b q) ((an φ a p) Ψ), (an φ b s) ((an φ a r) Ψ)⟫
  refine scongr fun a _ => scongr fun b _ => ?_
  --> a : ℕ;  x✝¹ : a < 2;  b : ℕ;  x✝ : b < 2
  --> ⊢ ⟪(an φ a p) ((an φ b q) Ψ), (an φ a r) ((an φ b s) Ψ)⟫ = …
  simp only [aa _ _ p q, aa _ _ r s, inner_neg_neg]
theorem sos (h : ON M φ) {n z3 zq} (h3 : psd n z3) (hQ : psd n zq) (B Ze) :
    S4 M (fun p q r s => Ze p q r s * ⟪E1 φ Ψ p q, E1 φ Ψ r s⟫) ≤
    S4 M (fun p q r s => Y0 Ze (ZP n B z3) (ZP n B zq) p q r s * g2 φ Ψ p q r s) +
      S2 M (fun p r => X0 M Ze (ZP n B z3) (ZP n B zq) p r * g1 φ Ψ p r) + E0 M (ZP n B zq) * ⟪Ψ, Ψ⟫ := by
  have k := sos0 (Ψ := Ψ) h h3 hQ B Ze
  --> k : (S4 M fun p q r s => Ze p q r s * ⟪E1 φ Ψ p q, E1 φ Ψ r s⟫) ≤ ((S4 M fun p q r s => Y00 Ze (ZP n B z3) (ZP n B zq) p q r s * g2 φ Ψ p q r s) + S2 M fun p r => X0 M Ze (ZP n B z3) (ZP n B zq) p r * g1 φ Ψ p r) + E0 M (ZP n B zq) * ⟪Ψ, Ψ⟫
  generalize ZP n B z3 = Z3 at *; generalize ZP n B zq = ZQ at *
  --> Z3 ZQ : ℕ → ℕ → ℕ → ℕ → ℝ
  --> k : … ≤ ((S4 M fun p q r s => Y00 Ze Z3 ZQ p q r s * g2 φ Ψ p q r s) + S2 M fun p r => X0 M Ze Z3 ZQ p r * g1 φ Ψ p r) + E0 M ZQ * ⟪Ψ, Ψ⟫
  --> ⊢ … ≤ ((S4 M fun p q r s => Y0 Ze Z3 ZQ p q r s * g2 φ Ψ p q r s) + S2 M fun p r => X0 M Ze Z3 ZQ p r * g1 φ Ψ p r) + E0 M ZQ * ⟪Ψ, Ψ⟫
  have e : S4 M (fun p q r s => Z3 q r s p * g2 φ Ψ p q r s) = S4 M (fun p q r s => Z3 p s r q * g2 φ Ψ p q r s) :=
    ((S4_12 _).trans (S4_34 _)).trans (S4c fun p _ q _ r _ s _ => congrArg (Z3 p s r q * ·) (g2_swap (Ψ := Ψ) p q r s))
  have f : S4 M (fun p q r s => Y0 Ze Z3 ZQ p q r s * g2 φ Ψ p q r s) = S4 M (fun p q r s => Y00 Ze Z3 ZQ p q r s * g2 φ Ψ p q r s) +
      S4 M (fun p q r s => Z3 p s r q * g2 φ Ψ p q r s) - S4 M (fun p q r s => Z3 q r s p * g2 φ Ψ p q r s) := by
    simp only [S4, ← S2_add, ← S2_sub]; /-> ⊢ (S2 M fun p q => S2 M fun r s => …) = S2 M fun p q => S2 M fun p_1 q_1 => Y00 Ze Z3 ZQ p q p_1 q_1 * g2 φ Ψ p q p_1 q_1 + Z3 p q_1 p_1 q * g2 φ Ψ p q p_1 q_1 - Z3 q p_1 q_1 p * g2 φ Ψ p q p_1 q_1 -/ exact S4c fun p _ q _ r _ s _ => by simp only [Y0, Y00]; /-> p : ℕ;  x✝³ : p < M;  q : ℕ;  x✝² : q < M;  r : ℕ;  x✝¹ : r < M;  s : ℕ;  x✝ : s < M  ⊢ (Ze p r s q - Z3 p r s q - (Z3 p s r q + Z3 q r s p) + ZQ p q r s) * g2 φ Ψ p q r s = (Ze p r s q - Z3 p r s q - 2 * Z3 p s r q + ZQ p q r s) * g2 φ Ψ p q r s + Z3 p s r q * g2 φ Ψ p q r s - Z3 q r s p * g2 φ Ψ p q r s -/ ring
  linarith only [k, e, f]

theorem stiff {n Z} (hZ : psd n Z) (sy : ∀ i j, Z i j = Z j i) (B : ℕ → ℕ → ℕ → ℝ) (d : ℕ → ℝ) :
    2 * S2 M (fun p q => (∑ i ∈ range n, B i p q * ∑ j ∈ range n, Z i j * d j) * g1 φ Ψ p q) -
      (∑ i ∈ range n, d i * ∑ j ∈ range n, Z i j * d j) * ⟪Ψ, Ψ⟫ ≤
    S4 M fun p q r s => ZP n B Z p q r s * ⟪E1 φ Ψ p q, E1 φ Ψ r s⟫ := by
  have := sum_inner_nonneg hZ fun i => V2 M (B i) (E1 φ Ψ) - d i • Ψ
  --> this : 0 ≤ ∑ i ∈ range n, ∑ j ∈ range n, Z i j * ⟪V2 M (B i) (E1 φ Ψ) - d i • Ψ, V2 M (B j) (E1 φ Ψ) - d j • Ψ⟫
  have e (p q) : g1 φ Ψ p q = ⟪E1 φ Ψ p q, Ψ⟫ := by simp [E1, ex, inner_add_left, adj, g1, sum_range_succ]
  have f : S2 M (fun p q => (∑ i ∈ range n, B i p q * ∑ j ∈ range n, Z i j * d j) * g1 φ Ψ p q) =
      S2 n fun i j => Z i j * d j * ⟪V2 M (B i) (E1 φ Ψ), Ψ⟫ := by
    simp only [sum_mul _ _ (g1 ..), S2_sum]; refine scongr fun i _ => ?_
    --> i : ℕ;  x✝ : i < n
    --> ⊢ (S2 M fun p q => (B i p q * ∑ j ∈ range n, Z i j * d j) * g1 φ Ψ p q) = ∑ q ∈ range n, (fun i j => …) i q
    rw [← sum_mul, V2_left, ← S2_mul]; /-> ⊢ … = S2 M fun p q => (∑ i_1 ∈ range n, Z i i_1 * d i_1) * (B i p q * ⟪E1 φ Ψ p q, Ψ⟫) -/ exact S2c fun _ _ _ _ => by rw [e]; /-> x✝² : x✝³ < M;  x✝ : x✝¹ < M  ⊢ (B i x✝³ x✝¹ * ∑ j ∈ range n, Z i j * d j) * ⟪E1 φ Ψ x✝³ x✝¹, Ψ⟫ = (∑ i_1 ∈ range n, Z i i_1 * d i_1) * (B i x✝³ x✝¹ * ⟪E1 φ Ψ x✝³ x✝¹, Ψ⟫) -/ ring
  rw [ZP_eq, two_mul, f]; nth_rw 1 [S2_sw]
  --> ⊢ ((S2 n fun p q => Z q p * d p * ⟪V2 M (B q) (E1 φ Ψ), Ψ⟫) + S2 n fun i j => Z i j * d j * ⟪V2 M (B i) (E1 φ Ψ), Ψ⟫) - … ≤ ∑ i ∈ range n, ∑ j ∈ range n, Z i j * ⟪V2 M (B i) (E1 φ Ψ), V2 M (B j) (E1 φ Ψ)⟫
  rw [← sub_nonneg]; refine this.trans_eq ?_
  --> ⊢ ∑ i ∈ range n, ∑ j ∈ range n, Z i j * ⟪V2 M (B i) (E1 φ Ψ) - d i • Ψ, V2 M (B j) (E1 φ Ψ) - d j • Ψ⟫ = … - (((S2 n fun p q => Z q p * d p * ⟪V2 M (B q) (E1 φ Ψ), Ψ⟫) + S2 n fun i j => Z i j * d j * ⟪V2 M (B i) (E1 φ Ψ), Ψ⟫) - (∑ i ∈ range n, d i * ∑ j ∈ range n, Z i j * d j) * ⟪Ψ, Ψ⟫)
  simp only [S2, mul_sum, sum_mul, ← sum_add_distrib, ← sum_sub_distrib]
  --> ⊢ … = ∑ x ∈ range n, ∑ x_1 ∈ range n, (Z x x_1 * ⟪V2 M (B x) (E1 φ Ψ), V2 M (B x_1) (E1 φ Ψ)⟫ - (Z x_1 x * d x * ⟪V2 M (B x_1) (E1 φ Ψ), Ψ⟫ + Z x x_1 * d x_1 * ⟪V2 M (B x) (E1 φ Ψ), Ψ⟫ - d x * (Z x x_1 * d x_1) * ⟪Ψ, Ψ⟫))
  refine scongr fun i _ => scongr fun j _ => ?_
  --> i : ℕ;  x✝¹ : i < n;  j : ℕ;  x✝ : j < n
  --> ⊢ … = Z i j * ⟪V2 M (B i) (E1 φ Ψ), V2 M (B j) (E1 φ Ψ)⟫ - (Z j i * d i * ⟪V2 M (B j) (E1 φ Ψ), Ψ⟫ + Z i j * d j * ⟪V2 M (B i) (E1 φ Ψ), Ψ⟫ - d i * (Z i j * d j) * ⟪Ψ, Ψ⟫)
  simp only [inner_sub_left, inner_sub_right, real_inner_smul_left, real_inner_smul_right, sy j i, real_inner_comm (V2 ..) Ψ]; /-> ⊢ Z i j * (… - d i * ⟪V2 M (B j) (E1 φ Ψ), Ψ⟫ - (d j * ⟪V2 M (B i) (E1 φ Ψ), Ψ⟫ - d j * (d i * ⟪Ψ, Ψ⟫))) = Z i j * ⟪V2 M (B i) (E1 φ Ψ), V2 M (B j) (E1 φ Ψ)⟫ - (Z i j * d i * ⟪V2 M (B j) (E1 φ Ψ), Ψ⟫ + … - d i * (Z i j * d j) * ⟪Ψ, Ψ⟫) -/ ring

def nu (g : Space → ℝ) (u : Fock) := number 0 g u + number 1 g u
theorem recov (g : Fn) (c : ℝ) {L : ℕ → ℕ → ℝ} (hL : ∀ p < M, ∀ q < M, L p q = -L q p) :
    -2 * S2 M (fun p q => L p q * ∑ s ∈ range 2, ⟪an φ s p Ψ, destroy s (ev (mul g (φ q))) Ψ⟫) -
      S4 M (fun p q r s => L p q * L r s * ⟪E1 φ Ψ p q, E1 φ Ψ r s⟫) ≤ ⟪nu (ev g) Ψ - c • Ψ, nu (ev g) Ψ - c • Ψ⟫ := by
  obtain ⟨C, hC⟩ := (ev_rapid g).decay 0
  --> C : ℝ;  hC : ∀ (x : Space), (1 + ‖x‖) ^ 0 * |ev g x| ≤ C
  simp only [pow_zero, one_mul] at hC
  --> hC : ∀ (x : Space), |ev g x| ≤ C
  have m := (ev_rapid g).measurable
  --> m : Measurable fun x => ev g x
  let K (p q : ℕ) := ∑ s ∈ range 2, ⟪an φ s p Ψ, nu (ev g) (an φ s q Ψ) - c • an φ s q Ψ⟫
  have sy (p q) : K p q = K q p := scongr fun s _ => by
    --> p q s : ℕ;  x✝ : s < 2
    --> ⊢ ⟪(an φ s p) Ψ, nu (ev g) ((an φ s q) Ψ) - c • (an φ s q) Ψ⟫ = ⟪(an φ s q) Ψ, nu (ev g) ((an φ s p) Ψ) - c • (an φ s p) Ψ⟫
    rw [real_inner_comm]
    --> ⊢ ⟪…, (an φ s p) Ψ⟫ = …
    simp only [nu, inner_sub_left, inner_sub_right, inner_add_left, inner_add_right, inner_number _ _ _ m hC,
      real_inner_smul_left, real_inner_smul_right]
  have z : S2 M (fun p q => L p q * K p q) = -1 * S2 M fun p q => L p q * K p q := by
    rw [← S2_mul, S2_sw]; /-> ⊢ (S2 M fun p q => L q p * K q p) = S2 M fun p q => -1 * (L p q * K p q) -/ exact S2c fun p hp q hq => by rw [hL q hq p hp, sy]; /-> p : ℕ;  hp : p < M;  q : ℕ;  hq : q < M  ⊢ -L p q * K p q = -1 * (L p q * K p q) -/ ring
  have e : ⟪V2 M L (E1 φ Ψ), nu (ev g) Ψ - c • Ψ⟫ = S2 M (fun p q => L p q * K p q) +
      S2 M fun p q => L p q * ∑ s ∈ range 2, ⟪an φ s p Ψ, destroy s (ev (mul g (φ q))) Ψ⟫ := by
    rw [V2_left, ← S2_add]; refine S2c fun p _ q _ => ?_
    --> p : ℕ;  x✝¹ : p < M;  q : ℕ;  x✝ : q < M
    --> ⊢ L p q * ⟪E1 φ Ψ p q, nu (ev g) Ψ - c • Ψ⟫ = L p q * K p q + …
    rw [show ev (mul g (φ q)) = fun y => ev g y * ev (φ q) y from rfl]
    --> ⊢ … = L p q * K p q + L p q * ∑ s ∈ range 2, ⟪(an φ s p) Ψ, (destroy s fun y => ev g y * ev (φ q) y) Ψ⟫
    simp only [E1, ex, inner_add_left, adj]
    --> ⊢ L p q * (⟪(an φ 0 p) Ψ, (an φ 0 q) (nu (ev g) Ψ - c • Ψ)⟫ + ⟪(an φ 1 p) Ψ, (an φ 1 q) (nu (ev g) Ψ - c • Ψ)⟫) = …
    simp [K, nu, an, sum_range_succ, number_destroy _ _ _ (ev_rapid _) m hC, inner_add_right, inner_sub_right, real_inner_smul_right]
    ring
  have := real_inner_self_nonneg (x := V2 M L (E1 φ Ψ) + (nu (ev g) Ψ - c • Ψ))
  --> this : 0 ≤ ⟪V2 M L (E1 φ Ψ) + (nu (ev g) Ψ - c • Ψ), V2 M L (E1 φ Ψ) + (nu (ev g) Ψ - c • Ψ)⟫
  rw [real_inner_add_add_self, V2_inner, e] at this; /-> this : 0 ≤ (S4 M fun p q r s => L p q * L r s * ⟪E1 φ Ψ p q, E1 φ Ψ r s⟫) + 2 * ((S2 M fun p q => L p q * K p q) + S2 M fun p q => L p q * ∑ s ∈ range 2, ⟪(an φ s p) Ψ, (destroy s (ev ((mul g) (φ q)))) Ψ⟫) + ⟪nu (ev g) Ψ - c • Ψ, nu (ev g) Ψ - c • Ψ⟫ -/ linarith
end

variable {N up : ℕ} {ψ : Config N → ℝ}
theorem nu_norm (hP : Pauli up ψ) (hψ : Rapid ψ) (g : Fn) (c : ℝ) :
    ⟪nu (ev g) (embed up ψ) - c • embed up ψ, nu (ev g) (embed up ψ) - c • embed up ψ⟫ =
      ∫ x, (∑ i, ev g (x i) - c) ^ 2 * ψ x ^ 2 := by
  obtain ⟨C, hC⟩ := (ev_rapid g).decay 0
  --> C : ℝ;  hC : ∀ (x : Space), (1 + ‖x‖) ^ 0 * |ev g x| ≤ C
  simp only [pow_zero, one_mul] at hC
  --> hC : ∀ (x : Space), |ev g x| ≤ C
  let f : Fin 3 → Config N → ℝ := ![fun x => ∑ i with spin up i = 0, ev g (x i), fun x => ∑ i with spin up i = 1, ev g (x i), fun _ => -c]
  have e : nu (ev g) (embed up ψ) - c • embed up ψ = ∑ k, embed up fun x => f k x * ψ x := by
    simp only [nu, number_embed _ hψ (ev_rapid g).measurable hC, Fin.sum_univ_three]
    --> ⊢ ((embed up fun x => (∑ i with spin up i = 0, ev g (x i)) * ψ x) + embed up fun x => (∑ i with spin up i = 1, ev g (x i)) * ψ x) - c • embed up ψ = ((embed up fun x => f 0 x * ψ x) + embed up fun x => f 1 x * ψ x) + embed up fun x => f 2 x * ψ x
    rw [sub_eq_add_neg, ← neg_smul, ← embed_smul hψ]; /-> ⊢ (… + embed up fun x => -c * ψ x) = … -/ rfl
  have sl : Slow (ev g) := (ev_rapid g).slow
  have r (k) : Rapid fun x => f k x * ψ x := by fin_cases k <;> (simp [f]; fun_prop)
  have P (k) : Pauli up fun x => f k x * ψ x := fun i j ij h x => by
    --> k : Fin 3;  i j : Fin N;  ij : i ≠ j;  h : ↑i < up ↔ ↑j < up;  x : Fin N → Space
    --> ⊢ (fun x => f k x * ψ x) (x ∘ ⇑(Equiv.swap i j)) = -(fun x => f k x * ψ x) x
    have this (s : ℕ) : ∑ l with spin up l = s, ev g (x (Equiv.swap i j l)) = ∑ l with spin up l = s, ev g (x l) := by
      refine sum_equiv (Equiv.swap i j) (fun l => ?_) fun _ _ => rfl
      --> l : Fin N  ⊢ l ∈ {l | spin up l = s} ↔ (Equiv.swap i j) l ∈ {l | spin up l = s}
      have : spin up i = spin up j := by simp [spin, h]
      simp only [mem_filter, mem_univ, true_and, Equiv.swap_apply_def]; /-> ⊢ spin up l = s ↔ spin up (if l = i then j else if l = j then i else l) = s -/ split_ifs <;> simp_all
    fin_cases k <;> simp [f, hP i j ij h x, this]
  simp only [e, sum_inner, inner_sum, inner_embed (P _) (r _) (r _)]
  --> ⊢ ∑ x, ∑ x_1, ∫ (x_2 : Config N), f x_1 x_2 * ψ x_2 * (f x x_2 * ψ x_2) = …
  have I (k l) : Integrable fun x => f k x * ψ x * (f l x * ψ x) := ((r k).mul_slow (r l).slow).integrable
  simp only [← integral_finsetSum _ fun k _ => I k _]
  --> ⊢ ∑ x, ∫ (a : Config N), ∑ i, f i a * ψ a * (f x a * ψ a) = …
  rw [← integral_finsetSum _ fun l _ => integrable_finsetSum _ fun k _ => I k l]
  --> ⊢ ∫ (a : Config N), ∑ i, ∑ i_1, f i_1 a * ψ a * (f i a * ψ a) = …
  congr 1; funext x; rw [sum_by_spin up fun i => ev g (x i)]; simp [f, Fin.sum_univ_three, sum_range_succ]; /-> x : Config N  ⊢ (long) -/ ring
def R1 (ψ : Config N → ℝ) (f g : Fn) := ∑ i, rdm₁ ψ i (ev f) (ev g)
theorem R1_eq (hP : Pauli up ψ) (hψ : Rapid ψ) (f g : Fn) :
    ∑ s ∈ range 2, ⟪destroy s (ev f) (embed up ψ), destroy s (ev g) (embed up ψ)⟫ = R1 ψ f g := by
  rw [R1, sum_by_spin up]; /-> ⊢ … = ∑ s ∈ range 2, ∑ i with spin up i = s, rdm₁ ψ i (ev f) (ev g) -/ exact scongr fun s _ => inner_destroy₁ s hP hψ (ev_rapid _) (ev_rapid _)
theorem R1_le (hP : Pauli up ψ) (hψ : Rapid ψ) (f : Fn) : R1 ψ f f ≤ 2 * ov f f * ∫ x, ψ x ^ 2 := by
  rw [R1, sum_by_spin up, ov_self]
  --> ⊢ ∑ s ∈ range 2, ∑ i with spin up i = s, rdm₁ ψ i (ev f) (ev f) ≤ (2 * ∫ (x : Space), ev f x ^ 2) * ∫ (x : Config N), ψ x ^ 2
  refine (sle fun s _ => spinRdm₁_le s hP hψ (ev_rapid f)).trans_eq ?_
  --> ⊢ ∑ i ∈ range 2, (∫ (y : Space), ev f y ^ 2) * ∫ (x : Config N), ψ x ^ 2 = …
  simp; /-> ⊢ 2 * ((∫ (y : Space), ev f y ^ 2) * ∫ (x : Config N), ψ x ^ 2) = (2 * ∫ (y : Space), ev f y ^ 2) * ∫ (x : Config N), ψ x ^ 2 -/ ring
theorem g2_eq (hP : Pauli up ψ) (hψ : Rapid ψ) (φ p q r s) : g2 φ (embed up ψ) p q r s =
    ∑ i, ∑ j ∈ Iio i, (rdm₂ ψ i j (fun y => ev (φ p) (y 0) * ev (φ q) (y 1)) (fun y => ev (φ r) (y 0) * ev (φ s) (y 1)) +
      rdm₂ ψ j i (fun y => ev (φ p) (y 0) * ev (φ q) (y 1)) (fun y => ev (φ r) (y 0) * ev (φ s) (y 1))) := by
  rw [sum_pairs_by_spin up fun i j => rdm₂ ψ i j _ _]
  --> ⊢ g2 φ (embed up ψ) p q r s = ∑ s_1 ∈ range 2, ∑ t ∈ range 2, ∑ i with spin up i = s_1, ∑ j with spin up j = t ∧ j ≠ i, rdm₂ ψ i j … …
  exact scongr fun a _ => scongr fun b _ => inner_destroy₂ a b hP hψ (ev_rapid _) (ev_rapid _) (ev_rapid _) (ev_rapid _)
end W
end
end

-- Module Gem
section
noncomputable section
namespace W
open QM Finset Real Numerics Function

def Bi (M : ℕ) (φ χ : ℕ → Fn) := ∀ p < M, ∀ q < M, ov (φ p) (χ q) = if p = q then 1 else 0
def Qo (M : ℕ) (φ χ : ℕ → Fn) (u : Fn) : Fn := u - lc M (co φ u) χ
variable {M N up : ℕ} {φ χ : ℕ → Fn}
theorem Bi.perp (h : Bi M φ χ) (u) {p} (hp : p < M) : ov (φ p) (Qo M φ χ u) = 0 := by
  rw [Qo, map_sub, lc_right, scongr fun q hq => by rw [h p hp q hq]]; /-> ⊢ ((ov (φ p)) u - ∑ i ∈ range M, co φ u i * if p = i then 1 else 0) = 0 -/ simp [hp, co]
theorem ov_Qo (f u) : ov f (Qo M φ χ u) = ov (Qo M χ φ f) u := by
  rw [Qo, Qo, map_sub, map_sub, lc_right, LinearMap.sub_apply, lc_left]; /-> ⊢ (ov f) u - ∑ i ∈ range M, co φ u i * (ov f) (χ i) = (ov f) u - ∑ i ∈ range M, co χ f i * (ov (φ i)) u -/ simp [co, ov_comm f, mul_comm]

abbrev C2 := Config 2
def HJ (f : C2 → ℝ) (a : ℝ) := Integrable f ∧ ∫ x, f x = a
section
variable {f g : C2 → ℝ} {a b : ℝ}
theorem HJ.add (p : HJ f a) (q : HJ g b) : HJ (fun x => f x + g x) (a + b) :=
  ⟨p.1.add q.1, by rw [integral_add p.1 q.1, p.2, q.2]⟩
theorem HJ.mul (p : HJ f a) (c : ℝ) : HJ (fun x => c * f x) (c * a) := ⟨p.1.const_mul c, by rw [integral_const_mul, p.2]⟩
theorem HJ.sum (n : ℕ) (c : ℕ → ℝ) {f : ℕ → C2 → ℝ} {a : ℕ → ℝ} (p : ∀ i, HJ (f i) (a i)) :
    HJ (fun x => ∑ i ∈ range n, c i * f i x) (∑ i ∈ range n, c i * a i) :=
  ⟨integrable_finsetSum _ fun i _ => ((p i).mul _).1, by
    --> ⊢ ∫ (x : C2), (fun x => ∑ i ∈ range n, c i * f i x) x = ∑ i ∈ range n, c i * a i
    rw [integral_finsetSum _ fun i _ => ((p i).mul _).1]; /-> ⊢ ∑ i ∈ range n, ∫ (a : C2), c i * f i a = ∑ i ∈ range n, c i * a i -/ simp [((p _).mul _).2]⟩
theorem HJ.congr (p : HJ f a) (h : ∀ x, g x = f x) : HJ g a := funext h ▸ p
theorem HJ.sums (n : ℕ) (c : ℕ → ℝ) {f : ℕ → C2 → ℝ} {a : ℕ → ℝ} (p : ∀ i, HJ (fun x => f i x * g x) (a i)) :
    HJ (fun x => (∑ i ∈ range n, c i * f i x) * g x) (∑ i ∈ range n, c i * a i) :=
  (HJ.sum n c p).congr fun x => by simp only [sum_mul, mul_assoc]
end
theorem int2 (f g : Space → ℝ) : ∫ y : C2, f (y 0) * g (y 1) = (∫ x, f x) * ∫ x, g x := by
  simpa using integral_fintype_prod_volume_eq_prod (E := fun _ : Fin 2 => Space) ![f, g]
def tn (u v : Fn) (y : C2) : ℝ := ev u (y 0) * ev v (y 1)
@[fun_prop] theorem tn_rapid (u v) : Rapid fun y => tn u v y := (ev_rapid u).pair (ev_rapid v)
theorem ga_mul (a b C x) : ga (|a| + |b|) C x = ga a C x * ga b C x := by
  simp only [ga, abs_of_nonneg (add_nonneg (abs_nonneg a) (abs_nonneg b)), ← exp_add]; /-> ⊢ rexp (-(|a| + |b|) * ‖x - C‖ ^ 2) = rexp (-|a| * ‖x - C‖ ^ 2 + -|b| * ‖x - C‖ ^ 2) -/ ring_nf
theorem hjB (g u v) : HJ (fun y => ga g 0 (y 0 - y 1) * tn u v y) (gB g u v) := by
  have i : Integrable fun y : C2 => ga g 0 (y 0 - y 1) * tn u v y := by fun_prop
  refine ⟨i, ?_⟩
  --> ⊢ ∫ (x : C2), (fun y => ga g 0 (y 0 - y 1) * tn u v y) x = ((gB g) u) v
  rw [(integral_two_particles i).1]; /-> ⊢ ∫ (y : Space) (z : Space), ga g 0 (![y, z] 0 - ![y, z] 1) * tn u v ![y, z] = ((gB g) u) v -/ simp [gB_eq, gk, tn, mul_comm]

def cv (g : ℝ) (v : Fn) (x : Space) : ℝ := ∫ y, ga g 0 (x - y) * ev v y
@[fun_prop] theorem cv_slow (g v) : Slow fun x => cv g v x :=
  .of_bounded (Continuous.stronglyMeasurable (f := fun z : Space × Space => ga g 0 (z.1 - z.2) * ev v z.2)
    (by fun_prop)).integral_prod_right'.measurable (∫ y, ‖ev v y‖) fun x =>
    norm_integral_le_of_norm_le (f := fun y => ga g 0 (x - y) * ev v y) (ev_rapid v).integrable.norm (.of_forall fun y => by
      --> ⊢ ‖ga g 0 (x - y) * ev v y‖ ≤ ‖ev v y‖
      rw [norm_mul, norm_of_nonneg (ga_pos ..).le]; /-> ⊢ ga g 0 (x - y) * ‖ev v y‖ ≤ ‖ev v y‖ -/ exact mul_le_of_le_one_left (norm_nonneg _) (ga_le ..))
theorem cv_one (g u v) : HI (fun x => ev u x * cv g v x) (gB g u v) :=
  ⟨by fun_prop, by simp only [cv, gB_eq, gk, ← integral_const_mul]; congr 1; funext x; congr 1; funext y; /-> x y : Space  ⊢ ev u x * (ga g 0 (x - y) * ev v y) = ev u x * ev v y * ga g 0 (x - y) -/ ring⟩
def tB (u g h : ℝ) (C : Space) : BF := √(π / (|u| + |g| + |h|)) ^ 3 •
  eB (|u| * |g| / (|u| + |g| + |h|)) (|u| * |h| / (|u| + |g| + |h|)) (|g| * |h| / (|u| + |g| + |h|)) C
theorem cv_two {u : ℝ} (hu : u ≠ 0) (g h C v w) : HI (fun x => ga u C x * (cv g v x * cv h w x)) (tB u g h C v w) := by
  have r : Rapid fun x => ga u C x := (Trial.gaussian (Proper.id.sub_const C) (abs_pos.2 hu)).rapid
  refine ⟨(r.mul_slow (by fun_prop)).integrable, ?_⟩
  --> ⊢ ∫ (x : Space), (fun x => ga u C x * (cv g v x * cv h w x)) x = ((tB u g h C) v) w
  have : ∀ x, cv g v x * cv h w x = ∫ y : C2, ga g 0 (x - y 0) * ev v (y 0) * (ga h 0 (x - y 1) * ev w (y 1)) := fun x => (int2 _ _).symm
  simp only [this, ← integral_const_mul]
  --> ⊢ ∫ (x : Space) (a : C2), ga u C x * (ga g 0 (x - a 0) * ev v (a 0) * (ga h 0 (x - a 1) * ev w (a 1))) = ((tB u g h C) v) w
  rw [integral_integral_swap]
  --> ⊢ ∫ (y : C2) (x : Space), ga u C x * (ga g 0 (x - y 0) * ev v (y 0) * (ga h 0 (x - y 1) * ev w (y 1))) = ((tB u g h C) v) w
  · simp only [tB, LinearMap.smul_apply, smul_eq_mul, eB_eq, ← (hjB _ _ _).2, ← integral_const_mul]
    --> ⊢ … = ∫ (a : C2), √(π / (|u| + |g| + |h|)) ^ 3 * (ga (|g| * |h| / (|u| + |g| + |h|)) 0 (a 0 - a 1) * tn ((gm (|u| * |g| / (|u| + |g| + |h|)) C) v) ((gm (|u| * |h| / (|u| + |g| + |h|)) C) w) a)
    congr 1; funext y
    --> y : C2
    --> ⊢ ∫ (x : Space), … = √(π / (|u| + |g| + |h|)) ^ 3 * (ga (|g| * |h| / (|u| + |g| + |h|)) 0 (y 0 - y 1) * tn … … y)
    have hp : 0 < |u| + |g| + |h| := by positivity
    set p := |u| + |g| + |h| with hpe
    --> ⊢ … = √(π / p) ^ 3 * (ga (|g| * |h| / p) 0 (y 0 - y 1) * tn ((gm (|u| * |g| / p) C) v) ((gm (|u| * |h| / p) C) w) y)
    have e : ∫ x : Space, exp (-p * ‖x - p⁻¹ • (|u| • C + |g| • y 0 + |h| • y 1)‖ ^ 2) = √(π / p) ^ 3 := by
      rw [integral_sub_right_eq_self (fun x : Space => exp (-p * ‖x‖ ^ 2)), GaussianFourier.integral_rexp_neg_mul_sq_norm hp,
        sqrt_eq_rpow, ← rpow_natCast, ← rpow_mul (by positivity)]; /-> ⊢ (π / p) ^ (↑(Module.finrank ℝ Space) / 2) = (π / p) ^ (1 / 2 * ↑3) -/ norm_num
    rw [← e, ← integral_mul_const]; congr 1; funext x
    --> x : Space  ⊢ … = rexp (-p * ‖x - p⁻¹ • (|u| • C + |g| • y 0 + |h| • y 1)‖ ^ 2) * …
    have : ga u C x * ga g 0 (x - y 0) * ga h 0 (x - y 1) = exp (-p * ‖x - p⁻¹ • (|u| • C + |g| • y 0 + |h| • y 1)‖ ^ 2) *
        ga (|g| * |h| / p) 0 (y 0 - y 1) * ga (|u| * |g| / p) C (y 0) * ga (|u| * |h| / p) C (y 1) := by
      simp only [ga, ← exp_add, abs_div, abs_mul, abs_abs, abs_of_pos hp, sub_zero, nsq, PiLp.sub_apply, PiLp.smul_apply,
        PiLp.add_apply, smul_eq_mul]
      congr 1; field_simp; rw [hpe]; ring
    simp only [tn, ev_gm]; /-> ⊢ … = … * (ga (|g| * |h| / p) 0 (y 0 - y 1) * (ga (|u| * |g| / p) C (y 0) * ev v (y 0) * (ga (|u| * |h| / p) C (y 1) * ev w (y 1)))) -/ linear_combination ev v (y 0) * ev w (y 1) * this
  --> ⊢ Integrable (uncurry fun x a => …) (volume.prod volume)
  · refine ((r.integrable.mul_prod (tn_rapid v w).integrable).mul_bdd (c := 1)
      (g := fun z : Space × C2 => ga g 0 (z.1 - z.2 0) * ga h 0 (z.1 - z.2 1)) (by fun_prop) (.of_forall fun z => ?_)).congr
      (.of_forall fun z => by simp only [uncurry, tn]; /-> z : Space × C2  ⊢ ga u C z.1 * (ev v (z.2 0) * ev w (z.2 1)) * (ga g 0 (z.1 - z.2 0) * ga h 0 (z.1 - z.2 1)) = ga u C z.1 * (ga g 0 (z.1 - z.2 0) * ev v (z.2 0) * (ga h 0 (z.1 - z.2 1) * ev w (z.2 1))) -/ ring)
    --> z : Space × C2  ⊢ ‖ga g 0 (z.1 - z.2 0) * ga h 0 (z.1 - z.2 1)‖ ≤ 1
    rw [norm_of_nonneg (mul_pos (ga_pos ..) (ga_pos ..)).le]; /-> ⊢ ga g 0 (z.1 - z.2 0) * ga h 0 (z.1 - z.2 1) ≤ 1 -/ exact mul_le_one₀ (ga_le ..) (ga_pos ..).le (ga_le ..)
theorem HI.congr {f g a} (p : HI f a) (h : ∀ x, g x = f x) : HI g a := funext h ▸ p
theorem HI.sums {g : Space → ℝ} (n : ℕ) (c : ℕ → ℝ) {f : ℕ → Space → ℝ} {a : ℕ → ℝ} (p : ∀ i, HI (fun x => f i x * g x) (a i)) :
    HI (fun x => (∑ i ∈ range n, c i * f i x) * g x) (∑ i ∈ range n, c i * a i) :=
  (HI.sum (range n) fun i => (p i).mul (c i)).congr fun x => by simp only [sum_mul, mul_assoc]
def bs (n : ℕ) (c : ℕ → ℝ) (B : ℕ → BF) : BF := ∑ k ∈ range n, c k • B k
theorem bs_eq (n c B u v) : bs n c B u v = ∑ k ∈ range n, c k * B k u v := by simp [bs]

structure Gm where
  (n m : ℕ)
  (c a g oc ob : ℕ → ℝ)
  C : Space
  pos : ∀ e, 0 < a e
namespace Gm
variable (G H : Gm)
def s (e : ℕ) : Fn := pr ⟨G.a e, G.C 0, 0, G.pos e⟩ ⟨G.a e, G.C 1, 0, G.pos e⟩ ⟨G.a e, G.C 2, 0, G.pos e⟩
theorem ev_s (e x) : ev (G.s e) x = ga (G.a e) G.C x := by
  simp only [ga, exp3, abs_of_pos (G.pos e), s, pr, ev_mk, sep, Ty.l, Gaussian.line, pow_zero, one_mul]
def f (y : C2) : ℝ := ∑ e ∈ range G.n, G.c e * (ga (G.g e) 0 (y 0 - y 1) * tn (G.s e) (G.s e) y)
@[fun_prop] theorem f_rapid : Rapid fun y => G.f y := by unfold f; /-> ⊢ Rapid fun y => ∑ e ∈ range G.n, G.c e * (ga (G.g e) 0 (y 0 - y 1) * tn (G.s e) (G.s e) y) -/ fun_prop
def B (b g : ℝ) : BF := bs G.n G.c fun e => eB (|G.a e| + |b|) (G.a e) (|G.g e| + |g|) G.C
theorem hB (b g u v) : HJ (fun y => G.f y * (ga b G.C (y 0) * ga g 0 (y 0 - y 1) * tn u v y)) (G.B b g u v) := by
  rw [B, bs_eq]; /-> ⊢ HJ … (∑ k ∈ range G.n, G.c k * ((eB (|G.a k| + |b|) (G.a k) (|G.g k| + |g|) G.C) u) v) -/ exact .sums _ _ fun e => (hjB _ (gm _ _ u) (gm _ _ v)).congr fun y => by simp only [tn, ev_gm, ga_mul, ev_s]; /-> e : ℕ;  y : C2  ⊢ ga (G.g e) 0 (y 0 - y 1) * (ga (G.a e) G.C (y 0) * ga (G.a e) G.C (y 1)) * (ga b G.C (y 0) * ga g 0 (y 0 - y 1) * (ev u (y 0) * ev v (y 1))) = ga (G.g e) 0 (y 0 - y 1) * ga g 0 (y 0 - y 1) * (ga (G.a e) G.C (y 0) * ga b G.C (y 0) * ev u (y 0) * (ga (G.a e) G.C (y 1) * ev v (y 1))) -/ ring
def BB (b g : ℝ) := ∑ e ∈ range H.n, H.c e * G.B b (|H.g e| + |g|) (H.s e) (H.s e)
theorem hBB (b g) : HJ (fun y => H.f y * (G.f y * ga b G.C (y 0) * ga g 0 (y 0 - y 1))) (G.BB H b g) :=
  .sums _ _ fun e => (G.hB ..).congr fun y => by simp only [ga_mul]; /-> ⊢ ga (H.g e) 0 (y 0 - y 1) * tn (H.s e) (H.s e) y * (G.f y * ga b G.C (y 0) * ga g 0 (y 0 - y 1)) = G.f y * (ga b G.C (y 0) * (ga (H.g e) 0 (y 0 - y 1) * ga g 0 (y 0 - y 1)) * tn (H.s e) (H.s e) y) -/ ring
def γ (v : Fn) (x : Space) := ∑ e ∈ range G.n, G.c e * (ev (G.s e) x * cv (G.g e) (gm (G.a e) G.C v) x)
@[fun_prop] theorem γ_rapid (v) : Rapid fun x => G.γ v x := by unfold γ; /-> ⊢ Rapid fun x => ∑ e ∈ range G.n, G.c e * (ev (G.s e) x * cv (G.g e) ((gm (G.a e) G.C) v) x) -/ fun_prop
theorem f_sym (x y) : G.f ![x, y] = G.f ![y, x] := by simp [f, tn, ga, norm_sub_rev x y, mul_comm]
theorem hγ (v x) : HI (fun y => G.f ![x, y] * ev v y) (G.γ v x) := .sums _ _ fun e =>
  (HI.mul ⟨by fun_prop, rfl⟩ _).congr fun y => by simp [tn, ev_s]; /-> ⊢ ga (G.g e) 0 (x - y) * (ga (G.a e) G.C x * ga (G.a e) G.C y) * ev v y = ga (G.a e) G.C x * (ga (G.g e) 0 (x - y) * (ga (G.a e) G.C y * ev v y)) -/ ring
theorem γ1 (b u v) : HI (fun x => G.γ v x * (ga b G.C x * ev u x)) (G.B b 0 u v) := by
  rw [B, bs_eq]; exact .sums _ _ fun e => (cv_one _ (gm _ _ u) (gm _ _ v)).congr fun y => by
    --> e : ℕ;  y : Space
    --> ⊢ ev (G.s e) y * cv (G.g e) ((gm (G.a e) G.C) v) y * (ga b G.C y * ev u y) = ev ((gm (|G.a e| + |b|) G.C) u) y * cv (|G.g e| + |0|) ((gm (G.a e) G.C) v) y
    simp only [ev_gm, cv, ga_mul, ev_s, ga_zero, mul_one]; /-> ⊢ (ga (G.a e) G.C y * ∫ (y_1 : Space), ga (G.g e) 0 (y - y_1) * (ga (G.a e) G.C y_1 * ev v y_1)) * (ga b G.C y * ev u y) = ga (G.a e) G.C y * ga b G.C y * ev u y * ∫ (y_1 : Space), ga (G.g e) 0 (y - y_1) * (ga (G.a e) G.C y_1 * ev v y_1) -/ ring
def TT (b : ℝ) : BF := bs G.n G.c fun e => bs G.n G.c fun f =>
  (tB (|G.a e| + |(|G.a f| + |b|)|) (G.g e) (G.g f) G.C).compl₁₂ (gm (G.a e) G.C) (gm (G.a f) G.C)
theorem γ2 (b u v) : HI (fun x => G.γ u x * (G.γ v x * ga b G.C x)) (G.TT b u v) := by
  simp only [TT, bs_eq]
  --> ⊢ HI … (∑ x ∈ range G.n, G.c x * ∑ k ∈ range G.n, G.c k * ((LinearMap.compl₁₂ (tB (|G.a x| + ||G.a k| + |b||) (G.g x) (G.g k) G.C) (gm (G.a x) G.C) (gm (G.a k) G.C)) u) v)
  refine .sums _ _ fun e => (HI.sums (g := fun x => ev (G.s e) x * cv (G.g e) (gm (G.a e) G.C u) x * ga b G.C x)
    (f := fun f x => ev (G.s f) x * cv (G.g f) (gm (G.a f) G.C v) x) _ _ fun f => ?_).congr fun x => by simp only [γ]; /-> e : ℕ;  x : Space  ⊢ ev (G.s e) x * cv (G.g e) ((gm (G.a e) G.C) u) x * ((∑ e ∈ range G.n, G.c e * (ev (G.s e) x * cv (G.g e) ((gm (G.a e) G.C) v) x)) * ga b G.C x) = (∑ e ∈ range G.n, G.c e * (ev (G.s e) x * cv (G.g e) ((gm (G.a e) G.C) v) x)) * (ev (G.s e) x * cv (G.g e) ((gm (G.a e) G.C) u) x * ga b G.C x) -/ ring
  --> e f : ℕ
  --> ⊢ HI (fun x => ev (G.s f) x * cv (G.g f) ((gm (G.a f) G.C) v) x * (ev (G.s e) x * cv (G.g e) ((gm (G.a e) G.C) u) x * ga b G.C x)) (((LinearMap.compl₁₂ (tB (|G.a e| + ||G.a f| + |b||) (G.g e) (G.g f) G.C) (gm (G.a e) G.C) (gm (G.a f) G.C)) u) v)
  exact (cv_two (by have := G.pos e; positivity) ..).congr fun x => by simp only [ga_mul, ev_s]; /-> x : Space  ⊢ ga (G.a f) G.C x * cv (G.g f) ((gm (G.a f) G.C) v) x * (ga (G.a e) G.C x * cv (G.g e) ((gm (G.a e) G.C) u) x * ga b G.C x) = ga (G.a e) G.C x * (ga (G.a f) G.C x * ga b G.C x) * (cv (G.g e) ((gm (G.a e) G.C) u) x * cv (G.g f) ((gm (G.a f) G.C) v) x) -/ ring
def ω (x : Space) := gp G.m G.oc G.ob G.C x
@[fun_prop] theorem ω_slow : Slow fun x => G.ω x := gp_slow ..
def Bω : BF := bs G.m G.oc fun k => G.B (G.ob k) 0
def Tω : BF := bs G.m G.oc fun k => G.TT (G.ob k)
variable (M φ χ) (t : ℕ → ℕ → ℝ)
def ξ (q : ℕ) (x : Space) := 1 / 2 * G.γ (χ q) x - ev (lc M (t q) φ) x
@[fun_prop] theorem ξ_rapid (q) : Rapid fun x => G.ξ M φ χ t q x := by unfold ξ; /-> ⊢ Rapid fun x => 1 / 2 * G.γ (χ q) x - ev (lc M (t q) φ) x -/ fun_prop
def Ξ (y : C2) := 1 / 2 * G.f y + ∑ q ∈ range M, G.ξ M φ χ t q (y 0) * ev (φ q) (y 1)
def Ξ' (y : C2) := 1 / 2 * (G.f y + ∑ q ∈ range M, G.γ (χ q) (y 0) * ev (φ q) (y 1) -
  ∑ q ∈ range M, ev (φ q) (y 0) * G.γ (χ q) (y 1) - S2 M fun p q => G.B 0 0 (χ p) (χ q) * tn (φ p) (φ q) y)
@[fun_prop] theorem Ξ_rapid : Rapid fun y => G.Ξ M φ χ t y :=
  (G.f_rapid.const_mul _).add (.sum _ fun q _ => (G.ξ_rapid ..).pair (ev_rapid _))
@[fun_prop] theorem Ξ'_rapid : Rapid fun y => G.Ξ' M φ χ y :=
  (((G.f_rapid.add (.sum _ fun q _ => (G.γ_rapid _).pair (ev_rapid _))).sub (.sum _ fun q _ => (ev_rapid _).pair (G.γ_rapid _))).sub
    (by unfold S2; fun_prop)).const_mul _
def K := 1 / 4 * (∑ k ∈ range G.m, G.oc k * G.BB G (G.ob k) 0) + ∑ q ∈ range M,
  ((1 / 2 * G.Tω (φ q) (χ q) - G.Bω (lc M (t q) φ) (φ q)) +
   (1 / 4 * G.Tω (χ q) (χ q) - G.Bω (lc M (t q) φ) (χ q) + pot (gp G.m G.oc G.ob G.C) (lc M (t q) φ) (lc M (t q) φ)))
variable {M φ χ}
theorem norm_Ξ (h : ON M φ) : ∫ y : C2, G.ω (y 0) * G.Ξ M φ χ t y ^ 2 = G.K M φ χ t := by
  have a : HJ (fun y => G.ω (y 0) * G.f y ^ 2) _ := .sums G.m G.oc fun k => (G.hBB G (G.ob k) 0).congr fun y => by
    --> k : ℕ;  y : C2
    --> ⊢ rexp (-|G.ob k| * ‖y 0 - G.C‖ ^ 2) * G.f y ^ 2 = G.f y * (G.f y * ga (G.ob k) G.C (y 0) * ga 0 0 (y 0 - y 1))
    rw [ga_zero, ga]; /-> ⊢ … = G.f y * (G.f y * rexp (-|G.ob k| * ‖y 0 - G.C‖ ^ 2) * (fun x => 1) (y 0 - y 1)) -/ ring
  --> a : HJ (fun y => G.ω (y 0) * G.f y ^ 2) (∑ i ∈ range G.m, G.oc i * G.BB G (G.ob i) 0)
  have b (u v) : HI (fun x => G.ω x * (G.γ v x * ev u x)) (G.Bω u v) := by
    rw [Bω, bs_eq]; /-> ⊢ HI (fun x => G.ω x * (G.γ v x * ev u x)) (∑ k ∈ range G.m, G.oc k * ((G.B (G.ob k) 0) u) v) -/ exact .sums _ _ fun k => (G.γ1 ..).congr fun x => by rw [ga]; /-> k : ℕ;  x : Space  ⊢ rexp (-|G.ob k| * ‖x - G.C‖ ^ 2) * (G.γ v x * ev u x) = G.γ v x * (rexp (-|G.ob k| * ‖x - G.C‖ ^ 2) * ev u x) -/ ring
  have c (u v) : HI (fun x => G.ω x * (G.γ u x * G.γ v x)) (G.Tω u v) := by
    rw [Tω, bs_eq]; /-> ⊢ HI (fun x => G.ω x * (G.γ u x * G.γ v x)) (∑ k ∈ range G.m, G.oc k * ((G.TT (G.ob k)) u) v) -/ exact .sums _ _ fun k => (G.γ2 ..).congr fun x => by rw [ga]; /-> k : ℕ;  x : Space  ⊢ rexp (-|G.ob k| * ‖x - G.C‖ ^ 2) * (G.γ u x * G.γ v x) = G.γ u x * (G.γ v x * rexp (-|G.ob k| * ‖x - G.C‖ ^ 2)) -/ ring
  have r (q) : Rapid fun x => G.ω x * G.ξ M φ χ t q x := by fun_prop
  have d (q) : HJ (fun y => G.ω (y 0) * G.ξ M φ χ t q (y 0) * ev (φ q) (y 1) * G.f y)
      (1 / 2 * G.Tω (φ q) (χ q) - G.Bω (lc M (t q) φ) (φ q)) := by
    have i := (((r q).pair (ev_rapid (φ q))).mul_slow G.f_rapid.slow).integrable
    --> i : Integrable (fun x => G.ω (x 0) * ξ M φ χ G t q (x 0) * ev (φ q) (x 1) * G.f x) volume
    refine ⟨i, ?_⟩
    --> ⊢ ∫ (x : C2), … x = 1 / 2 * (G.Tω (φ q)) (χ q) - (G.Bω (lc M (t q) φ)) (φ q)
    rw [(integral_two_particles i).1, ← (((c _ _).mul _).sub (b _ _)).2]; congr 1; funext x
    --> x : Space
    --> ⊢ ∫ (z : Space), G.ω (![x, z] 0) * ξ M φ χ G t q (![x, z] 0) * ev (φ q) (![x, z] 1) * G.f ![x, z] = (fun x => 1 / 2 * (G.ω x * (G.γ (φ q) x * G.γ (χ q) x)) - G.ω x * (G.γ (φ q) x * ev (lc M (t q) φ) x)) x
    refine (((G.hγ (φ q) x).mul (G.ω x * G.ξ M φ χ t q x)).congr fun y => ?_).2.trans ?_
    --> y : Space
    --> ⊢ G.ω (![x, y] 0) * ξ M φ χ G t q (![x, y] 0) * ev (φ q) (![x, y] 1) * G.f ![x, y] = G.ω x * ξ M φ χ G t q x * (G.f ![x, y] * ev (φ q) y)
    · simp; /-> ⊢ G.ω x * ξ M φ χ G t q x * ev (φ q) y * G.f ![x, y] = G.ω x * ξ M φ χ G t q x * (G.f ![x, y] * ev (φ q) y) -/ ring
    --> ⊢ G.ω x * ξ M φ χ G t q x * G.γ (φ q) x = …
    · simp only [ξ]; /-> ⊢ G.ω x * (1 / 2 * G.γ (χ q) x - ev (lc M (t q) φ) x) * G.γ (φ q) x = … -/ ring
  have e (p q) : HJ (fun y => G.ω (y 0) * G.ξ M φ χ t p (y 0) * G.ξ M φ χ t q (y 0) * ev (mul (φ p) (φ q)) (y 1))
      ((∫ x, G.ω x * G.ξ M φ χ t p x * G.ξ M φ χ t q x) * ov (φ p) (φ q)) :=
    ⟨(((r p).mul_slow (G.ξ_rapid ..).slow).pair (ev_rapid _)).integrable, by rw [ov_eq, ← int2]; /-> p q : ℕ  ⊢ ∫ (x : C2), (fun y => G.ω (y 0) * ξ M φ χ G t p (y 0) * ξ M φ χ G t q (y 0) * ev ((mul (φ p)) (φ q)) (y 1)) x = ∫ (y : C2), G.ω (y 0) * ξ M φ χ G t p (y 0) * ξ M φ χ G t q (y 0) * (ev (φ p) (y 1) * ev (φ q) (y 1)) -/ rfl⟩
  refine ((((a.mul (1 / 4)).add (.sum M (fun _ => 1) d)).add (.sum M (fun _ => 1) fun p => .sum M (fun _ => 1) (e p))).congr
    fun y => ?_).2.trans ?_
  --> y : C2
  --> ⊢ G.ω (y 0) * Ξ M φ χ G t y ^ 2 = 1 / 4 * (G.ω (y 0) * G.f y ^ 2) + ∑ i ∈ range M, 1 * (G.ω (y 0) * ξ M φ χ G t i (y 0) * ev (φ i) (y 1) * G.f y) + ∑ i ∈ range M, 1 * ∑ i_1 ∈ range M, 1 * (G.ω (y 0) * ξ M φ χ G t i (y 0) * ξ M φ χ G t i_1 (y 0) * ev ((mul (φ i)) (φ i_1)) (y 1))
  · simp only [Ξ, add_sq, mul_add]; congr 1; congr 1
    --> ⊢ G.ω (y 0) * (1 / 2 * G.f y) ^ 2 = 1 / 4 * (G.ω (y 0) * G.f y ^ 2)
    · ring
    --> ⊢ G.ω (y 0) * (2 * (1 / 2 * G.f y) * ∑ q ∈ range M, ξ M φ χ G t q (y 0) * ev (φ q) (y 1)) = …
    · simp only [mul_sum]; /-> ⊢ ∑ i ∈ range M, G.ω (y 0) * (2 * (1 / 2 * G.f y) * (ξ M φ χ G t i (y 0) * ev (φ i) (y 1))) = … -/ exact scongr fun _ _ => by ring
    --> ⊢ G.ω (y 0) * (∑ q ∈ range M, ξ M φ χ G t q (y 0) * ev (φ q) (y 1)) ^ 2 = …
    · rw [sq, sum_mul_sum]; simp only [mul_sum, ev_mul]; /-> ⊢ ∑ x ∈ range M, ∑ i ∈ range M, G.ω (y 0) * (ξ M φ χ G t x (y 0) * ev (φ x) (y 1) * (ξ M φ χ G t i (y 0) * ev (φ i) (y 1))) = ∑ i ∈ range M, ∑ i_1 ∈ range M, 1 * (1 * (… * (ev (φ i) (y 1) * ev (φ i_1) (y 1)))) -/ exact scongr fun _ _ => scongr fun _ _ => by ring
  --> ⊢ 1 / 4 * ∑ i ∈ range G.m, G.oc i * G.BB G (G.ob i) 0 + ∑ i ∈ range M, 1 * (1 / 2 * (G.Tω (φ i)) (χ i) - (G.Bω (lc M (t i) φ)) (φ i)) + ∑ i ∈ range M, 1 * ∑ i_1 ∈ range M, 1 * ((∫ (x : Space), G.ω x * ξ M φ χ G t i x * ξ M φ χ G t i_1 x) * (ov (φ i)) (φ i_1)) = K M φ χ G t
  · rw [K, add_assoc, ← sum_add_distrib]; congr 1; refine scongr fun p hp => ?_
    --> p : ℕ;  hp : p < M
    --> ⊢ 1 * (1 / 2 * (G.Tω (φ p)) (χ p) - (G.Bω (lc M (t p) φ)) (φ p)) + 1 * ∑ i ∈ range M, 1 * ((∫ (x : Space), G.ω x * ξ M φ χ G t p x * ξ M φ χ G t i x) * (ov (φ p)) (φ i)) = 1 / 2 * (G.Tω (φ p)) (χ p) - (G.Bω (lc M (t p) φ)) (φ p) + (1 / 4 * (G.Tω (χ p)) (χ p) - (G.Bω (lc M (t p) φ)) (χ p) + ((pot (gp G.m G.oc G.ob G.C)) (lc M (t p) φ)) (lc M (t p) φ))
    rw [scongr fun q hq => by rw [h p hp q hq]]
    --> ⊢ … + 1 * ∑ i ∈ range M, 1 * (… * if p = i then 1 else 0) = …
    simp only [one_mul, mul_ite, mul_one, mul_zero, sum_ite_eq, mem_range, hp, if_true]; congr 1
    --> ⊢ ∫ (x : Space), G.ω x * ξ M φ χ G t p x * ξ M φ χ G t p x = … + …
    exact (((((c _ _).mul _).sub (b _ _)).add (hpot (gp_w ..) _ _)).congr fun x => by simp only [ξ, ω]; ring).2
theorem slice (h : Bi M φ χ) (u y) : ∃ a, HI (fun x => G.Ξ' M φ χ ![x, y] * ev u x) a ∧
    HI (fun x => G.Ξ M φ χ t ![x, y] * ev (Qo M φ χ u) x) a := by
  let L (v : Fn) := G.γ v y + ∑ q ∈ range M, ev (φ q) y * G.B 0 0 v (χ q)
  have a (v) : HI (fun x => (G.f ![x, y] + ∑ q ∈ range M, G.γ (χ q) x * ev (φ q) y) * ev v x) (L v) :=
    ((G.hγ v y).add (.sum _ fun q => (G.γ1 0 v (χ q)).mul (ev (φ q) y))).congr fun x => by
      --> v : Fn;  x : Space
      --> ⊢ (G.f ![x, y] + ∑ q ∈ range M, G.γ (χ q) x * ev (φ q) y) * ev v x = G.f ![y, x] * ev v x + ∑ i ∈ range M, ev (φ i) y * (G.γ (χ i) x * (ga 0 G.C x * ev v x))
      rw [add_mul, f_sym, sum_mul, ga_zero]; congr 1; /-> ⊢ ∑ i ∈ range M, G.γ (χ i) x * ev (φ i) y * ev v x = ∑ i ∈ range M, ev (φ i) y * (G.γ (χ i) x * ((fun x => 1) x * ev v x)) -/ exact scongr fun _ _ => by ring
  refine ⟨1 / 2 * (L u - ∑ p ∈ range M, L (χ p) * co φ u p), ?_, ?_⟩
  --> ⊢ HI (fun x => Ξ' M φ χ G ![x, y] * ev u x) (1 / 2 * (L u - ∑ p ∈ range M, L (χ p) * co φ u p))
  · refine (((a u).sub (.sum _ fun p => (hov (φ p) u).mul (L (χ p)))).mul _).congr fun x => ?_
    --> x : Space
    --> ⊢ Ξ' M φ χ G ![x, y] * ev u x = 1 / 2 * ((G.f ![x, y] + ∑ q ∈ range M, G.γ (χ q) x * ev (φ q) y) * ev u x - ∑ i ∈ range M, L (χ i) * (ev (φ i) x * ev u x))
    have : ∑ p ∈ range M, L (χ p) * (ev (φ p) x * ev u x) = (∑ q ∈ range M, ev (φ q) x * G.γ (χ q) y +
        S2 M fun p q => G.B 0 0 (χ p) (χ q) * tn (φ p) (φ q) ![x, y]) * ev u x := by
      rw [S2, ← sum_add_distrib, sum_mul]; refine scongr fun p _ => ?_
      --> p : ℕ;  x✝ : p < M
      --> ⊢ L (χ p) * (ev (φ p) x * ev u x) = (ev (φ p) x * G.γ (χ p) y + ∑ q ∈ range M, …) * ev u x
      simp only [L, add_mul, sum_mul]; congr 1; ring; /-> ⊢ ∑ i ∈ range M, ev (φ i) y * ((G.B 0 0) (χ p)) (χ i) * (ev (φ p) x * ev u x) = ∑ i ∈ range M, ((G.B 0 0) (χ p)) (χ i) * tn (φ p) (φ i) ![x, y] * ev u x -/ exact scongr fun _ _ => by simp [tn]; /-> x✝ : x✝¹ < M  ⊢ ev (φ x✝¹) y * ((G.B 0 0) (χ p)) (χ x✝¹) * (ev (φ p) x * ev u x) = ((G.B 0 0) (χ p)) (χ x✝¹) * (ev (φ p) x * ev (φ x✝¹) y) * ev u x -/ ring
    rw [this]; simp [Ξ']; /-> ⊢ 2⁻¹ * (G.f ![x, y] + … - ∑ q ∈ range M, ev (φ q) x * G.γ (χ q) y - S2 M fun p q => ((G.B 0 0) (χ p)) (χ q) * tn (φ p) (φ q) ![x, y]) * ev u x = 2⁻¹ * ((G.f ![x, y] + ∑ q ∈ range M, G.γ (χ q) x * ev (φ q) y) * ev u x - (∑ q ∈ range M, ev (φ q) x * G.γ (χ q) y + S2 M fun p q => ((G.B 0 0) (χ p)) (χ q) * tn (φ p) (φ q) ![x, y]) * ev u x) -/ ring
  --> ⊢ HI (fun x => Ξ M φ χ G t ![x, y] * ev (Qo M φ χ u) x) (1 / 2 * (L u - ∑ p ∈ range M, L (χ p) * co φ u p))
  · have := (((a u).sub (.sum (range M) fun p => (a (χ p)).mul (co φ u p))).mul (1 / 2)).sub
      (.sum (range M) fun q => (hov (lc M (t q) φ) (Qo M φ χ u)).mul (ev (φ q) y))
    --> this : HI (fun x => 1 / 2 * ((G.f ![x, y] + ∑ q ∈ range M, G.γ (χ q) x * ev (φ q) y) * ev u x - ∑ i ∈ range M, co φ u i * ((G.f ![x, y] + ∑ q ∈ range M, G.γ (χ q) x * ev (φ q) y) * ev (χ i) x)) - ∑ i ∈ range M, ev (φ i) y * (ev (lc M (t i) φ) x * ev (Qo M φ χ u) x)) (1 / 2 * (L u - ∑ i ∈ range M, co φ u i * L (χ i)) - ∑ i ∈ range M, ev (φ i) y * (ov (lc M (t i) φ)) (Qo M φ χ u))
    simp only [perp_lc fun p hp => h.perp u hp, mul_zero, sum_const_zero, sub_zero, mul_comm _ (L _)] at this
    --> this : HI … (1 / 2 * (L u - ∑ x ∈ range M, L (χ x) * co φ u x))
    refine this.congr fun x => ?_
    --> x : Space
    --> ⊢ … = 1 / 2 * ((G.f ![x, y] + ∑ q ∈ range M, G.γ (χ q) x * ev (φ q) y) * ev u x - ∑ i ∈ range M, co φ u i * ((G.f ![x, y] + ∑ q ∈ range M, G.γ (χ q) x * ev (φ q) y) * ev (χ i) x)) - ∑ i ∈ range M, ev (φ i) y * (ev (lc M (t i) φ) x * ev (Qo M φ χ u) x)
    have e : ev u x = ev (Qo M φ χ u) x + ∑ p ∈ range M, co φ u p * ev (χ p) x := by simp [Qo, ev_lc]
    simp only [mul_left_comm (co _ _ _), ← mul_sum]
    --> ⊢ … = 1 / 2 * (… - … * ∑ i ∈ range M, co φ u i * ev (χ i) x) - …
    simp only [← mul_assoc (ev (φ _) y), ← sum_mul, mul_comm (ev (φ _) y) (ev _ x)]
    --> ⊢ … = … - (∑ i ∈ range M, ev (lc M (t i) φ) x * ev (φ i) y) * ev (Qo M φ χ u) x
    simp only [Ξ, ξ, sub_mul, sum_sub_distrib, mul_assoc (1 / 2 : ℝ), ← mul_sum, e, Matrix.cons_val_zero, Matrix.cons_val_one]; /-> ⊢ (1 / 2 * G.f ![x, y] + (1 / 2 * ∑ i ∈ range M, G.γ (χ i) x * ev (φ i) y - ∑ x_1 ∈ range M, ev (lc M (t x_1) φ) x * ev (φ x_1) y)) * ev (Qo M φ χ u) x = 1 / 2 * (… * (ev (Qo M φ χ u) x + ∑ p ∈ range M, co φ u p * ev (χ p) x) - …) - … -/ ring
theorem Ξ'_sym (y : C2) : G.Ξ' M φ χ y + G.Ξ' M φ χ (y ∘ Equiv.swap 0 1) =
    G.f y - S2 M fun p q => G.B 0 0 (χ p) (χ q) * tn (φ p) (φ q) y := by
  have a : G.f (y ∘ Equiv.swap 0 1) = G.f y := by simp [f, tn, ga, norm_sub_rev (y 0), mul_comm]
  have b : (S2 M fun p q => G.B 0 0 (χ p) (χ q) * tn (φ p) (φ q) (y ∘ Equiv.swap 0 1)) =
      S2 M fun p q => G.B 0 0 (χ p) (χ q) * tn (φ p) (φ q) y := by
    rw [S2_sw]; refine S2c fun p _ q _ => ?_; congr 1
    --> p : ℕ;  x✝¹ : p < M;  q : ℕ;  x✝ : q < M  ⊢ ((G.B 0 0) (χ q)) (χ p) = ((G.B 0 0) (χ p)) (χ q)
    · simp only [B, bs_eq, eB_eq, abs_zero, add_zero, abs_of_pos (G.pos _), gB_comm _ (gm _ _ (χ q))]
    --> p : ℕ;  x✝¹ : p < M;  q : ℕ;  x✝ : q < M  ⊢ tn (φ q) (φ p) (y ∘ ⇑(Equiv.swap 0 1)) = tn (φ p) (φ q) y
    · simp [tn, mul_comm]
  simp only [Ξ', a, b]; simp [mul_comm (ev _ _) (G.γ _ _)]; /-> ⊢ 2⁻¹ * (G.f y + ∑ q ∈ range M, G.γ (χ q) (y 0) * ev (φ q) (y 1) - ∑ x ∈ range M, G.γ (χ x) (y 1) * ev (φ x) (y 0) - …) + 2⁻¹ * (G.f y + ∑ x ∈ range M, G.γ (χ x) (y 1) * ev (φ x) (y 0) - ∑ x ∈ range M, G.γ (χ x) (y 0) * ev (φ x) (y 1) - S2 M fun p q => ((G.B 0 0) (χ p)) (χ q) * tn (φ p) (φ q) y) = G.f y - S2 M fun p q => ((G.B 0 0) (χ p)) (χ q) * tn (φ p) (φ q) y -/ ring
end Gm

variable {ψ : Config N → ℝ}
def Φ (ψ : Config N → ℝ) (z : C2 → ℝ) (i j : Fin N) (x : Config N) := ∫ y : C2, z y * ψ (update (update x i (y 0)) j (y 1))
theorem pput {i j : Fin N} (h : i ≠ j) (x y) : (Slice.several ![i, j] (Slice.injective_pair h)).put x y = update (update x i (y 0)) j (y 1) :=
  Slice.several_put_eq _ (by simp [h]) (by simp +contextual)
theorem Φ_i (z i j x y) : Φ ψ z i j (update x i y) = Φ ψ z i j x := by simp [Φ]
theorem Φ_j (z) {i j} (h : i ≠ j) (x y) : Φ ψ z i j (update x j y) = Φ ψ z i j x := by simp [Φ, update_comm h]
theorem rapid_Φ (hψ : Rapid ψ) {z f : C2 → ℝ} (hz : Rapid z) (hf : Rapid f) {i j} (h : i ≠ j) :
    Rapid fun x => f ![x i, x j] * Φ ψ z i j x := by
  refine ⟨(hf.measurable.comp (by fun_prop)).mul (Slice.measurable_overlap (by unfold uncurry; fun_prop) hψ hz.weight), fun n => ?_⟩
  --> n : ℕ  ⊢ ∃ C, ∀ (x : Config N), (1 + ‖x‖) ^ n * |f ![x i, x j] * Φ ψ z i j x| ≤ C
  obtain ⟨C, hC⟩ := Slice.overlap_bound hψ hz.weight 1 n zero_le_one
  --> C : ℝ
  --> hC : ∀ (P : C2 → Config N) (r : ℝ), 0 ≤ r → (∀ (y : C2), ‖y‖ ≤ 1 * ‖P y‖) → (∀ (y : C2), r ≤ ‖P y‖) → (1 + r) ^ n * |∫ (y : C2), z y * ψ (P y)| ≤ C
  obtain ⟨D, hD⟩ := hf.decay n
  --> D : ℝ;  hD : ∀ (x : C2), (1 + ‖x‖) ^ n * |f x| ≤ D
  refine ⟨D * C, fun x => ?_⟩
  --> x : Config N  ⊢ (1 + ‖x‖) ^ n * |f ![x i, x j] * Φ ψ z i j x| ≤ D * C
  have a := hC (fun y => update (update x i (y 0)) j (y 1)) ‖update (update x i 0) j 0‖ (norm_nonneg _) (fun y => by
    --> y : C2  ⊢ ‖y‖ ≤ 1 * ‖update (update x i (y 0)) j (y 1)‖
    rw [one_mul, pi_norm_le_iff_of_nonneg (norm_nonneg _), Fin.forall_fin_two]
    --> ⊢ ‖y 0‖ ≤ ‖update (update x i (y 0)) j (y 1)‖ ∧ ‖y 1‖ ≤ ‖update (update x i (y 0)) j (y 1)‖
    exact ⟨by simpa [h] using norm_le_pi_norm (update (update x i (y 0)) j (y 1)) i,
      by simpa using norm_le_pi_norm (update (update x i (y 0)) j (y 1)) j⟩) (fun y => by
    --> y : C2  ⊢ ‖update (update x i 0) j 0‖ ≤ ‖update (update x i (y 0)) j (y 1)‖
    refine (pi_norm_le_iff_of_nonneg (norm_nonneg _)).2 fun k => le_trans ?_ (norm_le_pi_norm _ k)
    --> k : Fin N  ⊢ ‖update (update x i 0) j 0 k‖ ≤ ‖update (update x i (y 0)) j (y 1) k‖
    simp only [update_apply]; /-> ⊢ ‖if k = j then 0 else if k = i then 0 else x k‖ ≤ ‖if k = j then y 1 else if k = i then y 0 else x k‖ -/ split_ifs <;> simp)
  --> a : (1 + ‖update (update x i 0) j 0‖) ^ n * |∫ (y : C2), z y * ψ (update (update x i (y 0)) j (y 1))| ≤ C
  have b := hD ![x i, x j]
  --> b : (1 + ‖![x i, x j]‖) ^ n * |f ![x i, x j]| ≤ D
  have c : ‖x‖ ≤ ‖![x i, x j]‖ + ‖update (update x i 0) j 0‖ := (pi_norm_le_iff_of_nonneg (by positivity)).2 fun k => by
    --> k : Fin N  ⊢ ‖x k‖ ≤ ‖![x i, x j]‖ + ‖update (update x i 0) j 0‖
    by_cases a : k = i
    --> a : k = i
    · exact a ▸ le_add_of_le_of_nonneg (norm_le_pi_norm ![x k, x j] 0) (norm_nonneg _)
    --> a : ¬k = i
    by_cases b : k = j
    --> b : k = j
    · exact b ▸ le_add_of_le_of_nonneg (norm_le_pi_norm ![x i, x k] 1) (norm_nonneg _)
    --> b : ¬k = j
    exact le_add_of_nonneg_of_le (norm_nonneg _) (by simpa [a, b] using norm_le_pi_norm (update (update x i 0) j 0) k)
  refine le_trans ?_ (mul_le_mul b a (by positivity) (le_trans (by positivity) b))
  --> ⊢ … ≤ (1 + ‖![x i, x j]‖) ^ n * |f ![x i, x j]| * ((1 + ‖update (update x i 0) j 0‖) ^ n * |∫ (y : C2), z y * ψ (update (update x i (y 0)) j (y 1))|)
  rw [abs_mul, mul_mul_mul_comm, ← mul_pow]; unfold Φ; gcongr ?_ ^ n * _
  --> ⊢ 1 + ‖x‖ ≤ (1 + ‖![x i, x j]‖) * (1 + ‖update (update x i 0) j 0‖)
  nlinarith [mul_nonneg (norm_nonneg ![x i, x j]) (norm_nonneg (update (update x i 0) j 0))]
theorem Φ_sw (z) {i j} (h : i ≠ j) (x) : Φ ψ (fun y => z (y ∘ Equiv.swap 0 1)) i j x = Φ ψ z j i x := by
  rw [Φ, Φ, ← integral_relabel (Equiv.swap 0 1) fun y : C2 => z y * _]; /-> ⊢ ∫ (y : C2), z (y ∘ ⇑(Equiv.swap 0 1)) * ψ (update (update x i (y 0)) j (y 1)) = ∫ (x_1 : Config 2), z (x_1 ∘ ⇑(Equiv.swap 0 1)) * ψ (update (update x j ((x_1 ∘ ⇑(Equiv.swap 0 1)) 0)) i ((x_1 ∘ ⇑(Equiv.swap 0 1)) 1)) -/ simp [update_comm h]
theorem rdm_Φ (f z i j) : rdm₂ ψ i j f z = ∫ x, f ![x i, x j] * Φ ψ z i j x * ψ x := by
  simp only [rdm₂, Φ, mul_right_comm]
theorem vsw (a b : Space) : ![a, b] ∘ Equiv.swap 0 1 = ![b, a] := by ext1 k; /-> k : Fin (Nat.succ 0).succ  ⊢ (![a, b] ∘ ⇑(Equiv.swap 0 1)) k = ![b, a] k -/ fin_cases k <;> rfl
theorem rdm_sw (f z) {i j} (h : i ≠ j) :
    rdm₂ ψ i j (fun y => f (y ∘ Equiv.swap 0 1)) (fun y => z (y ∘ Equiv.swap 0 1)) = rdm₂ ψ j i f z := by
  simp only [rdm_Φ, Φ_sw z h, vsw]
theorem tn_sw (z) : (fun y : C2 => tn z z (y ∘ Equiv.swap 0 1)) = tn z z := by funext y; /-> y : C2  ⊢ tn z z (y ∘ ⇑(Equiv.swap 0 1)) = tn z z y -/ simp [tn, mul_comm]
theorem Φ_zero (hP : Pauli up ψ) (z) {i j : Fin N} (h : i ≠ j) (s : i.val < up ↔ j.val < up) (x) : Φ ψ (tn z z) i j x = 0 := by
  have a := Φ_sw (ψ := ψ) (tn z z) h x
  --> a : Φ ψ (fun y => tn z z (y ∘ ⇑(Equiv.swap 0 1))) i j x = Φ ψ (tn z z) j i x
  have b (y : C2) : ψ (update (update x j (y 0)) i (y 1)) = -ψ (update (update x i (y 0)) j (y 1)) := by
    rw [← hP i j h s]; congr 1; funext k; simp only [comp, update_apply, Equiv.swap_apply_def]; /-> k : Fin N  ⊢ (if k = i then y 1 else if k = j then y 0 else x k) = if (if k = i then j else if k = j then i else k) = j then y 1 else if (if k = i then j else if k = j then i else k) = i then y 0 else x (if k = i then j else if k = j then i else k) -/ grind
  rw [tn_sw] at a; simp only [Φ, b, mul_neg, integral_neg] at a ⊢; /-> a : ∫ (y : C2), tn z z y * ψ (update (update x i (y 0)) j (y 1)) = -∫ (a : C2), tn z z a * ψ (update (update x i (a 0)) j (a 1))  ⊢ ∫ (y : C2), tn z z y * ψ (update (update x i (y 0)) j (y 1)) = 0 -/ linarith
theorem gem_many (hP : Pauli up ψ) (hψ : Test ψ) {X X' : C2 → ℝ} (hX : Rapid X) (hX' : Rapid X') {ω : Space → ℝ} (hω : Slow ω)
    (ω0 : ∀ x, 0 ≤ ω x) (z : Fn) (i : Fin N) {q Q} (hq : (Slice.one i).Lifts ψ q Q)
    (H : ∀ u, Test u → ∀ (c : Fin N → ℝ) (y : Config N), 0 ≤ q u + ∫ x, (2 * (∑ j ∈ univ.erase i, X' ![x, y j] * c j * u x) +
      ω x * (∑ j ∈ univ.erase i, X ![x, y j] * c j) ^ 2)) :
    0 ≤ Q + ∑ j ∈ univ.erase i, (2 * rdm₂ ψ i j X' (tn z z) + (∫ y : C2, ω (y 0) * X y ^ 2) * rdm₂ ψ i j (tn z z) (tn z z)) := by
  have ne {j} (h : j ∈ univ.erase i) : i ≠ j := (ne_of_mem_erase h).symm
  let k (j : Fin N) (x : Config N) := X ![x i, x j] * Φ ψ (tn z z) i j x
  have r {j} (h : j ∈ univ.erase i) : Rapid (k j) := rapid_Φ hψ.rapid (tn_rapid z z) hX (ne h)
  have I1 j (h : j ∈ univ.erase i) : Integrable fun x => X' ![x i, x j] * Φ ψ (tn z z) i j x * ψ x :=
    ((rapid_Φ hψ.rapid (tn_rapid z z) hX' (ne h)).mul_slow hψ.rapid.slow).integrable
  have I2 j (h : j ∈ univ.erase i) l (h' : l ∈ univ.erase i) : Integrable fun x => k j x * k l x * ω (x i) :=
    (((r h).mul_slow (r h').slow).mul_slow (by fun_prop)).integrable
  have J1 := (integrable_finsetSum _ I1).const_mul 2
  --> J1 : Integrable (fun x => 2 * ∑ i_1 ∈ univ.erase i, X' ![x i, x i_1] * Φ ψ (tn z z) i i_1 x * ψ x) volume
  have J2 := integrable_finsetSum _ fun j h => integrable_finsetSum _ (I2 j h)
  --> J2 : Integrable (fun a => ∑ i_1 ∈ univ.erase i, ∑ i_2 ∈ univ.erase i, k i_1 a * k i_2 a * ω (a i)) volume
  have F := (Slice.one i).fubini (J1.add J2)
  have key := integral_nonneg (μ := (Slice.one i).rest) (f := _ + _) (fun x => ?_) |>.trans_eq (integral_add' hq.1 F.1)
  swap
  --> x : Config N
  --> ⊢ 0 x ≤ ((fun x => q fun y => ψ ((Slice.one i).put x y)) + fun x => ∫ (y : Space), ((fun x => 2 * ∑ i_1 ∈ univ.erase i, X' ![x i, x i_1] * Φ ψ (tn z z) i i_1 x * ψ x) + fun a => ∑ i_1 ∈ univ.erase i, ∑ i_2 ∈ univ.erase i, k i_1 a * k i_2 a * ω (a i)) ((Slice.one i).put x y)) x
  · refine (H _ ((Slice.one i).test hψ x) (fun j => Φ ψ (tn z z) i j x) x).trans_eq ?_
    --> ⊢ (q fun y => ψ ((Slice.one i).put x y)) + ∫ (x_1 : Space), 2 * ∑ j ∈ univ.erase i, X' ![x_1, x j] * Φ ψ (tn z z) i j x * ψ ((Slice.one i).put x x_1) + ω x_1 * (∑ j ∈ univ.erase i, X ![x_1, x j] * Φ ψ (tn z z) i j x) ^ 2 = …
    simp only [Pi.add_apply]; congr 2; funext y; simp only [Slice.one_put, ← sum_mul, ← sum_mul_sum, ← sq]
    --> y : Space
    --> ⊢ 2 * ((∑ i_1 ∈ univ.erase i, X' ![y, x i_1] * Φ ψ (tn z z) i i_1 x) * ψ (update x i y)) + ω y * (∑ j ∈ univ.erase i, X ![y, x j] * Φ ψ (tn z z) i j x) ^ 2 = 2 * ((∑ i_1 ∈ univ.erase i, X' ![update x i y i, update x i y i_1] * Φ ψ (tn z z) i i_1 (update x i y)) * ψ (update x i y)) + (∑ i_1 ∈ univ.erase i, k i_1 (update x i y)) ^ 2 * ω (update x i y i)
    rw [mul_comm (ω y)]; congr 2
    --> ⊢ … * ψ (update x i y) = … * ψ (update x i y)
    · congr 1; /-> ⊢ ∑ i_1 ∈ univ.erase i, … = ∑ i_1 ∈ univ.erase i, … -/ exact sum_congr rfl fun j h => by simp [Φ_i, (ne h).symm]
    --> ⊢ (∑ j ∈ univ.erase i, X ![y, x j] * Φ ψ (tn z z) i j x) ^ 2 = (∑ i_1 ∈ univ.erase i, k i_1 (update x i y)) ^ 2
    · congr 1; /-> ⊢ ∑ j ∈ univ.erase i, X ![y, x j] * Φ ψ (tn z z) i j x = ∑ i_1 ∈ univ.erase i, k i_1 (update x i y) -/ exact sum_congr rfl fun j h => by simp [k, Φ_i, (ne h).symm]
    --> ⊢ ω y = ω (update x i y i)
    · simp
  --> key : 0 ≤ ∫ (a : Config N), q fun y => ψ ((Slice.one i).put a y) ∂(Slice.one i).rest + ∫ (a : Config N), ∫ (y : Space), ((fun x => 2 * ∑ i_1 ∈ univ.erase i, X' ![x i, x i_1] * Φ ψ (tn z z) i i_1 x * ψ x) + fun a => ∑ i_1 ∈ univ.erase i, ∑ i_2 ∈ univ.erase i, k i_1 a * k i_2 a * ω (a i)) ((Slice.one i).put a y) ∂(Slice.one i).rest
  rw [hq.2, F.2, integral_add' J1 J2, integral_const_mul, integral_finsetSum _ I1,
    integral_finsetSum _ fun j h => integrable_finsetSum _ (I2 j h), mul_sum, ← sum_add_distrib] at key
  --> key : 0 ≤ Q + ∑ x ∈ univ.erase i, ((2 * ∫ (a : Config N), X' ![a i, a x] * Φ ψ (tn z z) i x a * ψ a) + ∫ (a : Config N), ∑ i_1 ∈ univ.erase i, k x a * k i_1 a * ω (a i))
  refine key.trans (add_le_add le_rfl (sum_le_sum fun j h => add_le_add (by rw [rdm_Φ]) ?_))
  --> j : Fin N;  h : j ∈ univ.erase i
  --> ⊢ ∫ (a : Config N), ∑ i_1 ∈ univ.erase i, k j a * k i_1 a * ω (a i) ≤ …
  rw [integral_finsetSum _ (I2 j h), ← add_sum_erase _ _ h]
  --> ⊢ (∫ (a : Config N), k j a * k j a * ω (a i)) + ∑ x ∈ (univ.erase i).erase j, ∫ (a : Config N), k j a * k x a * ω (a i) ≤ …
  refine add_le_of_le_of_nonpos (le_of_eq ?_) (sum_nonpos fun l hl => ?_)
  --> ⊢ ∫ (a : Config N), k j a * k j a * ω (a i) = (∫ (y : C2), ω (y 0) * X y ^ 2) * rdm₂ ψ i j (tn z z) (tn z z)
  · let s := Slice.several ![i, j] (Slice.injective_pair (ne h))
    rw [← (s.fubini (I2 j h j h)).2, ← Slice.pair_rdm (Slice.injective_pair (ne h)),
      ← (s.lifts_overlaps hψ.rapid (tn_rapid z z).weight (tn_rapid z z).weight).2, ← integral_const_mul]
    --> ⊢ ∫ (x : Config N), ∫ (y : Config (Nat.succ 0).succ), k j (s.put x y) * k j (s.put x y) * ω (s.put x y i) ∂s.rest = ∫ (a : Config N), (∫ (y : C2), ω (y 0) * X y ^ 2) * (fun u => (∫ (y : Config (Nat.succ 0).succ), tn z z y * u y) * ∫ (y : Config (Nat.succ 0).succ), tn z z y * u y) fun y => ψ (s.put a y) ∂s.rest
    congr 1; funext x; rw [← integral_mul_const]; congr 1; funext y
    --> x : Config N;  y : Config (Nat.succ 0).succ  ⊢ … = ω (y 0) * X y ^ 2 * … fun y => ψ (s.put x y)
    have : ![y 0, y 1] = y := by ext1 k; fin_cases k <;> rfl
    simp only [s, pput (ne h), k, Φ_j _ (ne h), Φ_i]; simp [ne h, this, Φ]; /-> ⊢ (X y * ∫ (y : C2), tn z z y * ψ (update (update x i (y 0)) j (y 1))) * (X y * ∫ (y : C2), tn z z y * ψ (update (update x i (y 0)) j (y 1))) * ω (y 0) = ω (y 0) * X y ^ 2 * ((∫ (y : Config 2), tn z z y * ψ (update (update x i (y 0)) j (y 1))) * ∫ (y : Config 2), tn z z y * ψ (update (update x i (y 0)) j (y 1))) -/ ring
  --> l : Fin N;  hl : l ∈ (univ.erase i).erase j  ⊢ ∫ (a : Config N), k j a * k l a * ω (a i) ≤ 0
  · have h' := mem_of_mem_erase hl
    --> h' : l ∈ univ.erase i
    have jl := (ne_of_mem_erase hl).symm
    --> jl : j ≠ l
    by_cases a : i.val < up ↔ j.val < up
    --> a : ↑i < up ↔ ↑j < up
    · simp [k, Φ_zero hP z (ne h) a]
    --> a : ¬(↑i < up ↔ ↑j < up)
    by_cases b : i.val < up ↔ l.val < up
    --> b : ↑i < up ↔ ↑l < up
    · simp [k, Φ_zero hP z (ne h') b]
    --> b : ¬(↑i < up ↔ ↑l < up)
    rw [← ((Slice.several ![j, l] (Slice.injective_pair jl)).fubini (I2 j h l h')).2]
    --> ⊢ ∫ (x : Config N), ∫ (y : Config (Nat.succ 0).succ), k j ((Slice.several ![j, l] ⋯).put x y) * k l ((Slice.several ![j, l] ⋯).put x y) * ω ((Slice.several ![j, l] ⋯).put x y i) ∂(Slice.several ![j, l] ⋯).rest ≤ 0
    refine integral_nonpos fun x => ?_
    --> x : Config N
    --> ⊢ ∫ (y : Config (Nat.succ 0).succ), k j ((Slice.several ![j, l] ⋯).put x y) * k l ((Slice.several ![j, l] ⋯).put x y) * ω ((Slice.several ![j, l] ⋯).put x y i) ≤ 0 x
    have ij := ne h; have il := ne h'
    --> ij : i ≠ j;  il : i ≠ l
    have e (w) : Φ ψ (tn z z) i l (update x j w) = -Φ ψ (tn z z) i j (update x l w) := by
      simp only [Φ, ← integral_neg, ← mul_neg, ← hP j l jl (by tauto)]
      --> ⊢ ∫ (y : C2), tn z z y * ψ (update (update (update x j w) i (y 0)) l (y 1)) = ∫ (a : C2), tn z z a * ψ (update (update (update x l w) i (a 0)) j (a 1) ∘ ⇑(Equiv.swap j l))
      congr 1; funext y; congr 2; funext m; simp only [comp, update_apply, Equiv.swap_apply_def]; clear * - ij il jl; /-> y : C2;  m : Fin N  ⊢ (if m = l then y 1 else if m = i then y 0 else if m = j then w else x m) = if (if m = j then l else if m = l then j else m) = j then y 1 else if (if m = j then l else if m = l then j else m) = i then y 0 else if (if m = j then l else if m = l then j else m) = l then w else x (if m = j then l else if m = l then j else m) -/ grind
    let g (w) := X ![x i, w] * Φ ψ (tn z z) i j (update x l w)
    have : ∀ y : C2, k j (update (update x j (y 0)) l (y 1)) * k l (update (update x j (y 0)) l (y 1)) *
        ω (update (update x j (y 0)) l (y 1) i) = -(ω (x i) * (g (y 0) * g (y 1))) := fun y => by
      --> y : C2
      --> ⊢ k j (update (update x j (y 0)) l (y 1)) * k l (update (update x j (y 0)) l (y 1)) * ω (update (update x j (y 0)) l (y 1) i) = -(ω (x i) * (g (y 0) * g (y 1)))
      simp only [k]; rw [Φ_j _ il, e, update_comm jl, Φ_j _ ij]; simp [ij, il, jl.symm, g]; /-> ⊢ X ![x i, y 0] * Φ ψ (tn z z) i j (update x l (y 1)) * (X ![x i, y 1] * Φ ψ (tn z z) i j (update x l (y 0))) * ω (x i) = ω (x i) * (X ![x i, y 0] * Φ ψ (tn z z) i j (update x l (y 0)) * (X ![x i, y 1] * Φ ψ (tn z z) i j (update x l (y 1)))) -/ ring
    simp only [pput jl, this, integral_neg, integral_const_mul, int2 g g]
    --> ⊢ -(ω (x i) * ((∫ (x : Space), g x) * ∫ (x : Space), g x)) ≤ 0 x
    exact neg_nonpos.2 (mul_nonneg (ω0 _) (mul_self_nonneg _))
end W
end
end

-- Module Many
section
set_option maxHeartbeats 300000
noncomputable section
namespace W
open QM Finset Real Numerics Function QM.Fock
open scoped RealInnerProductSpace
variable {M N up : ℕ} {φ χ : ℕ → Fn} {ψ : Config N → ℝ}
open Classical in
def toF (u : Space → ℝ) : Fn := if h : Test u then mkF u h.trial h.smooth else 0
theorem ev_toF {u} (h : Test u) : ev (toF u) = u := by simp [toF, h]
def Lf (ψ : Config N → ℝ) (q : Fn → ℝ) (Q : ℝ) := ∃ P : Fin N → ℝ, (∀ i, (Slice.one i).Lifts ψ (fun u => q (toF u)) (P i)) ∧ ∑ i, P i = Q
section
variable {q r : Fn → ℝ} {a b : ℝ}
theorem Lf.add : Lf ψ q a → Lf ψ r b → Lf ψ (fun u => q u + r u) (a + b)
  | ⟨_, p, e⟩, ⟨_, p', e'⟩ => ⟨_, fun i => (p i).add (p' i), by rw [sum_add_distrib, e, e']⟩
theorem Lf.sub : Lf ψ q a → Lf ψ r b → Lf ψ (fun u => q u - r u) (a - b)
  | ⟨_, p, e⟩, ⟨_, p', e'⟩ => ⟨_, fun i => (p i).sub (p' i), by rw [sum_sub_distrib, e, e']⟩
theorem Lf.mul (c : ℝ) : Lf ψ q a → Lf ψ (fun u => c * q u) (c * a)
  | ⟨_, p, e⟩ => ⟨_, fun i => (p i).const_mul c, by rw [← mul_sum, e]⟩
theorem Lf.sum {ι} (s : Finset ι) {q : ι → Fn → ℝ} {a : ι → ℝ} (h : ∀ k, Lf ψ (q k) (a k)) :
    Lf ψ (fun u => ∑ k ∈ s, q k u) (∑ k ∈ s, a k) := by
  choose P p e using h
  --> P : ι → Fin N → ℝ;  p : ∀ (k : ι) (i : Fin N), (Slice.one i).Lifts ψ (fun u => q k (toF u)) (P k i)
  --> e : ∀ (k : ι), ∑ i, P k i = a k
  exact ⟨_, fun i => .sum s fun k _ => p k i, by rw [sum_comm]; /-> ⊢ ∑ y ∈ s, ∑ x, P y x = ∑ k ∈ s, a k -/ simp [e]⟩
theorem Lf.congr (p : Lf ψ q a) (h : ∀ u, r u = q u) : Lf ψ r a := funext h ▸ p
theorem Lf.of (hψ : Test ψ) {q'} {P : Fin N → ℝ} (p : ∀ i, (Slice.one i).Lifts ψ q' (P i)) (h : ∀ u, q u = q' (ev u)) : Lf ψ q (∑ i, P i) :=
  ⟨P, fun i => by simpa only [Slice.Lifts, h, ev_toF ((Slice.one i).test hψ _)] using p i, rfl⟩
end
theorem lf_ov (hψ : Test ψ) (f g) : Lf ψ (fun u => ov f u * ov g u) (R1 ψ f g) :=
  .of hψ (fun i => Slice.one_rdm (i := i) ▸ (Slice.one i).lifts_overlaps hψ.rapid (ev_rapid f).weight (ev_rapid g).weight)
    fun u => by simp only [ov_eq]
theorem lf_pot (hψ : Test ψ) {V} (h : Weight V) : Lf ψ (fun u => pot V u u) (∑ i, ∫ x, V (x i) * ψ x ^ 2) :=
  .of hψ (fun i => (Slice.one i).lifts_mean hψ.rapid h) (pot_self h)
theorem lf_gr (hψ : Test ψ) : Lf ψ (fun u => gr u u) (∑ i, ∫ x, gradSqOf i ψ x) :=
  .of hψ (q' := fun u => ∫ y, gradSq u y) (fun i => by simpa using lifts_gradSq hψ i (Weight.const 1)) gr_self
theorem lf_Q (hψ : Test ψ) {V} (h : Weight V) : ∃ a, Lf ψ (fun u => pot V (Qo M φ χ u) (Qo M φ χ u)) a := by
  have l (p) : Lf ψ (fun u => ov (φ p) u * pot V (χ p) u) _ := .of hψ (fun i => (Slice.one i).lifts_overlaps hψ.rapid
    (ev_rapid (φ p)).weight (h.mul_slow (ev_rapid (χ p)).slow)) fun u => by simp only [ov_eq, pot_eq h, mul_assoc]
  --> l : ∀ (p : ℕ), Lf ψ (fun u => (ov (φ p)) u * ((pot V) (χ p)) u) (∑ i, (Slice.one i).rdm ψ (fun x => ev (φ p) x) fun x => V x * ev (χ p) x)
  refine ⟨_, (((lf_pot hψ h).sub (.mul 2 (.sum (range M) l))).add (.sum (range M) fun p => .sum (range M) fun q =>
    (lf_ov hψ (φ p) (φ q)).mul (pot V (χ p) (χ q)))).congr fun u => ?_⟩
  --> u : Fn
  --> ⊢ ((pot V) (Qo M φ χ u)) (Qo M φ χ u) = ((pot V) u) u - 2 * ∑ k ∈ range M, (ov (φ k)) u * ((pot V) (χ k)) u + ∑ k ∈ range M, ∑ k_1 ∈ range M, ((pot V) (χ k)) (χ k_1) * ((ov (φ k)) u * (ov (φ k_1)) u)
  simp only [Qo, map_sub, LinearMap.sub_apply, lc_quad]
  --> ⊢ ((pot V) u) u - ((pot V) (lc M (co φ u) χ)) u - (((pot V) u) (lc M (co φ u) χ) - quad M (fun i j => ((pot V) (χ i)) (χ j)) (co φ u)) = …
  rw [pot_comm V u (lc ..), lc_left]; simp only [quad, co, mul_assoc, mul_left_comm (pot V _ _)]; /-> ⊢ ((pot V) u) u - ∑ i ∈ range M, (ov (φ i)) u * ((pot V) (χ i)) u - (∑ i ∈ range M, (ov (φ i)) u * ((pot V) (χ i)) u - ∑ x ∈ range M, ∑ j ∈ range M, (ov (φ x)) u * (((pot V) (χ x)) (χ j) * (ov (φ j)) u)) = ((pot V) u) u - 2 * ∑ i ∈ range M, (ov (φ i)) u * ((pot V) (χ i)) u + ∑ x ∈ range M, ∑ x_1 ∈ range M, (ov (φ x)) u * (((pot V) (χ x)) (χ x_1) * (ov (φ x_1)) u) -/ ring

theorem HJ.S2 (c : ℕ → ℕ → ℝ) {f : ℕ → ℕ → C2 → ℝ} {a : ℕ → ℕ → ℝ} {g : C2 → ℝ} (h : ∀ p q, HJ (fun y => f p q y * g y) (a p q)) :
    HJ (fun y => W.S2 M (fun p q => c p q * f p q y) * g y) (W.S2 M fun p q => c p q * a p q) := by
  simpa only [one_mul, W.S2] using HJ.sums M (fun _ => 1) fun p => HJ.sums M (c p) (h p)
theorem S2_S2 (f g : ℕ → ℕ → ℝ) : S2 M f * S2 M g = S4 M fun p q r s => f p q * g r s := by
  simp only [S4, S2_mul]; rw [mul_comm, ← S2_mul]; simp only [mul_comm]

structure TB where
  (M nw : ℕ)
  (φ χ : ℕ → Fn)
  (wc wb : ℕ → ℝ)
  G : ℕ → Gm
  (t Tp : ℕ → ℕ → ℕ → ℝ)
  z : ℕ → ℕ → ℝ
  ε : ℝ
namespace TB
variable (T : TB)
def w (y : C2) := gp T.nw T.wc T.wb 0 (y 0 - y 1)
@[fun_prop] theorem w_slow : Slow fun y => T.w y := by unfold w; /-> ⊢ Slow fun y => gp T.nw T.wc T.wb 0 (y 0 - y 1) -/ fun_prop
def Wm (p q r s : ℕ) := kB T.nw T.wc T.wb (mul (T.φ p) (T.φ r)) (mul (T.φ q) (T.φ s))
def rB (a : ℕ) : BF := bs T.nw T.wc fun k => (T.G a).B 0 (T.wb k)
def res (a p q : ℕ) := T.rB a (T.φ p) (T.φ q) - S2 T.M fun r s => T.Tp a r s * T.Wm p q r s
def NN (a b : ℕ) := ∑ k ∈ range T.nw, T.wc k * (T.G a).BB (T.G b) 0 (T.wb k) -
  S2 T.M (fun p q => T.Tp a p q * T.rB b (T.φ p) (T.φ q)) - S2 T.M fun p q => T.Tp b p q * T.res a p q
def Dm (a r s : ℕ) := 2 * ((T.G a).B 0 0 (T.χ r) (T.χ s) - T.Tp a r s) - ∑ b ∈ range 3, T.NN a b * (T.z b r * T.z b s) -
  (S2 T.M (fun p q => T.res a p q ^ 2) / T.ε + 2 * (T.G a).K T.M T.φ T.χ (T.t a)) * (T.z a r * T.z a s)
def Baz (Y : ℕ → ℕ → ℕ → ℕ → ℝ) := ∀ c : ℕ → ℕ → ℝ, ∃ g : ℕ → ℕ → ℝ,
  S4 T.M (fun p q r s => (2 * Y p q r s - ∑ a ∈ range 3, T.z a p * T.z a q * T.Dm a r s) * (c p q * c r s)) ≤
    2 * S2 T.M (fun p q => g p q * c p q) - S4 T.M (fun p q r s => T.Wm p q r s * (g p q * g r s)) - 3 * T.ε * S2 T.M fun p q => g p q ^ 2
def ζ (a : ℕ) := lc T.M (T.z a) T.φ
theorem pair {Y} (hε : 0 < T.ε) (hB : T.Baz Y) {V : C2 → ℝ} (hV : Weight V) (hw : ∀ y, 0 < T.w y ∧ 1 ≤ T.w y * V y) {u} (hu : Rapid u) :
    2 * S4 T.M (fun p q r s => Y p q r s * ((∫ y, tn (T.φ p) (T.φ q) y * u y) * ∫ y, tn (T.φ r) (T.φ s) y * u y)) +
    ∑ a ∈ range 3, 2 * ((∫ y, (T.G a).Ξ' T.M T.φ T.χ y * u y) * (∫ y, tn (T.ζ a) (T.ζ a) y * u y) +
      (∫ y, (T.G a).Ξ' T.M T.φ T.χ (y ∘ Equiv.swap 0 1) * u y) * (∫ y, tn (T.ζ a) (T.ζ a) y * u y) +
      (T.G a).K T.M T.φ T.χ (T.t a) * ((∫ y, tn (T.ζ a) (T.ζ a) y * u y) * ∫ y, tn (T.ζ a) (T.ζ a) y * u y)) ≤ ∫ y, V y * u y ^ 2 := by
  obtain ⟨c, hc⟩ : ∃ c : ℕ → ℕ → ℝ, ∀ p q, HJ (fun y => tn (T.φ p) (T.φ q) y * u y) (c p q) := ⟨_, fun p q => ⟨by fun_prop, rfl⟩⟩
  obtain ⟨g, hg⟩ := hB c
  --> g : ℕ → ℕ → ℝ
  --> hg : (S4 T.M fun p q r s => (2 * Y p q r s - ∑ a ∈ range 3, T.z a p * T.z a q * T.Dm a r s) * (c p q * c r s)) ≤ ((2 * S2 T.M fun p q => g p q * c p q) - S4 T.M fun p q r s => T.Wm p q r s * (g p q * g r s)) - 3 * T.ε * S2 T.M fun p q => g p q ^ 2
  let A (a) := S2 T.M fun p q => T.z a p * T.z a q * c p q
  have hA (a) : ∫ y, tn (T.ζ a) (T.ζ a) y * u y = A a := ((HJ.S2 _ hc).congr fun y => by
    --> a : ℕ;  y : C2
    --> ⊢ tn (T.ζ a) (T.ζ a) y * u y = (S2 T.M fun p q => T.z a p * T.z a q * tn (T.φ p) (T.φ q) y) * u y
    congr 1; simp only [tn, ζ, ev_lc, sum_mul_sum]; exact S2c fun _ _ _ _ => by ring).2
  let P (g : ℕ → ℕ → ℝ) (y : C2) := S2 T.M fun p q => g p q * tn (T.φ p) (T.φ q) y
  let Γ (a y) := (T.G a).f y - P (T.Tp a) y
  let X (a) := (∫ y, (T.G a).Ξ' T.M T.φ T.χ y * u y) + ∫ y, (T.G a).Ξ' T.M T.φ T.χ (y ∘ Equiv.swap 0 1) * u y
  have hΓ (a) : HJ (fun y => Γ a y * u y) (X a + S2 T.M (fun p q => (T.G a).B 0 0 (T.χ p) (T.χ q) * c p q) + -1 * S2 T.M fun p q => T.Tp a p q * c p q) :=
    (((HJ.add ⟨(((T.G a).Ξ'_rapid T.M T.φ T.χ).mul_slow hu.slow).integrable, rfl⟩
      ⟨((((T.G a).Ξ'_rapid T.M T.φ T.χ).comp (.perm (Equiv.swap 0 1))).mul_slow hu.slow).integrable, rfl⟩).add (.S2 _ hc)).add
      ((HJ.S2 _ hc).mul _)).congr fun y => by simp only [Γ, P]; /-> a : ℕ;  y : C2  ⊢ ((T.G a).f y - S2 T.M fun p q => T.Tp a p q * tn (T.φ p) (T.φ q) y) * u y = Gm.Ξ' T.M T.φ T.χ (T.G a) y * u y + … + (S2 T.M fun p q => (((T.G a).B 0 0) (T.χ p)) (T.χ q) * tn (T.φ p) (T.φ q) y) * u y + -1 * ((S2 T.M fun p q => T.Tp a p q * tn (T.φ p) (T.φ q) y) * u y) -/ linear_combination (-u y) * (T.G a).Ξ'_sym (M := T.M) (φ := T.φ) (χ := T.χ) y
  have w1 (p q r s) : HJ (fun y => tn (T.φ r) (T.φ s) y * (T.w y * tn (T.φ p) (T.φ q) y)) (T.Wm p q r s) := by
    rw [Wm, kB_eq]; /-> ⊢ HJ … (∑ k ∈ range T.nw, T.wc k * ((gB (T.wb k)) ((mul (T.φ p)) (T.φ r))) ((mul (T.φ q)) (T.φ s))) -/ exact (HJ.sums _ _ fun k => hjB ..).congr fun y => by simp only [w, gp_eq, tn, ev_mul]; /-> y : C2  ⊢ ev (T.φ r) (y 0) * ev (T.φ s) (y 1) * ((∑ k ∈ range T.nw, T.wc k * ga (T.wb k) 0 (y 0 - y 1)) * (ev (T.φ p) (y 0) * ev (T.φ q) (y 1))) = (∑ i ∈ range T.nw, T.wc i * ga (T.wb i) 0 (y 0 - y 1)) * (ev (T.φ p) (y 0) * ev (T.φ r) (y 0) * (ev (T.φ q) (y 1) * ev (T.φ s) (y 1))) -/ ring
  have w2 (a p q) : HJ (fun y => tn (T.φ p) (T.φ q) y * (T.w y * (T.G a).f y)) (T.rB a (T.φ p) (T.φ q)) := by
    rw [rB, bs_eq]; exact (HJ.sum _ _ fun k => (T.G a).hB ..).congr fun y => by
      --> y : C2
      --> ⊢ … = ∑ i ∈ range T.nw, T.wc i * ((T.G a).f y * (ga 0 (T.G a).C (y 0) * ga (T.wb i) 0 (y 0 - y 1) * tn (T.φ p) (T.φ q) y))
      simp only [w, gp_eq, sum_mul, mul_sum, ga_zero]; /-> ⊢ ∑ i ∈ range T.nw, tn (T.φ p) (T.φ q) y * (T.wc i * ga (T.wb i) 0 (y 0 - y 1) * (T.G a).f y) = ∑ x ∈ range T.nw, T.wc x * ((T.G a).f y * (1 * ga (T.wb x) 0 (y 0 - y 1) * tn (T.φ p) (T.φ q) y)) -/ exact scongr fun _ _ => by ring
  have w3 (a p q) : HJ (fun y => tn (T.φ p) (T.φ q) y * (T.w y * Γ a y)) (T.res a p q) := by
    rw [res, sub_eq_add_neg, ← neg_one_mul]
    --> ⊢ HJ … (((T.rB a) (T.φ p)) (T.φ q) + -1 * S2 T.M fun r s => T.Tp a r s * T.Wm p q r s)
    exact ((w2 a p q).add ((HJ.S2 _ (w1 p q)).mul _)).congr fun y => by simp only [Γ, P]; /-> y : C2  ⊢ tn (T.φ p) (T.φ q) y * (T.w y * ((T.G a).f y - S2 T.M fun p q => T.Tp a p q * tn (T.φ p) (T.φ q) y)) = tn (T.φ p) (T.φ q) y * (T.w y * (T.G a).f y) + -1 * ((S2 T.M fun p q => T.Tp a p q * tn (T.φ p) (T.φ q) y) * (T.w y * tn (T.φ p) (T.φ q) y)) -/ ring
  have w4 (a b) : HJ (fun y => Γ b y * (T.w y * Γ a y)) (T.NN a b) := by
    have : HJ (fun y => T.w y * ((T.G a).f y * (T.G b).f y)) _ := .sums T.nw T.wc fun k =>
      ((T.G a).hBB (T.G b) 0 (T.wb k)).congr fun y => by rw [ga_zero, ga]; /-> k : ℕ;  y : C2  ⊢ rexp (-|T.wb k| * ‖y 0 - y 1 - 0‖ ^ 2) * ((T.G a).f y * (T.G b).f y) = (T.G b).f y * ((T.G a).f y * (fun x => 1) (y 0) * rexp (-|T.wb k| * ‖y 0 - y 1 - 0‖ ^ 2)) -/ ring
    --> this : HJ (fun y => T.w y * ((T.G a).f y * (T.G b).f y)) (∑ i ∈ range T.nw, T.wc i * (T.G a).BB (T.G b) 0 (T.wb i))
    rw [NN, sub_eq_add_neg, sub_eq_add_neg, ← neg_one_mul, ← neg_one_mul (S2 ..)]
    --> ⊢ HJ (fun y => Γ b y * (T.w y * Γ a y)) ((∑ k ∈ range T.nw, T.wc k * (T.G a).BB (T.G b) 0 (T.wb k) + -1 * S2 T.M fun p q => T.Tp a p q * ((T.rB b) (T.φ p)) (T.φ q)) + -1 * S2 T.M fun p q => T.Tp b p q * T.res a p q)
    exact ((this.add ((HJ.S2 _ (w2 b)).mul _)).add ((HJ.S2 _ (w3 a)).mul _)).congr fun y => by simp only [Γ, P]; ring
  have I := (((HJ.S2 (M := T.M) g hc).add (.sums 3 A hΓ)).mul 2).add (.mul
    (((HJ.S2 (M := T.M) (f := fun p q => tn (T.φ p) (T.φ q)) (g := fun y => T.w y * P g y) g fun p q =>
        (HJ.S2 (M := T.M) g (w1 p q)).congr fun y => by simp only [P]; ring).add
      (.mul (.sums (f := Γ) (g := fun y => T.w y * P g y) 3 A fun a => (HJ.S2 (M := T.M) g (w3 a)).congr fun y => by simp only [P]; ring) 2)).add
      (.sums (f := Γ) (g := fun y => T.w y * ∑ b ∈ range 3, A b * Γ b y) 3 A fun a => (HJ.sums 3 A (w4 a)).congr fun y => by ring)) (-1))
  have key := integral_mono (g := fun y => V y * u y ^ 2) I.1 (by fun_prop) fun y => by
    --> y : C2
    --> ⊢ 2 * ((S2 T.M fun p q => g p q * tn (T.φ p) (T.φ q) y) * u y + (∑ i ∈ range 3, A i * Γ i y) * u y) + -1 * ((S2 T.M fun p q => g p q * tn (T.φ p) (T.φ q) y) * (T.w y * P g y) + 2 * ((∑ i ∈ range 3, A i * Γ i y) * (T.w y * P g y)) + (∑ i ∈ range 3, A i * Γ i y) * (T.w y * ∑ b ∈ range 3, A b * Γ b y)) ≤ (fun y => V y * u y ^ 2) y
    obtain ⟨a, b⟩ := hw y
    --> a : 0 < T.w y;  b : 1 ≤ T.w y * V y
    refine le_of_mul_le_mul_left ?_ a
    --> ⊢ T.w y * (… + …) ≤ T.w y * (fun y => V y * u y ^ 2) y
    simp only [P]
    --> ⊢ T.w y * (… + -1 * (… * (T.w y * S2 T.M fun p q => g p q * tn (T.φ p) (T.φ q) y) + 2 * ((∑ i ∈ range 3, A i * Γ i y) * (T.w y * S2 T.M fun p q => g p q * tn (T.φ p) (T.φ q) y)) + (∑ i ∈ range 3, A i * Γ i y) * (T.w y * ∑ i ∈ range 3, A i * Γ i y))) ≤ T.w y * (V y * u y ^ 2)
    linarith only [mul_le_mul_of_nonneg_right b (sq_nonneg (u y)),
      sq_nonneg (u y - T.w y * ((S2 T.M fun p q => g p q * tn (T.φ p) (T.φ q) y) + ∑ b ∈ range 3, A b * Γ b y))]
  --> key : ∫ (x : C2), 2 * ((S2 T.M fun p q => g p q * tn (T.φ p) (T.φ q) x) * u x + (∑ i ∈ range 3, A i * Γ i x) * u x) + -1 * ((S2 T.M fun p q => g p q * tn (T.φ p) (T.φ q) x) * (T.w x * P g x) + 2 * ((∑ i ∈ range 3, A i * Γ i x) * (T.w x * P g x)) + (∑ i ∈ range 3, A i * Γ i x) * (T.w x * ∑ b ∈ range 3, A b * Γ b x)) ≤ ∫ (x : C2), V x * u x ^ 2
  rw [I.2] at key
  --> key : 2 * ((S2 T.M fun p q => g p q * c p q) + ∑ i ∈ range 3, A i * ((X i + S2 T.M fun p q => (((T.G i).B 0 0) (T.χ p)) (T.χ q) * c p q) + -1 * S2 T.M fun p q => T.Tp i p q * c p q)) + -1 * (((S2 T.M fun p q => g p q * S2 T.M fun p_1 q_1 => g p_1 q_1 * T.Wm p q p_1 q_1) + 2 * ∑ i ∈ range 3, A i * S2 T.M fun p q => g p q * T.res i p q) + ∑ i ∈ range 3, A i * ∑ i_1 ∈ range 3, A i_1 * T.NN i i_1) ≤ ∫ (x : C2), V x * u x ^ 2
  have r (a) : 2 * (A a * S2 T.M fun p q => g p q * T.res a p q) ≤
      T.ε * S2 T.M (fun p q => g p q ^ 2) + A a ^ 2 / T.ε * S2 T.M fun p q => T.res a p q ^ 2 := by
    simp only [← S2_mul, ← S2_add]; refine sle fun p _ => sle fun q _ => ?_
    --> p : ℕ;  x✝¹ : p < T.M;  q : ℕ;  x✝ : q < T.M
    --> ⊢ (fun p q => 2 * (A a * (g p q * T.res a p q))) p q ≤ (fun p q => T.ε * g p q ^ 2 + A a ^ 2 / T.ε * T.res a p q ^ 2) p q
    have : 0 ≤ (T.ε * g p q - A a * T.res a p q) ^ 2 / T.ε := by positivity
    rw [← sub_nonneg]; convert this using 1; field_simp; /-> ⊢ T.ε ^ 2 * g p q ^ 2 + A a ^ 2 * T.res a p q ^ 2 - T.ε * g p q * A a * T.res a p q * 2 = (T.ε * g p q - A a * T.res a p q) ^ 2 -/ ring
  have e : S4 T.M (fun p q r s => (2 * Y p q r s - ∑ a ∈ range 3, T.z a p * T.z a q * T.Dm a r s) * (c p q * c r s)) =
      2 * S4 T.M (fun p q r s => Y p q r s * (c p q * c r s)) - ∑ a ∈ range 3, A a * S2 T.M fun r s => T.Dm a r s * c r s := by
    simp only [A, S2_S2]; simp only [S4, ← S2_mul, ← S2_sum, ← S2_sub]
    --> ⊢ (S2 T.M fun p q => S2 T.M fun r s => …) = S2 T.M fun p q => S2 T.M fun p_1 q_1 => 2 * (Y p q p_1 q_1 * (c p q * c p_1 q_1)) - ∑ i ∈ range 3, T.z i p * T.z i q * c p q * (T.Dm i p_1 q_1 * c p_1 q_1)
    exact S4c fun _ _ _ _ _ _ _ _ => by simp only [sum_range_succ, sum_range_zero]; /-> x✝⁷ : ℕ;  x✝⁶ : x✝⁷ < T.M;  x✝⁵ : ℕ;  x✝⁴ : x✝⁵ < T.M;  x✝³ : ℕ;  x✝² : x✝³ < T.M;  x✝¹ : ℕ;  x✝ : x✝¹ < T.M  ⊢ (long) -/ ring
  have f (a) : S2 T.M (fun r s => T.Dm a r s * c r s) = 2 * (S2 T.M (fun p q => (T.G a).B 0 0 (T.χ p) (T.χ q) * c p q) -
      S2 T.M fun p q => T.Tp a p q * c p q) - ∑ b ∈ range 3, T.NN a b * A b -
      (S2 T.M (fun p q => T.res a p q ^ 2) / T.ε + 2 * (T.G a).K T.M T.φ T.χ (T.t a)) * A a := by
    simp only [A, ← S2_mul, ← S2_sum, ← S2_sub]
    --> ⊢ … = S2 T.M fun p q => 2 * (… - T.Tp a p q * c p q) - ∑ i ∈ range 3, T.NN a i * (T.z i p * T.z i q * c p q) - … * (T.z a p * T.z a q * c p q)
    exact S2c fun _ _ _ _ => by simp only [Dm, sum_range_succ, sum_range_zero]; /-> x✝² : x✝³ < T.M;  x✝ : x✝¹ < T.M  ⊢ (long) -/ ring
  have k : S4 T.M (fun p q r s => T.Wm p q r s * (g p q * g r s)) = S2 T.M fun p q => g p q * S2 T.M fun r s => g r s * T.Wm p q r s := by
    simp only [← S2_mul]; /-> ⊢ … = S2 T.M fun p q => S2 T.M fun p_1 q_1 => g p q * (g p_1 q_1 * T.Wm p q p_1 q_1) -/ exact S4c fun _ _ _ _ _ _ _ _ => by ring
  simp only [e, f, k] at hg
  --> hg : (2 * S4 T.M fun p q r s => Y p q r s * (c p q * c r s)) - ∑ x ∈ range 3, A x * (2 * ((S2 T.M fun p q => (((T.G x).B 0 0) (T.χ p)) (T.χ q) * c p q) - S2 T.M fun p q => T.Tp x p q * c p q) - ∑ b ∈ range 3, T.NN x b * A b - ((S2 T.M fun p q => T.res x p q ^ 2) / T.ε + 2 * Gm.K T.M T.φ T.χ (T.G x) (T.t x)) * A x) ≤ (… - S2 T.M fun p q => g p q * S2 T.M fun r s => g r s * T.Wm p q r s) - …
  simp only [(hc _ _).2, hA, X, sum_range_succ, sum_range_zero] at hg key ⊢
  linear_combination hg + key + r 0 + r 1 + r 2

def WQ (Wp : ℕ → Space → ℝ) (u : Fn) := ∑ a ∈ range 3, pot (Wp a) (Qo T.M T.φ T.χ u) (Qo T.M T.φ T.χ u)
def PS (V : ℝ → ℝ) (ψ : Config N → ℝ) := ∑ i, ∑ j ∈ Iio i, ∫ x, V ‖x i - x j‖ * ψ x ^ 2
structure OK (Y : ℕ → ℕ → ℕ → ℕ → ℝ) (V : ℝ → ℝ) (Wp : ℕ → Space → ℝ) : Prop where
  orth : ON T.M T.φ
  bi : Bi T.M T.φ T.χ
  eps : 0 < T.ε
  baz : T.Baz Y
  hV : Weight fun y : C2 => V ‖y 0 - y 1‖
  hw : ∀ r, 0 ≤ r → 0 < gs T.nw T.wc T.wb r ∧ 1 ≤ gs T.nw T.wc T.wb r * V r
  hW : ∀ a, Weight (Wp a)
  hω : ∀ a < 3, ∀ x, 0 < (T.G a).ω x ∧ 1 ≤ (T.G a).ω x * Wp a x
theorem sum_pairs (F : Fin N → Fin N → ℝ) : ∑ i, ∑ j ∈ univ.erase i, F i j = ∑ i, ∑ j ∈ Iio i, (F i j + F j i) := …  -- left out, as it's much like another proof
variable {T}
theorem many {Y V Wp} (h : T.OK Y V Wp) (hP : Pauli up ψ) (hψ : Test ψ) : ∃ Q, Lf ψ (T.WQ Wp) Q ∧
    S4 T.M (fun p q r s => Y p q r s * g2 T.φ (embed up ψ) p q r s) ≤ PS V ψ + Q := by
  choose Q hQ using fun a => lf_Q (M := T.M) (φ := T.φ) (χ := T.χ) hψ (h.hW a)
  --> Q : ℕ → ℝ;  hQ : ∀ (a : ℕ), Lf ψ (fun u => ((pot (Wp a)) (Qo T.M T.φ T.χ u)) (Qo T.M T.φ T.χ u)) (Q a)
  refine ⟨_, .sum _ hQ, ?_⟩
  --> ⊢ (S4 T.M fun p q r s => Y p q r s * g2 T.φ (embed up ψ) p q r s) ≤ PS V ψ + ∑ k ∈ range 3, Q k
  let F (a i j) := 2 * rdm₂ ψ i j ((T.G a).Ξ' T.M T.φ T.χ) (tn (T.ζ a) (T.ζ a)) +
    (T.G a).K T.M T.φ T.χ (T.t a) * rdm₂ ψ i j (tn (T.ζ a) (T.ζ a)) (tn (T.ζ a) (T.ζ a))
  have A a (ha : a < 3) : 0 ≤ Q a + ∑ i, ∑ j ∈ Iio i, (F a i j + F a j i) := by
    obtain ⟨P, p, e⟩ := hQ a
    --> P : Fin N → ℝ
    --> p : ∀ (i : Fin N), (Slice.one i).Lifts ψ (fun u => (fun u => ((pot (Wp a)) (Qo T.M T.φ T.χ u)) (Qo T.M T.φ T.χ u)) (toF u)) (P i)
    --> e : ∑ i, P i = Q a
    rw [← sum_pairs, ← e, ← sum_add_distrib]; refine sum_nonneg fun i _ => ?_
    --> i : Fin N;  x✝ : i ∈ univ  ⊢ 0 ≤ P i + ∑ j ∈ univ.erase i, F a i j
    simp only [F, ← (T.G a).norm_Ξ _ h.orth]
    --> ⊢ 0 ≤ P i + ∑ x ∈ univ.erase i, (2 * rdm₂ ψ i x (Gm.Ξ' T.M T.φ T.χ (T.G a)) (tn (T.ζ a) (T.ζ a)) + (∫ (y : C2), (T.G a).ω (y 0) * Gm.Ξ T.M T.φ T.χ (T.G a) (T.t a) y ^ 2) * rdm₂ ψ i x (tn (T.ζ a) (T.ζ a)) (tn (T.ζ a) (T.ζ a)))
    refine gem_many hP hψ ((T.G a).Ξ_rapid ..) ((T.G a).Ξ'_rapid ..) (T.G a).ω_slow (fun x => (h.hω a ha x).1.le) _ i (p i) fun u hu c y => ?_
    --> u : Space → ℝ;  hu : Test u;  c : Fin N → ℝ;  y : Config N
    --> ⊢ 0 ≤ (fun u => ((pot (Wp a)) (Qo T.M T.φ T.χ u)) (Qo T.M T.φ T.χ u)) (toF u) + ∫ (x : Space), 2 * ∑ j ∈ univ.erase i, Gm.Ξ' T.M T.φ T.χ (T.G a) ![x, y j] * c j * u x + (T.G a).ω x * (∑ j ∈ univ.erase i, Gm.Ξ T.M T.φ T.χ (T.G a) (T.t a) ![x, y j] * c j) ^ 2
    choose s s1 s2 using fun j => (T.G a).slice (T.t a) h.bi (toF u) (y j)
    --> s : Fin N → ℝ
    --> s1 : ∀ (j : Fin N), HI (fun x => Gm.Ξ' T.M T.φ T.χ (T.G a) ![x, y j] * ev (toF u) x) (s j)
    --> s2 : ∀ (j : Fin N), HI (fun x => Gm.Ξ T.M T.φ T.χ (T.G a) (T.t a) ![x, y j] * ev (Qo T.M T.φ T.χ (toF u)) x) (s j)
    rw [ev_toF hu] at s1
    --> s1 : ∀ (j : Fin N), HI (fun x => Gm.Ξ' T.M T.φ T.χ (T.G a) ![x, y j] * u x) (s j)
    have r (j) : Rapid fun x => (T.G a).Ξ T.M T.φ T.χ (T.t a) ![x, y j] := by
      convert ((T.G a).Ξ_rapid T.M T.φ T.χ (T.t a)).comp (.update ![0, y j] 0) using 3
      --> x✝ : Space  ⊢ ![x✝, y j] = update ![0, y j] 0 x✝
      ext1 k; /-> k : Fin (Nat.succ 1)  ⊢ ![x✝, y j] k = update ![0, y j] 0 x✝ k -/ fin_cases k <;> simp
    have I : HI (fun x => (T.G a).ω x * (∑ j ∈ univ.erase i, (T.G a).Ξ T.M T.φ T.χ (T.t a) ![x, y j] * c j) ^ 2) _ :=
      ⟨((T.G a).ω_slow.weight.mul_rapid ((Rapid.sum _ fun j _ => (r j).mul_slow (.const _)).pow 2)).integrable, rfl⟩
    --> I : HI (fun x => (T.G a).ω x * (∑ j ∈ univ.erase i, Gm.Ξ T.M T.φ T.χ (T.G a) (T.t a) ![x, y j] * c j) ^ 2) (∫ (x : Space), (fun x => (T.G a).ω x * (∑ j ∈ univ.erase i, Gm.Ξ T.M T.φ T.χ (T.G a) (T.t a) ![x, y j] * c j) ^ 2) x)
    have J := ((HI.sum (univ.erase i) fun j => (s1 j).mul (c j)).mul 2).add I
    --> J : HI (fun x => 2 * ∑ i ∈ univ.erase i, c i * (Gm.Ξ' T.M T.φ T.χ (T.G a) ![x, y i] * u x) + (T.G a).ω x * (∑ j ∈ univ.erase i, Gm.Ξ T.M T.φ T.χ (T.G a) (T.t a) ![x, y j] * c j) ^ 2) (2 * ∑ i ∈ univ.erase i, c i * s i + ∫ (x : Space), (fun x => (T.G a).ω x * (∑ j ∈ univ.erase i, Gm.Ξ T.M T.φ T.χ (T.G a) (T.t a) ![x, y j] * c j) ^ 2) x)
    simp only [← mul_assoc (c _), mul_comm (c _)] at J
    --> J : HI (fun x => 2 * ∑ x_1 ∈ univ.erase i, Gm.Ξ' T.M T.φ T.χ (T.G a) ![x, y x_1] * c x_1 * u x + …) (2 * ∑ x ∈ univ.erase i, s x * c x + ∫ (x : Space), …)
    have J' := ((hpot (h.hW a) (Qo T.M T.φ T.χ (toF u)) (Qo T.M T.φ T.χ (toF u))).add (((HI.sum (univ.erase i) fun j => (s2 j).mul (c j)).mul 2).add I)).2
    simp only [mul_comm (c _) (s _)] at J'
    rw [J.2, ← J']
    --> ⊢ 0 ≤ ∫ (x : Space), Wp a x * (ev (Qo T.M T.φ T.χ (toF u)) x * ev (Qo T.M T.φ T.χ (toF u)) x) + (2 * ∑ i ∈ univ.erase i, c i * (Gm.Ξ T.M T.φ T.χ (T.G a) (T.t a) ![x, y i] * ev (Qo T.M T.φ T.χ (toF u)) x) + …)
    refine integral_nonneg fun x => ?_
    --> x : Space
    --> ⊢ 0 x ≤ Wp a x * (ev (Qo T.M T.φ T.χ (toF u)) x * ev (Qo T.M T.φ T.χ (toF u)) x) + (2 * ∑ i ∈ univ.erase i, c i * (Gm.Ξ T.M T.φ T.χ (T.G a) (T.t a) ![x, y i] * ev (Qo T.M T.φ T.χ (toF u)) x) + (T.G a).ω x * (∑ j ∈ univ.erase i, Gm.Ξ T.M T.φ T.χ (T.G a) (T.t a) ![x, y j] * c j) ^ 2)
    obtain ⟨p, q⟩ := h.hω a ha x
    --> p : 0 < (T.G a).ω x;  q : 1 ≤ (T.G a).ω x * Wp a x
    simp only [← mul_assoc (c _), mul_comm (c _), ← sum_mul, Pi.zero_apply]
    --> ⊢ 0 ≤ … + (2 * ((∑ i ∈ univ.erase i, … * c i) * ev (Qo T.M T.φ T.χ (toF u)) x) + …)
    refine le_of_mul_le_mul_left ?_ p
    --> ⊢ (T.G a).ω x * 0 ≤ (T.G a).ω x * (… + …)
    generalize ∑ j ∈ univ.erase i, (T.G a).Ξ T.M T.φ T.χ (T.t a) ![x, y j] * c j = k
    --> k : ℝ
    --> ⊢ (T.G a).ω x * 0 ≤ (T.G a).ω x * (… + (2 * (k * ev (Qo T.M T.φ T.χ (toF u)) x) + (T.G a).ω x * k ^ 2))
    generalize ev (Qo ..) x = v
    --> v : ℝ  ⊢ (T.G a).ω x * 0 ≤ (T.G a).ω x * (Wp a x * (v * v) + (2 * (k * v) + (T.G a).ω x * k ^ 2))
    linarith only [mul_le_mul_of_nonneg_right q (sq_nonneg v), sq_nonneg (v + (T.G a).ω x * k)]
  let Z (i j) := S4 T.M fun p q r s => Y p q r s * rdm₂ ψ i j (tn (T.φ p) (T.φ q)) (tn (T.φ r) (T.φ s))
  have B i j (ij : i ≠ j) : 2 * Z i j + ∑ a ∈ range 3, (F a i j + F a j i) ≤ ∫ x, V ‖x i - x j‖ * ψ x ^ 2 := by
    have o {f g : C2 → ℝ} (a : Rapid f) (b : Rapid g) := (Slice.several ![i, j] (Slice.injective_pair ij)).lifts_overlaps hψ.rapid a.weight b.weight
    --> o : ∀ {f g : C2 → ℝ}, Rapid f → Rapid g → (Slice.several ![i, j] ⋯).Lifts ψ (fun u => (∫ (y : Config (Nat.succ 0).succ), f y * u y) * ∫ (y : Config (Nat.succ 0).succ), g y * u y) ((Slice.several ![i, j] ⋯).rdm ψ f g)
    have := (((Slice.Lifts.sum (range T.M) fun p _ => .sum (range T.M) fun q _ => .sum (range T.M) fun r _ => .sum (range T.M) fun s _ =>
      (o (tn_rapid (T.φ p) (T.φ q)) (tn_rapid (T.φ r) (T.φ s))).const_mul (Y p q r s)).const_mul 2).add (.sum (range 3) fun a _ =>
      (((o ((T.G a).Ξ'_rapid T.M T.φ T.χ) (tn_rapid (T.ζ a) (T.ζ a))).add
        (o (((T.G a).Ξ'_rapid T.M T.φ T.χ).comp (.perm (Equiv.swap 0 1))) (tn_rapid (T.ζ a) (T.ζ a)))).add
        ((o (tn_rapid (T.ζ a) (T.ζ a)) (tn_rapid (T.ζ a) (T.ζ a))).const_mul ((T.G a).K T.M T.φ T.χ (T.t a)))).const_mul 2)).le
      (Slice.lifts_mean _ hψ.rapid h.hV) fun x => T.pair h.eps h.baz h.hV
        (fun y => by simpa [w, gp] using h.hw _ (norm_nonneg (y 0 - y 1))) (Slice.test _ hψ x).rapid
    simp only [Slice.pair_rdm] at this
    refine le_of_eq_of_le ?_ this
    congr 1; refine scongr fun a _ => ?_
    --> a : ℕ;  x✝ : a < 3
    --> ⊢ F a i j + F a j i = 2 * (((rdm₂ ψ i j (fun y => Gm.Ξ' T.M T.φ T.χ (T.G a) y) fun y => tn (T.ζ a) (T.ζ a) y) + rdm₂ ψ i j (fun x => Gm.Ξ' T.M T.φ T.χ (T.G a) (x ∘ ⇑(Equiv.swap 0 1))) fun y => tn (T.ζ a) (T.ζ a) y) + Gm.K T.M T.φ T.χ (T.G a) (T.t a) * rdm₂ ψ i j (fun y => tn (T.ζ a) (T.ζ a) y) fun y => tn (T.ζ a) (T.ζ a) y)
    simp only [F, ← rdm_sw _ _ ij, tn_sw]; /-> ⊢ 2 * rdm₂ ψ i j (Gm.Ξ' T.M T.φ T.χ (T.G a)) (tn (T.ζ a) (T.ζ a)) + Gm.K T.M T.φ T.χ (T.G a) (T.t a) * rdm₂ ψ i j (tn (T.ζ a) (T.ζ a)) (tn (T.ζ a) (T.ζ a)) + (2 * rdm₂ ψ i j (fun y => Gm.Ξ' T.M T.φ T.χ (T.G a) (y ∘ ⇑(Equiv.swap 0 1))) (tn (T.ζ a) (T.ζ a)) + Gm.K T.M T.φ T.χ (T.G a) (T.t a) * rdm₂ ψ i j (tn (T.ζ a) (T.ζ a)) (tn (T.ζ a) (T.ζ a))) = … -/ ring
  have C := sum_le_sum fun i (_ : i ∈ univ) => sum_le_sum fun j (hj : j ∈ Iio i) =>
    show Z i j + Z j i + ((F 0 i j + F 0 j i) + (F 1 i j + F 1 j i) + (F 2 i j + F 2 j i)) ≤ ∫ x, V ‖x i - x j‖ * ψ x ^ 2 by
      have a := B i j (mem_Iio.1 hj).ne'; have b := B j i (mem_Iio.1 hj).ne
      --> a : 2 * Z i j + ∑ a ∈ range 3, (F a i j + F a j i) ≤ ∫ (x : Config N), V ‖x i - x j‖ * ψ x ^ 2
      --> b : 2 * Z j i + ∑ a ∈ range 3, (F a j i + F a i j) ≤ ∫ (x : Config N), V ‖x j - x i‖ * ψ x ^ 2
      have (x : Config N) : ‖x j - x i‖ = ‖x i - x j‖ := norm_sub_rev ..
      simp only [sum_range_succ, sum_range_zero, this] at a b; /-> a : 2 * Z i j + (0 + (F 0 i j + F 0 j i) + (F 1 i j + F 1 j i) + (F 2 i j + F 2 j i)) ≤ …;  b : 2 * Z j i + (0 + (F 0 j i + F 0 i j) + (F 1 j i + F 1 i j) + (F 2 j i + F 2 i j)) ≤ ∫ (x : Config N), V ‖x i - x j‖ * ψ x ^ 2 -/ linarith
  --> C : ∑ i, ∑ i_1 < i, (Z i i_1 + Z i_1 i + (F 0 i i_1 + F 0 i_1 i + (F 1 i i_1 + F 1 i_1 i) + (F 2 i i_1 + F 2 i_1 i))) ≤ ∑ i, ∑ i_1 < i, ∫ (x : Config N), V ‖x i - x i_1‖ * ψ x ^ 2
  have D : S4 T.M (fun p q r s => Y p q r s * g2 T.φ (embed up ψ) p q r s) = ∑ i, ∑ j ∈ Iio i, (Z i j + Z j i) := by
    simp only [g2_eq hP hψ.rapid, mul_sum, mul_add, S4, S2_sum, S2_add]; /-> ⊢ ∑ x, ∑ x_1 < x, ((S2 T.M fun p q => S2 T.M fun p_1 q_1 => Y p q p_1 q_1 * rdm₂ ψ x x_1 (fun y => ev (T.φ p) (y 0) * ev (T.φ q) (y 1)) fun y => ev (T.φ p_1) (y 0) * ev (T.φ q_1) (y 1)) + S2 T.M fun p q => S2 T.M fun p_1 q_1 => Y p q p_1 q_1 * rdm₂ ψ x_1 x (fun y => ev (T.φ p) (y 0) * ev (T.φ q) (y 1)) fun y => ev (T.φ p_1) (y 0) * ev (T.φ q_1) (y 1)) = ∑ i, ∑ j < i, (Z i j + Z j i) -/ rfl
  have a := A 0 (by simp); have b := A 1 (by simp); have c := A 2 (by simp)
  --> a : 0 ≤ Q 0 + ∑ i, ∑ j < i, (F 0 i j + F 0 j i);  b : 0 ≤ Q 1 + ∑ i, ∑ j < i, (F 1 i j + F 1 j i)
  --> c : 0 ≤ Q 2 + ∑ i, ∑ j < i, (F 2 i j + F 2 j i)
  rw [D, PS]; simp only [sum_add_distrib, sum_range_succ, sum_range_zero] at a b c C ⊢; linarith
end TB

/-- The interaction lies above the one-body form `q`, plus `E`. -/
def Sub (V : ℝ → ℝ) (nL : ℕ) (g : ℕ → Fn) (q : Fn → ℝ) (E : ℝ) := ∀ (ψ : Config 18 → ℝ) (c : ℕ → ℝ), Test ψ → Pauli 9 ψ →
  ∃ q' Q, Lf ψ q' Q ∧ (∀ u, q u ≤ q' u) ∧
    Q + E * ∫ x, ψ x ^ 2 ≤ TB.PS V ψ + 1 / 2 * ∑ l ∈ range nL, ∫ x, (∑ i, ev (g l) (x i) - c l) ^ 2 * ψ x ^ 2
variable {V : ℝ → ℝ} {nL : ℕ} {g : ℕ → Fn}
theorem Sub.mono {q r E F} (h : Sub V nL g q E) (a : ∀ u, r u ≤ q u) (b : F ≤ E) : Sub V nL g r F := fun ψ c t p =>
  let ⟨q', Q, l, m, n⟩ := h ψ c t p
  ⟨q', Q, l, fun u => (a u).trans (m u), le_trans (by gcongr) n⟩
theorem Sub.pauli {q E} (h : Sub V nL g q E) (n : ℕ) (f : ℕ → Fn) :
    Sub V nL g (fun u => q u + ∑ k ∈ range n, ov (f k) u ^ 2) (E - 2 * ∑ k ∈ range n, ov (f k) (f k)) := fun ψ c t p => by
  --> ⊢ ∃ q' Q, Lf ψ q' Q ∧ (∀ (u : Fn), (fun u => q u + ∑ k ∈ range n, (ov (f k)) u ^ 2) u ≤ q' u) ∧ Q + (E - 2 * ∑ k ∈ range n, (ov (f k)) (f k)) * ∫ (x : Config 18), ψ x ^ 2 ≤ TB.PS V ψ + 1 / 2 * ∑ l ∈ range nL, ∫ (x : Config 18), (∑ i, ev (g l) (x i) - c l) ^ 2 * ψ x ^ 2
  obtain ⟨q', Q, l, m, e⟩ := h ψ c t p
  --> q' : Fn → ℝ;  Q : ℝ;  l : Lf ψ q' Q;  m : ∀ (u : Fn), q u ≤ q' u
  --> e : Q + E * ∫ (x : Config 18), ψ x ^ 2 ≤ TB.PS V ψ + 1 / 2 * ∑ l ∈ range nL, ∫ (x : Config 18), (∑ i, ev (g l) (x i) - c l) ^ 2 * ψ x ^ 2
  refine ⟨_, _, l.add (.sum (range n) fun k => lf_ov t (f k) (f k)), fun u => by simpa [sq] using m u, le_trans ?_ e⟩
  --> ⊢ Q + ∑ k ∈ range n, R1 ψ (f k) (f k) + … ≤ Q + E * ∫ (x : Config 18), ψ x ^ 2
  have := sle (n := n) fun k _ => R1_le p t.rapid (f k)
  --> this : ∑ i ∈ range n, R1 ψ (f i) (f i) ≤ ∑ i ∈ range n, 2 * (ov (f i)) (f i) * ∫ (x : Config 18), ψ x ^ 2
  rw [← sum_mul, ← mul_sum] at this; /-> this : ∑ i ∈ range n, R1 ψ (f i) (f i) ≤ (2 * ∑ i ∈ range n, (ov (f i)) (f i)) * ∫ (x : Config 18), ψ x ^ 2 -/ linarith
theorem Sub.avg {ι} [Fintype ι] {q : ι → Fn → ℝ} {E w : ι → ℝ} (h : ∀ j, Sub V nL g (q j) (E j)) (w0 : ∀ j, 0 ≤ w j) (w1 : ∑ j, w j = 1) :
    Sub V nL g (fun u => ∑ j, w j * q j u) (∑ j, w j * E j) := fun ψ c t p => by
  --> ⊢ ∃ q' Q, Lf ψ q' Q ∧ (∀ (u : Fn), (fun u => ∑ j, w j * q j u) u ≤ q' u) ∧ Q + (∑ j, w j * E j) * ∫ (x : Config 18), ψ x ^ 2 ≤ TB.PS V ψ + 1 / 2 * ∑ l ∈ range nL, ∫ (x : Config 18), (∑ i, ev (g l) (x i) - c l) ^ 2 * ψ x ^ 2
  choose q' Q l m e using fun j => h j ψ c t p
  --> q' : ι → Fn → ℝ;  Q : ι → ℝ;  l : ∀ (j : ι), Lf ψ (q' j) (Q j)
  --> m : ∀ (j : ι) (u : Fn), q j u ≤ q' j u
  --> e : ∀ (j : ι), Q j + E j * ∫ (x : Config 18), ψ x ^ 2 ≤ TB.PS V ψ + 1 / 2 * ∑ l ∈ range nL, ∫ (x : Config 18), (∑ i, ev (g l) (x i) - c l) ^ 2 * ψ x ^ 2
  refine ⟨_, _, .sum univ fun j => (l j).mul (w j), fun u => sum_le_sum fun j _ => mul_le_mul_of_nonneg_left (m j u) (w0 j), ?_⟩
  --> ⊢ ∑ k, w k * Q k + … ≤ …
  have := sum_le_sum fun j (_ : j ∈ univ) => mul_le_mul_of_nonneg_left (e j) (w0 j)
  --> this : ∑ i, w i * (Q i + E i * ∫ (x : Config 18), ψ x ^ 2) ≤ ∑ i, w i * (TB.PS V ψ + 1 / 2 * ∑ l ∈ range nL, ∫ (x : Config 18), (∑ i, ev (g l) (x i) - c l) ^ 2 * ψ x ^ 2)
  rw [← sum_mul, w1, one_mul] at this
  --> this : … ≤ TB.PS V ψ + …
  simpa only [mul_add, sum_add_distrib, sum_mul, mul_assoc] using this
def src (M nL : ℕ) (φ g : ℕ → Fn) (L : ℕ → ℕ → ℕ → ℝ) (p : ℕ) : Fn := ∑ l ∈ range nL, lc M (L l p) fun q => mul (g l) (φ q)
theorem sub_base {T : TB} {n B z1 z3 zq Ze Wp} {L : ℕ → ℕ → ℕ → ℝ} (h : T.OK (Y0 Ze (ZP n B z3) (ZP n B zq)) V Wp)
    (h1 : psd n z1) (sy : ∀ i j, z1 i j = z1 j i) (h3 : psd n z3) (hq : psd n zq)
    (hL : ∀ l < nL, ∀ p < T.M, ∀ q < T.M, L l p q = -L l q p)
    (he : ∀ p < T.M, ∀ q < T.M, ∀ r < T.M, ∀ s < T.M, Ze p q r s = ZP n B z1 p q r s + 1 / 2 * ∑ l ∈ range nL, L l p q * L l r s) (d : ℕ → ℝ) :
    Sub V nL g (fun u => quad T.M (fun p q => 2 * (∑ i ∈ range n, B i p q * ∑ j ∈ range n, z1 i j * d j) - X0 T.M Ze (ZP n B z3) (ZP n B zq) p q) (co T.φ u) -
      ov (lc T.M (co T.φ u) (src T.M nL T.φ g L)) u - T.WQ Wp u)
      (-E0 T.M (ZP n B zq) - ∑ i ∈ range n, d i * ∑ j ∈ range n, z1 i j * d j) := fun ψ c t p => by
  obtain ⟨Q, l, m⟩ := TB.many h p t
  --> Q : ℝ;  l : Lf ψ (T.WQ Wp) Q
  --> m : (S4 T.M fun p q r s => Y0 Ze (ZP n B z3) (ZP n B zq) p q r s * g2 T.φ (embed 9 ψ) p q r s) ≤ TB.PS V ψ + Q
  --> ⊢ (long)
  refine ⟨_, _, ((Lf.sum (range T.M) fun p => .sum (range T.M) fun q => (lf_ov t (T.φ p) (T.φ q)).mul
    (2 * (∑ i ∈ range n, B i p q * ∑ j ∈ range n, z1 i j * d j) - X0 T.M Ze (ZP n B z3) (ZP n B zq) p q)).sub
    (.sum (range nL) fun l => .sum (range T.M) fun p => .sum (range T.M) fun q => (lf_ov t (T.φ p) (mul (g l) (T.φ q))).mul (L l p q))).sub l,
    fun u => le_of_eq ?_, ?_⟩
  --> u : Fn  ⊢ (long)
  · dsimp only; congr 2
    --> ⊢ quad T.M (fun p q => 2 * ∑ i ∈ range n, B i p q * ∑ j ∈ range n, z1 i j * d j - X0 T.M Ze (ZP n B z3) (ZP n B zq) p q) (co T.φ u) = ∑ k ∈ range T.M, ∑ k_1 ∈ range T.M, (2 * ∑ i ∈ range n, B i k k_1 * ∑ j ∈ range n, z1 i j * d j - X0 T.M Ze (ZP n B z3) (ZP n B zq) k k_1) * ((ov (T.φ k)) u * (ov (T.φ k_1)) u)
    · exact S2c fun _ _ _ _ => by simp only [co]; /-> x✝² : x✝³ < T.M;  x✝ : x✝¹ < T.M  ⊢ (ov (T.φ x✝³)) u * (2 * ∑ i ∈ range n, B i x✝³ x✝¹ * ∑ j ∈ range n, z1 i j * d j - X0 T.M Ze (ZP n B z3) (ZP n B zq) x✝³ x✝¹) * (ov (T.φ x✝¹)) u = (2 * ∑ i ∈ range n, B i x✝³ x✝¹ * ∑ j ∈ range n, z1 i j * d j - X0 T.M Ze (ZP n B z3) (ZP n B zq) x✝³ x✝¹) * ((ov (T.φ x✝³)) u * (ov (T.φ x✝¹)) u) -/ ring
    --> ⊢ (ov (lc T.M (co T.φ u) (src T.M nL T.φ g L))) u = ∑ k ∈ range nL, ∑ k_1 ∈ range T.M, ∑ k_2 ∈ range T.M, L k k_1 k_2 * ((ov (T.φ k_1)) u * (ov ((mul (g k)) (T.φ k_2))) u)
    · rw [lc_left, sum_comm]; /-> ⊢ ∑ i ∈ range T.M, co T.φ u i * (ov (src T.M nL T.φ g L i)) u = ∑ y ∈ range T.M, ∑ x ∈ range nL, ∑ k ∈ range T.M, L x y k * ((ov (T.φ y)) u * (ov ((mul (g x)) (T.φ k))) u) -/ simp only [src, map_sum, LinearMap.sum_apply, lc_left, mul_sum, co, mul_left_comm]
  have a := sos (embed 9 ψ) h.orth h3 hq B Ze
  --> a : (S4 T.M fun p q r s => Ze p q r s * ⟪E1 T.φ (embed 9 ψ) p q, E1 T.φ (embed 9 ψ) r s⟫) ≤ ((S4 T.M fun p q r s => Y0 Ze (ZP n B z3) (ZP n B zq) p q r s * g2 T.φ (embed 9 ψ) p q r s) + S2 T.M fun p r => X0 T.M Ze (ZP n B z3) (ZP n B zq) p r * g1 T.φ (embed 9 ψ) p r) + E0 T.M (ZP n B zq) * ⟪embed 9 ψ, embed 9 ψ⟫
  --> ⊢ (long)
  have b := stiff (M := T.M) (φ := T.φ) (embed 9 ψ) h1 sy B d
  --> b : (2 * S2 T.M fun p q => (∑ i ∈ range n, B i p q * ∑ j ∈ range n, z1 i j * d j) * g1 T.φ (embed 9 ψ) p q) - (∑ i ∈ range n, d i * ∑ j ∈ range n, z1 i j * d j) * ⟪embed 9 ψ, embed 9 ψ⟫ ≤ S4 T.M fun p q r s => ZP n B z1 p q r s * ⟪E1 T.φ (embed 9 ψ) p q, E1 T.φ (embed 9 ψ) r s⟫
  --> ⊢ (long)
  have c := sle fun l hl => recov (φ := T.φ) (embed 9 ψ) (g l) (c l) (hL l hl)
  --> c : ∑ i ∈ range nL, ((-2 * S2 T.M fun p q => L i p q * ∑ s ∈ range 2, ⟪(an T.φ s p) (embed 9 ψ), (destroy s (ev ((mul (g i)) (T.φ q)))) (embed 9 ψ)⟫) - S4 T.M fun p q r s => L i p q * L i r s * ⟪E1 T.φ (embed 9 ψ) p q, E1 T.φ (embed 9 ψ) r s⟫) ≤ ∑ i ∈ range nL, ⟪nu (ev (g i)) (embed 9 ψ) - c✝ i • embed 9 ψ, nu (ev (g i)) (embed 9 ψ) - c✝ i • embed 9 ψ⟫
  --> ⊢ (long)
  rw [S4c fun p hp q hq r hr s hs => by rw [he p hp q hq r hr s hs, add_mul, mul_assoc, sum_mul]] at a
  --> a : (S4 T.M fun p q r s => ZP n B z1 p q r s * … + 1 / 2 * ∑ i ∈ range nL, L i p q * L i r s * ⟪E1 T.φ (embed 9 ψ) p q, E1 T.φ (embed 9 ψ) r s⟫) ≤ …
  --> ⊢ (long)
  simp only [nu_norm p t.rapid, g1, an, R1_eq p t.rapid, inner_embed p t.rapid t.rapid, ← sq] at a b c
  --> a : … ≤ (… + S2 T.M fun p r => … * R1 ψ (T.φ p) (T.φ r)) + E0 T.M (ZP n B zq) * ∫ (x : Config 18), ψ x ^ 2
  --> b : (2 * S2 T.M fun p q => … * R1 ψ (T.φ p) (T.φ q)) - … * ∫ (x : Config 18), ψ x ^ 2 ≤ …
  --> c : ∑ x ∈ range nL, ((-2 * S2 T.M fun p q => L x p q * R1 ψ (T.φ p) ((mul (g x)) (T.φ q))) - S4 T.M fun p q r s => L x p q * L x r s * …) ≤ ∑ x ∈ range nL, ∫ (x_1 : Config 18), (∑ i, ev (g x) (x_1 i) - c✝ x) ^ 2 * ψ x_1 ^ 2
  --> ⊢ (long)
  simp only [S4, S2_add, S2_mul, S2_sum, sum_sub_distrib, ← mul_sum] at a b c m
  --> m : (S2 T.M fun p q => S2 T.M fun r s => …) ≤ TB.PS V ψ + Q
  --> b : … ≤ S2 T.M fun p q => S2 T.M fun r s => …
  --> a : ((S2 T.M fun p q => S2 T.M fun p_1 q_1 => ZP n B z1 p q p_1 q_1 * ⟪E1 T.φ (embed 9 ψ) p q, E1 T.φ (embed 9 ψ) p_1 q_1⟫) + 1 / 2 * ∑ i ∈ range nL, S2 T.M fun p q => S2 T.M fun p_1 q_1 => L i p q * L i p_1 q_1 * ⟪E1 T.φ (embed 9 ψ) p q, E1 T.φ (embed 9 ψ) p_1 q_1⟫) ≤ ((S2 T.M fun p q => S2 T.M fun r s => …) + …) + …
  --> c : ((-2 * ∑ i ∈ range nL, S2 T.M fun p q => L i p q * R1 ψ (T.φ p) ((mul (g i)) (T.φ q))) - ∑ x ∈ range nL, S2 T.M fun p q => S2 T.M fun r s => …) ≤ …
  --> ⊢ (long)
  simp only [sub_mul, sum_sub_distrib, mul_assoc (2 : ℝ), ← mul_sum _ _ (2 : ℝ)]
  simp only [S2] at a b c m; linarith

theorem ae_ne3 {N} (C : Space) : ∀ᵐ x : Config N, ∀ i, 0 < ‖x i - C‖ := ae_all_iff.2 fun i => ae_particle (ae_pos C) i
theorem sub_final {S : Particles 18} {U : Space → ℝ} {e E K : ℝ} (hS : Regular S) (hm : ∀ i, S.mass i = 1) (hA : S.Allowed = Pauli 9)
    (hU : Weight U) (hV : Slow fun x : Space => V ‖x‖) (h : Sub V nL g (fun u => e * ov u u - 1 / 2 * gr u u - pot U u u) E) (c : ℕ → ℝ)
    (H : ∀ᵐ x : Config 18, K + ∑ i, U (x i) + ∑ i, ∑ j ∈ Iio i, V ‖x i - x j‖ + 1 / 2 * ∑ l ∈ range nL, (∑ i, ev (g l) (x i) - c l) ^ 2 ≤ S.potential x) :
    E + 18 * e + K ≤ S.groundEnergy := by
  refine hS.le_groundEnergy_iff.2 fun ψ t p => ?_
  --> ψ : (Fin 18 → Space) → ℝ;  t : Test ψ;  p : S.Allowed ψ
  --> ⊢ (E + 18 * e + K) * ∫ (x : Fin 18 → Space), ψ x ^ 2 ≤ S.energy ψ
  obtain ⟨q, _, ⟨P, l, rfl⟩, m, k⟩ := h ψ c t (hA ▸ p)
  --> q : Fn → ℝ;  P : Fin 18 → ℝ;  l : ∀ (i : Fin 18), (Slice.one i).Lifts ψ (fun u => q (toF u)) (P i)
  --> m : ∀ (u : Fn), (fun u => e * (ov u) u - 1 / 2 * (gr u) u - ((pot U) u) u) u ≤ q u
  --> k : ∑ i, P i + E * ∫ (x : Config 18), ψ x ^ 2 ≤ TB.PS V ψ + 1 / 2 * ∑ l ∈ range nL, ∫ (x : Config 18), (∑ i, ev (g l) (x i) - c l) ^ 2 * ψ x ^ 2
  obtain ⟨P', l', k'⟩ := (((lf_pot t (Weight.const 1)).mul e).sub ((lf_gr t).mul (1 / 2))).sub (lf_pot t hU)
  --> P' : Fin 18 → ℝ
  --> l' : ∀ (i : Fin 18), (Slice.one i).Lifts ψ (fun u => (fun u => e * ((pot fun x => 1) u) u - 1 / 2 * (gr u) u - ((pot U) u) u) (toF u)) (P' i)
  --> k' : ∑ i, P' i = ((e * ∑ i, ∫ (x : Config 18), 1 * ψ x ^ 2) - 1 / 2 * ∑ i, ∫ (x : Config 18), gradSqOf i ψ x) - ∑ i, ∫ (x : Config 18), U (x i) * ψ x ^ 2
  have a := sum_le_sum fun i (_ : i ∈ univ) => (l' i).le (l i) fun x => m _
  --> a : ∑ i, P' i ≤ ∑ i, P i
  have r := t.rapid; have w := hS.weight
  --> r : Rapid ψ;  w : Weight S.potential
  have s (i j : Fin 18) : Slow fun x : Config 18 => V ‖x i - x j‖ := hV.comp (A := fun x : Config 18 => x i - x j) (by fun_prop)
  have s' (l) : Slow (ev (g l)) := (ev_rapid _).slow
  have I (i j : Fin 18) := ((s i j).weight.mul_rapid (r.pow 2)).integrable
  --> I : ∀ (i j : Fin 18), Integrable (fun x => V ‖x i - x j‖ * ψ x ^ 2) volume
  have I1 (i : Fin 18) := integrable_finsetSum (Iio i) fun j _ => I i j
  --> I1 : ∀ (i : Fin 18), Integrable (fun a => ∑ i_1 < i, V ‖a i - a i_1‖ * ψ a ^ 2) volume
  have I2 := integrable_finsetSum univ fun i _ => I1 i
  --> I2 : Integrable (fun a => ∑ i, ∑ i_1 < i, V ‖a i - a i_1‖ * ψ a ^ 2) volume
  have b := integral_mono_ae (g := fun x => S.potential x * ψ x ^ 2 - (K * ψ x ^ 2 + ∑ i, U (x i) * ψ x ^ 2 +
    1 / 2 * ∑ l ∈ range nL, (∑ i, ev (g l) (x i) - c l) ^ 2 * ψ x ^ 2)) I2 (by fun_prop) (H.mono fun x hx => by
      --> x : Config 18
      --> hx : K + ∑ i, U (x i) + ∑ i, ∑ j < i, V ‖x i - x j‖ + 1 / 2 * ∑ l ∈ range nL, (∑ i, ev (g l) (x i) - c l) ^ 2 ≤ S.potential x
      --> ⊢ (fun a => ∑ i, ∑ i_1 < i, V ‖a i - a i_1‖ * ψ a ^ 2) x ≤ (fun x => S.potential x * ψ x ^ 2 - (K * ψ x ^ 2 + ∑ i, U (x i) * ψ x ^ 2 + 1 / 2 * ∑ l ∈ range nL, (∑ i, ev (g l) (x i) - c l) ^ 2 * ψ x ^ 2)) x
      simp only [← sum_mul]; /-> ⊢ (∑ i, ∑ i_1 < i, V ‖x i - x i_1‖) * ψ x ^ 2 ≤ S.potential x * ψ x ^ 2 - (K * ψ x ^ 2 + (∑ i, U (x i)) * ψ x ^ 2 + 1 / 2 * ((∑ i ∈ range nL, (∑ i_1, ev (g i) (x i_1) - c i) ^ 2) * ψ x ^ 2)) -/ linarith [mul_le_mul_of_nonneg_right hx (sq_nonneg (ψ x))])
  --> b : ∫ (x : Fin 18 → Space), ∑ i, ∑ i_1 < i, V ‖x i - x i_1‖ * ψ x ^ 2 ≤ ∫ (x : Fin 18 → Space), S.potential x * ψ x ^ 2 - (K * ψ x ^ 2 + ∑ i, U (x i) * ψ x ^ 2 + 1 / 2 * ∑ l ∈ range nL, (∑ i, ev (g l) (x i) - c l) ^ 2 * ψ x ^ 2)
  rw [integral_finsetSum _ fun i _ => I1 i] at b
  --> b : ∑ i, ∫ (a : Config 18), ∑ i_1 < i, V ‖a i - a i_1‖ * ψ a ^ 2 ≤ …
  simp only [integral_finsetSum _ fun j _ => I _ j] at b
  --> b : ∑ x, ∑ i < x, ∫ (a : Config 18), V ‖a x - a i‖ * ψ a ^ 2 ≤ …
  simp (disch := fun_prop) only [integral_add, integral_sub, integral_finsetSum, integral_const_mul] at b
  --> b : … ≤ (∫ (a : Fin 18 → Space), S.potential a * ψ a ^ 2) - (((K * ∫ (a : Fin 18 → Space), ψ a ^ 2) + ∑ i, ∫ (a : Fin 18 → Space), U (a i) * ψ a ^ 2) + 1 / 2 * ∑ i ∈ range nL, ∫ (a : Fin 18 → Space), (∑ i_1, ev (g i) (a i_1) - c i) ^ 2 * ψ a ^ 2)
  rw [energy_eq w t.trial]; simp only [hm, ← sum_div]
  --> ⊢ … ≤ (∑ i, ∫ (x : Config 18), gradSqOf i ψ x) / (2 * 1) + ∫ (x : Fin 18 → Space), S.potential x * ψ x ^ 2
  simp only [one_mul, sum_const, card_univ, Fintype.card_fin, nsmul_eq_mul, TB.PS] at k' k
  --> k : … ≤ (∑ i, ∑ j < i, ∫ (x : Config 18), V ‖x i - x j‖ * ψ x ^ 2) + …
  --> k' : ∑ i, P' i = (e * (↑18 * ∫ (x : Config 18), ψ x ^ 2) - …) - …
  push_cast at k'; /-> k' : ∑ i, P' i = (e * (18 * ∫ (x : Config 18), ψ x ^ 2) - …) - … -/ linarith

def ax (z : ℝ) : Space := !₂[0, 0, z]
def pt (x z : ℝ) : Space := !₂[x, 0, z]
theorem mol_rot (R : Space) : (molecule 18 9 ((1, R) :: nuclei)).groundEnergy =
    (molecule 18 9 ((1, pt √(R 0 ^ 2 + R 1 ^ 2) (R 2)) :: nuclei)).groundEnergy := by
  let R' := pt √(R 0 ^ 2 + R 1 ^ 2) (R 2)
  have a : ‖R‖ = ‖R'‖ := by
    rw [← sq_eq_sq₀ (norm_nonneg _) (norm_nonneg _), nsq, nsq]; simp [R', pt]; /-> ⊢ R.ofLp 0 ^ 2 + R.ofLp 1 ^ 2 = √(R.ofLp 0 ^ 2 + R.ofLp 1 ^ 2) ^ 2 -/ rw [sq_sqrt (by positivity)]
  have b (z : ℝ) : (ℝ ∙ (R - R'))ᗮ.reflection !₂[0, 0, z] = !₂[0, 0, z] := Submodule.reflection_mem_subspace_eq_self
    (Submodule.mem_orthogonal_singleton_iff_inner_right.2 (by simp [PiLp.inner_apply, Fin.sum_univ_three, R', pt]))
  rw [← groundEnergy_rigid (ℝ ∙ (R - R'))ᗮ.reflection 0]
  --> ⊢ (molecule 18 9 (List.map (fun n => (n.1, (ℝ ∙ (R - R'))ᗮ.reflection n.2 + 0)) ((1, R) :: nuclei))).groundEnergy = …
  simp only [nuclei, List.map, add_zero, b, Submodule.reflection_sub a, R']
theorem pot19 (x : Config 18) (R : Space) : particles.potential (Fin.snoc x R) = (molecule 18 9 ((1, R) :: nuclei)).potential x := by
  obtain ⟨q, a, b, e⟩ : ∃ q : Fin 19 → ℝ, (∀ i : Fin 18, q i.castSucc = -1) ∧ q (Fin.last 18) = 1 ∧ ∀ x, particles.potential x =
      (∑ i, ((∑ j ∈ Iio i, q i * q j / ‖x i - x j‖) + (nuclei.map fun n => q i * n.1 / ‖x i - n.2‖).sum)) + nuclearRepulsion nuclei :=
    ⟨![-1, -1, -1, -1, -1, -1, -1, -1, -1, -1, -1, -1, -1, -1, -1, -1, -1, -1, 1], fun i => by fin_cases i <;> rfl, rfl, fun _ => rfl⟩
  rw [e, Fin.sum_univ_castSucc]
  --> ⊢ ∑ i, (∑ j < i.castSucc, q i.castSucc * q j / ‖Fin.snoc x R i.castSucc - Fin.snoc x R j‖ + (List.map (fun n => q i.castSucc * n.1 / ‖Fin.snoc x R i.castSucc - n.2‖) nuclei).sum) + (∑ j < Fin.last 18, q (Fin.last 18) * q j / ‖Fin.snoc x R (Fin.last 18) - Fin.snoc x R j‖ + (List.map (fun n => q (Fin.last 18) * n.1 / ‖Fin.snoc x R (Fin.last 18) - n.2‖) nuclei).sum) + nuclearRepulsion nuclei = …
  simp only [Fin.Iio_last_eq_map, Fin.Iio_castSucc, sum_map, Fin.coe_castSuccEmb, Fin.snoc_castSucc, Fin.snoc_last, a, b, molecule, coulomb]
  --> ⊢ ∑ x_1, (∑ x_2 < x_1, -1 * -1 / ‖x x_1 - x x_2‖ + (List.map (fun n => -1 * n.1 / ‖x x_1 - n.2‖) nuclei).sum) + (∑ x_1, 1 * -1 / ‖R - x x_1‖ + (List.map (fun n => 1 * n.1 / ‖R - n.2‖) nuclei).sum) + nuclearRepulsion nuclei = ∑ i, (∑ j < i, 1 / ‖x i - x j‖ - (List.map (fun n => n.1 / ‖x i - n.2‖) ((1, R) :: nuclei)).sum) + nuclearRepulsion ((1, R) :: nuclei)
  rw [nuclearRepulsion]
  --> ⊢ … = … + ((List.map (fun m => (1, R).1 * m.1 / ‖(1, R).2 - m.2‖) nuclei).sum + nuclearRepulsion nuclei)
  simp only [nuclei, List.map, List.sum_cons, List.sum_nil, neg_mul, one_mul, neg_neg, neg_div, sum_add_distrib, sum_sub_distrib,
    sum_neg_distrib, norm_sub_rev R (x _), add_zero]; ring
theorem mass19 (i : Fin 18) : particles.mass i.castSucc = 1 := by fin_cases i <;> rfl
theorem massl : particles.mass (Fin.last 18) = 206.768283 := rfl
theorem reg19 : Regular particles := by
  refine Mild.regular ?_ (Fin.lastCases (by rw [massl]; norm_num) fun i => by simp [mass19]) (sector_labels _ _)
  --> ⊢ Mild particles.potential
  simp only [particles, moving, nuclei, List.map, List.sum_cons, List.sum_nil]; fun_prop
def lab19 : Fin 19 → ℕ := ![0, 0, 0, 0, 0, 0, 0, 0, 0, 1, 1, 1, 1, 1, 1, 1, 1, 1, 2]
theorem lab_eq : ∀ i j : Fin 18, lab19 i.castSucc = lab19 j.castSucc ↔ (i.val < 9 ↔ j.val < 9) := by decide
theorem snoc_swap (x : Config 18) (R : Space) (i j : Fin 18) :
    (Fin.snoc x R : Config 19) ∘ Equiv.swap i.castSucc j.castSucc = Fin.snoc (x ∘ Equiv.swap i j) R := by
  funext k; refine Fin.lastCases ?_ (fun k => ?_) k
  --> k : Fin (18 + 1)
  --> ⊢ (Fin.snoc x R ∘ ⇑(Equiv.swap i.castSucc j.castSucc)) (Fin.last 18) = Fin.snoc (x ∘ ⇑(Equiv.swap i j)) R (Fin.last 18)
  · rw [comp, Equiv.swap_apply_of_ne_of_ne (Fin.castSucc_lt_last i).ne' (Fin.castSucc_lt_last j).ne', Fin.snoc_last, Fin.snoc_last]
  --> k✝ : Fin (18 + 1);  k : Fin 18
  --> ⊢ (Fin.snoc x R ∘ ⇑(Equiv.swap i.castSucc j.castSucc)) k.castSucc = Fin.snoc (x ∘ ⇑(Equiv.swap i j)) R k.castSucc
  · rw [comp, (Fin.castSucc_injective 18).swap_apply, Fin.snoc_castSucc, Fin.snoc_castSucc]; /-> ⊢ x ((Equiv.swap i j) k) = (x ∘ ⇑(Equiv.swap i j)) k -/ rfl
def s18 := Slice.several (Fin.castSucc (n := 18)) (Fin.castSucc_injective 18)
theorem s18_put (x y) : s18.put x y = Fin.snoc y (x (Fin.last 18)) :=
  Slice.several_put_eq _ (by simp) (Fin.lastCases (fun _ => Fin.snoc_last ..) (by simp))
theorem lower19 {E : ℝ} (h : ∀ x z, 0 < x → E ≤ (molecule 18 9 ((1, pt x z) :: nuclei)).groundEnergy) : E ≤ particles.groundEnergy := by
  refine reg19.le_groundEnergy_iff.2 fun ψ t p => ?_
  --> ψ : (Fin 19 → Space) → ℝ;  t : Test ψ;  p : particles.Allowed ψ
  --> ⊢ E * ∫ (x : Fin 19 → Space), ψ x ^ 2 ≤ particles.energy ψ
  have r := t.rapid; have w := reg19.weight
  --> r : Rapid ψ;  w : Weight particles.potential
  have a := (s18.lifts_sq r).const_mul E
  --> a : s18.Lifts ψ (fun u => E * ∫ (y : Config 18), u y ^ 2) (E * ∫ (x : Config (18 + 1)), ψ x ^ 2)
  have b := Slice.Lifts.sum univ fun i _ => (lifts_gradSqOf t (Fin.castSucc_injective 18) i (Weight.const 1)).div_const 2
  --> b : (Slice.several Fin.castSucc ⋯).Lifts ψ (fun u => ∑ a, (∫ (y : Config 18), 1 * gradSqOf a u y) / 2) (∑ a, (∫ (x : Config 19), 1 * gradSqOf a.castSucc ψ x) / 2)
  have c := s18.fubini (G := fun x => particles.potential x * ψ x ^ 2) (by fun_prop)
  --> c : Integrable (fun x => ∫ (y : Config 18), particles.potential (s18.put x y) * ψ (s18.put x y) ^ 2) s18.rest ∧ ∫ (x : Config (18 + 1)), ∫ (y : Config 18), particles.potential (s18.put x y) * ψ (s18.put x y) ^ 2 ∂s18.rest = ∫ (x : Config (18 + 1)), particles.potential x * ψ x ^ 2
  have ae : ∀ᵐ x : Space, x 0 ≠ 0 := by
    have := Measure.addHaar_submodule (volume : Measure Space) (LinearMap.ker (EuclideanSpace.projₗ 0)) fun h => by
      --> h : (EuclideanSpace.projₗ 0).ker = ⊤  ⊢ False
      have : unit 0 ∈ LinearMap.ker (EuclideanSpace.projₗ (0 : Fin 3)) := h ▸ Submodule.mem_top
      simp [unit] at this
    --> this : volume ↑(EuclideanSpace.projₗ 0).ker = 0
    exact (measure_eq_zero_iff_ae_notMem.1 this)
  have k := integral_mono_ae a.1 (b.1.add c.1) (Measure.ae_smul_measure (ae_restrict_of_ae
    ((ae_particle ae (Fin.last 18)).mono fun x hx => ?_)) _)
  --> k : ∫ (x : Config (18 + 1)), (fun u => E * ∫ (y : Config 18), u y ^ 2) fun y => ψ (s18.put x y) ∂s18.rest ≤ ∫ (x : Config (18 + 1)), ((fun x => (fun u => ∑ a, (∫ (y : Config 18), 1 * gradSqOf a u y) / 2) fun y => ψ ((Slice.several Fin.castSucc ⋯).put x y)) + fun x => ∫ (y : Config 18), particles.potential (s18.put x y) * ψ (s18.put x y) ^ 2) x ∂s18.rest
  · rw [a.2] at k; erw [integral_add' b.1 c.1, b.2, c.2] at k
    --> k : E * ∫ (x : Config (18 + 1)), ψ x ^ 2 ≤ ∑ a, (∫ (x : Config 19), 1 * gradSqOf a.castSucc ψ x) / 2 + ∫ (x : Config (18 + 1)), particles.potential x * ψ x ^ 2
    refine k.trans ?_
    --> ⊢ ∑ a, (∫ (x : Config 19), 1 * gradSqOf a.castSucc ψ x) / 2 + ∫ (x : Config (18 + 1)), particles.potential x * ψ x ^ 2 ≤ particles.energy ψ
    rw [energy_eq w t.trial, Fin.sum_univ_castSucc (n := 18), massl]; simp only [mass19, one_mul, mul_one]
    --> ⊢ ∑ x, (∫ (x_1 : Config 19), gradSqOf x.castSucc ψ x_1) / 2 + … ≤ ∑ x, (∫ (x_1 : Config 19), gradSqOf x.castSucc ψ x_1) / 2 + (∫ (x : Config 19), gradSqOf (Fin.last 18) ψ x) / (2 * 206.768283) + ∫ (x : Fin 19 → Space), particles.potential x * ψ x ^ 2
    have : 0 ≤ ∫ x, gradSqOf (Fin.last 18) ψ x := integral_nonneg fun _ => sum_nonneg fun _ _ => sq_nonneg _
    gcongr; /-> ⊢ ∑ x, (∫ (x_1 : Config 19), gradSqOf x.castSucc ψ x_1) / 2 ≤ ∑ x, (∫ (x_1 : Config 19), gradSqOf x.castSucc ψ x_1) / 2 + (∫ (x : Config 19), gradSqOf (Fin.last 18) ψ x) / (2 * 206.768283) -/ exact le_add_of_nonneg_right (by positivity)
  --> x : Config (18 + 1);  hx : (x (Fin.last 18)).ofLp 0 ≠ 0
  --> ⊢ (fun x => (fun u => E * ∫ (y : Config 18), u y ^ 2) fun y => ψ (s18.put x y)) x ≤ ((fun x => (fun u => ∑ a, (∫ (y : Config 18), 1 * gradSqOf a u y) / 2) fun y => ψ ((Slice.several Fin.castSucc ⋯).put x y)) + fun x => ∫ (y : Config 18), particles.potential (s18.put x y) * ψ (s18.put x y) ^ 2) x
  have R := regular_molecule 18 9 ((1, x (Fin.last 18)) :: nuclei)
  --> R : Regular (molecule 18 9 ((1, x (Fin.last 18)) :: nuclei))
  have := R.le_groundEnergy_iff.1 ((h _ _ (by positivity)).trans_eq (mol_rot _).symm) _ (s18.test t x) fun i j ij s y => by
    --> i j : Fin 18;  ij : i ≠ j;  s : ↑i < 9 ↔ ↑j < 9;  y : Fin 18 → Space
    --> ⊢ ψ (s18.put x (y ∘ ⇑(Equiv.swap i j))) = -ψ (s18.put x y)
    simp only [s18_put, ← snoc_swap]
    --> ⊢ ψ (Fin.snoc y (x (Fin.last 18)) ∘ ⇑(Equiv.swap i.castSucc j.castSucc)) = -ψ (Fin.snoc y (x (Fin.last 18)))
    simpa using p i.castSucc j.castSucc (by simpa) ((lab_eq i j).2 s) _
  --> this : E * ∫ (x_1 : Fin 18 → Space), ψ (s18.put x x_1) ^ 2 ≤ (molecule 18 9 ((1, x (Fin.last 18)) :: nuclei)).energy fun y => ψ (s18.put x y)
  rw [energy_eq R.weight (s18.test t x).trial] at this
  --> this : … ≤ ∑ i, (∫ (x_1 : Config 18), gradSqOf i (fun y => ψ (s18.put x y)) x_1) / (2 * ….mass i) + ∫ (x_1 : Fin 18 → Space), (molecule 18 9 ((1, x (Fin.last 18)) :: nuclei)).potential x_1 * ψ (s18.put x x_1) ^ 2
  refine this.trans_eq ?_
  --> ⊢ ∑ i, (∫ (x_1 : Config 18), gradSqOf i (fun y => ψ (s18.put x y)) x_1) / (2 * (molecule 18 9 ((1, x (Fin.last 18)) :: nuclei)).mass i) + ∫ (x_1 : Fin 18 → Space), (molecule 18 9 ((1, x (Fin.last 18)) :: nuclei)).potential x_1 * ψ (s18.put x x_1) ^ 2 = …
  simp only [Pi.add_apply, one_mul]; congr 1
  --> ⊢ … = ∑ x_1, (∫ (y : Config 18), gradSqOf x_1 (fun y => …) y) / 2
  · simp [molecule, s18]
  --> ⊢ ∫ (x_1 : Fin 18 → Space), (molecule 18 9 ((1, x (Fin.last 18)) :: nuclei)).potential x_1 * ψ (s18.put x x_1) ^ 2 = ∫ (y : Config 18), particles.potential (s18.put x y) * ψ (s18.put x y) ^ 2
  · simp only [s18_put, pot19]
end W
end
end

-- Module Four
section
noncomputable section
namespace W
open QM Finset Real Numerics Filter Topology
open scoped FourierTransform ComplexConjugate RealInnerProductSpace

def ft (f : Space → ℝ) : Space → ℂ := 𝓕 fun x => (f x : ℂ)
theorem ft_cont {f} (h : Integrable f) : Continuous (ft f) :=
  VectorFourier.fourierIntegral_continuous continuous_fourierChar continuous_inner h.ofReal
theorem ft_bd (f x) : ‖ft f x‖ ≤ ∫ y, ‖(f y : ℂ)‖ := VectorFourier.norm_fourierIntegral_le_integral_norm ..
theorem ft_pair {f} {v : Space → ℂ} (h : Integrable f) (hv : Integrable v) :
    ∫ p, v p * conj (ft f p) = ∫ x, 𝓕⁻ v x * (f x : ℂ) := by
  have := VectorFourier.integral_sesq_fourierIntegral_eq_neg_flip (innerSL ℂ (E := ℂ)) (L := innerₗ Space)
    continuous_fourierChar continuous_inner (h.ofReal (𝕜 := ℂ)) hv
  --> this : ∫ (ξ : Space), ((innerSL ℂ) (VectorFourier.fourierIntegral 𝐞 volume (innerₗ Space) (fun x => ↑(f x)) ξ)) (v ξ) ∂volume = ∫ (x : Space), ((innerSL ℂ) ↑(f x)) (VectorFourier.fourierIntegral 𝐞 volume (-(innerₗ Space).flip) v x) ∂volume
  simpa using! this
def gh (g : ℝ) (p : Space) : ℝ := √(π / g) ^ 3 * exp (-(π ^ 2 / g) * ‖p‖ ^ 2)
theorem gh_int {g} (hg : 0 < g) : Integrable (gh g) :=
  (Trial.gaussian Proper.id (by positivity)).integrable.const_mul _
theorem rp32 {a : ℝ} (h : 0 ≤ a) : a ^ (3 / 2 : ℝ) = √a ^ 3 := by
  rw [sqrt_eq_rpow, ← rpow_natCast, ← rpow_mul h]; norm_num
theorem gh_int2 {f g} (h : Integrable f) (hg : 0 < g) : Integrable fun p => gh g p * ‖ft f p‖ ^ 2 :=
  (gh_int hg).mul_bdd ((ft_cont h).norm.pow 2).aestronglyMeasurable
    (.of_forall fun x => by simpa using pow_le_pow_left₀ (norm_nonneg _) (ft_bd f x) 2)
theorem gk_ft {f g} (h : Integrable f) (hg : 0 < g) : ∫ p, gh g p * ‖ft f p‖ ^ 2 = gk g f f := by
  have hv : Integrable fun p => (gh g p : ℂ) * ft f p :=
    (gh_int hg).ofReal.mul_bdd (ft_cont h).aestronglyMeasurable (.of_forall (ft_bd f))
  have hb : 0 < ((π ^ 2 / g : ℝ) : ℂ).re := by rw [Complex.ofReal_re]; /-> ⊢ 0 < π ^ 2 / g -/ positivity
  have k (x : Space) : 𝓕⁻ (fun p => (gh g p : ℂ) * ft f p) x = ((∫ y, f y * ga g 0 (x - y) : ℝ) : ℂ) := by
    have i := GaussianFourier.integrable_cexp_neg_mul_sq_norm_add hb (2 * π * Complex.I) x
    --> i : Integrable (fun v => Complex.exp (-↑(π ^ 2 / g) * ↑‖v‖ ^ 2 + 2 * ↑π * Complex.I * ↑⟪x, v⟫)) volume
    have : ∫ p, ft f p * Complex.exp (-((π ^ 2 / g : ℝ) : ℂ) * ‖p‖ ^ 2 + 2 * π * Complex.I * ⟪x, p⟫) =
        ∫ y, (f y : ℂ) * 𝓕 (fun p : Space => Complex.exp (-((π ^ 2 / g : ℝ) : ℂ) * ‖p‖ ^ 2 + 2 * π * Complex.I * ⟪x, p⟫)) y := by
      have := VectorFourier.integral_fourierIntegral_smul_eq_flip (L := innerₗ Space)
        continuous_fourierChar continuous_inner (h.ofReal (𝕜 := ℂ)) i
      --> this : ∫ (ξ : Space), VectorFourier.fourierIntegral 𝐞 volume (innerₗ Space) (fun x => ↑(f x)) ξ • Complex.exp (-↑(π ^ 2 / g) * ↑‖ξ‖ ^ 2 + 2 * ↑π * Complex.I * ↑⟪x, ξ⟫) ∂volume = ∫ (x_1 : Space), ↑(f x_1) • VectorFourier.fourierIntegral 𝐞 volume (innerₗ Space).flip (fun v => Complex.exp (-↑(π ^ 2 / g) * ↑‖v‖ ^ 2 + 2 * ↑π * Complex.I * ↑⟪x, v⟫)) x_1 ∂volume
      rw [flip_innerₗ] at this; /-> this : … = ∫ (x_1 : Space), ↑(f x_1) • VectorFourier.fourierIntegral 𝐞 volume (innerₗ Space) … x_1 ∂volume -/ exact this
    simp only [fourier_gaussian_innerProductSpace' hb] at this
    --> this : … = ∫ (y : Space), ↑(f y) * ((↑π / ↑(π ^ 2 / g)) ^ (↑(Module.finrank ℝ Space) / 2) * Complex.exp (-↑π ^ 2 * ↑‖x - y‖ ^ 2 / ↑(π ^ 2 / g)))
    have e : ((π : ℂ) / ((π ^ 2 / g : ℝ) : ℂ)) ^ (Module.finrank ℝ Space / 2 : ℂ) = (((√(π / g) ^ 3)⁻¹ : ℝ) : ℂ) := by
      rw [← inv_pow, ← sqrt_inv, ← rp32 (by positivity), Complex.ofReal_cpow (by positivity), ← Complex.ofReal_div]
      --> ⊢ ↑(π / (π ^ 2 / g)) ^ (↑(Module.finrank ℝ Space) / 2) = ↑(π / g)⁻¹ ^ ↑(3 / 2)
      congr 1
      --> ⊢ ↑(π / (π ^ 2 / g)) = ↑(π / g)⁻¹
      · congr 1; /-> ⊢ π / (π ^ 2 / g) = (π / g)⁻¹ -/ field_simp
      --> ⊢ ↑(Module.finrank ℝ Space) / 2 = ↑(3 / 2)
      · simp
    have := congrArg (((√(π / g) ^ 3 : ℝ) : ℂ) * ·) this
    --> this : ↑(√(π / g) ^ 3) * … = ↑(√(π / g) ^ 3) * …
    simp only [← integral_const_mul, e] at this
    --> this : ∫ (a : Space), ↑(√(π / g) ^ 3) * (ft f a * Complex.exp (-↑(π ^ 2 / g) * ↑‖a‖ ^ 2 + 2 * ↑π * Complex.I * ↑⟪x, a⟫)) = ∫ (a : Space), ↑(√(π / g) ^ 3) * (↑(f a) * (↑(√(π / g) ^ 3)⁻¹ * Complex.exp (-↑π ^ 2 * ↑‖x - a‖ ^ 2 / ↑(π ^ 2 / g))))
    rw [fourierInv_eq', ← integral_complex_ofReal]
    --> ⊢ ∫ (v : Space), Complex.exp (↑(2 * π * ⟪v, x⟫) * Complex.I) • (↑(gh g v) * ft f v) = ∫ (x_1 : Space), ↑(f x_1 * ga g 0 (x - x_1))
    refine (integral_congr_ae (.of_forall fun p => ?_)).trans (this.trans (integral_congr_ae (.of_forall fun p => ?_)))
    --> p : Space
    --> ⊢ Complex.exp (↑(2 * π * ⟪p, x⟫) * Complex.I) • (↑(gh g p) * ft f p) = ↑(√(π / g) ^ 3) * (ft f p * Complex.exp (-↑(π ^ 2 / g) * ↑‖p‖ ^ 2 + 2 * ↑π * Complex.I * ↑⟪x, p⟫))
    · simp only [gh, smul_eq_mul, Complex.exp_add, real_inner_comm x]; push_cast; /-> ⊢ Complex.exp (2 * ↑π * ↑⟪x, p⟫ * Complex.I) * (↑√(π / g) ^ 3 * Complex.exp (-(↑π ^ 2 / ↑g) * ↑‖p‖ ^ 2) * ft f p) = ↑√(π / g) ^ 3 * (ft f p * (Complex.exp (-(↑π ^ 2 / ↑g) * ↑‖p‖ ^ 2) * Complex.exp (2 * ↑π * Complex.I * ↑⟪x, p⟫))) -/ ring_nf
    --> p : Space
    --> ⊢ (fun a => ↑(√(π / g) ^ 3) * (↑(f a) * (↑(√(π / g) ^ 3)⁻¹ * Complex.exp (-↑π ^ 2 * ↑‖x - a‖ ^ 2 / ↑(π ^ 2 / g))))) p = (fun x_1 => ↑(f x_1 * ga g 0 (x - x_1))) p
    · have : ((√(π / g) : ℝ) : ℂ) ≠ 0 := Complex.ofReal_ne_zero.2 (by positivity)
      have : (π : ℂ) ≠ 0 := Complex.ofReal_ne_zero.2 pi_ne_zero
      simp only [ga, abs_of_pos hg, sub_zero]; push_cast; /-> ⊢ ↑√(π / g) ^ 3 * (↑(f p) * ((↑√(π / g) ^ 3)⁻¹ * Complex.exp (-↑π ^ 2 * ↑‖x - p‖ ^ 2 / (↑π ^ 2 / ↑g)))) = ↑(f p) * Complex.exp (-↑g * ↑‖x - p‖ ^ 2) -/ field_simp
  have := ft_pair h hv
  --> this : ∫ (p : Space), ↑(gh g p) * ft f p * (starRingEnd ℂ) (ft f p) = ∫ (x : Space), 𝓕⁻ (fun p => ↑(gh g p) * ft f p) x * ↑(f x)
  simp only [k, mul_assoc, Complex.mul_conj'] at this
  --> this : ∫ (p : Space), ↑(gh g p) * ↑‖ft f p‖ ^ 2 = ∫ (x : Space), ↑(∫ (y : Space), f y * ga g 0 (x - y)) * ↑(f x)
  apply Complex.ofReal_injective
  --> ⊢ ↑(∫ (p : Space), gh g p * ‖ft f p‖ ^ 2) = ↑(gk g f f)
  rw [gk, ← integral_complex_ofReal, ← integral_complex_ofReal]
  --> ⊢ ∫ (x : Space), ↑(gh g x * ‖ft f x‖ ^ 2) = ∫ (x : Space), ↑(∫ (y : Space), f x * f y * ga g 0 (x - y))
  refine (integral_congr_ae (.of_forall fun p => ?_)).trans (this.trans (integral_congr_ae (.of_forall fun p => ?_)))
  --> p : Space  ⊢ ↑(gh g p * ‖ft f p‖ ^ 2) = ↑(gh g p) * ↑‖ft f p‖ ^ 2
  · simp
  --> p : Space  ⊢ (fun x => ↑(∫ (y : Space), f y * ga g 0 (x - y)) * ↑(f x)) p = (fun x => …) p
  · simp only [mul_assoc, integral_const_mul]; push_cast; /-> ⊢ ↑(∫ (y : Space), f y * ga g 0 (p - y)) * ↑(f p) = ↑(f p) * ↑(∫ (a : Space), f a * ga g 0 (p - a)) -/ ring
theorem gk_le {f g} (h : Rapid f) (hg : 0 < g) : gk g f f ≤ √(π / g) ^ 3 * ∫ x, f x ^ 2 := by
  have e : ∫ x, ga g 0 x = √(π / g) ^ 3 := by
    simp only [ga, abs_of_pos hg, sub_zero, GaussianFourier.integral_rexp_neg_mul_sq_norm hg]
    --> ⊢ (π / g) ^ (↑(Module.finrank ℝ Space) / 2) = √(π / g) ^ 3
    simpa using rp32 (a := π / g) (by positivity)
  have ig : Integrable (ga g 0) := .of_integral_ne_zero (by rw [e]; /-> ⊢ √(π / g) ^ 3 ≠ 0 -/ positivity)
  have i : Integrable (fun z : Space × Space => f z.2 ^ 2 * ga g 0 (z.1 - z.2)) (volume.prod volume) :=
    (h.pow 2).integrable.convolution_integrand (ContinuousLinearMap.mul ℝ ℝ) ig
  have v : ∫ z : Space × Space, f z.2 ^ 2 * ga g 0 (z.1 - z.2) ∂volume.prod volume = √(π / g) ^ 3 * ∫ x, f x ^ 2 := by
    rw [integral_prod_symm _ i]; simp only [integral_const_mul, integral_sub_right_eq_self, e, integral_mul_const]; /-> ⊢ (∫ (a : Space), f a ^ 2) * √(π / g) ^ 3 = √(π / g) ^ 3 * ∫ (a : Space), f a ^ 2 -/ ring
  have := integral_mono ((gk_int g h h).const_mul 2) (i.add i.swap) fun z => by
    --> z : Space × Space
    --> ⊢ 2 * (f z.1 * f z.2 * ga g 0 (z.1 - z.2)) ≤ ((fun z => f z.2 ^ 2 * ga g 0 (z.1 - z.2)) + (fun z => f z.2 ^ 2 * ga g 0 (z.1 - z.2)) ∘ Prod.swap) z
    have : ga g 0 (z.2 - z.1) = ga g 0 (z.1 - z.2) := by simp [ga, norm_sub_rev]
    simp only [Pi.add_apply, Function.comp, Prod.swap, this]
    --> ⊢ 2 * (f z.1 * f z.2 * ga g 0 (z.1 - z.2)) ≤ f z.2 ^ 2 * ga g 0 (z.1 - z.2) + f z.1 ^ 2 * ga g 0 (z.1 - z.2)
    nlinarith [mul_nonneg (sq_nonneg (f z.1 - f z.2)) (ga_pos g 0 (z.1 - z.2)).le]
  --> this : ∫ (x : Space × Space), 2 * (f x.1 * f x.2 * ga g 0 (x.1 - x.2)) ∂volume.prod volume ≤ ∫ (x : Space × Space), ((fun z => f z.2 ^ 2 * ga g 0 (z.1 - z.2)) + (fun z => f z.2 ^ 2 * ga g 0 (z.1 - z.2)) ∘ Prod.swap) x ∂volume.prod volume
  rw [integral_add' i i.swap, integral_const_mul, integral_prod _ (gk_int g h h), Function.comp_def,
    integral_prod_swap (fun z : Space × Space => f z.2 ^ 2 * ga g 0 (z.1 - z.2)), v] at this
  --> this : 2 * ∫ (x : Space) (y : Space), f (x, y).1 * f (x, y).2 * ga g 0 ((x, y).1 - (x, y).2) ≤ (√(π / g) ^ 3 * ∫ (x : Space), f x ^ 2) + √(π / g) ^ 3 * ∫ (x : Space), f x ^ 2
  unfold gk; /-> ⊢ ∫ (x : Space) (y : Space), f x * f y * ga g 0 (x - y) ≤ √(π / g) ^ 3 * ∫ (x : Space), f x ^ 2 -/ linarith
def sw {w : Space → ℝ} (h : Test w) : SchwartzMap Space ℂ :=
  (h.compact.comp_left Complex.ofReal_zero).toSchwartzMap (Complex.ofRealCLM.contDiff.comp h.smooth)
theorem ft_sw {w} (h : Test w) : ft w = ⇑(𝓕 (sw h) : SchwartzMap Space ℂ) := rfl
theorem ft_int {w} (h : Test w) : Integrable (ft w) := (𝓕 (sw h)).integrable
theorem ft_sq {w} (h : Test w) : HI (fun p => ‖ft w p‖ ^ 2) (∫ x, w x ^ 2) := by
  refine ⟨((𝓕 (sw h)).memLp 2 volume).integrable_norm_pow two_ne_zero, ?_⟩
  --> ⊢ ∫ (x : Space), (fun p => ‖ft w p‖ ^ 2) x = ∫ (x : Space), w x ^ 2
  rw [ft_sw h, SchwartzMap.integral_norm_sq_fourier]; change ∫ x, ‖(w x : ℂ)‖ ^ 2 = _; /-> ⊢ ∫ (x : Space), ‖↑(w x)‖ ^ 2 = ∫ (x : Space), w x ^ 2 -/ simp
theorem ft_pd {w} (h : Test w) (k p) : ‖ft (pd (unit k) w) p‖ ^ 2 = 4 * π ^ 2 * p k ^ 2 * ‖ft w p‖ ^ 2 := by
  have h' : Test (pd (unit k) w) := by fun_prop
  have : sw h' = LineDeriv.lineDerivOp (unit k) (sw h) := by
    ext x; rw [SchwartzMap.lineDerivOp_apply_eq_fderiv]
    --> x : Space  ⊢ (sw h') x = (fderiv ℝ (⇑(sw h)) x) (unit k)
    change _ = fderiv ℝ (Complex.ofRealCLM ∘ w) x _
    --> ⊢ (sw h') x = (fderiv ℝ (⇑Complex.ofRealCLM ∘ w) x) (unit k)
    rw [(Complex.ofRealCLM.hasFDerivAt.comp x (h.differentiable x).hasFDerivAt).fderiv]; /-> ⊢ (sw h') x = (Complex.ofRealCLM ∘SL fderiv ℝ w x) (unit k) -/ rfl
  have t : (inner ℝ · (unit k)).HasTemperateGrowth := by fun_prop
  rw [ft_sw h', this, SchwartzMap.fourier_lineDerivOp_eq, ft_sw h]
  --> ⊢ ‖((2 * ↑π * Complex.I) • (SchwartzMap.smulLeftCLM ℂ fun x => ⟪x, unit k⟫) (𝓕 (sw h))) p‖ ^ 2 = 4 * π ^ 2 * p.ofLp k ^ 2 * ‖(𝓕 (sw h)) p‖ ^ 2
  simp only [SchwartzMap.smul_apply, SchwartzMap.smulLeftCLM_apply t, norm_smul]
  --> ⊢ (‖2 * ↑π * Complex.I‖ * (‖⟪p, unit k⟫‖ * ‖(𝓕 (sw h)) p‖)) ^ 2 = 4 * π ^ 2 * p.ofLp k ^ 2 * ‖(𝓕 (sw h)) p‖ ^ 2
  simp [unit, EuclideanSpace.inner_single_right, mul_pow]; /-> ⊢ 2 ^ 2 * π ^ 2 * (p.ofLp k ^ 2 * ‖(𝓕 (sw h)) p‖ ^ 2) = 4 * π ^ 2 * p.ofLp k ^ 2 * ‖(𝓕 (sw h)) p‖ ^ 2 -/ ring

theorem green {κ ε : ℝ} {n} {c a : ℕ → ℝ} (hκ : 0 < κ) (hε : 0 ≤ ε) (hc : ∀ k < n, 0 ≤ c k ∧ 0 < a k)
    (H : ∀ s, 0 ≤ s → 1 / (s + κ) ≤ ε + ∑ k ∈ range n, c k * (√(π / a k) ^ 3 * exp (-s / (2 * a k))))
    {f w} (hf : Rapid f) (hw : Test w) : 2 * ∫ x, f x * w x ≤
      (1 / 2 * (∫ x, gradSq w x) + κ * ∫ x, w x ^ 2) + (ε * (∫ x, f x ^ 2) + ∑ k ∈ range n, c k * gk (a k) f f) := by
  have i := hf.integrable
  --> i : Integrable f volume
  have ip : Integrable fun p => ft w p * conj (ft f p) := (ft_int hw).mul_bdd
    (Complex.continuous_conj.comp (ft_cont i)).aestronglyMeasurable (.of_forall fun x => by simpa using ft_bd f x)
  have e : ∫ p, (ft w p * conj (ft f p)).re = ∫ x, f x * w x := by
    have : 𝓕⁻ (ft w) = fun x => (w x : ℂ) := (sw hw).continuous.fourierInv_fourier_eq (sw hw).integrable (ft_int hw)
    erw [integral_re ip, ft_pair i (ft_int hw), this]
    --> ⊢ RCLike.re (∫ (x : Space), (fun x => ↑(w x)) x * ↑(f x)) = ∫ (x : Space), f x * w x
    simp only [← Complex.ofReal_mul, integral_complex_ofReal, mul_comm]; /-> ⊢ RCLike.re ↑(∫ (x : Space), f x * w x) = ∫ (x : Space), f x * w x -/ rfl
  have l1 (m : ℕ) (p : Space) : exp (-(π ^ 2 / (m + 1)) * ‖p‖ ^ 2) ≤ 1 := by
    rw [exp_le_one_iff, neg_mul, neg_nonpos]; /-> ⊢ 0 ≤ π ^ 2 / (↑m + 1) * ‖p‖ ^ 2 -/ positivity
  have T : Tendsto (fun m : ℕ => ∫ p, exp (-(π ^ 2 / (m + 1)) * ‖p‖ ^ 2) * (ft w p * conj (ft f p)).re) atTop
      (𝓝 (∫ p, (ft w p * conj (ft f p)).re)) := by
    refine tendsto_integral_of_dominated_convergence _ (fun m => (Continuous.aestronglyMeasurable (by fun_prop)).mul ip.re.1)
      ip.re.norm (fun m => .of_forall fun p => ?_) (.of_forall fun p => ?_)
    --> m : ℕ;  p : Space  ⊢ ‖…‖ ≤ ‖RCLike.re (ft w p * (starRingEnd ℂ) (ft f p))‖
    · rw [norm_mul, norm_of_nonneg (exp_pos _).le]; /-> ⊢ rexp (-(π ^ 2 / (↑m + 1)) * ‖p‖ ^ 2) * ‖(ft w p * (starRingEnd ℂ) (ft f p)).re‖ ≤ ‖RCLike.re (ft w p * (starRingEnd ℂ) (ft f p))‖ -/ exact mul_le_of_le_one_left (norm_nonneg _) (l1 m p)
    --> p : Space  ⊢ Tendsto (fun n => rexp (-(π ^ 2 / (↑n + 1)) * ‖p‖ ^ 2) * …) atTop (𝓝 …)
    · have := (((tendsto_one_div_add_atTop_nhds_zero_nat.const_mul (π ^ 2)).neg.mul_const (‖p‖ ^ 2)).rexp).mul_const
        (ft w p * conj (ft f p)).re
      --> this : Tendsto (fun x => rexp (-(π ^ 2 * (1 / (↑x + 1))) * ‖p‖ ^ 2) * (ft w p * (starRingEnd ℂ) (ft f p)).re) atTop (𝓝 (rexp (-(π ^ 2 * 0) * ‖p‖ ^ 2) * (ft w p * (starRingEnd ℂ) (ft f p)).re))
      simpa only [mul_one_div, mul_zero, neg_zero, zero_mul, exp_zero, one_mul] using this
  rw [← e]; refine le_of_tendsto' (T.const_mul 2) fun m => ?_
  --> m : ℕ
  --> ⊢ 2 * ∫ (p : Space), rexp (-(π ^ 2 / (↑m + 1)) * ‖p‖ ^ 2) * (ft w p * (starRingEnd ℂ) (ft f p)).re ≤ …
  have hm : (0 : ℝ) < m + 1 := by positivity
  have I0 : HI (fun p => exp (-(π ^ 2 / (m + 1)) * ‖p‖ ^ 2) * (ft w p * conj (ft f p)).re) _ :=
    ⟨ip.re.bdd_mul (c := 1) (by fun_prop) (.of_forall fun p => by rw [norm_of_nonneg (exp_pos _).le]; exact l1 m p), rfl⟩
  --> I0 : HI (fun p => rexp (-(π ^ 2 / (↑m + 1)) * ‖p‖ ^ 2) * (ft w p * (starRingEnd ℂ) (ft f p)).re) (∫ (x : Space), (fun p => rexp (-(π ^ 2 / (↑m + 1)) * ‖p‖ ^ 2) * (ft w p * (starRingEnd ℂ) (ft f p)).re) x)
  have I1 := HI.sum univ fun k => ft_sq (w := pd (unit k) w) (by fun_prop)
  --> I1 : HI (fun x => ∑ i, ‖ft (pd (unit i) w) x‖ ^ 2) (∑ i, ∫ (x : Space), pd (unit i) w x ^ 2)
  rw [← integral_finsetSum _ fun _ _ => by fun_prop] at I1
  --> I1 : HI (fun x => ∑ i, ‖ft (pd (unit i) w) x‖ ^ 2) (∫ (a : Space), ∑ i, pd (unit i) w a ^ 2)
  have I2 := HI.sum univ fun k : Fin n => HI.mul ⟨gh_int2 i (hc k k.2).2, gk_ft i (hc k k.2).2⟩ (c k)
  --> I2 : HI (fun x => ∑ i, c ↑i * (gh (a ↑i) x * ‖ft f x‖ ^ 2)) (∑ i, c ↑i * gk (a ↑i) f f)
  have I3 := HI.mul ⟨gh_int2 i hm, gk_ft i hm⟩ (ε / √(π / (m + 1)) ^ 3)
  --> I3 : HI (fun x => ε / √(π / (↑m + 1)) ^ 3 * (gh (↑m + 1) x * ‖ft f x‖ ^ 2)) (ε / √(π / (↑m + 1)) ^ 3 * gk (↑m + 1) f f)
  refine ((I0.mul 2).le (((I1.mul (1 / 2)).add ((ft_sq hw).mul κ)).add (I3.add I2)) 0 fun p _ => ?_).trans ?_
  --> p : Space;  x✝ : 0 < ‖p - 0‖
  --> ⊢ 2 * (… * …) ≤ 1 / 2 * ∑ i, ‖ft (pd (unit i) w) p‖ ^ 2 + κ * ‖ft w p‖ ^ 2 + (ε / √(π / (↑m + 1)) ^ 3 * (gh (↑m + 1) p * ‖ft f p‖ ^ 2) + ∑ i, c ↑i * (gh (a ↑i) p * ‖ft f p‖ ^ 2))
  · have h := H (2 * π ^ 2 * ‖p‖ ^ 2) (by positivity)
    --> h : 1 / (2 * π ^ 2 * ‖p‖ ^ 2 + κ) ≤ ε + ∑ k ∈ range n, c k * (√(π / a k) ^ 3 * rexp (-(2 * π ^ 2 * ‖p‖ ^ 2) / (2 * a k)))
    have q : ∑ k ∈ range n, c k * (√(π / a k) ^ 3 * exp (-(2 * π ^ 2 * ‖p‖ ^ 2) / (2 * a k))) = ∑ k : Fin n, c k * gh (a k) p := by
      rw [Finset.sum_range]; refine sum_congr rfl fun k _ => ?_; unfold gh; congr 3; /-> k : Fin n;  x✝ : k ∈ univ  ⊢ -(2 * π ^ 2 * ‖p‖ ^ 2) / (2 * a ↑k) = -(π ^ 2 / a ↑k) * ‖p‖ ^ 2 -/ ring
    have s0 : 0 ≤ ∑ k : Fin n, c k * gh (a k) p := sum_nonneg fun k _ => mul_nonneg (hc k k.2).1 (by unfold gh; /-> k : Fin n;  x✝ : k ∈ univ  ⊢ 0 ≤ √(π / a ↑k) ^ 3 * rexp (-(π ^ 2 / a ↑k) * ‖p‖ ^ 2) -/ positivity)
    have q2 : ε / √(π / (m + 1)) ^ 3 * gh (m + 1) p = ε * exp (-(π ^ 2 / (m + 1)) * ‖p‖ ^ 2) := by unfold gh; /-> ⊢ ε / √(π / (↑m + 1)) ^ 3 * (√(π / (↑m + 1)) ^ 3 * …) = ε * rexp (-(π ^ 2 / (↑m + 1)) * ‖p‖ ^ 2) -/ field_simp
    have q3 : ∑ k, ‖ft (pd (unit k) w) p‖ ^ 2 = 4 * π ^ 2 * ‖p‖ ^ 2 * ‖ft w p‖ ^ 2 := by
      simp only [ft_pd hw, Fin.sum_univ_three, nsq]; /-> ⊢ 4 * π ^ 2 * p.ofLp 0 ^ 2 * ‖ft w p‖ ^ 2 + 4 * π ^ 2 * p.ofLp 1 ^ 2 * ‖ft w p‖ ^ 2 + 4 * π ^ 2 * p.ofLp 2 ^ 2 * ‖ft w p‖ ^ 2 = 4 * π ^ 2 * (p.ofLp 0 ^ 2 + p.ofLp 1 ^ 2 + p.ofLp 2 ^ 2) * ‖ft w p‖ ^ 2 -/ ring
    simp only [← mul_assoc (c _), ← sum_mul, ← mul_assoc (ε / _), q2, q3]
    --> ⊢ … ≤ 1 / 2 * (4 * π ^ 2 * ‖p‖ ^ 2 * ‖ft w p‖ ^ 2) + κ * ‖ft w p‖ ^ 2 + (ε * rexp (-(π ^ 2 / (↑m + 1)) * ‖p‖ ^ 2) * ‖ft f p‖ ^ 2 + (∑ i, c ↑i * gh (a ↑i) p) * ‖ft f p‖ ^ 2)
    rw [q] at h
    --> h : 1 / (2 * π ^ 2 * ‖p‖ ^ 2 + κ) ≤ ε + ∑ k, c ↑k * gh (a ↑k) p
    have r : (ft w p * conj (ft f p)).re ≤ ‖ft w p‖ * ‖ft f p‖ := (Complex.re_le_norm _).trans (by simp)
    have t1 := l1 m p
    --> t1 : rexp (-(π ^ 2 / (↑m + 1)) * ‖p‖ ^ 2) ≤ 1
    have t0 := (exp_pos (-(π ^ 2 / (m + 1)) * ‖p‖ ^ 2)).le
    --> t0 : 0 ≤ rexp (-(π ^ 2 / (↑m + 1)) * ‖p‖ ^ 2)
    generalize exp (-(π ^ 2 / (m + 1)) * ‖p‖ ^ 2) = t at *
    --> t : ℝ;  q2 : ε / √(π / (↑m + 1)) ^ 3 * gh (↑m + 1) p = ε * t;  t1 : t ≤ 1;  t0 : 0 ≤ t
    --> ⊢ 2 * (t * …) ≤ … + (ε * t * ‖ft f p‖ ^ 2 + …)
    generalize ∑ k : Fin n, c k * gh (a k) p = S at *
    --> S : ℝ;  h : 1 / (2 * π ^ 2 * ‖p‖ ^ 2 + κ) ≤ ε + S
    --> q : ∑ k ∈ range n, c k * (√(π / a k) ^ 3 * rexp (-(2 * π ^ 2 * ‖p‖ ^ 2) / (2 * a k))) = S;  s0 : 0 ≤ S
    --> ⊢ … ≤ … + (ε * t * ‖ft f p‖ ^ 2 + S * ‖ft f p‖ ^ 2)
    have A0 : 0 < 2 * π ^ 2 * ‖p‖ ^ 2 + κ := by positivity
    have y (A x y : ℝ) (h : 0 < A) : 2 * (x * y) ≤ A * x ^ 2 + 1 / A * y ^ 2 := by
      have : 0 ≤ (A * x - y) ^ 2 / A := by positivity
      rw [← sub_nonneg]; convert this using 1; field_simp; /-> ⊢ A ^ 2 * x ^ 2 + y ^ 2 - A * x * y * 2 = (A * x - y) ^ 2 -/ ring
    have := y _ ‖ft w p‖ (t * ‖ft f p‖) A0
    --> this : 2 * (‖ft w p‖ * (t * ‖ft f p‖)) ≤ (2 * π ^ 2 * ‖p‖ ^ 2 + κ) * ‖ft w p‖ ^ 2 + 1 / (2 * π ^ 2 * ‖p‖ ^ 2 + κ) * (t * ‖ft f p‖) ^ 2
    have u : 1 / (2 * π ^ 2 * ‖p‖ ^ 2 + κ) * t ^ 2 ≤ ε * t + S := by
      have tt : t ^ 2 ≤ t := by nlinarith only [t0, t1]
      nlinarith only [mul_le_mul_of_nonneg_right h (sq_nonneg t), mul_le_mul_of_nonneg_left tt hε,
        mul_le_mul_of_nonneg_left (tt.trans t1) s0]
    linarith only [this, mul_le_mul_of_nonneg_right u (sq_nonneg ‖ft f p‖), mul_le_mul_of_nonneg_left r t0]
  --> ⊢ ((1 / 2 * ∫ (a : Space), ∑ i, pd (unit i) w a ^ 2) + κ * ∫ (x : Space), w x ^ 2) + (ε / √(π / (↑m + 1)) ^ 3 * gk (↑m + 1) f f + ∑ i, c ↑i * gk (a ↑i) f f) ≤ …
  · rw [Finset.sum_range]; refine add_le_add le_rfl (add_le_add ?_ le_rfl)
    --> ⊢ ε / √(π / (↑m + 1)) ^ 3 * gk (↑m + 1) f f ≤ ε * ∫ (x : Space), f x ^ 2
    refine (mul_le_mul_of_nonneg_left (gk_le hf hm) (by positivity)).trans_eq ?_
    --> ⊢ ε / √(π / (↑m + 1)) ^ 3 * (√(π / (↑m + 1)) ^ 3 * ∫ (x : Space), f x ^ 2) = ε * ∫ (x : Space), f x ^ 2
    field_simp
end W
end
end

-- Module Boxes
section
set_option maxHeartbeats 300000
set_option autoImplicit false
noncomputable section
namespace W
open QM Finset Real Numerics
open QM.HermiteGaussian
def ind (a b x : ℝ) : ℝ := if a ≤ x ∧ x < b then 1 else 0
def sind (p : ℕ) (a b x : ℝ) := ind a b x + (-1) ^ p * ind a b (-x)
theorem ind_mul (a b) (f : ℝ → ℝ) : (fun x => ind a b x * f x) = (Set.Ico a b).indicator f := by
  funext x; simp [ind, Set.indicator]
theorem int_ind {a b} (h : a ≤ b) (f : ℝ → ℝ) : ∫ x, ind a b x * f x = ∫ x in a..b, f x := by
  rw [ind_mul, integral_indicator measurableSet_Ico, intervalIntegral.integral_of_le h, integral_Ico_eq_integral_Ioc]
theorem int_sind {a b} (p) {f : ℝ → ℝ} (hf : Integrable f) :
    ∫ x, sind p a b x * f x = (∫ x, ind a b x * f x) + (-1) ^ p * ∫ x, ind (-b) (-a) x * f x := by
  have i (a b) : Integrable fun x => ind a b x * f x := by rw [ind_mul]; /-> ⊢ Integrable ((Set.Ico a b).indicator f) volume -/ exact hf.indicator measurableSet_Ico
  rw [← integral_const_mul, ← integral_add (i ..) ((i ..).const_mul _)]
  --> ⊢ ∫ (x : ℝ), sind p a b x * f x = ∫ (a_1 : ℝ), ind a b a_1 * f a_1 + (-1) ^ p * (ind (-b) (-a) a_1 * f a_1)
  refine integral_congr_ae ?_
  --> ⊢ (fun x => sind p a b x * f x) =ᵐ[volume] fun a_1 => …
  filter_upwards [volume.ae_ne (-a), volume.ae_ne (-b)] with x u v
  --> x : ℝ;  u : x ≠ -a;  v : x ≠ -b
  --> ⊢ sind p a b x * f x = ind a b x * f x + (-1) ^ p * (ind (-b) (-a) x * f x)
  have : ind a b (-x) = ind (-b) (-a) x := by unfold ind; /-> ⊢ (if a ≤ -x ∧ -x < b then 1 else 0) = if -b ≤ x ∧ x < -a then 1 else 0 -/ grind
  rw [sind, this]; /-> ⊢ (ind a b x + (-1) ^ p * ind (-b) (-a) x) * f x = ind a b x * f x + (-1) ^ p * (ind (-b) (-a) x * f x) -/ ring
theorem ind_ftc {a b} (h : a ≤ b) {f F : ℝ → ℝ} (d : ∀ x, HasDerivAt F (f x) x) (c : Continuous f) :
    ∫ x, ind a b x * f x = F b - F a := by
  rw [int_ind h, intervalIntegral.integral_eq_sub_of_hasDerivAt (fun x _ => d x) (c.intervalIntegrable _ _)]
theorem eint_d {g} (h : 0 < g) (u) : HasDerivAt (eint g) (exp (-g * u ^ 2)) u := by
  refine (((((by fun_prop : Continuous fun t : ℝ => exp (-t ^ 2)).integral_hasStrictDerivAt 0 _).hasDerivAt.comp u
    ((hasDerivAt_id' u).const_mul √g)).const_mul (2 / √π)).const_mul (√π / (2 * √g))).congr_deriv ?_
  rw [mul_pow, sq_sqrt h.le]; field_simp
theorem eint2_d {g} (h : 0 < g) (u) : HasDerivAt (eint2 g) (eint g u) u :=
  (((hasDerivAt_id' u).mul (eint_d h u)).add (((hasDerivAt_pow 2 u).const_mul (-g)).exp.div_const (2 * g))).congr_deriv
    (by field_simp; simp; ring)
theorem dint_d {p} (h : 0 < p) (t u) : HasDerivAt (dint t p) (D t p u) u := by
  rcases t with _ | t
  --> ⊢ HasDerivAt (dint 0 p) (D 0 p u) u
  · rw [D_zero]; /-> ⊢ HasDerivAt (dint 0 p) (rexp (-p * u ^ 2)) u -/ exact eint_d h u
  --> ⊢ HasDerivAt (dint (t + 1) p) (D (t + 1) p u) u
  · exact hasDerivAt_D t p u
theorem ind_D {a b p} (h : a ≤ b) (hp : 0 < p) (t : Ty) :
    ∫ x, ind a b x * ∑ s ∈ range (t.i + 1), qm_product t.a t.c t.i 0 t.c 0 s * D s p (t.c - x) = boxline a b t.a t.c t.i p := by
  rw [ind_ftc h (F := fun x => ∑ s ∈ range (t.i + 1), qm_product t.a t.c t.i 0 t.c 0 s * -dint s p (t.c - x))
    (fun x => .fun_sum fun s _ => .const_mul _ (((dint_d hp s _).comp_const_sub t.c x).neg.congr_deriv (neg_neg _)))
    (continuous_finsetSum _ fun s _ => continuous_const.mul (Ty.ds ⟨p, t.c, s, hp⟩).continuous), ← sum_sub_distrib]
  --> ⊢ ∑ x ∈ range (t.i + 1), (qm_product t.a t.c t.i 0 t.c 0 x * -dint x p (t.c - b) - qm_product t.a t.c t.i 0 t.c 0 x * -dint x p (t.c - a)) = boxline a b t.a t.c t.i p
  exact scongr fun _ _ => by ring
theorem ind_l {a b} (h : a ≤ b) (t : Ty) : ∫ x, ind a b x * t.l x = boxline a b t.a t.c t.i t.a := by
  simp only [Ty.l_eq, ind_D h t.pos]
theorem ind_gl {a b g} (h : a ≤ b) (hg : 0 < g) (t : Ty) :
    gk1 g (ind a b) t.l = √(π / (t.a + g)) * boxline a b t.a t.c t.i (t.a * g / (t.a + g)) := by
  have := t.pos
  --> this : 0 < t.a
  rw [← ind_D h (by positivity), ← integral_const_mul]
  --> ⊢ gk1 g (ind a b) t.l = ∫ (a_1 : ℝ), √(π / (t.a + g)) * (ind a b a_1 * ∑ s ∈ range (t.i + 1), qm_product t.a t.c t.i 0 t.c 0 s * D s (t.a * g / (t.a + g)) (t.c - a_1))
  simp only [gk1, Ty.l_eq, conv_sum t.pos hg.le, mul_left_comm _ √_, ← mul_sum]
theorem ind_s (a b c d p) : ∫ x, ind a b x * sind p c d x = boxov a b c d + (-1) ^ p * boxov a b (-d) (-c) := by
  have e (c d) : ∫ x, ind c d x * ind a b x = boxov a b c d := by
    have : (fun x => ind c d x * ind a b x) = (Set.Ico (max a c) (min b d)).indicator 1 := by
      funext x; simp only [ind, Set.indicator, Set.mem_Ico, max_le_iff, lt_min_iff, Pi.one_apply]; /-> x : ℝ  ⊢ ((if c ≤ x ∧ x < d then 1 else 0) * if a ≤ x ∧ x < b then 1 else 0) = if (a ≤ x ∧ c ≤ x) ∧ x < b ∧ x < d then 1 else 0 -/ grind
    rw [this, integral_indicator_one measurableSet_Ico]; /-> ⊢ volume.real (Set.Ico (max a c) (min b d)) = boxov a b c d -/ simp [boxov]
  have i : Integrable (ind a b) := by
    have := ind_mul a b fun _ => 1; simp only [mul_one] at this
    --> this : (fun x => ind a b x) = (Set.Ico a b).indicator fun x => 1
    rw [show ind a b = _ from this, integrable_indicator_iff measurableSet_Ico]; /-> ⊢ IntegrableOn (fun x => 1) (Set.Ico a b) volume -/ simp
  simp only [mul_comm (ind a b _), int_sind p i, e]
theorem ind_gs {a b c d g} (h : a ≤ b) (h' : c ≤ d) (hg : 0 < g) (p) :
    gk1 g (ind a b) (sind p c d) = boxbox g a b c d + (-1) ^ p * boxbox g a b (-d) (-c) := by
  have e {c d} (h : c ≤ d) (x) : ∫ y, ind c d y * exp (-g * (y - x) ^ 2) = eint g (d - x) - eint g (c - x) :=
    ind_ftc h (F := fun y => eint g (y - x)) (fun y => (eint_d hg _).comp_sub_const y x) (by fun_prop)
  have k : Continuous (eint g) := continuous_iff_continuousAt.2 fun x => (eint_d hg x).continuousAt
  have f (c x) := (eint2_d hg _).comp_const_sub c x
  --> f : ∀ (c x : ℝ), HasDerivAt (fun x => eint2 g (c - x)) (-eint g (c - x)) x
  simp only [gk1, int_sind p ((integrable_exp_neg_mul_sq hg).comp_sub_right _), e h', e (neg_le_neg h')]
  --> ⊢ ∫ (x : ℝ), ind a b x * (eint g (d - x) - eint g (c - x) + (-1) ^ p * (eint g (-c - x) - eint g (-d - x))) = …
  rw [ind_ftc h (fun x => (((f c x).fun_sub (f d x)).fun_add (((f (-d) x).fun_sub (f (-c) x)).const_mul ((-1) ^ p))).congr_deriv (by ring)) (by fun_prop)]
  --> ⊢ eint2 g (c - b) - eint2 g (d - b) + (-1) ^ p * (eint2 g (-d - b) - eint2 g (-c - b)) - (eint2 g (c - a) - eint2 g (d - a) + (-1) ^ p * (eint2 g (-d - a) - eint2 g (-c - a))) = …
  simp only [boxbox]; /-> ⊢ … = eint2 g (c - b) - eint2 g (d - b) - (eint2 g (c - a) - eint2 g (d - a)) + (-1) ^ p * (eint2 g (-d - b) - eint2 g (-c - b) - (eint2 g (-d - a) - eint2 g (-c - a))) -/ ring

def Af (κ : ℝ) : BF := (1 / 2 : ℝ) • gr + κ • ov
theorem Af_eq (κ u v) : Af κ u v = 1 / 2 * gr u v + κ * ov u v := rfl
theorem Af_comm (κ u v) : Af κ u v = Af κ v u := by simp only [Af_eq, gr_comm u, ov_comm u]
structure Gr where
  (κ ε : ℝ)
  n : ℕ
  (c a : ℕ → ℝ)
namespace Gr
variable (G : Gr)
def F (f h : Space → ℝ) := G.ε * (∫ x, f x * h x) + ∑ k ∈ range G.n, G.c k * gk (G.a k) f h
def B : BF := G.ε • ov + kB G.n G.c G.a
theorem B_eq (u v) : G.B u v = G.ε * ov u v + ∑ k ∈ range G.n, G.c k * gB (G.a k) u v := by rw [← kB_eq]; /-> ⊢ (G.B u) v = G.ε * (ov u) v + ((kB G.n G.c G.a) u) v -/ rfl
theorem B_F (u v) : G.F (ev u) (ev v) = G.B u v := by rw [B_eq, ov_eq]; /-> ⊢ G.F (ev u) (ev v) = (G.ε * ∫ (x : Space), ev u x * ev v x) + ∑ k ∈ range G.n, G.c k * ((gB (G.a k)) u) v -/ rfl
def OK := ∀ f, Rapid f → ∀ w : Fn, 2 * ∫ x, f x * ev w x ≤ Af G.κ w w + G.F f f
theorem ok (hκ : 0 < G.κ) (hε : 0 ≤ G.ε) (hc : ∀ k < G.n, 0 ≤ G.c k ∧ 0 < G.a k)
    (H : ∀ s, 0 ≤ s → 1 / (s + G.κ) ≤ G.ε + ∑ k ∈ range G.n, G.c k * (√(π / G.a k) ^ 3 * exp (-s / (2 * G.a k)))) : G.OK := fun f hf w => by
  --> ⊢ 2 * ∫ (x : Space), f x * ev w x ≤ ((Af G.κ) w) w + G.F f f
  rw [Af_eq, gr_self, ov_self, F]; simp only [← sq]
  --> ⊢ 2 * ∫ (x : Space), f x * ev w x ≤ ((1 / 2 * ∫ (x : Space), gradSq (ev w) x) + G.κ * ∫ (x : Space), ev w x ^ 2) + ((G.ε * ∫ (x : Space), f x ^ 2) + ∑ k ∈ range G.n, G.c k * gk (G.a k) f f)
  exact ((Cl.lin hf.weight).mul 2).le (((Cl.gr.mul _).add (Cl.ov.mul _)).add (r := fun _ => _) fun _ _ _ => tendsto_const_nhds)
    (fun w hw => green hκ hε hc H hf hw) w
variable {G} in
theorem OK.fn (h : G.OK) {η} (hη : 0 < η) (f w) : 2 * ov f w ≤ η * Af G.κ w w + G.B f f / η := by
  have := h _ (ev_rapid f) (η • w)
  --> this : 2 * ∫ (x : Space), ev f x * ev (η • w) x ≤ ((Af G.κ) (η • w)) (η • w) + G.F (fun x => ev f x) fun x => ev f x
  rw [← ov_eq, B_F] at this; simp only [map_smul, LinearMap.smul_apply, smul_eq_mul] at this
  --> this : 2 * (η * (ov f) w) ≤ η * (η * ((Af G.κ) w) w) + (G.B f) f
  refine le_of_mul_le_mul_left ?_ hη; rw [mul_add, mul_div_cancel₀ _ hη.ne']; /-> ⊢ η * (2 * (ov f) w) ≤ η * (η * ((Af G.κ) w) w) + (G.B f) f -/ linarith
variable {f h : Space → ℝ}
theorem F_comm (a : Rapid f) (b : Rapid h) : G.F f h = G.F h f := by simp only [F, gk_comm _ a b, mul_comm (f _)]
theorem F_sum {ι} (s : Finset ι) (c : ι → ℝ) {f : ι → Space → ℝ} (a : ∀ i, Rapid (f i)) (b : Rapid h) :
    G.F (fun x => ∑ i ∈ s, c i * f i x) h = ∑ i ∈ s, c i * G.F (f i) h := by
  simp only [F, gk_sum s c _ a b, sum_mul, mul_assoc]
  --> ⊢ (G.ε * ∫ (x : Space), ∑ x_1 ∈ s, c x_1 * (f x_1 x * h x)) + ∑ x ∈ range G.n, G.c x * ∑ i ∈ s, c i * gk (G.a x) (f i) h = ∑ i ∈ s, c i * ((G.ε * ∫ (x : Space), f i x * h x) + ∑ k ∈ range G.n, G.c k * gk (G.a k) (f i) h)
  rw [integral_finsetSum _ fun i _ => ((a i).mul_slow b.slow).integrable.const_mul _]
  --> ⊢ (G.ε * ∑ i ∈ s, ∫ (a : Space), c i * (f i a * h a)) + … = …
  simp only [integral_const_mul, mul_add, sum_add_distrib, mul_sum]; rw [sum_comm]; /-> ⊢ ∑ i ∈ s, G.ε * (c i * ∫ (a : Space), f i a * h a) + ∑ y ∈ s, ∑ x ∈ range G.n, G.c x * (c y * gk (G.a x) (f y) h) = ∑ x ∈ s, c x * (G.ε * ∫ (x_1 : Space), f x x_1 * h x_1) + ∑ x ∈ s, ∑ i ∈ range G.n, c x * (G.c i * gk (G.a i) (f x) h) -/ simp only [mul_left_comm]
theorem F_iso (Q : Space ≃ₗᵢ[ℝ] Space) : G.F (fun x => f (Q x)) (fun x => h (Q x)) = G.F f h := by
  unfold F; rw [int_iso Q fun x => f x * h x]; congr 2; funext k; congr 1
  --> k : ℕ  ⊢ (gk (G.a k) (fun x => f (Q x)) fun x => h (Q x)) = gk (G.a k) f h
  unfold gk; conv_rhs => rw [← int_iso Q]
  --> ⊢ ∫ (x : Space) (y : Space), (fun x => f (Q x)) x * (fun x => h (Q x)) y * ga (G.a k) 0 (x - y) = ∫ (x : Space) (y : Space), f (Q x) * h y * ga (G.a k) 0 (Q x - y)
  congr 1; funext x; conv_rhs => rw [← int_iso Q]
  --> x : Space  ⊢ ∫ (y : Space), … = ∫ (x_1 : Space), f (Q x) * h (Q x_1) * ga (G.a k) 0 (Q x - Q x_1)
  simp only [ga, sub_zero, ← map_sub, LinearIsometryEquiv.norm_map]
theorem F_par {c d} (a : Par c f) (b : Par d h) (hc : c < 4) (hd : d < 4) (n : c ≠ d) : G.F f h = 0 := by
  simp [F, a.int b hc hd n, a.gk b hc hd n]
theorem F_sep (hc : ∀ k < G.n, 0 < G.a k) (a b c d e f) : G.F (sep a b c) (sep d e f) =
    G.ε * ((∫ x, a x * d x) * (∫ x, b x * e x) * ∫ x, c x * f x) + ∑ k ∈ range G.n, G.c k * (gk1 (G.a k) a d * gk1 (G.a k) b e * gk1 (G.a k) c f) := by
  rw [F, int_sep2]; congr 1; /-> ⊢ ∑ k ∈ range G.n, G.c k * gk (G.a k) (sep a b c) (sep d e f) = … -/ exact scongr fun k hk => by rw [gk_sep, abs_of_pos (hc k hk)]
end Gr
def sym (c : ℕ) (f : Space → ℝ) (x : Space) := ∑ i ∈ range 2 ×ˢ range 2, sg c i.1 i.2 * f (rf i.1 i.2 x)
theorem rf_rapid {f : Space → ℝ} (h : Rapid f) (i j) : Rapid fun x => f (rf i j x) := h.comp (.equiv (rf i j).toContinuousLinearEquiv)
theorem sym_rapid {f} (h : Rapid f) (c) : Rapid (sym c f) := .sum _ fun _ _ => (rf_rapid h _ _).const_mul _
theorem F_sym (G : Gr) {c f h} (a : Rapid f) (b : Rapid h) (p : Par c h) : G.F (sym c f) h = 4 * G.F f h := by
  have this (i j : ℕ) : sg c i j * G.F (fun x => f (rf i j x)) h = G.F f h := by
    have := G.F_sum (range 1) (fun _ => sg c i j) (fun _ => b) (rf_rapid a i j)
    --> this : (G.F (fun x => ∑ i_1 ∈ range 1, sg c i j * h x) fun x => f ((rf i j) x)) = ∑ i_1 ∈ range 1, sg c i j * G.F h fun x => f ((rf i j) x)
    simp only [sum_range_one, ← p i j] at this
    --> this : (G.F (fun x => h ((rf i j) x)) fun x => f ((rf i j) x)) = sg c i j * G.F h fun x => f ((rf i j) x)
    rw [G.F_comm (rf_rapid a i j) b, ← this, G.F_iso, G.F_comm a b]
  unfold sym; rw [G.F_sum _ _ (fun _ => rf_rapid a _ _) b]; /-> ⊢ ∑ i ∈ range 2 ×ˢ range 2, sg c i.1 i.2 * G.F (fun x => f ((rf i.1 i.2) x)) h = 4 * G.F f h -/ simp [this]
theorem rf_rf (i j x) : rf i j (rf i j x) = x := by ext k; simp only [rf_apply, ← mul_assoc, ← mul_pow]; /-> k : Fin 3  ⊢ (-1 * -1) ^ ![i, j, 0] k * x.ofLp k = x.ofLp k -/ simp
def bx (a b : ℕ → ℝ) := sep (ind (a 0) (b 0)) (ind (a 1) (b 1)) (ind (a 2) (b 2))
def cb (a b : ℕ → ℝ) := cuboid (fun k => a k) fun k => b k
theorem mem_cb {a b x} : x ∈ cb a b ↔ (a 0 ≤ x 0 ∧ x 0 < b 0) ∧ (a 1 ≤ x 1 ∧ x 1 < b 1) ∧ a 2 ≤ x 2 ∧ x 2 < b 2 := by
  simp [cb, cuboid, Fin.forall_fin_succ]
theorem cb_m {a b} : MeasurableSet (cb a b) := measurableSet_cuboid
theorem bx_eq (a b) : bx a b = (cb a b).indicator 1 := by
  classical
  funext x; /-> x : Space  ⊢ bx a b x = (cb a b).indicator 1 x -/ simp only [bx, sep, ind, Set.indicator_apply, mem_cb, Pi.one_apply, ite_zero_mul_ite_zero, mul_one, and_assoc]
theorem int_bx (a b) (f : Space → ℝ) : ∫ x, bx a b x * f x = ∫ x in cb a b, f x := by
  classical
  rw [← integral_indicator cb_m, bx_eq]; /-> ⊢ ∫ (x : Space), (cb a b).indicator 1 x * f x = ∫ (x : Space), (cb a b).indicator f x ∂volume -/ simp [Set.indicator_apply]
theorem cb_bd (a b) : ∃ R, 0 ≤ R ∧ ∀ x ∈ cb a b, ‖x‖ ≤ R := by
  refine ⟨√((a 0 ^ 2 + b 0 ^ 2) + (a 1 ^ 2 + b 1 ^ 2) + (a 2 ^ 2 + b 2 ^ 2)), sqrt_nonneg _, fun x h => le_sqrt_of_sq_le ?_⟩
  --> x : Space;  h : x ∈ cb a b  ⊢ ‖x‖ ^ 2 ≤ a 0 ^ 2 + b 0 ^ 2 + (a 1 ^ 2 + b 1 ^ 2) + (a 2 ^ 2 + b 2 ^ 2)
  have k {a b x : ℝ} (h : a ≤ x ∧ x < b) : x ^ 2 ≤ a ^ 2 + b ^ 2 := by rcases le_total 0 x with p | p <;> nlinarith
  rw [mem_cb] at h; rw [nsq]; /-> h : (a 0 ≤ x.ofLp 0 ∧ x.ofLp 0 < b 0) ∧ (a 1 ≤ x.ofLp 1 ∧ x.ofLp 1 < b 1) ∧ a 2 ≤ x.ofLp 2 ∧ x.ofLp 2 < b 2  ⊢ x.ofLp 0 ^ 2 + x.ofLp 1 ^ 2 + x.ofLp 2 ^ 2 ≤ a 0 ^ 2 + b 0 ^ 2 + (a 1 ^ 2 + b 1 ^ 2) + (a 2 ^ 2 + b 2 ^ 2) -/ linarith [k h.1, k h.2.1, k h.2.2]
theorem bx_rapid (a b) : Rapid (bx a b) := by
  obtain ⟨R, p, h⟩ := cb_bd a b
  --> R : ℝ;  p : 0 ≤ R;  h : ∀ x ∈ cb a b, ‖x‖ ≤ R
  rw [bx_eq]; refine ⟨measurable_one.indicator cb_m, fun n => ⟨(1 + R) ^ n, fun x => ?_⟩⟩
  --> n : ℕ;  x : Space  ⊢ (1 + ‖x‖) ^ n * |(cb a b).indicator 1 x| ≤ (1 + R) ^ n
  by_cases m : x ∈ cb a b <;> simp [m]
  --> m : x ∈ cb a b  ⊢ (1 + ‖x‖) ^ n ≤ (1 + R) ^ n
  · gcongr; /-> ⊢ ‖x‖ ≤ R -/ exact h x m
  --> m : x ∉ cb a b  ⊢ 0 ≤ (1 + R) ^ n
  · positivity
@[fun_prop] theorem cb_int {a b} {f : Space → ℝ} (c : Continuous f) : Integrable f (volume.restrict (cb a b)) := by
  obtain ⟨R, _, h⟩ := cb_bd a b
  --> R : ℝ;  left✝ : 0 ≤ R;  h : ∀ x ∈ cb a b, ‖x‖ ≤ R
  exact (c.continuousOn.integrableOn_compact (isCompact_closedBall 0 R)).mono_set fun x m => by simpa using h x m
theorem sym_bx (c a b) : sym c (bx a b) = sep (sind (c % 2) (a 0) (b 0)) (sind (c / 2) (a 1) (b 1)) (ind (a 2) (b 2)) := by
  funext x; simp [sym, sum_product, sum_range_succ, bx, sep, rf_apply, sg, sind]; /-> x : Space  ⊢ (long) -/ ring
theorem par_bx {c} (h : c < 4) (a b) : Par c (sym c (bx a b)) := by
  have k (p a b x) : sind p a b (-x) = (-1) ^ p * sind p a b x := by simp [sind, mul_add, ← mul_assoc, ← mul_pow, add_comm]
  rw [sym_bx]; convert par_sep (k (c % 2) _ _) (k (c / 2) _ _) using 1; /-> ⊢ c = c % 2 % 2 + 2 * (c / 2 % 2) -/ omega
def vol (a b : ℕ → ℝ) := (b 0 - a 0) * (b 1 - a 1) * (b 2 - a 2)
theorem cb_const {a b} (h : ∀ k < 3, a k ≤ b k) (c : ℝ) : ∫ _ in cb a b, c = c * vol a b := by
  have k (k) (hk : k < 3) : ∫ x, ind (a k) (b k) x = b k - a k := by simpa using int_ind (h k hk) fun _ => 1
  rw [← int_bx, integral_mul_const, bx, int_sep, k, k, k, mul_comm, vol] <;> simp
theorem cb_split {a b a' b' a'' b'' : ℕ → ℝ} {s} (hs : s < 3) {f : Space → ℝ} (c : Continuous f) (p : a' s ≤ b' s ∧ a'' s ≤ b'' s)
    (h : ∀ k < 3, a' k = a k ∧ b'' k = b k ∧ if k = s then b' k = a'' k else b' k = b k ∧ a'' k = a k) :
    ∫ x in cb a b, f x = (∫ x in cb a' b', f x) + ∫ x in cb a'' b'', f x := by
  have h0 := h 0 (by simp); have h1 := h 1 (by simp); have h2 := h 2 (by simp); clear h
  --> h0 : a' 0 = a 0 ∧ b'' 0 = b 0 ∧ if 0 = s then b' 0 = a'' 0 else b' 0 = b 0 ∧ a'' 0 = a 0
  --> h1 : a' 1 = a 1 ∧ b'' 1 = b 1 ∧ if 1 = s then b' 1 = a'' 1 else b' 1 = b 1 ∧ a'' 1 = a 1
  --> h2 : a' 2 = a 2 ∧ b'' 2 = b 2 ∧ if 2 = s then b' 2 = a'' 2 else b' 2 = b 2 ∧ a'' 2 = a 2
  have : cb a b = cb a' b' ∪ cb a'' b'' ∧ Disjoint (cb a' b') (cb a'' b'') := by
    simp only [Set.ext_iff, Set.disjoint_left, Set.mem_union, mem_cb]
    interval_cases s <;> simp at h0 h1 h2 <;> simp only [h0, h1, h2] at p ⊢ <;> clear h0 h1 h2 c <;>
      exact ⟨fun x => by generalize x 0 = u; generalize x 1 = v; generalize x 2 = w; grind, fun x => by grind⟩
  rw [this.1, setIntegral_union this.2 cb_m (cb_int c) (cb_int c)]
def v3 (a b c : ℝ) (k : ℕ) := if k = 0 then a else if k = 1 then b else c
theorem riem_le {f : Space → ℝ} (c : Continuous f) {u : ℝ → ℝ → ℝ → ℝ → ℝ} {r : ℕ → ℝ → ℝ → ℝ → ℝ → ℝ → ℝ → ℝ}
    (hu : ∀ a b c d (x : Space), 0 ≤ a → 0 ≤ b → a ≤ x 0 → b ≤ x 1 → c ≤ x 2 → x 2 ≤ d → f x ≤ u a b c d)
    (hr : ∀ d x X y Y z Z, r d x X y Y z Z = if d = 0 then u x y z Z * ((X - x) * (Y - y) * (Z - z)) else
      if d % 3 = 0 then r (d - 1) x ((x + X) / 2) y Y z Z + r (d - 1) ((x + X) / 2) X y Y z Z else
      if d % 3 = 1 then r (d - 1) x X y ((y + Y) / 2) z Z + r (d - 1) x X ((y + Y) / 2) Y z Z else
      r (d - 1) x X y Y z ((z + Z) / 2) + r (d - 1) x X y Y ((z + Z) / 2) Z) (d) :
    ∀ x X y Y z Z, 0 ≤ x → 0 ≤ y → x ≤ X → y ≤ Y → z ≤ Z → ∫ v in cb (v3 x y z) (v3 X Y Z), f v ≤ r d x X y Y z Z := by
  induction d with
  | zero =>
    --> ⊢ ∀ (x X y Y z Z : ℝ), 0 ≤ x → 0 ≤ y → x ≤ X → y ≤ Y → z ≤ Z → … ≤ r 0 x X y Y z Z
    intro x X y Y z Z a b p q s; rw [hr, if_pos rfl]
    --> x X y Y z Z : ℝ;  a : 0 ≤ x;  b : 0 ≤ y;  p : x ≤ X;  q : y ≤ Y;  s : z ≤ Z
    --> ⊢ ∫ (v : Space) in cb (v3 x y z) (v3 X Y Z), f v ≤ u x y z Z * ((X - x) * (Y - y) * (Z - z))
    refine (setIntegral_mono_on (cb_int c) (cb_int continuous_const) cb_m fun v m => ?_).trans_eq
      (cb_const (fun k hk => by interval_cases k <;> assumption) _)
    --> v : Space;  m : v ∈ cb (v3 x y z) (v3 X Y Z)  ⊢ f v ≤ u x y z Z
    rw [mem_cb] at m; /-> m : (v3 x y z 0 ≤ v.ofLp 0 ∧ v.ofLp 0 < v3 X Y Z 0) ∧ (v3 x y z 1 ≤ v.ofLp 1 ∧ v.ofLp 1 < v3 X Y Z 1) ∧ v3 x y z 2 ≤ v.ofLp 2 ∧ v.ofLp 2 < v3 X Y Z 2 -/ exact hu _ _ _ _ _ a b m.1.1 m.2.1.1 m.2.2.1 m.2.2.2.le
  | succ d ih =>
    --> ih : ∀ (x X y Y z Z : ℝ), 0 ≤ x → 0 ≤ y → x ≤ X → y ≤ Y → z ≤ Z → ∫ (v : Space) in cb (v3 x y z) (v3 X Y Z), f v ≤ r d x X y Y z Z
    --> ⊢ ∀ (x X y Y z Z : ℝ), 0 ≤ x → 0 ≤ y → x ≤ X → y ≤ Y → z ≤ Z → … ≤ r (d + 1) x X y Y z Z
    intro x X y Y z Z a b p q s; rw [hr, if_neg d.succ_ne_zero, Nat.add_sub_cancel]; clear hr hu
    --> x X y Y z Z : ℝ;  a : 0 ≤ x;  b : 0 ≤ y;  p : x ≤ X;  q : y ≤ Y;  s : z ≤ Z
    --> ⊢ … ≤ if (d + 1) % 3 = 0 then r d x ((x + X) / 2) y Y z Z + r d ((x + X) / 2) X y Y z Z else if (d + 1) % 3 = 1 then r d x X y ((y + Y) / 2) z Z + r d x X ((y + Y) / 2) Y z Z else r d x X y Y z ((z + Z) / 2) + r d x X y Y ((z + Z) / 2) Z
    split_ifs <;> refine le_of_eq_of_le ?_ (add_le_add (by apply ih <;> linarith) (by apply ih <;> linarith))
    --> h✝ : (d + 1) % 3 = 0
    --> ⊢ … = (∫ (v : Space) in cb (v3 x y z) (v3 ((x + X) / 2) Y Z), f v) + ∫ (v : Space) in cb (v3 ((x + X) / 2) y z) (v3 X Y Z), f v
    · exact cb_split (s := 0) (by simp) c (by simp [v3]; constructor <;> linarith) fun k hk => by interval_cases k <;> simp [v3]
    --> h✝¹ : ¬(d + 1) % 3 = 0;  h✝ : (d + 1) % 3 = 1
    --> ⊢ … = (∫ (v : Space) in cb (v3 x y z) (v3 X ((y + Y) / 2) Z), f v) + ∫ (v : Space) in cb (v3 x ((y + Y) / 2) z) (v3 X Y Z), f v
    · exact cb_split (s := 1) (by simp) c (by simp [v3]; constructor <;> linarith) fun k hk => by interval_cases k <;> simp [v3]
    --> h✝¹ : ¬(d + 1) % 3 = 0;  h✝ : ¬(d + 1) % 3 = 1
    --> ⊢ … = (∫ (v : Space) in cb (v3 x y z) (v3 X Y ((z + Z) / 2)), f v) + ∫ (v : Space) in cb (v3 x y ((z + Z) / 2)) (v3 X Y Z), f v
    · exact cb_split (s := 2) (by simp) c (by simp [v3]; constructor <;> linarith) fun k hk => by interval_cases k <;> simp [v3]
theorem gsq_cont {w : Space → ℝ} (h : Test w) : Continuous fun x => gradSq w x :=
  (by fun_prop : Test fun x => gradSq w x).smooth.continuous
theorem one_box {a b : ℕ → ℝ} {U w : Space → ℝ} {θ Λ m t c : ℝ} (hw : Test w) (hU : Continuous U) (hθ : 0 < θ) (ht : t < Λ) (hΛ : 0 ≤ Λ)
    (h : ∀ k < 3, a k < b k ∧ Λ / θ ≤ (π / (b k - a k)) ^ 2) (top : ∀ x ∈ cb a b, U x ≤ t)
    (hc : ∫ x in cb a b, ((Λ - m) ^ 2 / (Λ - min (U x) t) + (2 * m - Λ)) ≤ c * vol a b ^ 2) :
    ∫ x in cb a b, (U x * w x ^ 2 - θ * gradSq w x) ≤ c * (∫ x in cb a b, w x) ^ 2 := by
  have cw := hw.smooth.continuous; have cg := gsq_cont hw
  --> cw : Continuous w;  cg : Continuous fun x => gradSq w x
  have p (k) (hk : k < 3 := by decide) := sub_pos.2 (h k hk).1
  --> p : ∀ (k : ℕ), autoParam (k < 3) one_box._auto_1_1 → 0 < b k - a k
  have v : 0 < vol a b := mul_pos (mul_pos (p 0) (p 1)) (p 2)
  have P := (expands_cosine_box (a := fun k => a k) (b := fun k => b k) (fun k => (h k k.2).1) hw).le (E := Λ / θ) {0} fun n hn => by
    --> n : Fin 3 → ℕ;  hn : n ∉ {0}  ⊢ Λ / θ ≤ ∑ k, (↑(n k) * π / (b ↑k - a ↑k)) ^ 2
    obtain ⟨k, hk⟩ := Function.ne_iff.1 (by simpa using hn : n ≠ 0)
    --> k : Fin 3;  hk : n k ≠ 0 k
    refine le_trans ((h k k.2).2.trans ?_) (single_le_sum (fun _ _ => sq_nonneg _) (mem_univ k))
    --> ⊢ (π / (b ↑k - a ↑k)) ^ 2 ≤ (↑(n k) * π / (b ↑k - a ↑k)) ^ 2
    have := p k k.2
    --> this : 0 < b ↑k - a ↑k
    gcongr; /-> ⊢ π ≤ ↑(n k) * π -/ exact le_mul_of_one_le_left pi_pos.le (by exact_mod_cast Nat.pos_of_ne_zero hk)
  --> P : (Λ / θ * ∫ (x : Space) in cuboid (fun k => a ↑k) fun k => b ↑k, w x ^ 2) - ∑ m ∈ {0}, (Λ / θ - ∑ k, (↑(m k) * π / (b ↑k - a ↑k)) ^ 2) * (∫ (x : Space) in cuboid (fun k => a ↑k) fun k => b ↑k, (∏ k, cosineMode (a ↑k) (b ↑k) (m k) (x.ofLp k)) * w x) ^ 2 ≤ ∫ (x : Space) in cuboid (fun k => a ↑k) fun k => b ↑k, gradSq w x
  obtain ⟨s, hs⟩ : ∃ s, ∫ x in cb a b, w x = s * vol a b := ⟨_, (div_mul_cancel₀ _ v.ne').symm⟩
  have P' : Λ * (∫ x in cb a b, w x ^ 2) - Λ * (s ^ 2 * vol a b) ≤ θ * ∫ x in cb a b, gradSq w x := by
    refine le_of_eq_of_le ?_ (mul_le_mul_of_nonneg_left P hθ.le)
    --> ⊢ … = θ * ((Λ / θ * ∫ (x : Space) in cuboid (fun k => a ↑k) fun k => b ↑k, w x ^ 2) - ∑ m ∈ {0}, (Λ / θ - ∑ k, (↑(m k) * π / (b ↑k - a ↑k)) ^ 2) * (∫ (x : Space) in cuboid (fun k => a ↑k) fun k => b ↑k, (∏ k, cosineMode (a ↑k) (b ↑k) (m k) (x.ofLp k)) * w x) ^ 2)
    simp [cosineMode, integral_const_mul, Fin.prod_univ_three, mul_pow, sq_sqrt (p 0).le, sq_sqrt (p 1).le, sq_sqrt (p 2).le]
    --> ⊢ … = θ * (… - Λ / θ * ((b 0 - a 0)⁻¹ * (b 1 - a 1)⁻¹ * (b 2 - a 2)⁻¹ * (∫ (a : Space) in …, w a) ^ 2))
    rw [← cb, hs, vol]; have := p 0; have := p 1; have := p 2; /-> this✝¹ : 0 < b 0 - a 0;  this✝ : 0 < b 1 - a 1;  this : 0 < b 2 - a 2  ⊢ … - Λ * (s ^ 2 * ((b 0 - a 0) * (b 1 - a 1) * (b 2 - a 2))) = θ * ((Λ / θ * ∫ (x : Space) in cb a b, w x ^ 2) - Λ / θ * (… * (s * ((b 0 - a 0) * (b 1 - a 1) * (b 2 - a 2))) ^ 2)) -/ field_simp
  have cf : Continuous fun x => (Λ - m) ^ 2 / (Λ - min (U x) t) + (2 * m - Λ) :=
    (continuous_const.div (by fun_prop) fun x => (sub_pos.2 ((min_le_right _ _).trans_lt ht)).ne').add continuous_const
  generalize hF : (fun x => (Λ - m) ^ 2 / (Λ - min (U x) t) + (2 * m - Λ)) = F at cf hc
  --> F : Space → ℝ;  hF : (fun x => (Λ - m) ^ 2 / (Λ - min (U x) t) + (2 * m - Λ)) = F;  cf : Continuous F
  --> hc : integral (volume.restrict (cb a b)) F ≤ c * vol a b ^ 2
  have Q := setIntegral_mono_on (μ := volume) (f := fun x => U x * w x ^ 2)
    (g := fun x => Λ * w x ^ 2 + 2 * (m - Λ) * s * w x + (Λ - 2 * m) * s ^ 2 + s ^ 2 * F x)
    (cb_int (a := a) (b := b) (by fun_prop)) (cb_int (by fun_prop)) cb_m fun x hx => by
      --> x : Space;  hx : x ∈ cb a b
      --> ⊢ U x * w x ^ 2 ≤ Λ * w x ^ 2 + 2 * (m - Λ) * s * w x + (Λ - 2 * m) * s ^ 2 + s ^ 2 * F x
      have q := sub_pos.2 ((top x hx).trans_lt ht)
      --> q : 0 < Λ - U x
      simp only [← hF, min_eq_left (top x hx)]
      --> ⊢ U x * w x ^ 2 ≤ … + s ^ 2 * ((Λ - m) ^ 2 / (Λ - U x) + (2 * m - Λ))
      have : 0 ≤ ((Λ - U x) * w x - (Λ - m) * s) ^ 2 / (Λ - U x) := by positivity
      rw [← sub_nonneg]; refine this.trans_eq ?_; field_simp; /-> ⊢ ((Λ - U x) * w x - (Λ - m) * s) ^ 2 = (Λ - U x) * (w x * (Λ * w x + s * 2 * (m - Λ)) + s ^ 2 * (Λ - m * 2)) + s ^ 2 * ((Λ - m) ^ 2 + (Λ - U x) * (m * 2 - Λ)) - U x * (Λ - U x) * w x ^ 2 -/ ring
  --> Q : ∫ (x : Space) in cb a b, U x * w x ^ 2 ≤ ∫ (x : Space) in cb a b, Λ * w x ^ 2 + 2 * (m - Λ) * s * w x + (Λ - 2 * m) * s ^ 2 + s ^ 2 * F x
  rw [integral_add, integral_add, integral_add, cb_const fun k hk => (h k hk).1.le] at Q
  --> Q : … ≤ ((∫ (a : Space) in cb a b, Λ * w a ^ 2) + ∫ (a : Space) in cb a b, 2 * (m - Λ) * s * w a) + (Λ - 2 * m) * s ^ 2 * vol a b + ∫ (a : Space) in cb a b, s ^ 2 * F a
  rw [integral_sub]
  --> ⊢ (∫ (a : Space) in cb a b, U a * w a ^ 2) - ∫ (a : Space) in cb a b, θ * gradSq w a ≤ …
  · simp only [integral_const_mul, hs] at Q ⊢
    --> Q : … ≤ (Λ * ∫ (a : Space) in cb a b, w a ^ 2) + 2 * (m - Λ) * s * (s * vol a b) + (Λ - 2 * m) * s ^ 2 * vol a b + s ^ 2 * ∫ (a : Space) in cb a b, F a
    --> ⊢ (∫ (a : Space) in cb a b, U a * w a ^ 2) - θ * ∫ (a : Space) in cb a b, gradSq w a ≤ c * (s * vol a b) ^ 2
    linarith [mul_le_mul_of_nonneg_left hc (sq_nonneg s)]
  --> ⊢ Integrable (fun x => U x * w x ^ 2) (volume.restrict (cb a b))
  all_goals exact cb_int (by fun_prop)
theorem tree_sum {n} {Ψ : ℕ → ℝ} {p q : ℕ → ℕ} (h : ∀ i < 2 * n + 1, p i < 2 * n + 1 ∧ q i < 2 * n + 1 ∧ q (p i) = i ∧ p (q i) = i)
    (s : ∀ i < n, Ψ (p i) = Ψ (2 * i + 1) + Ψ (2 * i + 2)) : Ψ 0 = ∑ j ∈ range (n + 1), Ψ (p (n + j)) := by
  have a : ∑ i ∈ range (2 * n + 1), Ψ (p i) = ∑ i ∈ range (2 * n + 1), Ψ i :=
    sum_nbij' p q (by simpa using fun i hi => Nat.lt_succ_iff.1 (h i (by omega)).1) (by simpa using fun i hi => Nat.lt_succ_iff.1 (h i (by omega)).2.1)
      (fun i hi => (h i (mem_range.1 hi)).2.2.1) (fun i hi => (h i (mem_range.1 hi)).2.2.2) fun _ _ => rfl
  have b (n) : ∑ i ∈ range (2 * n + 1), Ψ i = Ψ 0 + ∑ i ∈ range n, (Ψ (2 * i + 1) + Ψ (2 * i + 2)) := by
    induction n with
    --> h : ∀ i < 2 * n + 1, p i < 2 * n + 1 ∧ q i < 2 * n + 1 ∧ q (p i) = i ∧ p (q i) = i
    --> s : ∀ i < n, Ψ (p i) = Ψ (2 * i + 1) + Ψ (2 * i + 2)
    --> a : ∑ i ∈ range (2 * n + 1), Ψ (p i) = ∑ i ∈ range (2 * n + 1), Ψ i
    --> ⊢ ∑ i ∈ range (2 * 0 + 1), Ψ i = Ψ 0 + ∑ i ∈ range 0, (Ψ (2 * i + 1) + Ψ (2 * i + 2))
    | zero => simp
    --> ih : ∑ i ∈ range (2 * n + 1), Ψ i = Ψ 0 + ∑ i ∈ range n, (Ψ (2 * i + 1) + Ψ (2 * i + 2))
    --> ⊢ ∑ i ∈ range (2 * (n + 1) + 1), Ψ i = Ψ 0 + ∑ i ∈ range (n + 1), (Ψ (2 * i + 1) + Ψ (2 * i + 2))
    | succ n ih => rw [show 2 * (n + 1) + 1 = 2 * n + 1 + 1 + 1 by ring, sum_range_succ, sum_range_succ, ih, sum_range_succ]; /-> ⊢ Ψ 0 + ∑ i ∈ range n, (Ψ (2 * i + 1) + Ψ (2 * i + 2)) + Ψ (2 * n + 1) + Ψ (2 * n + 2) = Ψ 0 + (∑ x ∈ range n, (Ψ (2 * x + 1) + Ψ (2 * x + 2)) + (Ψ (2 * n + 1) + Ψ (2 * n + 2))) -/ ring
  rw [b, show 2 * n + 1 = n + (n + 1) by ring, sum_range_add, scongr s] at a; /-> a : ∑ i ∈ range n, (Ψ (2 * i + 1) + Ψ (2 * i + 2)) + ∑ x ∈ range (n + 1), Ψ (p (n + x)) = Ψ 0 + ∑ i ∈ range n, (Ψ (2 * i + 1) + Ψ (2 * i + 2)) -/ linarith
theorem ae_coord (k : Fin 3) : ∀ᵐ x : Space, x k ≠ 0 :=
  measure_eq_zero_iff_ae_notMem.1 <| Measure.addHaar_submodule (volume : Measure Space) (LinearMap.ker (EuclideanSpace.projₗ k)) fun h => by
    have : unit k ∈ LinearMap.ker (EuclideanSpace.projₗ (𝕜 := ℝ) k) := h ▸ Submodule.mem_top
    simp [unit] at this
theorem quadrants {U w : Space → ℝ} {θ : ℝ} {a b c : ℕ → ℝ} {n} {A B : ℕ → ℕ → ℝ} (hU : Weight U) (hs : ∀ i j x, U (rf i j x) = U x) (hθ : 0 ≤ θ)
    (a0 : a 0 = 0 ∧ a 1 = 0) (out : ∀ x : Space, 0 ≤ x 0 → 0 ≤ x 1 → x ∉ cb a b → U x ≤ 0)
    (h : ∀ w, Test w → ∫ x in cb a b, (U x * w x ^ 2 - θ * gradSq w x) ≤ ∑ I ∈ range n, c I * (∫ x in cb (A I) (B I), w x) ^ 2) (hw : Test w) :
    (∫ x, U x * w x ^ 2) - θ * ∫ x, gradSq w x ≤ ∑ k ∈ range 4, ∑ I ∈ range n, c I / 4 * (∫ x, sym k (bx (A I) (B I)) x * w x) ^ 2 := by
  let F (x) := U x * w x ^ 2 - θ * gradSq w x
  have I : HI F _ := HI.sub ⟨by fun_prop, rfl⟩ (HI.mul ⟨by fun_prop, rfl⟩ θ)
  --> I : HI F ((∫ (x : Space), (fun x => U x * w x ^ 2) x) - θ * ∫ (x : Space), gradSq w x)
  have J (a b i j) {f : Space → ℝ} (hf : Integrable f) : HI (fun x => bx a b (rf i j x) * f x) (∫ x in cb a b, f (rf i j x)) := by
    obtain ⟨C, hC⟩ := (rf_rapid (bx_rapid a b) i j).decay 0
    --> C : ℝ;  hC : ∀ (x : Space), (1 + ‖x‖) ^ 0 * |bx a b ((rf i j) x)| ≤ C
    exact ⟨hf.bdd_mul (c := C) (rf_rapid (bx_rapid a b) i j).measurable.aestronglyMeasurable (.of_forall (by simpa using hC)),
      by rw [← int_bx, ← int_iso (rf i j)]; /-> ⊢ ∫ (x : Space), bx a b ((rf i j) ((rf i j) x)) * f ((rf i j) x) = ∫ (x : Space), bx a b x * f ((rf i j) x) -/ simp only [rf_rf]⟩
  refine (integral_mono_ae I.1 (HI.sum (range 2 ×ˢ range 2) fun i => J a b i.1 i.2 I.1).1 ?_).trans_eq' I.2 |>.trans ?_
  --> ⊢ F ≤ᵐ[volume] fun x => ∑ i ∈ range 2 ×ˢ range 2, bx a b ((rf i.1 i.2) x) * F x
  · filter_upwards [ae_coord 0, ae_coord 1] with x p q
    --> x : Space;  p : x.ofLp 0 ≠ 0;  q : x.ofLp 1 ≠ 0
    --> ⊢ F x ≤ ∑ i ∈ range 2 ×ˢ range 2, bx a b ((rf i.1 i.2) x) * F x
    have y (i j) (p : 0 ≤ rf i j x 0) (q : 0 ≤ rf i j x 1) : F x ≤ bx a b (rf i j x) * F x := by
      by_cases m : rf i j x ∈ cb a b <;> simp [bx_eq, m]
      --> m : (rf i j) x ∉ cb a b  ⊢ F x ≤ 0
      have := out _ p q m; rw [hs] at this
      --> this : U x ≤ 0
      simp only [F]; /-> ⊢ U x * w x ^ 2 - θ * gradSq w x ≤ 0 -/ nlinarith [gsq_nonneg w x, sq_nonneg (w x)]
    have z (i j) (p : rf i j x 0 < 0 ∨ rf i j x 1 < 0) : bx a b (rf i j x) = 0 := by
      rw [bx_eq, Set.indicator_of_notMem]; rw [mem_cb, a0.1, a0.2]; rintro ⟨⟨_, _⟩, ⟨_, _⟩, _⟩; /-> left✝¹ : 0 ≤ ((rf i j) x).ofLp 0;  right✝² : ((rf i j) x).ofLp 0 < b 0;  right✝¹ : a 2 ≤ ((rf i j) x).ofLp 2 ∧ ((rf i j) x).ofLp 2 < b 2;  left✝ : 0 ≤ ((rf i j) x).ofLp 1;  right✝ : ((rf i j) x).ofLp 1 < b 1  ⊢ False -/ rcases p with p | p <;> linarith
    simp only [sum_product, sum_range_succ, sum_range_zero]
    --> ⊢ F x ≤ 0 + (0 + bx a b ((rf 0 0) x) * F x + bx a b ((rf 0 1) x) * F x) + (0 + bx a b ((rf 1 0) x) * F x + bx a b ((rf 1 1) x) * F x)
    simp only [rf_apply] at y z
    --> y : ∀ (i j : ℕ), 0 ≤ (-1) ^ ![i, j, 0] 0 * x.ofLp 0 → 0 ≤ (-1) ^ ![i, j, 0] 1 * x.ofLp 1 → F x ≤ bx a b ((rf i j) x) * F x
    --> z : ∀ (i j : ℕ), (-1) ^ ![i, j, 0] 0 * x.ofLp 0 < 0 ∨ (-1) ^ ![i, j, 0] 1 * x.ofLp 1 < 0 → bx a b ((rf i j) x) = 0
    rcases p.lt_or_gt with p | p <;> rcases q.lt_or_gt with q | q <;>
      simp [z, p, q] <;> exact y _ _ (by simp [p.le]) (by simp [q.le])
  --> ⊢ ∫ (x : Space), ∑ i ∈ range 2 ×ˢ range 2, bx a b ((rf i.1 i.2) x) * F x ≤ …
  rw [(HI.sum (range 2 ×ˢ range 2) fun i => J a b i.1 i.2 I.1).2]
  --> ⊢ ∑ i ∈ range 2 ×ˢ range 2, ∫ (x : Space) in cb a b, F ((rf i.1 i.2) x) ≤ …
  refine (sum_le_sum (g := fun i => ∑ I ∈ range n, c I * (∫ x in cb (A I) (B I), w (rf i.1 i.2 x)) ^ 2) fun i _ => ?_).trans_eq ?_
  --> i : ℕ × ℕ;  x✝ : i ∈ range 2 ×ˢ range 2
  --> ⊢ … ≤ ∑ I ∈ range n, c I * (∫ (x : Space) in cb (A I) (B I), w ((rf i.1 i.2) x)) ^ 2
  · obtain ⟨_, t, g⟩ := similarity₁ (rf i.1 i.2) 0 one_pos w
    --> left✝ : ∫ (y : Space), w (1 • (rf i.1 i.2) y + 0) = (∫ (y : Space), w y) / 1 ^ 3
    --> t : Test w → Test fun y => w (1 • (rf i.1 i.2) y + 0)
    --> g : ∀ (y : Space), gradSq (fun y => w (1 • (rf i.1 i.2) y + 0)) y = 1 ^ 2 * gradSq w (1 • (rf i.1 i.2) y + 0)
    simp only [one_smul, add_zero, one_pow, one_mul] at t g
    --> t : Test w → Test fun y => w ((rf i.1 i.2) y)
    --> g : ∀ (y : Space), gradSq (fun y => w ((rf i.1 i.2) y)) y = gradSq w ((rf i.1 i.2) y)
    simpa only [F, hs, g] using h _ (t hw)
  --> ⊢ ∑ i ∈ range 2 ×ˢ range 2, ∑ I ∈ range n, c I * (∫ (x : Space) in cb (A I) (B I), w ((rf i.1 i.2) x)) ^ 2 = …
  have K (k I) := (HI.sum (range 2 ×ˢ range 2) fun i => (J (A I) (B I) i.1 i.2 hw.trial.integrable).mul (sg k i.1 i.2)).2
  --> K : ∀ (k I : ℕ), ∫ (x : Space), (fun x => ∑ i ∈ range 2 ×ˢ range 2, sg k i.1 i.2 * (bx (A I) (B I) ((rf i.1 i.2) x) * w x)) x = ∑ i ∈ range 2 ×ˢ range 2, sg k i.1 i.2 * ∫ (x : Space) in cb (A I) (B I), w ((rf i.1 i.2) x)
  simp only [sym, sum_mul, mul_assoc (sg ..), K]
  --> ⊢ … = ∑ x ∈ range 4, ∑ x_1 ∈ range n, c x_1 / 4 * (∑ i ∈ range 2 ×ˢ range 2, sg x i.1 i.2 * ∫ (x : Space) in cb (A x_1) (B x_1), w ((rf i.1 i.2) x)) ^ 2
  rw [sum_comm, sum_comm (s := range 4)]; refine scongr fun I _ => ?_
  --> I : ℕ;  x✝ : I < n
  --> ⊢ ∑ x ∈ range 2 ×ˢ range 2, c I * (∫ (x_1 : Space) in cb (A I) (B I), w ((rf x.1 x.2) x_1)) ^ 2 = ∑ x ∈ range 4, c I / 4 * (∑ i ∈ range 2 ×ˢ range 2, sg x i.1 i.2 * ∫ (x : Space) in cb (A I) (B I), w ((rf i.1 i.2) x)) ^ 2
  simp [sum_product, sum_range_succ, sg]; ring

theorem birman {G : Gr} (hG : G.OK) {η : ℝ} (hη : 0 < η) {n} {c : ℕ → ℝ} {A B : ℕ → ℕ → ℝ} {m : ℕ → ℕ} {e : ℕ → ℕ → Fn} {l : ℕ → ℕ → ℝ}
    (hc : ∀ I < n, 0 < c I) (he : ∀ k < 4, ∀ j < m k, Par k (ev (e k j)) ∧ 0 < l k j)
    (h1 : ∀ k < 4, psd (m k) fun i j => (if i = j then 1 - η / l k i else 0) - G.B (e k i) (e k j))
    (h2 : ∀ k < 4, psd n fun I J => if I < J then 0 else (if I = J then η / c I else 0) + (if I = J then 1 else 2) *
      (4 * ∑ j ∈ range (m k), G.F (bx (A I) (B I)) (ev (e k j)) * G.F (bx (A J) (B J)) (ev (e k j)) - G.F (bx (A I) (B I)) (sym k (bx (A J) (B J)))))
    (w : Fn) : ∑ k ∈ range 4, ∑ I ∈ range n, c I / 4 * (∫ x, sym k (bx (A I) (B I)) x * ev w x) ^ 2 ≤
      η * Af G.κ w w + ∑ k ∈ range 4, ∑ j ∈ range (m k), l k j * ov (e k j) w ^ 2 := by
  have key (k : Fin 4) : ∃ f, Rapid f ∧ Par k f ∧ ∑ I ∈ range n, c I / 4 * (∫ x, sym k (bx (A I) (B I)) x * ev w x) ^ 2 ≤
      η * (2 * (∫ x, f x * ev w x) - G.F f f) + ∑ j ∈ range (m k), l k j * ov (e k j) w ^ 2 := by
    let f (I) := sym k (bx (A I) (B I))
    have r (I) : Rapid (f I) := sym_rapid (bx_rapid _ _) k
    let x (I) := c I / (4 * η) * ∫ y, f I y * ev w y
    let g (y) := ∑ I ∈ range n, x I * f I y
    have rg : Rapid g := .sum _ fun I _ => (r I).const_mul _
    let ξ (j) := G.F g (ev (e k j))
    let E := lc (m k) ξ (e k)
    have rd : Rapid fun y => g y - ev E y := rg.sub (ev_rapid E)
    refine ⟨_, rd, fun i j y => ?_, ?_⟩
    --> i j : ℕ;  y : Space  ⊢ (fun y => g y - ev E y) ((rf i j) y) = sg (↑k) i j * (fun y => g y - ev E y) y
    · simp only [par_lc (n := m k) (d := ξ) (fun j hj => .inr (he k k.2 j hj).1) i j y, E, g, f, par_bx k.2 _ _ i j, mul_sub, mul_sum, mul_left_comm]
    --> ⊢ … ≤ η * ((2 * ∫ (x : Space), (g x - ev E x) * ev w x) - G.F (fun y => g y - ev E y) fun y => g y - ev E y) + …
    have sb {h} (rh : Rapid h) : G.F (fun y => g y - ev E y) h = G.F h g - G.F h (ev E) := by
      have := G.F_sum univ ![1, -1] (f := ![g, ev E]) (fun i => by fin_cases i; exact rg; exact ev_rapid E) rh
      --> this : G.F (fun x => ∑ i, ![1, -1] i * ![g, ev E] i x) h = ∑ i, ![1, -1] i * G.F (![g, ev E] i) h
      rw [G.F_comm rh rg, G.F_comm rh (ev_rapid E)]; /-> ⊢ G.F (fun y => g y - ev E y) h = G.F g h - G.F (fun x => ev E x) h -/ simpa [sub_eq_add_neg] using this
    have e1 : G.F (ev E) g = ∑ j ∈ range (m k), ξ j ^ 2 := by
      rw [show ev E = _ from funext (ev_lc _ _ _), G.F_sum _ _ (fun _ => ev_rapid _) rg]
      --> ⊢ ∑ i ∈ range (m ↑k), ξ i * G.F (fun x => ev (e (↑k) i) x) g = ∑ j ∈ range (m ↑k), ξ j ^ 2
      exact scongr fun j _ => by rw [G.F_comm (ev_rapid _) rg, sq]
    have e2 : G.F g g = quad n (fun I J => G.F (f I) (f J)) x := by
      rw [G.F_sum _ _ r rg]; refine scongr fun I _ => ?_
      --> I : ℕ;  x✝ : I < n  ⊢ x I * G.F (f I) g = ∑ j ∈ range n, x I * (fun I J => G.F (f I) (f J)) I j * x j
      rw [G.F_comm (r I) rg, G.F_sum _ _ r (r I), mul_sum]; /-> ⊢ ∑ i ∈ range n, x I * (x i * G.F (f i) (f I)) = ∑ j ∈ range n, x I * (fun I J => G.F (f I) (f J)) I j * x j -/ exact scongr fun J _ => by rw [G.F_comm (r J) (r I)]; /-> J : ℕ;  x✝ : J < n  ⊢ x I * (x J * G.F (f I) (f J)) = x I * (fun I J => G.F (f I) (f J)) I J * x J -/ ring
    have e3 : ∫ y, (g y - ev E y) * ev w y = ∑ I ∈ range n, x I * (∫ y, f I y * ev w y) - ∑ j ∈ range (m k), ξ j * ov (e k j) w := by
      rw [← lc_left, ← ((HI.sum (range n) fun I => HI.mul ⟨((r I).mul_slow (ev_rapid w).slow).integrable, rfl⟩ (x I)).sub (hov E w)).2]
      --> ⊢ … = ∫ (x_1 : Space), (fun x_2 => ∑ i ∈ range n, x i * (f i x_2 * ev w x_2) - ev E x_2 * ev w x_2) x_1
      simp only [g, sub_mul, sum_mul, mul_assoc]
    have e4 : ∑ j ∈ range (m k), ξ j ^ 2 = quad n (fun I J => ∑ j ∈ range (m k), G.F (f I) (ev (e k j)) * G.F (f J) (ev (e k j))) x := by
      rw [quad_sum]; refine scongr fun j _ => ?_
      --> j : ℕ;  x✝ : j < m ↑k
      --> ⊢ ξ j ^ 2 = quad n (fun I J => G.F (f I) (ev (e (↑k) j)) * G.F (f J) (ev (e (↑k) j))) x
      simp only [ξ]; rw [G.F_sum _ _ r (ev_rapid _), sq, sum_mul_sum]; /-> ⊢ ∑ i ∈ range n, ∑ j_1 ∈ range n, (x i * G.F (f i) fun x => ev (e (↑k) j) x) * (x j_1 * G.F (f j_1) fun x => ev (e (↑k) j) x) = … -/ exact scongr fun _ _ => scongr fun _ _ => by ring
    have a : G.B E E ≤ ∑ j ∈ range (m k), (1 - η / l k j) * ξ j ^ 2 := by
      rw [lc_quad]; /-> ⊢ quad (m ↑k) (fun i j => (G.B (e (↑k) i)) (e (↑k) j)) ξ ≤ ∑ j ∈ range (m ↑k), (1 - η / l (↑k) j) * ξ j ^ 2 -/ exact (quad_le (h1 k k.2) ξ).trans_eq (scongr fun j hj => by simp [hj]; /-> j : ℕ;  hj : j < m ↑k  ⊢ ξ j * (1 - η / l (↑k) j) * ξ j = (1 - η / l (↑k) j) * ξ j ^ 2 -/ ring)
    have b : 0 ≤ quad n (fun I J => (if I = J then 4 * η / c I else 0) +
        (∑ j ∈ range (m k), G.F (f I) (ev (e k j)) * G.F (f J) (ev (e k j)) - G.F (f I) (f J))) x := by
      refine (mul_nonneg zero_le_four (h2 k k.2 x)).trans_eq ?_
      --> ⊢ 4 * ∑ i ∈ range n, ∑ j ∈ range n, x i * (fun I J => if I < J then 0 else (if I = J then η / c I else 0) + (if I = J then 1 else 2) * (4 * ∑ j ∈ range (m ↑k), G.F (bx (A I) (B I)) (ev (e (↑k) j)) * G.F (bx (A J) (B J)) (ev (e (↑k) j)) - G.F (bx (A I) (B I)) (sym (↑k) (bx (A J) (B J))))) i j * x j = …
      rw [← quad, ← quad_mul]; refine quad_sym (fun I _ J _ => ?_) x
      --> I : ℕ;  x✝¹ : I < n;  J : ℕ;  x✝ : J < n
      --> ⊢ ((4 * …) + 4 * if J < I then 0 else (if J = I then η / c J else 0) + (if J = I then 1 else 2) * (4 * ∑ j ∈ range (m ↑k), G.F (bx (A J) (B J)) (ev (e (↑k) j)) * G.F (bx (A I) (B I)) (ev (e (↑k) j)) - G.F (bx (A J) (B J)) (sym (↑k) (bx (A I) (B I))))) = … + ((if J = I then 4 * η / c J else 0) + (∑ j ∈ range (m ↑k), G.F (f J) (ev (e (↑k) j)) * G.F (f I) (ev (e (↑k) j)) - G.F (f J) (f I)))
      have u (I J) : G.F (f I) (f J) = 4 * G.F (bx (A I) (B I)) (sym k (bx (A J) (B J))) := F_sym G (bx_rapid _ _) (r J) (par_bx k.2 _ _)
      have v (I J) : ∑ j ∈ range (m k), G.F (f I) (ev (e k j)) * G.F (f J) (ev (e k j)) =
          16 * ∑ j ∈ range (m k), G.F (bx (A I) (B I)) (ev (e k j)) * G.F (bx (A J) (B J)) (ev (e k j)) := by
        rw [mul_sum]; /-> ⊢ … = ∑ i ∈ range (m ↑k), 16 * (G.F (bx (A I) (B I)) (ev (e (↑k) i)) * G.F (bx (A J) (B J)) (ev (e (↑k) i))) -/ exact scongr fun j hj => by simp only [f, F_sym G (bx_rapid _ _) (ev_rapid _) (he k k.2 j hj).1]; /-> j : ℕ;  hj : j < m ↑k  ⊢ (4 * G.F (bx (A I) (B I)) fun x => ev (e (↑k) j) x) * (4 * G.F (bx (A J) (B J)) fun x => ev (e (↑k) j) x) = 16 * (G.F (bx (A I) (B I)) (ev (e (↑k) j)) * G.F (bx (A J) (B J)) (ev (e (↑k) j))) -/ ring
      have s := G.F_comm (r I) (r J)
      --> s : G.F (f I) (f J) = G.F (f J) (f I)
      simp only [u, v, mul_comm (G.F (bx (A J) (B J)) _) (G.F (bx (A I) (B I)) _)] at s ⊢
      --> s : 4 * G.F (bx (A I) (B I)) (sym (↑k) (bx (A J) (B J))) = 4 * G.F (bx (A J) (B J)) (sym (↑k) (bx (A I) (B I)))
      --> ⊢ (long)
      rcases lt_trichotomy I J with h | h | h
      --> h : I < J  ⊢ (long)
      · simp only [h, h.ne, h.ne', h.not_gt, if_true, if_false]; linarith only [s]
      --> h : I = J  ⊢ (long)
      · simp only [h, lt_irrefl, if_true, if_false]; ring
      --> h : J < I  ⊢ (long)
      · simp only [h, h.ne, h.ne', h.not_gt, if_true, if_false]; /-> ⊢ 4 * (0 + 2 * …) + 4 * 0 = 0 + (16 * ∑ j ∈ range (m ↑k), … * G.F (bx (A J) (B J)) (ev (e (↑k) j)) - 4 * G.F (bx (A I) (B I)) (sym (↑k) (bx (A J) (B J)))) + (0 + (16 * ∑ x ∈ range (m ↑k), G.F (bx (A I) (B I)) (ev (e (↑k) x)) * G.F (bx (A J) (B J)) (ev (e (↑k) x)) - 4 * …)) -/ linarith only [s]
    rw [quad_add, quad_sub, ← e4, ← e2] at b
    --> b : 0 ≤ quad n (fun I J => if I = J then 4 * η / c I else 0) x + (∑ j ∈ range (m ↑k), ξ j ^ 2 - G.F g g)
    have c1 : η * quad n (fun I J => if I = J then 4 * η / c I else 0) x = ∑ I ∈ range n, c I / 4 * (∫ y, f I y * ev w y) ^ 2 := by
      rw [quad, mul_sum]; /-> ⊢ ∑ i ∈ range n, η * ∑ j ∈ range n, (x i * if i = j then 4 * η / c i else 0) * x j = … -/ exact scongr fun I hI => by have := hc I hI; simp [hI, x]; /-> I : ℕ;  hI : I < n;  this : 0 < c I  ⊢ η * ((c I / (4 * η) * ∫ (y : Space), f I y * ev w y) * (4 * η / c I) * (c I / (4 * η) * ∫ (y : Space), f I y * ev w y)) = … -/ field_simp
    have c2 : η * ∑ I ∈ range n, x I * (∫ y, f I y * ev w y) = ∑ I ∈ range n, c I / 4 * (∫ y, f I y * ev w y) ^ 2 := by
      rw [mul_sum]; /-> ⊢ ∑ i ∈ range n, η * (x i * ∫ (y : Space), f i y * ev w y) = … -/ exact scongr fun I hI => by simp only [x]; /-> I : ℕ;  hI : I < n  ⊢ η * ((c I / (4 * η) * ∫ (y : Space), f I y * ev w y) * ∫ (y : Space), f I y * ev w y) = … -/ field_simp
    have c3 : η * (2 * ∑ j ∈ range (m k), ξ j * ov (e k j) w + ∑ j ∈ range (m k), (1 - η / l k j) * ξ j ^ 2 - ∑ j ∈ range (m k), ξ j ^ 2) ≤
        ∑ j ∈ range (m k), l k j * ov (e k j) w ^ 2 := by
      simp only [mul_sum, ← sum_add_distrib, ← sum_sub_distrib]; refine sle fun j hj => ?_
      --> j : ℕ;  hj : j < m ↑k
      --> ⊢ η * (2 * (ξ j * (ov (e (↑k) j)) w) + (1 - η / l (↑k) j) * ξ j ^ 2 - ξ j ^ 2) ≤ l (↑k) j * (ov (e (↑k) j)) w ^ 2
      have := (he k k.2 j hj).2
      --> this : 0 < l (↑k) j
      have : 0 ≤ (l k j * ov (e k j) w - η * ξ j) ^ 2 / l k j := by positivity
      rw [← sub_nonneg]; convert this using 1; field_simp; /-> ⊢ l (↑k) j ^ 2 * (ov (e (↑k) j)) w ^ 2 - η * ξ j * (l (↑k) j * (ov (e (↑k) j)) w * 2 + ξ j * (l (↑k) j - η) - l (↑k) j * ξ j) = (l (↑k) j * (ov (e (↑k) j)) w - η * ξ j) ^ 2 -/ ring
    rw [sb rd, sb rg, sb (ev_rapid E), G.F_comm rg (ev_rapid E), G.B_F, e1, e3]
    --> ⊢ … ≤ η * (2 * ((∑ I ∈ range n, x I * ∫ (y : Space), f I y * ev w y) - ∑ j ∈ range (m ↑k), ξ j * (ov (e (↑k) j)) w) - (G.F g g - ∑ j ∈ range (m ↑k), ξ j ^ 2 - (∑ j ∈ range (m ↑k), ξ j ^ 2 - (G.B E) E))) + …
    linarith only [c1, c2, c3, mul_le_mul_of_nonneg_left a hη.le, mul_nonneg hη.le b]
  choose f r p h using key
  --> f : Fin 4 → Space → ℝ;  r : ∀ (k : Fin 4), Rapid (f k);  p : ∀ (k : Fin 4), Par (↑k) (f k)
  --> h : ∀ (k : Fin 4), ∑ I ∈ range n, c I / 4 * (∫ (x : Space), sym (↑k) (bx (A I) (B I)) x * ev w x) ^ 2 ≤ η * ((2 * ∫ (x : Space), f k x * ev w x) - G.F (f k) (f k)) + ∑ j ∈ range (m ↑k), l (↑k) j * (ov (e (↑k) j)) w ^ 2
  have rs : Rapid fun x => ∑ k, 1 * f k x := .sum _ fun k _ => (r k).const_mul 1
  have a := hG _ rs w
  --> a : 2 * ∫ (x : Space), (∑ k, 1 * f k x) * ev w x ≤ ((Af G.κ) w) w + G.F (fun x => ∑ k, 1 * f k x) fun x => ∑ k, 1 * f k x
  have b (k) : G.F (f k) (fun x => ∑ k, 1 * f k x) = G.F (f k) (f k) := by
    rw [G.F_comm (r k) rs, G.F_sum _ _ r (r k), Fintype.sum_eq_single k, one_mul]
    --> ⊢ ∀ (x : Fin 4), x ≠ k → 1 * G.F (f x) (f k) = 0
    intro j hj; /-> j : Fin 4;  hj : j ≠ k  ⊢ 1 * G.F (f j) (f k) = 0 -/ rw [G.F_par (p j) (p k) j.2 k.2 (Fin.val_ne_of_ne hj), mul_zero]
  rw [G.F_sum _ _ r rs] at a; simp only [b] at a; simp only [one_mul, sum_mul] at a
  --> a : 2 * ∫ (x : Space), ∑ i, f i x * ev w x ≤ ((Af G.κ) w) w + ∑ x, G.F (f x) (f x)
  rw [integral_finsetSum _ fun k _ => ((r k).mul_slow (ev_rapid w).slow).integrable] at a
  --> a : 2 * ∑ i, ∫ (a : Space), f i a * ev w a ≤ ((Af G.κ) w) w + ∑ x, G.F (f x) (f x)
  rw [Finset.sum_range (n := 4), Finset.sum_range (n := 4)]; refine (sum_le_sum fun k _ => h k).trans ?_
  --> ⊢ ∑ i, (η * ((2 * ∫ (x : Space), f i x * ev w x) - G.F (f i) (f i)) + ∑ j ∈ range (m ↑i), l (↑i) j * (ov (e (↑i) j)) w ^ 2) ≤ η * ((Af G.κ) w) w + ∑ i, ∑ j ∈ range (m ↑i), l (↑i) j * (ov (e (↑i) j)) w ^ 2
  simp only [sum_add_distrib, ← mul_sum, sum_sub_distrib]; /-> ⊢ η * ((2 * ∑ i, ∫ (x : Space), f i x * ev w x) - ∑ x, G.F (f x) (f x)) + ∑ x, ∑ j ∈ range (m ↑x), l (↑x) j * (ov (e (↑x) j)) w ^ 2 ≤ η * ((Af G.κ) w) w + ∑ x, ∑ j ∈ range (m ↑x), l (↑x) j * (ov (e (↑x) j)) w ^ 2 -/ linarith only [mul_le_mul_of_nonneg_left a hη.le]
end W
end
end

-- Module Mu
section
set_option maxHeartbeats 300000
set_option autoImplicit false
noncomputable section
namespace W
open QM Finset Real Numerics
def tr (R : Space) : Fn →ₗ[ℝ] Fn where
  toFun u := mkF (fun x => ev u (x - R)) ((ev_trial u).comp (Proper.id.sub_const R)) ((ev_smooth u).comp (by fun_prop))
  map_add' _ _ := rfl
  map_smul' _ _ := rfl
@[simp] theorem ev_tr (R u x) : ev (tr R u) x = ev u (x - R) := rfl
theorem tr_neg (R u) : tr R (tr (-R) u) = u := fext fun x => by simp
theorem ov_tr (R u v) : ov (tr R u) (tr R v) = ov u v := by
  simp only [ov_eq, ev_tr]; /-> ⊢ ∫ (x : Space), ev u (x - R) * ev v (x - R) = ∫ (x : Space), ev u x * ev v x -/ exact integral_sub_right_eq_self (fun x => ev u x * ev v x) R
theorem gr_tr (R u) : gr (tr R u) (tr R u) = gr u u := by
  have := (similarity₁ (.refl ℝ Space) (-R) one_pos (ev u)).2.2
  --> this : ∀ (y : Space), gradSq (fun y => ev u (1 • (LinearIsometryEquiv.refl ℝ Space) y + -R)) y = 1 ^ 2 * gradSq (ev u) (1 • (LinearIsometryEquiv.refl ℝ Space) y + -R)
  simp only [one_smul, LinearIsometryEquiv.coe_refl, id, ← sub_eq_add_neg, one_pow, one_mul] at this
  --> this : ∀ (y : Space), gradSq (fun y => ev u (y - R)) y = gradSq (ev u) (y - R)
  rw [gr_self, gr_self, ← integral_sub_right_eq_self (gradSq (ev u)) R]; /-> ⊢ ∫ (x : Space), gradSq (ev ((tr R) u)) x = ∫ (x : Space), gradSq (ev u) (x - R) ∂volume -/ exact congrArg _ (funext this)
theorem pot_tr (n c a R u) : pot (gp n c a R) (tr R u) (tr R u) = pot (gp n c a 0) u u := by
  rw [pot_eq (gp_w ..), pot_eq (gp_w ..), ← integral_add_right_eq_self _ R]; /-> ⊢ ∫ (x : Space), gp n c a R (x + R) * (ev ((tr R) u) (x + R) * ev ((tr R) u) (x + R)) ∂volume = ∫ (x : Space), gp n c a 0 x * (ev u x * ev u x) -/ simp [gp]
theorem tr_lc (R n c f) : tr R (lc n c f) = lc n c fun i => tr R (f i) := by simp [lc]

theorem chord {F F' F'' : ℝ → ℝ} {K l : ℝ} (a : ∀ t, HasDerivAt F (F' t) t) (b : ∀ t, HasDerivAt F' (F'' t) t) (c : ∀ t, F'' t ≤ K)
    (l0 : 0 ≤ l) (l1 : l ≤ 1) (K0 : 0 ≤ K) (x h : ℝ) : (1 - l) * F x + l * F (x + h) ≤ F (x + l * h) + K * h ^ 2 / 8 := by
  have d (t) : HasDerivAt (fun t => K / 2 * t ^ 2 - F t) (K * t - F' t) t :=
    (((hasDerivAt_pow 2 t).const_mul _).sub (a t)).congr_deriv (by simp; /-> t : ℝ  ⊢ K / 2 * (2 * t) = K * t -/ ring)
  have := (convexOn_of_hasDerivWithinAt2_nonneg (f'' := fun t => K * 1 - F'' t) convex_univ (fun t _ => (d t).continuousAt.continuousWithinAt)
    (fun t _ => (d t).hasDerivWithinAt) (fun t _ => (((hasDerivAt_id' t).const_mul K).sub (b t)).hasDerivWithinAt)
    (fun t _ => by linarith [c t])).2 (Set.mem_univ x) (Set.mem_univ (x + h)) (sub_nonneg.2 l1) l0 (by ring)
  --> this : (fun t => K / 2 * t ^ 2 - F t) ((1 - l) • x + l • (x + h)) ≤ (1 - l) • (fun t => K / 2 * t ^ 2 - F t) x + l • (fun t => K / 2 * t ^ 2 - F t) (x + h)
  simp only [smul_eq_mul, show (1 - l) * x + l * (x + h) = x + l * h by ring] at this
  --> this : K / 2 * (x + l * h) ^ 2 - F (x + l * h) ≤ (1 - l) * (K / 2 * x ^ 2 - F x) + l * (K / 2 * (x + h) ^ 2 - F (x + h))
  linarith [mul_nonneg K0 (sq_nonneg (h * (l - 1 / 2)))]
theorem hoeff {l : ℝ} (l0 : 0 ≤ l) (l1 : l ≤ 1) (s : ℝ) : 1 - l + l * exp s ≤ exp (l * s + s ^ 2 / 8) := …  -- left out, as it's proved elsewhere
theorem d_int {f : Space → ℝ} (hf : Rapid f) (v : Fn) (B : Space) (k t) :
    HasDerivAt (fun t : ℝ => ∫ x, f x * ev v (x + (B + t • unit k))) (∫ x, f x * dv k v (x + (B + t • unit k))) t := by
  obtain ⟨C, hC⟩ := (dv_rapid k v).decay 0
  --> C : ℝ;  hC : ∀ (x : Space), (1 + ‖x‖) ^ 0 * |dv k v x| ≤ C
  have i {g : Space → ℝ} (h : Rapid g) (B) := (hf.mul_slow (h.comp (Proper.id.add_const B)).slow).integrable
  --> i : ∀ {g : Space → ℝ}, Rapid g → ∀ (B : Space), Integrable (fun x => f x * g (x + B)) volume
  refine (hasDerivAt_integral_of_dominated_loc_of_deriv_le (F' := fun (t : ℝ) x => f x * dv k v (x + (B + t • unit k))) (bound := fun x => ‖f x‖ * C) Filter.univ_mem
    (.of_forall fun t => (i (ev_rapid v) _).1) (i (ev_rapid v) _) (i (dv_rapid k v) _).1 (.of_forall fun x t _ => ?_)
    (hf.integrable.norm.mul_const C) (.of_forall fun x t _ => .const_mul _ ?_)).2
  --> x : Space;  x✝ : t ∈ Set.univ  ⊢ ‖f x * dv k v (x + (B + t • unit k))‖ ≤ ‖f x‖ * C
  · rw [norm_mul]; gcongr; /-> ⊢ ‖dv k v (x + (B + t • unit k))‖ ≤ C -/ simpa using hC _
  --> x : Space;  x✝ : t ∈ Set.univ
  --> ⊢ HasDerivAt (fun x_1 => ev v (x + (B + x_1 • unit k))) (dv k v (x + (B + t • unit k))) t
  · exact ((ev_diff v _).hasFDerivAt.comp_hasDerivAt t ((((hasDerivAt_id' t).smul_const (unit k)).const_add B).const_add x)).congr_deriv (by simp [dv, pd])
theorem ov_chord (f v : Fn) (B : Space) (k) {l : ℝ} (l0 : 0 ≤ l) (l1 : l ≤ 1) (x h : ℝ) :
    |ov (tr (B + (x + l * h) • unit k) f) v - ((1 - l) * ov (tr (B + x • unit k) f) v + l * ov (tr (B + (x + h) • unit k) f) v)| ≤
      √(∫ y, dv k v y ^ 2) * √(∫ y, dv k f y ^ 2) * h ^ 2 / 8 := by
  have sw (f g : Space → ℝ) (t : ℝ) : ∫ x, f x * g (x + (B + t • unit k)) = ∫ x, g x * f (x + (-B + (-t) • unit k)) := by
    rw [← integral_add_right_eq_self (fun x => g x * _) (B + t • unit k)]; congr 1; funext x; rw [mul_comm]; congr 2; /-> x : Space  ⊢ x = x + (B + t • unit k) + (-B + -t • unit k) -/ module
  have a (t) : HasDerivAt (fun t : ℝ => ov (tr (B + t • unit k) f) v) (∫ x, dv k v x * ev f (x + (-B + (-t) • unit k))) t := by
    rw [← sw]; convert d_int (ev_rapid f) v B k t using 2 with t
    --> ⊢ (ov ((tr (B + t • unit k)) f)) v = ∫ (x : Space), ev f x * ev v (x + (B + t • unit k))
    rw [ov_eq, ← integral_add_right_eq_self _ (B + t • unit k)]; /-> ⊢ ∫ (x : Space), ev ((tr (B + t • unit k)) f) (x + (B + t • unit k)) * ev v (x + (B + t • unit k)) ∂volume = … -/ simp
  have b (t : ℝ) := (d_int (dv_rapid k v) f (-B) k (-t)).comp t (hasDerivAt_neg t)
  --> b : ∀ (t : ℝ), HasDerivAt ((fun t => ∫ (x : Space), dv k v x * ev f (x + (-B + t • unit k))) ∘ Neg.neg) ((∫ (x : Space), dv k v x * dv k f (x + (-B + -t • unit k))) * -1) t
  have c (B) : |∫ x, dv k v x * dv k f (x + B)| ≤ √(∫ y, dv k v y ^ 2) * √(∫ y, dv k f y ^ 2) := by
    rw [← sqrt_mul (by positivity), ← integral_add_right_eq_self (fun y => dv k f y ^ 2) B]
    --> ⊢ … ≤ √((∫ (y : Space), dv k v y ^ 2) * ∫ (x : Space), dv k f (x + B) ^ 2 ∂volume)
    exact abs_le_sqrt (cauchy_schwarz (dv_rapid k v).memLp ((dv_rapid k f).comp (Proper.id.add_const B)).memLp)
  have p := chord a b (K := √(∫ y, dv k v y ^ 2) * √(∫ y, dv k f y ^ 2)) (fun t => by linarith [(abs_le.1 (c (-B + (-t) • unit k))).1]) l0 l1 (by positivity) x h
  --> p : (1 - l) * (ov ((tr (B + x • unit k)) f)) v + l * (ov ((tr (B + (x + h) • unit k)) f)) v ≤ (ov ((tr (B + (x + l * h) • unit k)) f)) v + √(∫ (y : Space), dv k v y ^ 2) * √(∫ (y : Space), dv k f y ^ 2) * h ^ 2 / 8
  have q := chord (fun t => (a t).fun_neg) (fun t => (b t).fun_neg) (K := √(∫ y, dv k v y ^ 2) * √(∫ y, dv k f y ^ 2))
    (fun t => by linarith [(abs_le.1 (c (-B + (-t) • unit k))).2]) l0 l1 (by positivity) x h
  --> q : (1 - l) * -(ov ((tr (B + x • unit k)) f)) v + l * -(ov ((tr (B + (x + h) • unit k)) f)) v ≤ -(ov ((tr (B + (x + l * h) • unit k)) f)) v + √(∫ (y : Space), dv k v y ^ 2) * √(∫ (y : Space), dv k f y ^ 2) * h ^ 2 / 8
  rw [abs_le]; /-> ⊢ -(… / 8) ≤ (ov ((tr (B + (x + l * h) • unit k)) f)) v - ((1 - l) * (ov ((tr (B + x • unit k)) f)) v + l * (ov ((tr (B + (x + h) • unit k)) f)) v) ∧ (ov ((tr (B + (x + l * h) • unit k)) f)) v - ((1 - l) * (ov ((tr (B + x • unit k)) f)) v + l * (ov ((tr (B + (x + h) • unit k)) f)) v) ≤ √(∫ (y : Space), dv k v y ^ 2) * √(∫ (y : Space), dv k f y ^ 2) * h ^ 2 / 8 -/ constructor <;> linarith only [p, q]

def gx : BF := mkB (fun u v x => dv 0 u x * dv 0 v x + dv 2 u x * dv 2 v x) (fun _ _ => by fun_prop) (by intros; ring) (by intros; simp; ring) (by intros; simp; /-> c✝ : ℝ;  u✝ v✝ : Fn;  x✝ : Space  ⊢ c✝ * dv 0 u✝ x✝ * dv 0 v✝ x✝ + c✝ * dv 2 u✝ x✝ * dv 2 v✝ x✝ = c✝ * (dv 0 u✝ x✝ * dv 0 v✝ x✝ + dv 2 u✝ x✝ * dv 2 v✝ x✝) -/ ring)
theorem gx_eq (u v) : gx u v = (∫ x, dv 0 u x * dv 0 v x) + ∫ x, dv 2 u x * dv 2 v x := integral_add (by fun_prop) (by fun_prop)
theorem gx_nonneg (u) : 0 ≤ gx u u := by simp only [gx_eq, ← sq]; /-> ⊢ 0 ≤ (∫ (x : Space), dv 0 u x ^ 2) + ∫ (x : Space), dv 2 u x ^ 2 -/ positivity
theorem gx_pr (x y z x' y' z') : gx (pr x y z) (pr x' y' z') = x.k x' 0 0 * y.o y' 0 0 * z.o z' 0 0 + x.o x' 0 0 * y.o y' 0 0 * z.k z' 0 0 := by
  have a (s t : Ty) := s.o_eq t 0 0; have b (s t : Ty) := s.k_eq t 0 0
  --> a : ∀ (s t : Ty), ∫ (x : ℝ), rexp (-|0| * (x - 0) ^ 2) * (s.l x * t.l x) = s.o t |0| 0
  --> b : ∀ (s t : Ty), ∫ (x : ℝ), rexp (-|0| * (x - 0) ^ 2) * (s.l' x * t.l' x) = s.k t |0| 0
  simp only [abs_zero, neg_zero, zero_mul, exp_zero, one_mul] at a b
  --> a : ∀ (s t : Ty), ∫ (x : ℝ), s.l x * t.l x = s.o t 0 0
  --> b : ∀ (s t : Ty), ∫ (x : ℝ), s.l' x * t.l' x = s.k t 0 0
  simp only [gx_eq, ← a, ← b, ← int_sep]; congr 1
  --> ⊢ ∫ (x_1 : Space), dv 0 (pr x y z) x_1 * dv 0 (pr x' y' z') x_1 = ∫ (x_1 : Space), sep (fun x_2 => x.l' x_2 * x'.l' x_2) (fun x => y.l x * y'.l x) (fun x => z.l x * z'.l x) x_1
  all_goals congr 1; funext v; simp only [sep, dv_pr, Fin.prod_univ_three]; simp; ring
structure Itp (R : Space) (v : ℝ) (w : Fin 4 → ℝ) (P : Fin 4 → Space) : Prop where
  w0 : ∀ j, 0 ≤ w j
  w1 : ∑ j, w j = 1
  sq : ∀ x, ∑ j, w j * ‖x - P j‖ ^ 2 ≤ ‖x - R‖ ^ 2 + v
  ge : ∀ x, ‖x - R‖ ^ 2 ≤ ∑ j, w j * ‖x - P j‖ ^ 2
  up : ∀ a x, ∑ j, w j * ga a (P j) x ≤ exp (-(|a| - a ^ 2 * v) * ‖x - R‖ ^ 2)
  fn : ∀ f u, (ov (tr R f) u - ∑ j, w j * ov (tr (P j) f) u) ^ 2 ≤ (v / 4) ^ 2 * gx f f * gr u u
theorem itp_self (R) {v} (h : 0 ≤ v) : Itp R v (fun _ => 1 / 4) fun _ => R where
  w0 _ := by norm_num
  w1 := by simp
  sq x := by simpa
  ge x := by simp
  up a x := by simp [ga]; /-> ⊢ -(|a| * ‖x - R‖ ^ 2) ≤ (a ^ 2 * v - |a|) * ‖x - R‖ ^ 2 -/ nlinarith [mul_nonneg (mul_nonneg (sq_nonneg a) h) (sq_nonneg ‖x - R‖)]
  fn f u := by have := gx_nonneg f; have := gr_nonneg u; simp; /-> this✝ : 0 ≤ (gx f) f;  this : 0 ≤ (gr u) u  ⊢ 0 ≤ (v / 4) ^ 2 * (gx f) f * (gr u) u -/ positivity
theorem itp_cell {x z h l m v : ℝ} (l0 : 0 ≤ l) (l1 : l ≤ 1) (m0 : 0 ≤ m) (m1 : m ≤ 1) (hv : h ^ 2 / 2 ≤ v) :
    Itp (pt (x + l * h) (z + m * h)) v ![(1 - l) * (1 - m), l * (1 - m), (1 - l) * m, l * m] ![pt x z, pt (x + h) z, pt x (z + h), pt (x + h) (z + h)] := by
  have l2 := sub_nonneg.2 l1; have m2 := sub_nonneg.2 m1
  --> l2 : 0 ≤ 1 - l;  m2 : 0 ≤ 1 - m
  refine ⟨fun j => by fin_cases j <;> exact mul_nonneg ‹_› ‹_›, by simp [Fin.sum_univ_four]; ring, fun y => ?_, fun y => ?_, fun a y => ?_, fun f u => ?_⟩
  --> y : Space  ⊢ ∑ j, … j * ‖y - … j‖ ^ 2 ≤ ‖y - pt (x + l * h) (z + m * h)‖ ^ 2 + v
  · simp only [nsq]; simp [Fin.sum_univ_four, pt]
    --> ⊢ (1 - l) * (1 - m) * ((y.ofLp 0 - x) ^ 2 + y.ofLp 1 ^ 2 + (y.ofLp 2 - z) ^ 2) + l * (1 - m) * ((y.ofLp 0 - (x + h)) ^ 2 + y.ofLp 1 ^ 2 + (y.ofLp 2 - z) ^ 2) + (1 - l) * m * ((y.ofLp 0 - x) ^ 2 + y.ofLp 1 ^ 2 + (y.ofLp 2 - (z + h)) ^ 2) + l * m * ((y.ofLp 0 - (x + h)) ^ 2 + y.ofLp 1 ^ 2 + (y.ofLp 2 - (z + h)) ^ 2) ≤ (y.ofLp 0 - (x + l * h)) ^ 2 + y.ofLp 1 ^ 2 + (y.ofLp 2 - (z + m * h)) ^ 2 + v
    linarith [sq_nonneg (h * (l - 1 / 2)), sq_nonneg (h * (m - 1 / 2))]
  --> y : Space  ⊢ ‖y - pt (x + l * h) (z + m * h)‖ ^ 2 ≤ ∑ j, … j * ‖y - … j‖ ^ 2
  · simp only [nsq]; simp [Fin.sum_univ_four, pt]
    --> ⊢ (y.ofLp 0 - (x + l * h)) ^ 2 + y.ofLp 1 ^ 2 + (y.ofLp 2 - (z + m * h)) ^ 2 ≤ (1 - l) * (1 - m) * ((y.ofLp 0 - x) ^ 2 + y.ofLp 1 ^ 2 + (y.ofLp 2 - z) ^ 2) + l * (1 - m) * ((y.ofLp 0 - (x + h)) ^ 2 + y.ofLp 1 ^ 2 + (y.ofLp 2 - z) ^ 2) + (1 - l) * m * ((y.ofLp 0 - x) ^ 2 + y.ofLp 1 ^ 2 + (y.ofLp 2 - (z + h)) ^ 2) + l * m * ((y.ofLp 0 - (x + h)) ^ 2 + y.ofLp 1 ^ 2 + (y.ofLp 2 - (z + h)) ^ 2)
    linarith [mul_nonneg (mul_nonneg l0 l2) (sq_nonneg h), mul_nonneg (mul_nonneg m0 m2) (sq_nonneg h)]
  --> a : ℝ;  y : Space
  --> ⊢ ∑ j, … j * ga a (… j) y ≤ rexp (-(|a| - a ^ 2 * v) * ‖y - pt (x + l * h) (z + m * h)‖ ^ 2)
  · have k {l : ℝ} (l0 : 0 ≤ l) (l1 : l ≤ 1) (x y : ℝ) : (1 - l) * exp (-|a| * (y - x) ^ 2) + l * exp (-|a| * (y - (x + h)) ^ 2) ≤
        exp (-(|a| - a ^ 2 * v) * (y - (x + l * h)) ^ 2) := by
      have l2 := sub_nonneg.2 l1
      --> l2 : 0 ≤ 1 - l
      let s := 2 * |a| * h * (y - (x + l * h))
      have a0 := abs_nonneg a
      --> a0 : 0 ≤ |a|
      refine le_trans ?_ ((mul_le_mul_of_nonneg_right (hoeff l0 l1 s) (exp_pos (-|a| * (y - (x + l * h)) ^ 2 - l * s)).le).trans ?_)
      --> ⊢ … ≤ (1 - l + l * rexp s) * rexp (-|a| * (y - (x + l * h)) ^ 2 - l * s)
      · rw [add_mul, mul_assoc l, ← exp_add]; gcongr _ * exp ?_ + _ * exp ?_ <;> simp only [s]
        --> ⊢ -|a| * (y - x) ^ 2 ≤ -|a| * (y - (x + l * h)) ^ 2 - l * (2 * |a| * h * (y - (x + l * h)))
        · linarith [mul_nonneg a0 (sq_nonneg (l * h))]
        --> ⊢ -|a| * (y - (x + h)) ^ 2 ≤ 2 * |a| * h * (y - (x + l * h)) + (-|a| * (y - (x + l * h)) ^ 2 - l * (2 * |a| * h * (y - (x + l * h))))
        · linarith [mul_nonneg a0 (sq_nonneg ((1 - l) * h))]
      --> ⊢ rexp (l * s + s ^ 2 / 8) * rexp (-|a| * (y - (x + l * h)) ^ 2 - l * s) ≤ …
      · rw [← exp_add, exp_le_exp, ← sq_abs a]; simp only [s]
        --> ⊢ l * (2 * |a| * h * (y - (x + l * h))) + (2 * |a| * h * (y - (x + l * h))) ^ 2 / 8 + (-|a| * (y - (x + l * h)) ^ 2 - l * (2 * |a| * h * (y - (x + l * h)))) ≤ -(|a| - |a| ^ 2 * v) * (y - (x + l * h)) ^ 2
        linarith [mul_le_mul_of_nonneg_right hv (sq_nonneg (|a| * (y - (x + l * h))))]
    have k' : exp (-|a| * (y 1 - 0) ^ 2) ≤ exp (-(|a| - a ^ 2 * v) * (y 1 - 0) ^ 2) := by simpa using k le_rfl zero_le_one 0 (y 1)
    rw [exp3]; refine le_of_eq_of_le ?_ (mul_le_mul (mul_le_mul (k l0 l1 x (y 0)) k' (by positivity) (by positivity)) (k m0 m1 z (y 2)) (by positivity) (by positivity))
    --> ⊢ … = ((1 - l) * rexp (-|a| * (y.ofLp 0 - x) ^ 2) + l * rexp (-|a| * (y.ofLp 0 - (x + h)) ^ 2)) * rexp (-|a| * (y.ofLp 1 - 0) ^ 2) * ((1 - m) * rexp (-|a| * (y.ofLp 2 - z) ^ 2) + m * rexp (-|a| * (y.ofLp 2 - (z + h)) ^ 2))
    simp only [ga, exp3]; simp [Fin.sum_univ_four, pt]; ring
  --> f u : Fn
  --> ⊢ ((ov ((tr (pt (x + l * h) (z + m * h))) f)) u - ∑ j, … j * (ov ((tr (… j)) f)) u) ^ 2 ≤ (v / 4) ^ 2 * (gx f) f * (gr u) u
  · have e0 (x z : ℝ) : pt 0 z + x • unit 0 = pt x z := by ext k; /-> k : Fin 3  ⊢ (pt 0 z + x • unit 0).ofLp k = (pt x z).ofLp k -/ fin_cases k <;> simp [pt, unit]
    have e2 (x z : ℝ) : pt x 0 + z • unit 2 = pt x z := by ext k; /-> k : Fin 3  ⊢ (pt x 0 + z • unit 2).ofLp k = (pt x z).ofLp k -/ fin_cases k <;> simp [pt, unit]
    have a (z) := ov_chord f u (pt 0 z) 0 l0 l1 x h
    --> a : ∀ (z : ℝ), |(ov ((tr (pt 0 z + (x + l * h) • unit 0)) f)) u - ((1 - l) * (ov ((tr (pt 0 z + x • unit 0)) f)) u + l * (ov ((tr (pt 0 z + (x + h) • unit 0)) f)) u)| ≤ √(∫ (y : Space), dv 0 u y ^ 2) * √(∫ (y : Space), dv 0 f y ^ 2) * h ^ 2 / 8
    have b := ov_chord f u (pt (x + l * h) 0) 2 m0 m1 z h
    --> b : |(ov ((tr (pt (x + l * h) 0 + (z + m * h) • unit 2)) f)) u - ((1 - m) * (ov ((tr (pt (x + l * h) 0 + z • unit 2)) f)) u + m * (ov ((tr (pt (x + l * h) 0 + (z + h) • unit 2)) f)) u)| ≤ √(∫ (y : Space), dv 2 u y ^ 2) * √(∫ (y : Space), dv 2 f y ^ 2) * h ^ 2 / 8
    simp only [e0, e2, abs_le] at a b
    --> a : ∀ (z : ℝ), -(… / 8) ≤ (ov ((tr (pt (x + l * h) z)) f)) u - ((1 - l) * (ov ((tr (pt x z)) f)) u + l * (ov ((tr (pt (x + h) z)) f)) u) ∧ (ov ((tr (pt (x + l * h) z)) f)) u - ((1 - l) * (ov ((tr (pt x z)) f)) u + l * (ov ((tr (pt (x + h) z)) f)) u) ≤ √(∫ (y : Space), dv 0 u y ^ 2) * √(∫ (y : Space), dv 0 f y ^ 2) * h ^ 2 / 8
    --> b : -(… / 8) ≤ (ov ((tr (pt (x + l * h) (z + m * h))) f)) u - ((1 - m) * (ov ((tr (pt (x + l * h) z)) f)) u + m * (ov ((tr (pt (x + l * h) (z + h))) f)) u) ∧ (ov ((tr (pt (x + l * h) (z + m * h))) f)) u - ((1 - m) * (ov ((tr (pt (x + l * h) z)) f)) u + m * (ov ((tr (pt (x + l * h) (z + h))) f)) u) ≤ √(∫ (y : Space), dv 2 u y ^ 2) * √(∫ (y : Space), dv 2 f y ^ 2) * h ^ 2 / 8
    have g (u) : √(∫ y, dv 0 u y ^ 2) ^ 2 + √(∫ y, dv 2 u y ^ 2) ^ 2 ≤ gr u u := by
      rw [sq_sqrt (by positivity), sq_sqrt (by positivity), gr_self]
      --> ⊢ (∫ (y : Space), dv 0 u y ^ 2) + ∫ (y : Space), dv 2 u y ^ 2 ≤ ∫ (x : Space), gradSq (ev u) x
      change _ ≤ ∫ x, ∑ k, dv k u x ^ 2
      --> ⊢ (∫ (y : Space), dv 0 u y ^ 2) + ∫ (y : Space), dv 2 u y ^ 2 ≤ ∫ (x : Space), ∑ k, dv k u x ^ 2
      rw [integral_finsetSum _ fun k _ => by fun_prop, Fin.sum_univ_three]; gcongr; /-> ⊢ ∫ (y : Space), dv 0 u y ^ 2 ≤ (∫ (a : Space), dv 0 u a ^ 2) + ∫ (a : Space), dv 1 u a ^ 2 -/ exact le_add_of_nonneg_right (by positivity)
    have gf : √(∫ y, dv 0 f y ^ 2) ^ 2 + √(∫ y, dv 2 f y ^ 2) ^ 2 ≤ gx f f := by rw [sq_sqrt (by positivity), sq_sqrt (by positivity), gx_eq]; /-> ⊢ (∫ (y : Space), dv 0 f y ^ 2) + ∫ (y : Space), dv 2 f y ^ 2 ≤ (∫ (x : Space), dv 0 f x * dv 0 f x) + ∫ (x : Space), dv 2 f x * dv 2 f x -/ simp only [sq, le_refl]
    have gu := g u; have := gx_nonneg f
    --> gu : √(∫ (y : Space), dv 0 u y ^ 2) ^ 2 + √(∫ (y : Space), dv 2 u y ^ 2) ^ 2 ≤ (gr u) u
    --> this : 0 ≤ (gx f) f
    generalize √(∫ y, dv 0 u y ^ 2) = p at *; generalize √(∫ y, dv 2 u y ^ 2) = q at *
    --> p : ℝ
    --> a : ∀ (z : ℝ), -(p * √(∫ (y : Space), dv 0 f y ^ 2) * h ^ 2 / 8) ≤ … ∧ … ≤ p * √(∫ (y : Space), dv 0 f y ^ 2) * h ^ 2 / 8
    --> q : ℝ
    --> b : -(q * √(∫ (y : Space), dv 2 f y ^ 2) * h ^ 2 / 8) ≤ … ∧ … ≤ q * √(∫ (y : Space), dv 2 f y ^ 2) * h ^ 2 / 8
    --> gu : p ^ 2 + q ^ 2 ≤ (gr u) u
    generalize √(∫ y, dv 0 f y ^ 2) = r at *; generalize √(∫ y, dv 2 f y ^ 2) = s at *
    --> r : ℝ;  a : ∀ (z : ℝ), -(p * r * h ^ 2 / 8) ≤ … ∧ … ≤ p * r * h ^ 2 / 8;  s : ℝ
    --> b : -(q * s * h ^ 2 / 8) ≤ … ∧ … ≤ q * s * h ^ 2 / 8;  gf : r ^ 2 + s ^ 2 ≤ (gx f) f
    trans ((p * r + q * s) * h ^ 2 / 8) ^ 2
    --> ⊢ … ≤ ((p * r + q * s) * h ^ 2 / 8) ^ 2
    · simp only [Fin.sum_univ_four, Matrix.cons_val]; apply sq_le_sq'
      --> ⊢ -((p * r + q * s) * h ^ 2 / 8) ≤ … - ((1 - l) * (1 - m) * (ov ((tr (pt x z)) f)) u + l * (1 - m) * (ov ((tr (pt (x + h) z)) f)) u + (1 - l) * m * (ov ((tr (pt x (z + h))) f)) u + l * m * (ov ((tr (pt (x + h) (z + h))) f)) u)
      · linarith only [b.1, mul_le_mul_of_nonneg_left (a z).1 m2, mul_le_mul_of_nonneg_left (a (z + h)).1 m0]
      --> ⊢ … - ((1 - l) * (1 - m) * (ov ((tr (pt x z)) f)) u + l * (1 - m) * (ov ((tr (pt (x + h) z)) f)) u + (1 - l) * m * (ov ((tr (pt x (z + h))) f)) u + l * m * (ov ((tr (pt (x + h) (z + h))) f)) u) ≤ (p * r + q * s) * h ^ 2 / 8
      · linarith only [b.2, mul_le_mul_of_nonneg_left (a z).2 m2, mul_le_mul_of_nonneg_left (a (z + h)).2 m0]
    --> ⊢ ((p * r + q * s) * h ^ 2 / 8) ^ 2 ≤ (v / 4) ^ 2 * (gx f) f * (gr u) u
    trans (h ^ 2 / 2 / 4) ^ 2 * (r ^ 2 + s ^ 2) * (p ^ 2 + q ^ 2)
    --> ⊢ ((p * r + q * s) * h ^ 2 / 8) ^ 2 ≤ (h ^ 2 / 2 / 4) ^ 2 * (r ^ 2 + s ^ 2) * (p ^ 2 + q ^ 2)
    · linarith only [sq_nonneg ((p * s - q * r) * h ^ 2 / 8)]
    --> ⊢ (h ^ 2 / 2 / 4) ^ 2 * (r ^ 2 + s ^ 2) * (p ^ 2 + q ^ 2) ≤ (v / 4) ^ 2 * (gx f) f * (gr u) u
    · gcongr
theorem young {t : ℝ} (h : 0 < t) (a b : ℝ) : (a + b) ^ 2 ≤ (1 + 1 / t) * a ^ 2 + (1 + t) * b ^ 2 := by
  have : 0 ≤ (a - t * b) ^ 2 / t := by positivity
  rw [← sub_nonneg]; convert this using 1; field_simp; /-> ⊢ (t + 1) * a ^ 2 + t * (1 + t) * b ^ 2 - t * (a + b) ^ 2 = (a - t * b) ^ 2 -/ ring
def loC (v : ℝ) (c a : ℕ → ℝ) (k : ℕ) := if 0 < c k then c k * exp (-|a k| * v) else c k
def loA (v : ℝ) (c a : ℕ → ℝ) (k : ℕ) := if 0 < c k then a k else max 0 (|a k| - a k ^ 2 * v)
def lo (v : ℝ) (n : ℕ) (c a : ℕ → ℝ) := gs n (loC v c a) (loA v c a)
namespace Itp
variable {R : Space} {v : ℝ} {w : Fin 4 → ℝ} {P : Fin 4 → Space} (I : Itp R v w P)
include I
theorem le {f g : Fin 4 → ℝ} (h : ∀ j, f j ≤ g j) : ∑ j, w j * f j ≤ ∑ j, w j * g j := sum_le_sum fun j _ => mul_le_mul_of_nonneg_left (h j) (I.w0 j)
theorem const (c : ℝ) : ∑ j, w j * c = c := by rw [← sum_mul, I.w1, one_mul]
theorem dn (a x) : exp (-|a| * v) * ga a R x ≤ ∑ j, w j * ga a (P j) x := by
  refine le_trans ?_ (convexOn_exp.map_sum_le (t := univ) (p := fun j => -|a| * ‖x - P j‖ ^ 2) (fun j _ => I.w0 j) I.w1 (by simp))
  --> ⊢ rexp (-|a| * v) * ga a R x ≤ rexp (∑ i, w i • (-|a| * ‖x - P i‖ ^ 2))
  simp only [ga, ← exp_add, exp_le_exp, smul_eq_mul, mul_left_comm (w _), ← mul_sum]
  --> ⊢ -|a| * v + -|a| * ‖x - R‖ ^ 2 ≤ -|a| * ∑ i, w i * ‖x - P i‖ ^ 2
  linarith [mul_le_mul_of_nonneg_left (I.sq x) (abs_nonneg a)]
theorem low (n c a x) : lo v n c a ‖x - R‖ ≤ ∑ j, w j * gp n c a (P j) x := by
  simp only [gp_eq, mul_sum]; rw [sum_comm]; refine sle fun k _ => ?_
  --> k : ℕ;  x✝ : k < n
  --> ⊢ loC v c a k * rexp (-|loA v c a k| * ‖x - R‖ ^ 2) ≤ ∑ x_1, w x_1 * (c k * ga (a k) (P x_1) x)
  simp only [mul_left_comm (w _), ← mul_sum, loC, loA]; split_ifs with h
  --> h : 0 < c k
  --> ⊢ c k * rexp (-|a k| * v) * rexp (-|a k| * ‖x - R‖ ^ 2) ≤ c k * ∑ i, w i * ga (a k) (P i) x
  · rw [mul_assoc]; /-> ⊢ c k * (rexp (-|a k| * v) * rexp (-|a k| * ‖x - R‖ ^ 2)) ≤ c k * ∑ i, w i * ga (a k) (P i) x -/ exact mul_le_mul_of_nonneg_left (I.dn ..) h.le
  --> h : ¬0 < c k
  --> ⊢ c k * rexp (-|max 0 (|a k| - a k ^ 2 * v)| * ‖x - R‖ ^ 2) ≤ c k * ∑ i, w i * ga (a k) (P i) x
  refine mul_le_mul_of_nonpos_left ?_ (not_lt.1 h)
  --> ⊢ ∑ i, w i * ga (a k) (P i) x ≤ rexp (-|max 0 (|a k| - a k ^ 2 * v)| * ‖x - R‖ ^ 2)
  rw [abs_of_nonneg (le_max_left ..), max_def]; split_ifs
  --> h✝ : 0 ≤ |a k| - a k ^ 2 * v
  --> ⊢ ∑ i, w i * ga (a k) (P i) x ≤ rexp (-(|a k| - a k ^ 2 * v) * ‖x - R‖ ^ 2)
  · exact I.up ..
  --> h✝ : ¬0 ≤ |a k| - a k ^ 2 * v  ⊢ ∑ i, w i * ga (a k) (P i) x ≤ rexp (-0 * ‖x - R‖ ^ 2)
  · simpa using (I.le fun j => ga_le (a k) (P j) x).trans_eq (I.const 1)
theorem fn' {t} (ht : 0 < t) (f u) : ov (tr R f) u ^ 2 ≤ (1 + 1 / t) * ((v / 4) ^ 2 * gx f f * gr u u) + (1 + t) * ∑ j, w j * ov (tr (P j) f) u ^ 2 := by
  rw [← sub_add_cancel (ov (tr R f) u) (∑ j, w j * ov (tr (P j) f) u)]; refine (young ht ..).trans ?_
  --> ⊢ (1 + 1 / t) * ((ov ((tr R) f)) u - ∑ j, w j * (ov ((tr (P j)) f)) u) ^ 2 + (1 + t) * (∑ j, w j * (ov ((tr (P j)) f)) u) ^ 2 ≤ …
  gcongr _ * ?_ + _ * ?_
  --> ⊢ ((ov ((tr R) f)) u - ∑ j, w j * (ov ((tr (P j)) f)) u) ^ 2 ≤ (v / 4) ^ 2 * (gx f) f * (gr u) u
  · exact I.fn f u
  --> ⊢ (∑ j, w j * (ov ((tr (P j)) f)) u) ^ 2 ≤ ∑ j, w j * (ov ((tr (P j)) f)) u ^ 2
  · exact (Even.convexOn_pow (𝕜 := ℝ) even_two).map_sum_le (t := univ) (fun j _ => I.w0 j) I.w1 (by simp)
end Itp

def hdy (a l r : ℝ) := exp (-|a| * r ^ 2) * (2 * l / r - 2 * |a| * l * r - l ^ 2)
theorem hdy_w (a l R) : Weight fun x : Space => hdy a l ‖x - R‖ := (ga_slow a R).weight.mul_slow (Slow.const 0) |> fun _ => by
  --> ⊢ Weight fun x => hdy a l ‖x - R‖
  change Weight fun x => ga a R x * _; /-> ⊢ Weight fun x => ga a R x * (2 * l / ‖x - R‖ - 2 * |a| * l * ‖x - R‖ - l ^ 2) -/ fun_prop
theorem hdy_le (a l R u) : pot (fun x => hdy a l ‖x - R‖) u u ≤ kin (ga a R) u u := by
  rw [pot_self (hdy_w ..), kin_self (ga_w ..)]
  --> ⊢ ∫ (x : Space), hdy a l ‖x - R‖ * ev u x ^ 2 ≤ ∫ (x : Space), ga a R x * gradSq (ev u) x
  refine (Cl.pot (hdy_w a l R)).le (Cl.kin (ga_w a R)) (fun f hf => ?_) u
  --> f : Space → ℝ;  hf : Test f
  --> ⊢ ∫ (x : Space), hdy a l ‖x - R‖ * f x ^ 2 ≤ ∫ (x : Space), ga a R x * gradSq f x
  refine barta_radial (g := fun r => l * exp (-|a| * r ^ 2)) (g' := fun r => l * (exp (-|a| * r ^ 2) * (-|a| * (2 * r)))) hf R Set.countable_empty
    (by fun_prop) (fun r _ _ => (((hasDerivAt_pow 2 r).const_mul _).exp.const_mul l).congr_deriv (by simp)) ?_ ?_ (ga_w ..) (hdy_w ..) fun x r p e => ?_
  --> ⊢ Weight fun x => l * rexp (-|a| * ‖x - R‖ ^ 2) / ‖x - R‖
  · change Weight fun x => l * ga a R x / _; /-> ⊢ Weight fun x => l * ga a R x / ‖x - R‖ -/ fun_prop
  --> ⊢ Weight fun x => l * (rexp (-|a| * ‖x - R‖ ^ 2) * (-|a| * (2 * ‖x - R‖)))
  · change Weight fun x => l * (ga a R x * _); /-> ⊢ Weight fun x => l * (ga a R x * (-|a| * (2 * ‖x - R‖))) -/ fun_prop
  --> x : Space;  r : ℝ;  p : r > 0;  e : ‖x - R‖ = r
  --> ⊢ 0 ≤ ga a R x ∧ (ga a R x = 0 → l * rexp (-|a| * r ^ 2) = 0) ∧ hdy a l ‖x - R‖ ≤ l * (rexp (-|a| * r ^ 2) * (-|a| * (2 * r))) + 2 * (l * rexp (-|a| * r ^ 2)) / r - (l * rexp (-|a| * r ^ 2)) ^ 2 / ga a R x
  refine ⟨(ga_pos ..).le, fun h => ((ga_pos ..).ne' h).elim, le_of_eq ?_⟩
  --> ⊢ hdy a l ‖x - R‖ = …
  simp only [hdy, ga, e]; field_simp; /-> ⊢ l * (2 * (1 - |a| * r ^ 2) - r * l) = l * (2 * (-(|a| * r ^ 2) + 1) - r * l) -/ ring

theorem cover {R v w P} (I : Itp R v w P) {nS nA} {cS aS cA aA : ℕ → ℝ} {t γ a l : ℝ} {V B : Space → ℝ} (hV : Weight V) (hB : Weight B) (ht : 0 < t) (hγ : 0 ≤ γ)
    (h : ∀ x, 0 < ‖x - R‖ → let r := ‖x - R‖; let A := lo v nA cA aA r + γ * exp (-|a| * v) * hdy a l r
      let b := B x + lo v nS (fun k => -cS k) aS r; let D := V x - lo v nS cS aS r
      0 ≤ A ∧ 0 ≤ b ∧ (1 + 1 / t) * D ≤ A ∧ (1 + t) * D ≤ b) (z u : Fn) :
    pot V (z + u) (z + u) ≤ ∑ j, w j * (pot (gp nS cS aS (P j)) z z + pot (gp nA cA aA (P j)) z z + 2 * pot (gp nS cS aS (P j)) z u +
      γ * kin (ga a (P j)) z z) + pot B u u := by
  have k := ((hkin (ga_w a R) z).mul (exp (-|a| * v))).le (.sum univ fun j => (hkin (ga_w a (P j)) z).mul (w j)) R fun x _ => by
    --> x : Space;  x✝ : 0 < ‖x - R‖
    --> ⊢ rexp (-|a| * v) * (ga a R x * gradSq (ev z) x) ≤ ∑ i, w i * (ga a (P i) x * gradSq (ev z) x)
    simp only [← mul_assoc, ← sum_mul]; /-> ⊢ rexp (-|a| * v) * ga a R x * gradSq (ev z) x ≤ (∑ i, w i * ga a (P i) x) * gradSq (ev z) x -/ exact mul_le_mul_of_nonneg_right (I.dn a x) (gsq_nonneg ..)
  --> k : rexp (-|a| * v) * ((kin (ga a R)) z) z ≤ ∑ i, w i * ((kin (ga a (P i))) z) z
  have k := mul_le_mul_of_nonneg_left ((mul_le_mul_of_nonneg_left (hdy_le a l R z) (exp_pos (-|a| * v)).le).trans k) hγ
  --> k : γ * (rexp (-|a| * v) * ((pot fun x => hdy a l ‖x - R‖) z) z) ≤ γ * ∑ i, w i * ((kin (ga a (P i))) z) z
  have m := (hpot hV (z + u) (z + u)).le (((HI.sum univ fun j => (((hpot (gp_w nS cS aS (P j)) z z).add (hpot (gp_w nA cA aA (P j)) z z)).add
      ((hpot (gp_w nS cS aS (P j)) z u).mul 2)).mul (w j)).add ((hpot (hdy_w a l R) z z).mul (γ * exp (-|a| * v)))).add (hpot hB u u)) R fun x hx => by
    --> x : Space;  hx : 0 < ‖x - R‖
    --> ⊢ V x * (ev (z + u) x * ev (z + u) x) ≤ ∑ i, w i * (gp nS cS aS (P i) x * (ev z x * ev z x) + gp nA cA aA (P i) x * (ev z x * ev z x) + 2 * (gp nS cS aS (P i) x * (ev z x * ev u x))) + γ * rexp (-|a| * v) * (hdy a l ‖x - R‖ * (ev z x * ev z x)) + B x * (ev u x * ev u x)
    have s1 := I.low nS cS aS x; have s2 := I.low nS (fun k => -cS k) aS x; have s3 := I.low nA cA aA x
    --> s1 : lo v nS cS aS ‖x - R‖ ≤ ∑ j, w j * gp nS cS aS (P j) x
    --> s2 : lo v nS (fun k => -cS k) aS ‖x - R‖ ≤ ∑ j, w j * gp nS (fun k => -cS k) aS (P j) x
    --> s3 : lo v nA cA aA ‖x - R‖ ≤ ∑ j, w j * gp nA cA aA (P j) x
    have this (C : Space) : gp nS (fun k => -cS k) aS C x = -gp nS cS aS C x := by simp [gp_eq]
    have y (A b D p q : ℝ) (h : 0 ≤ A ∧ 0 ≤ b ∧ (1 + 1 / t) * D ≤ A ∧ (1 + t) * D ≤ b) : D * (p + q) ^ 2 ≤ A * p ^ 2 + b * q ^ 2 := by
      obtain ⟨h1, h2, h3, h4⟩ := h
      --> h : ∀ (x : Space), 0 < ‖x - R‖ → let r := ‖x - R‖; let A := lo v nA cA aA r + γ * rexp (-|a| * v) * hdy a l r; let b := B x + lo v nS (fun k => -cS k) aS r; let D := V x - lo v nS cS aS r; …
      --> h1 : 0 ≤ A;  h2 : 0 ≤ b;  h3 : (1 + 1 / t) * D ≤ A;  h4 : (1 + t) * D ≤ b
      rcases le_total 0 D with d | d
      --> d : 0 ≤ D
      · linarith only [mul_le_mul_of_nonneg_left (young ht p q) d, mul_le_mul_of_nonneg_right h3 (sq_nonneg p), mul_le_mul_of_nonneg_right h4 (sq_nonneg q)]
      --> d : D ≤ 0
      · exact (mul_nonpos_of_nonpos_of_nonneg d (sq_nonneg _)).trans (by positivity)
    have y := y _ _ _ (ev z x) (ev u x) (h x hx)
    --> y : (V x - lo v nS cS aS ‖x - R‖) * (ev z x + ev u x) ^ 2 ≤ (lo v nA cA aA ‖x - R‖ + γ * rexp (-|a| * v) * hdy a l ‖x - R‖) * ev z x ^ 2 + (B x + lo v nS (fun k => -cS k) aS ‖x - R‖) * ev u x ^ 2
    simp only [this, Fin.sum_univ_four, ev_add] at s1 s2 s3 ⊢
    --> s1 : lo v nS cS aS ‖x - R‖ ≤ w 0 * gp nS cS aS (P 0) x + w 1 * gp nS cS aS (P 1) x + w 2 * gp nS cS aS (P 2) x + w 3 * gp nS cS aS (P 3) x
    --> s2 : lo v nS (fun k => -cS k) aS ‖x - R‖ ≤ w 0 * -gp nS cS aS (P 0) x + w 1 * -gp nS cS aS (P 1) x + w 2 * -gp nS cS aS (P 2) x + w 3 * -gp nS cS aS (P 3) x
    --> s3 : lo v nA cA aA ‖x - R‖ ≤ w 0 * gp nA cA aA (P 0) x + w 1 * gp nA cA aA (P 1) x + w 2 * gp nA cA aA (P 2) x + w 3 * gp nA cA aA (P 3) x
    --> ⊢ (long)
    linarith only [y, mul_le_mul_of_nonneg_right s1 (sq_nonneg (ev z x + ev u x)), mul_le_mul_of_nonneg_right s2 (sq_nonneg (ev u x)),
      mul_le_mul_of_nonneg_right s3 (sq_nonneg (ev z x))]
  --> m : ((pot V) (z + u)) (z + u) ≤ ∑ i, w i * (((pot (gp nS cS aS (P i))) z) z + ((pot (gp nA cA aA (P i))) z) z + 2 * ((pot (gp nS cS aS (P i))) z) u) + γ * rexp (-|a| * v) * ((pot fun x => hdy a l ‖x - R‖) z) z + ((pot B) u) u
  simp only [Fin.sum_univ_four] at k m ⊢; /-> k : … ≤ γ * (w 0 * ((kin (ga a (P 0))) z) z + w 1 * ((kin (ga a (P 1))) z) z + w 2 * ((kin (ga a (P 2))) z) z + w 3 * ((kin (ga a (P 3))) z) z)  ⊢ (long) -/ linarith only [k, m]
end W
end
end

-- Module One
section
set_option maxHeartbeats 300000
set_option autoImplicit false
noncomputable section
namespace W
open QM Finset Real Numerics
theorem slot {V ρ : Space → ℝ} {β : ℝ} (hV : Weight V) (hρ : Weight ρ) (h : ∀ x, 0 < ρ x ∧ 1 ≤ ρ x * V x) (hβ : 0 < β) (y w s : Fn) :
    pot V (y + w) (y + w) ≤ ((1 + 1 / β) * pot V y y + 1 / β * (pot ρ s s - 2 * ov s y)) + 2 * ov s w + (1 + β) * pot V w w := by
  refine (hpot hV _ _).le (((((hpot hV _ _).mul _).add (((hpot hρ _ _).sub ((hov _ _).mul _)).mul _)).add ((hov _ _).mul _)).add ((hpot hV _ _).mul _)) 0 fun x _ => ?_
  --> x : Space;  x✝ : 0 < ‖x - 0‖
  --> ⊢ V x * (ev (y + w) x * ev (y + w) x) ≤ (1 + 1 / β) * (V x * (ev y x * ev y x)) + 1 / β * (ρ x * (ev s x * ev s x) - 2 * (ev s x * ev y x)) + 2 * (ev s x * ev w x) + (1 + β) * (V x * (ev w x * ev w x))
  obtain ⟨a, b⟩ := h x
  --> a : 0 < ρ x;  b : 1 ≤ ρ x * V x
  have c : 0 < V x := by nlinarith
  have d := sub_nonneg.2 b
  --> d : 0 ≤ ρ x * V x - 1
  have : 0 ≤ ((V x * (ev y x - β * ev w x) - ev s x) ^ 2 + (ρ x * V x - 1) * ev s x ^ 2) / (V x * β) := by positivity
  rw [← sub_nonneg]; refine this.trans_eq ?_; rw [ev_add]; field_simp; /-> ⊢ (V x * (ev y x - β * ev w x) - ev s x) ^ 2 + ev s x ^ 2 * (V x * ρ x - 1) = V x * (V x * ev y x ^ 2 * (β + 1) + ev s x * (ev s x * ρ x - ev y x * 2) + β * ev w x * ev s x * 2 + V x * β * ev w x ^ 2 * (1 + β) - V x * β * (ev y x + ev w x) ^ 2) -/ ring
theorem ov_young {κ : ℝ} (h : 0 < κ) (a w : Fn) : 2 * ov a w ≤ κ * ov w w + 1 / κ * ov a a := by
  rw [← sub_nonneg]; refine (div_nonneg (ov_nonneg (a - κ • w)) h.le).trans_eq ?_
  --> ⊢ (ov (a - κ • w)) (a - κ • w) / κ = κ * (ov w) w + 1 / κ * (ov a) a - 2 * (ov a) w
  simp only [map_sub, map_smul, LinearMap.sub_apply, LinearMap.smul_apply, smul_eq_mul, ov_comm w a]; field_simp; /-> ⊢ (ov a) a - κ * (ov a) w - κ * ((ov a) w - κ * (ov w) w) = κ ^ 2 * (ov w) w + (ov a) a - κ * (ov a) w * 2 -/ ring
theorem Gr.OK.res {G : Gr} (h : G.OK) {η} (hη : 0 < η) (y f w) :
    2 * ov f w - 2 * Af G.κ y w ≤ η * Af G.κ w w + 1 / η * (Af G.κ y y - 2 * ov f y + G.B f f) := by
  have := h.fn one_pos f (y + η • w)
  --> this : 2 * (ov f) (y + η • w) ≤ 1 * ((Af G.κ) (y + η • w)) (y + η • w) + (G.B f) f / 1
  rw [← sub_nonneg] at this ⊢; refine (div_nonneg this hη.le).trans_eq ?_
  --> this : 0 ≤ 1 * ((Af G.κ) (y + η • w)) (y + η • w) + (G.B f) f / 1 - 2 * (ov f) (y + η • w)
  --> ⊢ (1 * ((Af G.κ) (y + η • w)) (y + η • w) + (G.B f) f / 1 - 2 * (ov f) (y + η • w)) / η = … - (2 * (ov f) w - 2 * ((Af G.κ) y) w)
  simp only [map_add, map_smul, LinearMap.add_apply, LinearMap.smul_apply, smul_eq_mul, Af_comm _ w y]; field_simp; /-> ⊢ ((Af G.κ) y) y + η * ((Af G.κ) y) w + η * (((Af G.κ) y) w + η * ((Af G.κ) w) w) + (G.B f) f - 2 * ((ov f) y + η * (ov f) w) = η ^ 2 * ((Af G.κ) w) w + … - η * 2 * ((ov f) w - ((Af G.κ) y) w) -/ ring
theorem quad_dg (n) (D x : ℕ → ℝ) : quad n (fun i j => if i = j then D i else 0) x = ∑ i ∈ range n, D i * x i ^ 2 :=
  scongr fun j hj => by simp [hj]; ring
theorem resolvent {G : Gr} (h : G.OK) {η ε : ℝ} (hη : 0 < η) (hε : 0 < ε) {n} {y b : ℕ → Fn} {D : ℕ → ℝ}
    (p : psd n fun i j => (if i = j then D i else 0) - (Af G.κ (y i) (y j) + 1 / ε * (Af G.κ (y i) (y j) - 2 * ov (b i) (y j) + G.B (b i) (b j))))
    (w F : Fn) (q : ∀ k < n, 0 < D k ∧ ov (b k) w = 0) :
    2 * ov F w - 1 / η * (G.B F F - ∑ k ∈ range n, 1 / D k * (ov F (y k) * ov F (y k))) ≤ η * (1 + ε) * Af G.κ w w := by
  let x (k) := -ov F (y k) / (η * D k)
  have a := quad_le p x
  --> a : quad n (fun i j => ((Af G.κ) (y i)) (y j) + 1 / ε * (((Af G.κ) (y i)) (y j) - 2 * (ov (b i)) (y j) + (G.B (b i)) (b j))) x ≤ quad n (fun i j => if i = j then D i else 0) x
  simp only [quad_dg, quad_add, quad_mul, quad_sub, ← lc_quad] at a
  --> a : ((Af G.κ) (lc n x y)) (lc n x y) + 1 / ε * (((Af G.κ) (lc n x y)) (lc n x y) - 2 * (ov (lc n x b)) (lc n x y) + (G.B (lc n x b)) (lc n x b)) ≤ ∑ i ∈ range n, D i * x i ^ 2
  have b' := h.res hε (lc n x y) (lc n x b) w
  --> b' : 2 * (ov (lc n x b)) w - 2 * ((Af G.κ) (lc n x y)) w ≤ ε * ((Af G.κ) w) w + 1 / ε * (((Af G.κ) (lc n x y)) (lc n x y) - 2 * (ov (lc n x b)) (lc n x y) + (G.B (lc n x b)) (lc n x b))
  have c := h.fn hη F (w - lc n x y)
  --> c : 2 * (ov F) (w - lc n x y) ≤ η * ((Af G.κ) (w - lc n x y)) (w - lc n x y) + (G.B F) F / η
  simp only [map_sub, LinearMap.sub_apply, Af_comm _ w (lc ..)] at c
  --> c : 2 * ((ov F) w - (ov F) (lc n x y)) ≤ η * (((Af G.κ) w) w - ((Af G.κ) (lc n x y)) w - (((Af G.κ) (lc n x y)) w - ((Af G.κ) (lc n x y)) (lc n x y))) + (G.B F) F / η
  have d : η * ∑ k ∈ range n, D k * x k ^ 2 - 2 * η * ov (lc n x b) w + 2 * ov F (lc n x y) =
      -(1 / η) * ∑ k ∈ range n, 1 / D k * (ov F (y k) * ov F (y k)) := by
    rw [lc_left, lc_right]; simp only [mul_sum, ← sum_sub_distrib, ← sum_add_distrib, x]; refine scongr fun k hk => ?_
    --> k : ℕ;  hk : k < n
    --> ⊢ η * (D k * (-(ov F) (y k) / (η * D k)) ^ 2) - 2 * η * (-(ov F) (y k) / (η * D k) * (ov (b k)) w) + 2 * (-(ov F) (y k) / (η * D k) * (ov F) (y k)) = -(1 / η) * (1 / D k * ((ov F) (y k) * (ov F) (y k)))
    obtain ⟨r, s⟩ := q k hk
    --> r : 0 < D k;  s : (ov (b k)) w = 0
    rw [s]; field_simp; /-> ⊢ (ov F) (y k) * ((ov F) (y k) - -(η * 2 * 0) + -((ov F) (y k) * 2)) = -(ov F) (y k) ^ 2 -/ ring
  rw [div_eq_inv_mul, ← one_div] at c
  --> c : 2 * ((ov F) w - (ov F) (lc n x y)) ≤ … + 1 / η * (G.B F) F
  linarith only [c, d, mul_le_mul_of_nonneg_left a hη.le, mul_le_mul_of_nonneg_left b' hη.le]

def Hm (G : Gr) (V ρ : ℕ → Space → ℝ) (β : ℕ → ℝ) (τ e gq kq κ1 ηr : ℝ) (y d sr y' F : ℕ → Fn) (ys : ℕ → ℕ → Fn) (p q : ℕ) :=
  τ / 2 * gr (y p) (y q) - e * ov (y p) (y q) - gq * gr (d p) (d q) - kq * ov (d p) (d q) -
  ∑ a ∈ range 6, ((1 + 1 / β a) * pot (V a) ((if a < 3 then y else d) p) ((if a < 3 then y else d) q) +
    1 / β a * (pot (ρ a) (ys a p) (ys a q) - 2 * ov (ys a p) ((if a < 3 then y else d) q))) -
  1 / (4 * κ1) * ov (sr p) (sr q) - 1 / ηr * (Af G.κ (y' p) (y' q) - 2 * ov (F p) (y' q) + G.B (F p) (F q))
theorem reduce1 {G : Gr} (hG : G.OK) {M : ℕ} {V ρ : ℕ → Space → ℝ} {β : ℕ → ℝ} {τ e gq kq κ1 ηr : ℝ} {y d s sy y' F pp : ℕ → Fn} {ys : ℕ → ℕ → Fn}
    (h : ∀ a < 6, Weight (V a) ∧ Weight (ρ a) ∧ (∀ x, 0 < ρ a x ∧ 1 ≤ ρ a x * V a x) ∧ 0 < β a) (hκ : 0 < κ1) (hη : 0 < ηr)
    (hy : ∀ p < M, y' p = τ • y p - (2 * gq) • d p)
    (hF : ∀ p < M, F p = G.κ • y' p + e • y p + kq • d p + ∑ a ∈ range 6, ys a p + (1 / 2 : ℝ) • sy p + pp p)
    (c : ℕ → ℝ) (w u v : Fn) (hw : ∀ p < M, ov (pp p) w = 0) (hu : u = lc M c y + w) (hv : v = lc M c d + w) :
    quad M (fun p q => Hm G V ρ β τ e gq kq κ1 ηr y d (fun p => s p - sy p) y' F ys p q - ov (s p) (y q)) c +
      ((τ / 2 - gq) * gr w w - (e + kq + κ1) * ov w w - ηr * Af G.κ w w - ∑ a ∈ range 6, (1 + β a) * pot (V a) w w) ≤
    τ / 2 * gr u u - e * ov u u - ov (lc M c s) u - ∑ a ∈ range 3, pot (V a) u u - ∑ a ∈ range 3, pot (V (3 + a)) v v - gq * gr v v - kq * ov v v := by
  have a := sle fun a ha => slot (h a ha).1 (h a ha).2.1 (h a ha).2.2.1 (h a ha).2.2.2 (lc M c (if a < 3 then y else d)) w (lc M c (ys a))
  --> a : ∑ i ∈ range 6, ((pot (V i)) (lc M c (if i < 3 then y else d) + w)) (lc M c (if i < 3 then y else d) + w) ≤ ∑ i ∈ range 6, ((1 + 1 / β i) * ((pot (V i)) (lc M c (if i < 3 then y else d))) (lc M c (if i < 3 then y else d)) + 1 / β i * (((pot (ρ i)) (lc M c (ys i))) (lc M c (ys i)) - 2 * (ov (lc M c (ys i))) (lc M c (if i < 3 then y else d))) + 2 * (ov (lc M c (ys i))) w + (1 + β i) * ((pot (V i)) w) w)
  have b := ov_young (mul_pos two_pos hκ) (lc M c s - lc M c sy) w
  --> b : 2 * (ov (lc M c s - lc M c sy)) w ≤ 2 * κ1 * (ov w) w + 1 / (2 * κ1) * (ov (lc M c s - lc M c sy)) (lc M c s - lc M c sy)
  have k := hG.res hη (lc M c y') (lc M c F) w
  --> k : 2 * (ov (lc M c F)) w - 2 * ((Af G.κ) (lc M c y')) w ≤ ηr * ((Af G.κ) w) w + 1 / ηr * (((Af G.κ) (lc M c y')) (lc M c y') - 2 * (ov (lc M c F)) (lc M c y') + (G.B (lc M c F)) (lc M c F))
  have e1 := congrArg (ov · w) (lc_congr (c := c) hF)
  --> e1 : (ov (lc M c F)) w = (ov (lc M c fun i => G.κ • y' i + e • y i + kq • d i + ∑ a ∈ range 6, ys a i + (1 / 2) • sy i + pp i)) w
  have e2 := congrArg (gr · w) (lc_congr (c := c) hy)
  --> e2 : (gr (lc M c y')) w = (gr (lc M c fun i => τ • y i - (2 * gq) • d i)) w
  simp only [lc_add, lc_sub, lc_smul, lc_sum] at e1 e2
  --> e1 : (ov (lc M c F)) w = (ov (G.κ • lc M c y' + e • lc M c y + kq • lc M c d + ∑ k ∈ range 6, lc M c (ys k) + (1 / 2) • lc M c sy + lc M c pp)) w
  --> e2 : (gr (lc M c y')) w = (gr (τ • lc M c y - (2 * gq) • lc M c d)) w
  simp only [Hm, quad_add, quad_sub, quad_mul, quad_sum, ← lc_quad, lc_sub, hu, hv]
  simp only [sum_range_succ, sum_range_zero, Nat.reduceLT, Nat.reduceAdd, if_true, if_false, map_add, map_sub, map_smul, map_zero, LinearMap.zero_apply, LinearMap.add_apply,
    LinearMap.sub_apply, LinearMap.smul_apply, smul_eq_mul, perp_lc hw, Af_eq, gr_comm w (lc ..), ov_comm w (lc ..)] at a b k e1 e2 ⊢
  --> k : 2 * (ov (lc M c F)) w - 2 * (1 / 2 * (gr (lc M c y')) w + G.κ * (ov (lc M c y')) w) ≤ ηr * (1 / 2 * (gr w) w + G.κ * (ov w) w) + 1 / ηr * (1 / 2 * (gr (lc M c y')) (lc M c y') + G.κ * (ov (lc M c y')) (lc M c y') - 2 * (ov (lc M c F)) (lc M c y') + (G.B (lc M c F)) (lc M c F))
  --> b : 2 * ((ov (lc M c s)) w - (ov (lc M c sy)) w) ≤ 2 * κ1 * (ov w) w + 1 / (2 * κ1) * ((ov (lc M c s)) (lc M c s) - (ov (lc M c sy)) (lc M c s) - ((ov (lc M c s)) (lc M c sy) - (ov (lc M c sy)) (lc M c sy)))
  --> e1 : (ov (lc M c F)) w = G.κ * (ov (lc M c y')) w + e * (ov (lc M c y)) w + kq * (ov (lc M c d)) w + (0 + (ov (lc M c (ys 0))) w + (ov (lc M c (ys 1))) w + (ov (lc M c (ys 2))) w + (ov (lc M c (ys 3))) w + (ov (lc M c (ys 4))) w + (ov (lc M c (ys 5))) w) + 1 / 2 * (ov (lc M c sy)) w + 0
  --> e2 : (gr (lc M c y')) w = τ * (gr (lc M c y)) w - 2 * gq * (gr (lc M c d)) w  ⊢ (long)
  linear_combination a + b / 2 + k - 2 * e1 + e2

theorem dot_mul (n) (a b x : ℕ → ℝ) : quad n (fun i j => a i * b j) x = (∑ i ∈ range n, x i * a i) * ∑ i ∈ range n, x i * b i := by
  rw [sum_mul_sum]; exact scongr fun _ _ => scongr fun _ _ => by ring
def jn (M : ℕ) (a b : ℕ → ℝ) (i : ℕ) := if i < M then a i else b (i - M)
theorem dot_jn (M n a b c d) : ∑ i ∈ range (M + n), jn M a b i * jn M c d i = ∑ i ∈ range M, a i * c i + ∑ i ∈ range n, b i * d i := by
  rw [sum_range_add]; congr 1 <;> exact scongr fun i hi => by simp [jn, hi]
theorem dot_sum (n m) (x c : ℕ → ℝ) (L : ℕ → ℕ → ℝ) : ∑ i ∈ range n, x i * ∑ g ∈ range m, c g * L g i = ∑ g ∈ range m, c g * ∑ i ∈ range n, x i * L g i := by
  simp only [mul_sum]; rw [sum_comm]; simp only [mul_left_comm]
theorem corner_quad {M n r} {A D K Y Λ ξ ζ : ℕ → ℕ → ℝ}
    (h : psd (M + n) fun i j => jn M (fun i => jn M (A i) (fun _ => 0) j) (fun f => -jn M (fun p => 2 * Y f p) (Λ f) j) i +
      ∑ f ∈ range n, jn M (fun p => -D f p) (dl f) i * ∑ g ∈ range n, K f g * jn M (fun p => -D g p) (dl g) j +
      ∑ k ∈ range r, jn M (ξ k) (ζ k) i * jn M (ξ k) (ζ k) j) (c a : ℕ → ℝ) :
    2 * ∑ f ∈ range n, (∑ p ∈ range M, c p * Y f p) * a f + quad n Λ a ≤ quad M A c + quad n K (fun f => a f - ∑ p ∈ range M, c p * D f p) +
      ∑ k ∈ range r, (∑ p ∈ range M, c p * ξ k p + ∑ f ∈ range n, a f * ζ k f) ^ 2 := by
  have := h (jn M c a)
  rw [← quad, quad_add, quad_add, quad_sum, quad_sum] at this
  --> this : 0 ≤ quad (M + n) (fun i j => …) (jn M c a) + ∑ a_1 ∈ range n, quad (M + n) (fun i j => jn M (fun p => -D a_1 p) (dl a_1) i * ∑ g ∈ range n, K a_1 g * jn M (fun p => -D g p) (dl g) j) (jn M c a) + ∑ a_1 ∈ range r, quad (M + n) (fun i j => jn M (ξ a_1) (ζ a_1) i * jn M (ξ a_1) (ζ a_1) j) (jn M c a)
  simp only [dot_mul, dot_sum (M + n), dot_jn, ← sq] at this
  --> this : 0 ≤ … + ∑ x ∈ range n, (∑ i ∈ range M, c i * -D x i + ∑ i ∈ range n, a i * dl x i) * ∑ x_1 ∈ range n, K x x_1 * (∑ i ∈ range M, c i * -D x_1 i + ∑ i ∈ range n, a i * dl x_1 i) + ∑ x ∈ range r, (∑ i ∈ range M, c i * ξ x i + ∑ i ∈ range n, a i * ζ x i) ^ 2
  have e f (hf : f < n) : ∑ i ∈ range M, c i * -D f i + ∑ i ∈ range n, a i * dl f i = a f - ∑ p ∈ range M, c p * D f p := by simp [dl, hf]; /-> ⊢ -∑ x ∈ range M, c x * D f x + a f = a f - ∑ p ∈ range M, c p * D f p -/ ring
  have e1 : ∑ f ∈ range n, (∑ i ∈ range M, c i * -D f i + ∑ i ∈ range n, a i * dl f i) *
      ∑ g ∈ range n, K f g * (∑ i ∈ range M, c i * -D g i + ∑ i ∈ range n, a i * dl g i) = quad n K fun f => a f - ∑ p ∈ range M, c p * D f p :=
    scongr fun f hf => by rw [mul_sum]; /-> f : ℕ;  hf : f < n  ⊢ ∑ i ∈ range n, (∑ i ∈ range M, c i * -D f i + ∑ i ∈ range n, a i * dl f i) * (K f i * (∑ i_1 ∈ range M, c i_1 * -D i i_1 + ∑ i_1 ∈ range n, a i_1 * dl i i_1)) = ∑ j ∈ range n, (fun f => a f - ∑ p ∈ range M, c p * D f p) f * K f j * (fun f => a f - ∑ p ∈ range M, c p * D f p) j -/ exact scongr fun g hg => by rw [e f hf, e g hg, mul_assoc]
  have e2 : quad (M + n) (fun i j => jn M (fun i => jn M (A i) (fun _ => 0) j) (fun f => -jn M (fun p => 2 * Y f p) (Λ f) j) i) (jn M c a) =
      quad M A c + -(2 * ∑ f ∈ range n, (∑ p ∈ range M, c p * Y f p) * a f + quad n Λ a) := by
    rw [quad, sum_range_add]; congr 1
    --> ⊢ ∑ x ∈ range M, ∑ j ∈ range (M + n), jn M c a x * jn M … … x * jn M c a j = quad M A c
    · refine scongr fun i hi => ?_
      --> i : ℕ;  hi : i < M
      --> ⊢ ∑ j ∈ range (M + n), jn M c a i * jn M … … i * jn M c a j = ∑ j ∈ range M, c i * A i j * c j
      rw [sum_range_add, szero (n := n) fun j _ => by simp [jn, hi], add_zero]; /-> ⊢ ∑ x ∈ range M, jn M c a i * jn M (fun i => jn M (A i) (fun x => 0) x) (fun f => -jn M (fun p => 2 * Y f p) (Λ f) x) i * jn M c a x = ∑ j ∈ range M, c i * A i j * c j -/ exact scongr fun j hj => by simp [jn, hi, hj]
    --> ⊢ ∑ x ∈ range n, ∑ j ∈ range (M + n), jn M c a (M + x) * jn M … … (M + x) * jn M c a j = …
    · simp only [quad, mul_sum, sum_mul]; rw [← sum_add_distrib, ← sum_neg_distrib]; refine scongr fun i _ => ?_
      --> i : ℕ;  x✝ : i < n
      --> ⊢ ∑ j ∈ range (M + n), jn M c a (M + i) * jn M … … (M + i) * jn M c a j = -(∑ i_1 ∈ range M, 2 * (c i_1 * Y i i_1 * a i) + ∑ j ∈ range n, a i * Λ i j * a j)
      rw [sum_range_add, neg_add, ← sum_neg_distrib, ← sum_neg_distrib]; congr 1 <;> refine scongr fun j hj => ?_ <;> simp [jn, hj]; /-> j : ℕ;  hj : j < M  ⊢ a i * (2 * Y i j) * c j = 2 * (c j * Y i j * a i) -/ ring
  --> e2 : quad (M + n) (fun i j => jn M (fun i => jn M (A i) (fun x => 0) j) (fun f => -jn M (fun p => 2 * Y f p) (Λ f) j) i) (jn M c a) = quad M A c + -(2 * ∑ f ∈ range n, (∑ p ∈ range M, c p * Y f p) * a f + quad n Λ a)
  rw [e1, e2] at this; /-> this : 0 ≤ (quad M A c + -(2 * ∑ f ∈ range n, (∑ p ∈ range M, c p * Y f p) * a f + quad n Λ a) + quad n K fun f => a f - ∑ p ∈ range M, c p * D f p) + … -/ linarith

theorem cross_le {M n} {φ χ F : ℕ → Fn} (ho : ON M φ) {S A T : Space → ℝ} (hS : Slow S) (hA : Weight A) (hT : Weight T) {κ : ℝ} (hκ : 0 < κ) (P : Space)
    (h : ∀ x, 0 < ‖x - P‖ → S x + A x + 1 / κ * S x ^ 2 ≤ T x) (Y : ℕ → ℕ → ℝ) (c : ℕ → ℝ) (v : Fn) (hv : ∀ p < M, ov (φ p) v = 0) :
    pot S (lc M c χ) (lc M c χ) + pot A (lc M c χ) (lc M c χ) + 2 * pot S (lc M c χ) v - κ * ov v v ≤
      2 * ∑ f ∈ range n, (∑ p ∈ range M, c p * Y f p) * ov (F f) v + pot T (lc M c χ) (lc M c χ) +
      1 / κ * (quad M (fun p q => ∑ f ∈ range n, Y f p * (∑ g ∈ range n, ov (F f) (F g) * Y g q - 2 * pot S (F f) (χ q))) c -
        quad M (fun p q => ∑ r ∈ range M, (pot S (φ r) (χ p) - ∑ f ∈ range n, ov (F f) (φ r) * Y f p) *
          (pot S (φ r) (χ q) - ∑ f ∈ range n, ov (F f) (φ r) * Y f q)) c) := by
  set z := lc M c χ with hz
  --> ⊢ ((pot S) z) z + ((pot A) z) z + 2 * ((pot S) z) v - κ * (ov v) v ≤ … + ((pot T) z) z + …
  let y := lc n (fun f => ∑ p ∈ range M, c p * Y f p) F
  let R (r) := pot S (φ r) z - ov y (φ r)
  let p := lc M R φ
  have e1 : quad M (fun p q => ∑ f ∈ range n, Y f p * (∑ g ∈ range n, ov (F f) (F g) * Y g q - 2 * pot S (F f) (χ q))) c = ov y y - 2 * pot S y z := by
    rw [lc_left ov, lc_left (pot S), mul_sum, ← sum_sub_distrib, quad_sum]; refine scongr fun f _ => ?_
    --> f : ℕ;  x✝ : f < n
    --> ⊢ quad M (fun p q => …) c = (∑ p ∈ range M, c p * Y f p) * (ov (F f)) y - 2 * ((∑ p ∈ range M, c p * Y f p) * ((pot S) (F f)) z)
    rw [dot_mul]; simp only [y, hz, lc_right, mul_sub, sum_sub_distrib, dot_sum M n, mul_left_comm (c _) 2, ← mul_sum, mul_comm (ov _ _) (∑ _ ∈ _, _)]; /-> ⊢ (∑ i ∈ range M, c i * Y f i) * ∑ x ∈ range n, (∑ i ∈ range M, c i * Y x i) * (ov (F f)) (F x) - (∑ i ∈ range M, c i * Y f i) * (2 * ∑ i ∈ range M, c i * ((pot S) (F f)) (χ i)) = (∑ i ∈ range M, c i * Y f i) * ∑ i ∈ range n, (∑ p ∈ range M, c p * Y i p) * (ov (F f)) (F i) - 2 * ((∑ i ∈ range M, c i * Y f i) * ∑ i ∈ range M, c i * ((pot S) (F f)) (χ i)) -/ ring
  have e2 (r) : ∑ p ∈ range M, c p * (pot S (φ r) (χ p) - ∑ f ∈ range n, ov (F f) (φ r) * Y f p) = R r := by
    simp only [R, y, hz]; rw [lc_right, lc_left]; /-> ⊢ … = ∑ i ∈ range M, c i * ((pot S) (φ r)) (χ i) - ∑ i ∈ range n, (∑ p ∈ range M, c p * Y i p) * (ov (F i)) (φ r) -/ simp only [mul_sub, sum_sub_distrib, dot_sum M n, mul_comm (ov _ _) (∑ _ ∈ _, _)]
  have e3 : ov p p = ∑ r ∈ range M, R r * R r := by rw [lc_left]; /-> ⊢ ∑ i ∈ range M, R i * (ov (φ i)) p = ∑ r ∈ range M, R r * R r -/ exact scongr fun r hr => by rw [ho.co hr]
  have e4 : pot S p z - ov y p = ∑ r ∈ range M, R r * R r := by rw [lc_left, lc_right ov, ← sum_sub_distrib]; simp only [← mul_sub]; /-> ⊢ ∑ x ∈ range M, R x * (((pot S) (φ x)) z - (ov y) (φ x)) = ∑ r ∈ range M, R r * R r -/ rfl
  have e5 : ov p v = 0 := perp_lc hv R
  rw [e1, quad_sum, ← lc_left]; simp only [dot_mul, e2]
  --> ⊢ … ≤ 2 * (ov (lc n (fun f => ∑ p ∈ range M, c p * Y f p) F)) v + ((pot T) z) z + 1 / κ * ((ov y) y - 2 * ((pot S) y) z - ∑ x ∈ range M, R x * R x)
  have w := hS.weight
  --> w : Weight S
  have := ((((hpot w z z).add (hpot hA z z)).add ((hpot w z v).mul 2)).sub ((hov v v).mul κ)).le
    ((((hov (y + p) v).mul 2).add (hpot hT z z)).add (((hov (y + p) (y + p)).sub ((hpot w (y + p) z).mul 2)).mul (1 / κ))) P fun x hx => by
      --> x : Space;  hx : 0 < ‖x - P‖
      --> ⊢ S x * (ev z x * ev z x) + A x * (ev z x * ev z x) + 2 * (S x * (ev z x * ev v x)) - κ * (ev v x * ev v x) ≤ 2 * (ev (y + p) x * ev v x) + T x * (ev z x * ev z x) + 1 / κ * (ev (y + p) x * ev (y + p) x - 2 * (S x * (ev (y + p) x * ev z x)))
      have : 0 ≤ (S x * ev z x - ev (y + p) x - κ * ev v x) ^ 2 / κ := by positivity
      rw [← sub_nonneg]; refine (add_nonneg this (mul_nonneg (sub_nonneg.2 (h x hx)) (sq_nonneg (ev z x)))).trans_eq ?_
      --> ⊢ (S x * ev z x - ev (y + p) x - κ * ev v x) ^ 2 / κ + (T x - (S x + A x + 1 / κ * S x ^ 2)) * ev z x ^ 2 = … - (S x * (ev z x * ev z x) + A x * (ev z x * ev z x) + 2 * (S x * (ev z x * ev v x)) - κ * (ev v x * ev v x))
      field_simp; /-> ⊢ … + ev z x ^ 2 * (κ * T x - (κ * (S x + A x) + S x ^ 2)) = κ * (ev (y + p) x * ev v x * 2 + ev z x ^ 2 * T x) + ev (y + p) x * (ev (y + p) x - S x * ev z x * 2) - κ * (ev z x * (ev z x * (S x + A x) + S x * ev v x * 2) - κ * ev v x ^ 2) -/ ring
  --> this : ((pot S) z) z + ((pot A) z) z + 2 * ((pot S) z) v - κ * (ov v) v ≤ 2 * (ov (y + p)) v + ((pot T) z) z + 1 / κ * ((ov (y + p)) (y + p) - 2 * ((pot S) (y + p)) z)
  simp only [map_add, LinearMap.add_apply, ov_comm p y] at this
  --> this : … ≤ 2 * ((ov y) v + (ov p) v) + ((pot T) z) z + 1 / κ * ((ov y) y + (ov y) p + ((ov y) p + (ov p) p) - 2 * (((pot S) y) z + ((pot S) p) z))
  linear_combination this + 2 * e5 + 1 / κ * (e3 - 2 * e4)

def pf (M n : ℕ) (φ χ F : ℕ → Fn) (ξ ζ : ℕ → ℝ) := lc M (fun p => ξ p - ∑ f ∈ range n, ζ f * ov (F f) (χ p)) φ + lc n ζ F
theorem pf_ov (M n φ χ F ξ ζ u) : ov (pf M n φ χ F ξ ζ) u = ∑ p ∈ range M, co φ u p * ξ p + ∑ f ∈ range n, ov (F f) (Qo M φ χ u) * ζ f := by
  simp only [mul_comm (ov _ _) (ζ _), pf, ← lc_left]
  --> ⊢ (ov (lc M (fun p => ξ p - (ov (lc n ζ F)) (χ p)) φ + lc n ζ F)) u = ∑ p ∈ range M, co φ u p * ξ p + (ov (lc n ζ F)) (Qo M φ χ u)
  rw [Qo, map_sub, map_add, LinearMap.add_apply, lc_left ov M, lc_right]; simp only [sub_mul, sum_sub_distrib, co, mul_comm (ov (φ _) u)]; /-> ⊢ ∑ x ∈ range M, ξ x * (ov (φ x)) u - ∑ x ∈ range M, (ov (lc n ζ F)) (χ x) * (ov (φ x)) u + (ov (lc n ζ F)) u = ∑ p ∈ range M, ξ p * (ov (φ p)) u + ((ov (lc n ζ F)) u - ∑ i ∈ range M, (ov (lc n ζ F)) (χ i) * (ov (φ i)) u) -/ ring
theorem pf_norm {M φ} (h : ON M φ) (n χ F ξ ζ) : ov (pf M n φ χ F ξ ζ) (pf M n φ χ F ξ ζ) =
    ∑ p ∈ range M, (ξ p - ∑ f ∈ range n, ζ f * ov (F f) (χ p)) * ((ξ p - ∑ f ∈ range n, ζ f * ov (F f) (χ p)) + 2 * ∑ f ∈ range n, ζ f * ov (F f) (φ p)) +
      quad n (fun f g => ov (F f) (F g)) ζ := by
  simp only [pf, map_add, LinearMap.add_apply, ov_comm (lc M _ φ) (lc n ζ F), ← lc_quad, ← lc_left ov n]
  --> ⊢ (ov (lc M (fun p => ξ p - (ov (lc n ζ F)) (χ p)) φ)) (lc M (fun p => ξ p - (ov (lc n ζ F)) (χ p)) φ) + (ov (lc n ζ F)) (lc M (fun p => ξ p - (ov (lc n ζ F)) (χ p)) φ) + ((ov (lc n ζ F)) (lc M (fun p => ξ p - (ov (lc n ζ F)) (χ p)) φ) + (ov (lc n ζ F)) (lc n ζ F)) = ∑ x ∈ range M, (ξ x - (ov (lc n ζ F)) (χ x)) * (ξ x - (ov (lc n ζ F)) (χ x) + 2 * (ov (lc n ζ F)) (φ x)) + (ov (lc n ζ F)) (lc n ζ F)
  rw [← add_assoc]; congr 1
  --> ⊢ (ov (lc M (fun p => ξ p - (ov (lc n ζ F)) (χ p)) φ)) (lc M (fun p => ξ p - (ov (lc n ζ F)) (χ p)) φ) + (ov (lc n ζ F)) (lc M (fun p => ξ p - (ov (lc n ζ F)) (χ p)) φ) + (ov (lc n ζ F)) (lc M (fun p => ξ p - (ov (lc n ζ F)) (χ p)) φ) = ∑ x ∈ range M, (ξ x - (ov (lc n ζ F)) (χ x)) * (ξ x - (ov (lc n ζ F)) (χ x) + 2 * (ov (lc n ζ F)) (φ x))
  rw [lc_left ov M, lc_right ov M _ _ (lc n ζ F), ← sum_add_distrib, ← sum_add_distrib]; /-> ⊢ ∑ x ∈ range M, ((ξ x - (ov (lc n ζ F)) (χ x)) * (ov (φ x)) … + (ξ x - (ov (lc n ζ F)) (χ x)) * (ov (lc n ζ F)) (φ x) + (ξ x - (ov (lc n ζ F)) (χ x)) * (ov (lc n ζ F)) (φ x)) = … -/ exact scongr fun p hp => by rw [h.co hp]; /-> p : ℕ;  hp : p < M  ⊢ (ξ p - (ov (lc n ζ F)) (χ p)) * (ξ p - (ov (lc n ζ F)) (χ p)) + (ξ p - (ov (lc n ζ F)) (χ p)) * (ov (lc n ζ F)) (φ p) + (ξ p - (ov (lc n ζ F)) (χ p)) * (ov (lc n ζ F)) (φ p) = (ξ p - (ov (lc n ζ F)) (χ p)) * (ξ p - (ov (lc n ζ F)) (χ p) + 2 * (ov (lc n ζ F)) (φ p)) -/ ring
theorem bessel' {M φ} (h : ON M φ) (u) : ∑ p ∈ range M, co φ u p ^ 2 ≤ ov u u := by
  have := ov_nonneg (Qp M φ u); rw [h.QQ', ov_Q] at this; simp only [sq, co]; /-> this : 0 ≤ (ov u) u - ∑ p ∈ range M, (ov (φ p)) u * (ov (φ p)) u  ⊢ ∑ p ∈ range M, (ov (φ p)) u * (ov (φ p)) u ≤ (ov u) u -/ linarith
theorem Sub.shift {V nL g q E} (h : Sub V nL g q E) (δ : ℝ) : Sub V nL g (fun u => q u + δ * ov u u) (E - 18 * δ) := fun ψ c t p => by
  --> ⊢ ∃ q' Q, Lf ψ q' Q ∧ (∀ (u : Fn), (fun u => q u + δ * (ov u) u) u ≤ q' u) ∧ Q + (E - 18 * δ) * ∫ (x : Config 18), ψ x ^ 2 ≤ TB.PS V ψ + 1 / 2 * ∑ l ∈ range nL, ∫ (x : Config 18), (∑ i, ev (g l) (x i) - c l) ^ 2 * ψ x ^ 2
  obtain ⟨q', Q, l, m, e⟩ := h ψ c t p
  --> q' : Fn → ℝ;  Q : ℝ;  l : Lf ψ q' Q;  m : ∀ (u : Fn), q u ≤ q' u
  --> e : Q + E * ∫ (x : Config 18), ψ x ^ 2 ≤ TB.PS V ψ + 1 / 2 * ∑ l ∈ range nL, ∫ (x : Config 18), (∑ i, ev (g l) (x i) - c l) ^ 2 * ψ x ^ 2
  refine ⟨_, _, l.add ((lf_pot t (Weight.const 1)).mul δ), fun u => add_le_add (m u) le_rfl, le_of_eq_of_le ?_ e⟩
  --> ⊢ (Q + δ * ∑ i, ∫ (x : Config 18), 1 * ψ x ^ 2) + … = Q + E * ∫ (x : Config 18), ψ x ^ 2
  simp only [one_mul, sum_const, card_univ, Fintype.card_fin, nsmul_eq_mul]; push_cast; /-> ⊢ Q + δ * (18 * ∫ (x : Config 18), ψ x ^ 2) + … = Q + E * ∫ (x : Config 18), ψ x ^ 2 -/ ring
end W
end
end

-- Module Pool
def Pool.Facts : Prop :=
  (∀ «j» : ℕ, «j» < (7 : ℕ) → (∀ «ii» : ℕ, «ii» < ((Numerics.«mshn» «j») + (1 : ℕ)) → ((0 : ℝ) ≤ ((Numerics.«chkP» «j» (Numerics.«mdeg» «j») (Numerics.«msh» «j» «ii» (0 : ℝ)) (Numerics.«msh» «j» («ii» + (1 : ℕ)) (0 : ℝ)) (0 : ℕ)) + (∑ «kk» ∈ Finset.range (Numerics.«mdeg» … (the rest restates the numerics in Lean)
section
set_option maxHeartbeats 300000
set_option autoImplicit false
noncomputable section
namespace W
open QM Finset Real Numerics
abbrev gl (L : ℕ) := gs (lnn L) (lcf L) (lex L)
abbrev pl (L : ℕ) := gp (lnn L) (lcf L) (lex L)
variable {n : ℕ} {r₀ : ℝ} {f g : ℝ → ℝ} {P : ℝ → ℝ → ℕ → ℝ}
theorem mcongr (h : Minorant r₀ n f P) (e : ∀ x, g x = f x) : Minorant r₀ n g P := funext e ▸ h
theorem mcon (c : ℝ) : Minorant r₀ n (fun _ => c) fun _ _ k => bcon c k := by
  intro r R x _ _ _ _ _; rw [sum_range_succ']; /-> r R x : ℝ;  a✝⁴ : 0 ≤ r₀;  a✝³ : r₀ ≤ r;  a✝² : 0 < x;  a✝¹ : r ≤ x;  a✝ : r < R → x ≤ R  ⊢ ∑ k ∈ range n, (fun x x_1 k => bcon c k) r R (k + 1) * (if r < R then (x ^ 2 - r ^ 2) / (R ^ 2 - r ^ 2) else 0) ^ (k + 1) + (fun x x_1 k => bcon c k) r R 0 * (if r < R then (x ^ 2 - r ^ 2) / (R ^ 2 - r ^ 2) else 0) ^ 0 ≤ (fun x => c) x -/ simp [bcon]
theorem mgau (c : ℝ) {a} (h : 0 ≤ a) : Minorant r₀ n (fun x => c * exp (-a * x ^ 2)) (bgau c a n) := by
  unfold bgau; split_ifs with e
  --> e : a = 0  ⊢ Minorant r₀ n (fun x => c * rexp (-a * x ^ 2)) fun r R k => bcon c k
  · exact mcongr (mcon c) (by simp [e])
  --> e : ¬a = 0
  --> ⊢ Minorant r₀ n (fun x => c * rexp (-a * x ^ 2)) fun r R k => qm_below_gaussian c a n r R k
  · exact minorant_gaussian c h
theorem mgs (c : ℝ) (m d a) : Minorant r₀ n (fun x => c * gs m d a x) fun r R k => ∑ j ∈ range m, bgau (c * d j) |a j| n r R k :=
  mcongr (.sum fun j _ => mgau _ (abs_nonneg _)) fun x => by simp only [gs, mul_sum, mul_assoc]
theorem mlis (c : ℝ) (L) : Minorant r₀ n (fun x => c * gl L x) (blis c L n) := mgs c _ _ _
theorem mpro (c : ℝ) (L K) : Minorant r₀ n (fun x => c * (gl L x * gl K x)) (bpro c L K n) :=
  mcongr (.sum fun i _ => .sum fun j _ => mgau (c * lcf L i * lcf K j) (add_nonneg (abs_nonneg (lex L i)) (abs_nonneg (lex K j)))) fun x => by
    --> ⊢ c * (gl L x * gl K x) = ∑ j ∈ range (lnn L), ∑ j_1 ∈ range (lnn K), c * lcf L j * lcf K j_1 * rexp (-(|lex L j| + |lex K j_1|) * x ^ 2)
    rw [gl, gl, gs, gs, sum_mul_sum]; simp only [mul_sum]; /-> ⊢ ∑ x_1 ∈ range (lnn L), ∑ i ∈ range (lnn K), c * (lcf L x_1 * rexp (-|lex L x_1| * x ^ 2) * (lcf K i * rexp (-|lex K i| * x ^ 2))) = … -/ exact scongr fun _ _ => scongr fun _ _ => by rw [neg_add, add_mul, exp_add]; /-> x✝² : x✝³ < lnn L;  x✝ : x✝¹ < lnn K  ⊢ c * (lcf L x✝³ * rexp (-|lex L x✝³| * x ^ 2) * (lcf K x✝¹ * rexp (-|lex K x✝¹| * x ^ 2))) = c * lcf L x✝³ * lcf K x✝¹ * (rexp (-|lex L x✝³| * x ^ 2) * rexp (-|lex K x✝¹| * x ^ 2)) -/ ring
theorem chk {c} (h : Minorant r₀ (mdeg c) f P) (k : ∀ i < mshn c + 1, 0 ≤ P (msh c i r₀) (msh c (i + 1) r₀) 0 +
    ∑ k ∈ range (mdeg c), min 0 (P (msh c i r₀) (msh c (i + 1) r₀) (k + 1))) (p : 0 ≤ r₀) {x} (a : 0 < x) (b : r₀ ≤ x) : 0 ≤ f x :=
  Minorant.le (g := fun i => msh c i r₀) h k (Nat.succ_pos _) p a b (.inl (by simp [msh]))
theorem at0 (c : Continuous f) (h : ∀ x, 0 < x → 0 ≤ f x) {x} (p : 0 ≤ x) : 0 ≤ f x :=
  closure_minimal (s := Set.Ioi 0) h (isClosed_le continuous_const c) (by rwa [closure_Ioi])
theorem recip (F : Pool.Facts) {j} (h : j < 7) (r) (p : 0 ≤ r) : 0 < gl (20 + j) r ∧ 1 ≤ gl (20 + j) r * gl (10 + j) r := by
  have c (L) : Continuous fun x => gl L x := by unfold gl gs; /-> ⊢ Continuous fun x => ∑ k ∈ range (lnn L), lcf L k * rexp (-|lex L k| * x ^ 2) -/ fun_prop
  have a := at0 (by fun_prop) (fun x a => chk ((mpro 1 (20 + j) (10 + j)).add (mcon (-1))) (F.1 j h) le_rfl a a.le) p
  --> a : 0 ≤ 1 * (gl (20 + j) r * gl (10 + j) r) + -1
  have b := at0 (by fun_prop) (fun x a => chk (mlis 1 (20 + j)) (F.2.1 j h) le_rfl a a.le) p
  --> b : 0 ≤ 1 * gl (20 + j) r
  exact ⟨lt_of_le_of_ne (by linarith) fun e => by rw [← e] at a; linarith, by linarith⟩
theorem split_le (F : Pool.Facts) {r} (p : 0 < r) : gl 0 r + gl 16 r - czero ≤ 1 / r := by
  have := chk ((((minorant_poles 0 1 (by simp)).add (mlis (-1) 0)).add (mlis (-1) 16)).add (mcon czero)) F.2.2.1 le_rfl p p.le
  --> this : 0 ≤ 0 / r ^ 2 + 1 / r + -1 * gl 0 r + -1 * gl 16 r + czero
  rw [zero_div] at this; /-> this : 0 ≤ 0 + 1 / r + -1 * gl 0 r + -1 * gl 16 r + czero -/ linarith
theorem nuc_le (F : Pool.Facts) {a} (h : a < 3) (C u) :
    nucZ a * pot (i1 C) u u - pot (pl (30 + a) C) u u ≤ pot (pl (10 + a) C) u u + epsH * (4 * gr u u) := by
  have e := F.2.2.2.1.1
  --> e : 0 < epsH
  refine (((hpot (i1_w C) u u).mul _).sub (hpot (gp_w ..) u u)).le ((hpot (gp_w ..) u u).add ((hpot (i2_w C) u u).mul epsH)) C (fun x p => ?_) |>.trans
    (add_le_add le_rfl (mul_le_mul_of_nonneg_left (hardyF C u) e.le))
  --> x : Space;  p : 0 < ‖x - C‖
  --> ⊢ nucZ a * (i1 C x * (ev u x * ev u x)) - gp (lnn (30 + a)) (lcf (30 + a)) (lex (30 + a)) C x * (ev u x * ev u x) ≤ gp (lnn (10 + a)) (lcf (10 + a)) (lex (10 + a)) C x * (ev u x * ev u x) + epsH * (i2 C x * (ev u x * ev u x))
  have := mul_nonneg (chk (((minorant_poles epsH (-nucZ a) (.inl e)).add (mlis 1 (10 + a))).add (mlis 1 (30 + a))) (F.2.2.2.2.1 a h) le_rfl p p.le) (sq_nonneg (ev u x))
  --> this : 0 ≤ (epsH / ‖x - C‖ ^ 2 + -nucZ a / ‖x - C‖ + 1 * gl (10 + a) ‖x - C‖ + 1 * gl (30 + a) ‖x - C‖) * ev u x ^ 2
  simp only [i1, i2, gp, gl] at this ⊢; /-> this : 0 ≤ (… + 1 * gs (lnn (10 + a)) (lcf (10 + a)) (lex (10 + a)) ‖x - C‖ + 1 * gs (lnn (30 + a)) (lcf (30 + a)) (lex (30 + a)) ‖x - C‖) * ev u x ^ 2  ⊢ nucZ a * (1 / ‖x - C‖ * (ev u x * ev u x)) - gs (lnn (30 + a)) (lcf (30 + a)) (lex (30 + a)) ‖x - C‖ * (ev u x * ev u x) ≤ gs (lnn (10 + a)) (lcf (10 + a)) (lex (10 + a)) ‖x - C‖ * (ev u x * ev u x) + epsH * (1 / ‖x - C‖ ^ 2 * (ev u x * ev u x)) -/ linear_combination this
@[reducible] def GG (g : ℕ) : Gr := ⟨rootk ^ 2, geps g, lnn (3 + g), lcf (3 + g), lex (3 + g)⟩
theorem GG_pos (F : Pool.Facts) {g} (h : g < 2) : ∀ k < (GG g).n, 0 < (GG g).a k := fun k hk => ((F.2.2.2.2.2.1 g h).2.1 k hk).2
theorem GG_ok (F : Pool.Facts) {g} (h : g < 2) : (GG g).OK := by
  have p := F.2.2.2.1.2
  --> p : 0 < rootk
  obtain ⟨a, b, c⟩ := F.2.2.2.2.2.1 g h
  --> a : 0 ≤ geps g;  b : ∀ j < lnn (3 + g), 0 ≤ lcf (3 + g) j ∧ 0 < lex (3 + g) j
  --> c : ∀ ii < mshn (18 + g) + 1, 0 ≤ chkG g (mdeg (18 + g)) (msh (18 + g) ii rootk) (msh (18 + g) (ii + 1) rootk) 0 + ∑ kk ∈ range (mdeg (18 + g)), min 0 (chkG g (mdeg (18 + g)) (msh (18 + g) ii rootk) (msh (18 + g) (ii + 1) rootk) (kk + 1))
  refine Gr.ok _ (pow_pos p 2) a b fun s hs => ?_
  --> s : ℝ;  hs : 0 ≤ s
  --> ⊢ 1 / (s + (GG g).κ) ≤ (GG g).ε + ∑ k ∈ range (GG g).n, (GG g).c k * (√(π / (GG g).a k) ^ 3 * rexp (-s / (2 * (GG g).a k)))
  have := chk (((minorant_power (-1) 2 p).add (mcon (geps g))).add (.sum fun j hj => minorant_gaussian
    (lcf (3 + g) j * √(π / lex (3 + g) j) ^ 3 * exp (rootk ^ 2 / (2 * lex (3 + g) j))) (one_div_pos.2 (mul_pos two_pos (b j hj).2)).le)) c p.le
    (x := √(s + rootk ^ 2)) (by positivity) (le_sqrt_of_sq_le (by linarith))
  --> this : 0 ≤ -1 / √(s + rootk ^ 2) ^ 2 + geps g + ∑ j ∈ range (lnn (3 + g)), lcf (3 + g) j * √(π / lex (3 + g) j) ^ 3 * rexp (rootk ^ 2 / (2 * lex (3 + g) j)) * rexp (-(1 / (2 * lex (3 + g) j)) * √(s + rootk ^ 2) ^ 2)
  rw [sq_sqrt (by positivity), scongr (g := fun k => lcf (3 + g) k * (√(π / lex (3 + g) k) ^ 3 * exp (-s / (2 * lex (3 + g) k))))
    fun k _ => by rw [mul_assoc, mul_assoc, ← exp_add]; congr 3; ring, neg_div] at this
  --> this : 0 ≤ -(1 / (s + rootk ^ 2)) + geps g + ∑ i ∈ range (lnn (3 + g)), lcf (3 + g) i * (√(π / lex (3 + g) i) ^ 3 * rexp (-s / (2 * lex (3 + g) i)))
  dsimp only; /-> ⊢ 1 / (s + rootk ^ 2) ≤ geps g + ∑ k ∈ range (lnn (3 + g)), lcf (3 + g) k * (√(π / lex (3 + g) k) ^ 3 * rexp (-s / (2 * lex (3 + g) k))) -/ linarith
theorem Ty.ext' {s t : Ty} (a : s.a = t.a) (b : s.c = t.c) (c : s.i = t.i) : s = t := by cases s; cases t; simp_all
theorem lc_band {n o l} {c : ℕ → ℝ} (f) (h : o + l ≤ n) (z : ∀ i < n, ¬(o ≤ i ∧ i < o + l) → c i = 0) :
    lc n c f = lc l (fun t => c (o + t)) fun t => f (o + t) := band h fun i a b => by simp [z i a b]
theorem lin_lc (L : Fn →ₗ[ℝ] ℝ) {n c f} {a : ℕ → ℝ} (h : ∀ i < n, c i = 0 ∨ L (f i) = a i) : L (lc n c f) = ∑ i ∈ range n, c i * a i := by
  rw [lc, map_sum]; /-> ⊢ ∑ x ∈ range n, L (c x • f x) = ∑ i ∈ range n, c i * a i -/ exact scongr fun i hi => by rcases h i hi with h | h <;> simp [h]
theorem mul_comm' (u v) : mul u v = mul v u := fext fun _ => mul_comm ..
theorem mul_lc (u n c f) : mul u (lc n c f) = lc n c fun i => mul u (f i) := by simp [lc]
theorem mpos (a : ℝ) : 0 < max a 0.000001 := lt_max_of_lt_right (by norm_num)
end W
end
end

-- Module Orbo
def Orbo.Facts : Prop :=
  (∀ «i» : ℕ, «i» < (Numerics.«o_M») → ((0 : ℝ) < (Numerics.«o_GW» «i» «i»))) ∧
  (∀ «p» : ℕ, «p» < (Numerics.«o_M») → ((((Numerics.«o_off» «p») + (Numerics.«o_len» «p»)) ≤ (Numerics.«o_n»)) ∧ (∀ «m» : ℕ, «m» < (Numerics.«o_n») → (if (((Numerics.«o_off» «p») ≤ «m») ∧ («m» < … (the rest restates the numerics in Lean)
section
set_option maxHeartbeats 300000
set_option autoImplicit false
noncomputable section
namespace W
open QM Finset Real Numerics
def o_T (t : ℕ) : Ty := ⟨o_ta t, 0, o_ti t, mpos _⟩
def o_Z (t : ℕ) : Ty := ⟨o_za t, o_zc t, o_zi t, mpos _⟩
def o_b (m : ℕ) : Fn := pr (o_T (o_x m)) (o_T (o_y m)) (o_Z (o_z m))
def o_φ (p : ℕ) : Fn := lc o_n (o_C p) o_b
theorem o_ov (m n) : ov (o_b m) (o_b n) = o_S m n := ov_pr ..
theorem o_on (F : Orbo.Facts) : ON o_M o_φ := fun p hp q hq => by
  --> ⊢ (ov (o_φ p)) (o_φ q) = if p = q then 1 else 0
  have := (orbitals_of_gramSchmidt (M := o_n) (n := o_M) (b := fun m => ev (o_b m)) (U := o_C) (fun _ _ => ev_trial _) o_S o_C0 o_GW
    (fun m _ n _ => by rw [← ov_eq, o_ov]) (fun j _ i _ => by rw [o_GW]; rfl) (fun i p => by rw [o_C]; rfl) F.1).overlap p hp q hq
  --> this : ∫ (y : Space), combine o_n (fun m => ev (o_b m)) o_C p y * combine o_n (fun m => ev (o_b m)) o_C q y = if p = q then 1 else 0
  simpa only [ov_eq, o_φ, ev_lc, combine] using this
theorem o_band (F : Orbo.Facts) {p} (hp : p < o_M) : o_φ p = lc (o_len p) (fun t => o_C p (o_off p + t)) (fun t => o_b (o_off p + t)) ∧
    ∀ t < o_len p, o_off p + t < o_n ∧ o_cl (o_off p + t) = o_ocl p := by
  obtain ⟨a, b⟩ := F.2.1 p hp
  --> a : o_off p + o_len p ≤ o_n
  --> b : ∀ m < o_n, if o_off p ≤ m ∧ m < o_off p + o_len p then o_cl m = o_ocl p else o_C p m = 0
  refine ⟨lc_band _ a fun i hi h => by simpa only [if_neg h] using b i hi, fun t ht => ⟨by omega, ?_⟩⟩
  --> t : ℕ;  ht : t < o_len p  ⊢ o_cl (o_off p + t) = o_ocl p
  simpa [ht] using b (o_off p + t) (by omega)
theorem o_par (F : Orbo.Facts) {p} (hp : p < o_M) : Par (o_ocl p) (ev (o_φ p)) := by
  rw [(o_band F hp).1]; /-> ⊢ Par (o_ocl p) (ev (lc (o_len p) (fun t => o_C p (o_off p + t)) fun t => o_b (o_off p + t))) -/ exact par_lc fun t ht => .inr (((o_band F hp).2 t ht).2 ▸ par_pr rfl rfl)
def o_HX (j : ℕ) : Ty := ⟨o_xp (o_hxs j), 0, o_hxt j, add_pos (mpos _) (mpos _)⟩
def o_HZ (j : ℕ) : Ty := ⟨o_zp (o_hzs j), o_zP (o_hzs j), o_hzt j, add_pos (mpos _) (mpos _)⟩
def o_H (h : ℕ) : Fn := he (o_HX (o_hx h)) (o_HX (o_hy h)) (o_HZ (o_hz h))
theorem o_half (F : Orbo.Facts) (L : ℕ → Fn →ₗ[ℝ] ℝ) (sz : ℕ → ℕ) (k : ℕ) (A0 A1 A3 : ℕ → ℝ) (A2 : ℕ → ℕ → ℝ)
    (h0 : ∀ h < o_nH, k < sz (o_hcl h) → L (o_hcl h) (o_H h) = A0 h)
    (h1 : ∀ i, let m := o_pp1 i; let n := o_pp2 i; k < sz (cls2 (o_cl m) (o_cl n)) → A1 i = ∑ t ∈ range (o_ti (o_x m) + o_ti (o_x n) + 1), o_Ex (o_x m) (o_x n) t *
      ∑ u ∈ range (o_ti (o_y m) + o_ti (o_y n) + 1), o_Ex (o_y m) (o_y n) u * ∑ v ∈ range (o_zi (o_z m) + o_zi (o_z n) + 1), o_Ez (o_z m) (o_z n) v * A0 (o_src i t u v))
    (h2 : ∀ m q, k < sz (cls2 (o_cl m) (o_ocl q)) ∧ o_ocl q ≤ o_cl m → A2 m q = ∑ t ∈ range (o_len q), o_C q (o_off q + t) * A1 (o_pid m (o_off q + t)))
    (h3 : ∀ j, k < sz (o_jcl j) → A3 j = ∑ t ∈ range (o_len (o_j1 j)), o_C (o_j1 j) (o_off (o_j1 j) + t) * A2 (o_off (o_j1 j) + t) (o_j2 j))
    {j} (hj : j < o_nj) (hk : k < sz (o_jcl j)) : L (o_jcl j) (mul (o_φ (o_j1 j)) (o_φ (o_j2 j))) = A3 j := by
  have ⟨_, _, f1, f2, _, f4, _⟩ := F
  --> left✝² : ∀ i < o_M, 0 < o_GW i i
  --> left✝¹ : ∀ p < o_M, o_off p + o_len p ≤ o_n ∧ ∀ m < o_n, if o_off p ≤ m ∧ m < o_off p + o_len p then o_cl m = o_ocl p else o_C p m = 0
  --> f2 : ∀ m < o_n, ∀ n < o_n, o_pid m n < o_npp ∧ (o_pp1 (o_pid m n) = m ∧ o_pp2 (o_pid m n) = n ∨ o_pp1 (o_pid m n) = n ∧ o_pp2 (o_pid m n) = m)
  --> left✝ : ∀ m < o_M, ∀ n < o_M, o_jid m n < o_nj ∧ (o_j1 (o_jid m n) = m ∧ o_j2 (o_jid m n) = n ∨ o_j1 (o_jid m n) = n ∧ o_j2 (o_jid m n) = m)
  --> f4 : ∀ j < o_nj, o_j1 j < o_M ∧ o_j2 j < o_M ∧ o_jo (o_jcl j) ≤ j ∧ j < o_jo (o_jcl j) + o_jn (o_jcl j) ∧ o_ocl (o_j2 j) ≤ o_ocl (o_j1 j)
  --> right✝ : (∀ h < o_nH, o_ho (o_hcl h) ≤ h ∧ h < o_ho (o_hcl h) + o_hn (o_hcl h) ∧ ∀ k < o_jn (o_hcl h), o_jo (o_hcl h) + k < o_nj ∧ o_jcl (o_jo (o_hcl h) + k) = o_hcl h) ∧ True
  have a i (hi : i < o_npp) (hk : k < sz (cls2 (o_cl (o_pp1 i)) (o_cl (o_pp2 i)))) :
      L (cls2 (o_cl (o_pp1 i)) (o_cl (o_pp2 i))) (mul (o_b (o_pp1 i)) (o_b (o_pp2 i))) = A1 i := by
    rw [h1 i hk, o_b, o_b, mul_pr]
    refine lin_lc _ fun t ht => (f1 i hi t ht).imp id fun f => lin_lc _ fun u hu => (f u hu).imp id fun f => lin_lc _ fun v hv => .inr ?_
    --> t : ℕ;  ht : t < (o_T (o_x (o_pp1 i))).i + (o_T (o_x (o_pp2 i))).i + 1;  u : ℕ
    --> hu : u < (o_T (o_y (o_pp1 i))).i + (o_T (o_y (o_pp2 i))).i + 1;  v : ℕ
    --> hv : v < (o_Z (o_z (o_pp1 i))).i + (o_Z (o_z (o_pp2 i))).i + 1
    --> ⊢ … (he ((o_T (o_x (o_pp1 i))).p (o_T (o_x (o_pp2 i))) t) ((o_T (o_y (o_pp1 i))).p (o_T (o_y (o_pp2 i))) u) ((o_Z (o_z (o_pp1 i))).p (o_Z (o_z (o_pp2 i))) v)) = A0 (o_src i t u v)
    obtain ⟨a, b, c, d, e, f, g, h, l⟩ := f v hv
    --> a : o_src i t u v < o_nH;  b : o_hcl (o_src i t u v) = cls2 (o_cl (o_pp1 i)) (o_cl (o_pp2 i))
    --> c : o_xp (o_hxs (o_hx (o_src i t u v))) = o_ta (o_x (o_pp1 i)) + o_ta (o_x (o_pp2 i))
    --> d : o_hxt (o_hx (o_src i t u v)) = t
    --> e : o_xp (o_hxs (o_hy (o_src i t u v))) = o_ta (o_y (o_pp1 i)) + o_ta (o_y (o_pp2 i))
    --> f : o_hxt (o_hy (o_src i t u v)) = u
    --> g : o_zp (o_hzs (o_hz (o_src i t u v))) = o_za (o_z (o_pp1 i)) + o_za (o_z (o_pp2 i))
    --> h : o_zm (o_hzs (o_hz (o_src i t u v))) = o_za (o_z (o_pp1 i)) * o_zc (o_z (o_pp1 i)) + o_za (o_z (o_pp2 i)) * o_zc (o_z (o_pp2 i))
    --> l : o_hzt (o_hz (o_src i t u v)) = v
    rw [← h0 _ a (b ▸ hk), b, o_H]; congr 2 <;> symm
    --> ⊢ o_HX (o_hx (o_src i t u v)) = (o_T (o_x (o_pp1 i))).p (o_T (o_x (o_pp2 i))) t
    · exact Ty.ext' c (by simp [o_HX, Ty.p, o_T]) d
    --> ⊢ o_HX (o_hy (o_src i t u v)) = (o_T (o_y (o_pp1 i))).p (o_T (o_y (o_pp2 i))) u
    · exact Ty.ext' e (by simp [o_HX, Ty.p, o_T]) f
    --> ⊢ o_HZ (o_hz (o_src i t u v)) = (o_Z (o_z (o_pp1 i))).p (o_Z (o_z (o_pp2 i))) v
    · exact Ty.ext' g (congrArg₂ (· / ·) h g) l
  have b m (hm : m < o_n) n (hn : n < o_n) : k < sz (cls2 (o_cl m) (o_cl n)) → L (cls2 (o_cl m) (o_cl n)) (mul (o_b m) (o_b n)) = A1 (o_pid m n) := by
    obtain ⟨p, ⟨q, r⟩ | ⟨q, r⟩⟩ := f2 m hm n hn <;> have := a _ p <;> rw [q, r] at this
    --> p : o_pid m n < o_npp;  q : o_pp1 (o_pid m n) = m;  r : o_pp2 (o_pid m n) = n
    --> this : k < sz (cls2 (o_cl m) (o_cl n)) → (L (cls2 (o_cl m) (o_cl n))) ((mul (o_b m)) (o_b n)) = A1 (o_pid m n)
    · exact this
    --> p : o_pid m n < o_npp;  q : o_pp1 (o_pid m n) = n;  r : o_pp2 (o_pid m n) = m
    --> this : k < sz (cls2 (o_cl n) (o_cl m)) → (L (cls2 (o_cl n) (o_cl m))) ((mul (o_b n)) (o_b m)) = A1 (o_pid m n)
    · rwa [mul_comm', show cls2 (o_cl m) (o_cl n) = cls2 (o_cl n) (o_cl m) by simp [cls2, add_comm]]
  obtain ⟨p, p'⟩ := o_band F (f4 j hj).1
  --> p : o_φ (o_j1 j) = lc (o_len (o_j1 j)) (fun t => o_C (o_j1 j) (o_off (o_j1 j) + t)) fun t => o_b (o_off (o_j1 j) + t)
  --> p' : ∀ t < o_len (o_j1 j), o_off (o_j1 j) + t < o_n ∧ o_cl (o_off (o_j1 j) + t) = o_ocl (o_j1 j)
  obtain ⟨q, q'⟩ := o_band F (f4 j hj).2.1
  --> q : o_φ (o_j2 j) = lc (o_len (o_j2 j)) (fun t => o_C (o_j2 j) (o_off (o_j2 j) + t)) fun t => o_b (o_off (o_j2 j) + t)
  --> q' : ∀ t < o_len (o_j2 j), o_off (o_j2 j) + t < o_n ∧ o_cl (o_off (o_j2 j) + t) = o_ocl (o_j2 j)
  rw [h3 j hk, mul_comm', p, mul_lc]; refine lin_lc _ fun t ht => .inr ?_
  --> t : ℕ;  ht : t < o_len (o_j1 j)
  --> ⊢ (L (o_jcl j)) ((mul (o_φ (o_j2 j))) (o_b (o_off (o_j1 j) + t))) = A2 (o_off (o_j1 j) + t) (o_j2 j)
  rw [o_jcl, ← (p' t ht).2] at hk ⊢
  --> hk : k < sz (cls2 (o_cl (o_off (o_j1 j) + t)) (o_ocl (o_j2 j)))
  --> ⊢ (L (cls2 (o_cl (o_off (o_j1 j) + t)) (o_ocl (o_j2 j)))) … = A2 (o_off (o_j1 j) + t) (o_j2 j)
  rw [h2 _ _ ⟨hk, (f4 j hj).2.2.2.2.trans (p' t ht).2.ge⟩, mul_comm', q, mul_lc]; refine lin_lc _ fun u hu => .inr ?_
  --> u : ℕ;  hu : u < o_len (o_j2 j)
  --> ⊢ … ((mul (o_b (o_off (o_j1 j) + t))) (o_b (o_off (o_j2 j) + u))) = A1 (o_pid (o_off (o_j1 j) + t) (o_off (o_j2 j) + u))
  rw [← (q' u hu).2] at hk ⊢; /-> hk : k < sz (cls2 (o_cl (o_off (o_j1 j) + t)) (o_cl (o_off (o_j2 j) + u)))  ⊢ (L (cls2 (o_cl (o_off (o_j1 j) + t)) (o_cl (o_off (o_j2 j) + u)))) … = … -/ exact b _ (p' t ht).1 _ (q' u hu).1 hk
theorem Par.kB {c d u v n C A} (a : Par c (ev u)) (b : Par d (ev v)) (hc : c < 4) (hd : d < 4) (h : c ≠ d) : kB n C A u v = 0 := by
  rw [kB_eq]; /-> ⊢ ∑ k ∈ range n, C k * ((gB (A k)) u) v = 0 -/ exact szero fun k _ => mul_eq_zero_of_right _ (a.gk b hc hd h _)
theorem o_R_eq (_ : Orbo.Facts) {h k} (_ : h < o_nH) (hk : k < o_hn (o_hcl h)) : kB (lnn 26) (lcf 26) (lex 26) (o_H h) (o_H (o_ho (o_hcl h) + k)) = o_Rt k h := by
  simp only [o_Rt, if_pos hk, kB_eq, o_H, gB_he]; /-> ⊢ ∑ x ∈ range (lnn 26), lcf 26 x * ((o_HX (o_hx h)).dd (o_HX (o_hx (o_ho (o_hcl h) + k))) |lex 26 x| * (o_HX (o_hy h)).dd (o_HX (o_hy (o_ho (o_hcl h) + k))) |lex 26 x| * (o_HZ (o_hz h)).dd (o_HZ (o_hz (o_ho (o_hcl h) + k))) |lex 26 x|) = ∑ l ∈ range (lnn 26), o_Rx (o_hx h) (o_hx (o_ho (o_hcl h) + k)) l * o_Rx (o_hy h) (o_hy (o_ho (o_hcl h) + k)) l * o_Rz (o_hz h) (o_hz (o_ho (o_hcl h) + k)) l -/ exact scongr fun _ _ => mul_left_comm ..
theorem o_eri_eq (F : Orbo.Facts) {p q r s} (hp : p < o_M) (hq : q < o_M) (hr : r < o_M) (hs : s < o_M) :
    kB (lnn 26) (lcf 26) (lex 26) (mul (o_φ p) (o_φ q)) (mul (o_φ r) (o_φ s)) = o_eri p q r s := by
  have ⟨_, _, _, _, f3, f4, f5, _⟩ := F
  --> left✝³ : ∀ i < o_M, 0 < o_GW i i
  --> left✝² : ∀ p < o_M, o_off p + o_len p ≤ o_n ∧ ∀ m < o_n, if o_off p ≤ m ∧ m < o_off p + o_len p then o_cl m = o_ocl p else o_C p m = 0
  --> left✝ : ∀ m < o_n, ∀ n < o_n, o_pid m n < o_npp ∧ (o_pp1 (o_pid m n) = m ∧ o_pp2 (o_pid m n) = n ∨ o_pp1 (o_pid m n) = n ∧ o_pp2 (o_pid m n) = m)
  --> f3 : ∀ m < o_M, ∀ n < o_M, o_jid m n < o_nj ∧ (o_j1 (o_jid m n) = m ∧ o_j2 (o_jid m n) = n ∨ o_j1 (o_jid m n) = n ∧ o_j2 (o_jid m n) = m)
  --> f4 : ∀ j < o_nj, o_j1 j < o_M ∧ o_j2 j < o_M ∧ o_jo (o_jcl j) ≤ j ∧ j < o_jo (o_jcl j) + o_jn (o_jcl j) ∧ o_ocl (o_j2 j) ≤ o_ocl (o_j1 j)
  --> f5 : ∀ h < o_nH, o_ho (o_hcl h) ≤ h ∧ h < o_ho (o_hcl h) + o_hn (o_hcl h) ∧ ∀ k < o_jn (o_hcl h), o_jo (o_hcl h) + k < o_nj ∧ o_jcl (o_jo (o_hcl h) + k) = o_hcl h
  --> right✝ : True
  let K := kB (lnn 26) (lcf 26) (lex 26)
  let ρ (j) := mul (o_φ (o_j1 j)) (o_φ (o_j2 j))
  have a (k j) := o_half F (fun c => K.flip (o_H (o_ho c + k))) o_hn k (o_Rt k) (o_T1t k) (o_T3t k) (o_T2t k) (fun h hh hk => by
    --> k j h : ℕ;  hh : h < o_nH;  hk : k < o_hn (o_hcl h)
    --> ⊢ ((LinearMap.flip K) (o_H (o_ho (o_hcl h) + k))) (o_H h) = o_Rt k h
    rw [← o_R_eq F hh hk]; rfl) (fun i h => if_pos h) (fun _ _ h => if_pos h) (fun _ h => if_pos h) (j := j)
  --> a : ∀ (k j : ℕ), j < o_nj → k < o_hn (o_jcl j) → ((LinearMap.flip K) (o_H (o_ho (o_jcl j) + k))) ((mul (o_φ (o_j1 j))) (o_φ (o_j2 j))) = o_T3t k j
  have b (k j) := o_half F (fun c => K.flip (ρ (o_jo c + k))) o_jn k (o_U0 · k) (o_U1t k) (o_U3t k) (o_U2t k) (fun h hh hk => by
    --> k j h : ℕ;  hh : h < o_nH;  hk : k < o_jn (o_hcl h)
    --> ⊢ ((LinearMap.flip K) (ρ (o_jo (o_hcl h) + k))) (o_H h) = o_U0 h k
    obtain ⟨x, y, z⟩ := f5 h hh
    --> x : o_ho (o_hcl h) ≤ h;  y : h < o_ho (o_hcl h) + o_hn (o_hcl h)
    --> z : ∀ k < o_jn (o_hcl h), o_jo (o_hcl h) + k < o_nj ∧ o_jcl (o_jo (o_hcl h) + k) = o_hcl h
    obtain ⟨z, w⟩ := z k hk
    --> z : o_jo (o_hcl h) + k < o_nj;  w : o_jcl (o_jo (o_hcl h) + k) = o_hcl h
    rw [o_U0, if_pos hk, ← a _ _ z (by rw [w]; omega), w, Nat.add_sub_cancel' x]; /-> ⊢ … = ((LinearMap.flip K) (o_H h)) ((mul (o_φ (o_j1 (o_jo (o_hcl h) + k)))) (o_φ (o_j2 (o_jo (o_hcl h) + k)))) -/ exact kB_comm ..)
    (fun i h => if_pos h) (fun _ _ h => if_pos h) (fun _ h => if_pos h) (j := j)
  --> b : ∀ (k j : ℕ), j < o_nj → k < o_jn (o_jcl j) → ((LinearMap.flip K) (ρ (o_jo (o_jcl j) + k))) ((mul (o_φ (o_j1 j))) (o_φ (o_j2 j))) = o_U3t k j
  have e p (hp : p < o_M) q (hq : q < o_M) : mul (o_φ p) (o_φ q) = ρ (o_jid p q) := by
    obtain ⟨x, y⟩ | ⟨x, y⟩ := (f3 p hp q hq).2 <;> simp only [ρ, x, y, mul_comm' (o_φ p)]
  have i := (f3 p hp q hq).1; have j := (f3 r hr s hs).1
  --> i : o_jid p q < o_nj;  j : o_jid r s < o_nj
  obtain ⟨x, y, z, w, _⟩ := f4 _ j
  --> x : o_j1 (o_jid r s) < o_M;  y : o_j2 (o_jid r s) < o_M;  z : o_jo (o_jcl (o_jid r s)) ≤ o_jid r s
  --> w : o_jid r s < o_jo (o_jcl (o_jid r s)) + o_jn (o_jcl (o_jid r s))
  --> right✝ : o_ocl (o_j2 (o_jid r s)) ≤ o_ocl (o_j1 (o_jid r s))
  rw [e p hp q hq, e r hr s hs, o_eri]; split_ifs with h
  --> h : o_jcl (o_jid p q) = o_jcl (o_jid r s)
  --> ⊢ ((kB (lnn 26) (lcf 26) (lex 26)) (ρ (o_jid p q))) (ρ (o_jid r s)) = o_U3t (o_jid r s - o_jo (o_jcl (o_jid r s))) (o_jid p q)
  · rw [← b _ _ i (by rw [h]; omega), h, Nat.add_sub_cancel' z]; /-> ⊢ … = ((LinearMap.flip K) (ρ (o_jid r s))) ((mul (o_φ (o_j1 (o_jid p q)))) (o_φ (o_j2 (o_jid p q)))) -/ rfl
  --> h : ¬o_jcl (o_jid p q) = o_jcl (o_jid r s)
  --> ⊢ ((kB (lnn 26) (lcf 26) (lex 26)) (ρ (o_jid p q))) (ρ (o_jid r s)) = 0
  exact (par_mul (o_par F (f4 _ i).1) (o_par F (f4 _ i).2.1)).kB (par_mul (o_par F x) (o_par F y)) (by omega) (by omega) h
end W
end
end

-- Module Lin
section
set_option maxHeartbeats 300000
set_option autoImplicit false
noncomputable section
namespace W
open QM Finset Real Numerics
theorem quad_blocks (A : ℕ → ℕ → ℝ) (x : ℕ → ℝ) {o : ℕ → ℕ} (h0 : o 0 = 0) {S : ℝ} (n) : (∀ b < n, o b ≤ o (b + 1)) → (∀ i < o n, x i ^ 2 ≤ S) →
    |quad (o n) A x - ∑ b ∈ range n, quad (o (b + 1) - o b) (fun i j => A (o b + i) (o b + j)) (fun i => x (o b + i))| ≤
      (∑ b ∈ range n, ∑ i ∈ range (o (b + 1) - o b), ∑ j ∈ range (o b), |A (o b + i) j + A j (o b + i)|) * S := by
  induction n with
  --> ⊢ (∀ b < 0, o b ≤ o (b + 1)) → (∀ i < o 0, x i ^ 2 ≤ S) → |quad (o 0) A x - ∑ b ∈ range 0, …| ≤ (∑ b ∈ range 0, …) * S
  | zero => simp [quad, h0]
  | succ n ih =>
    --> ih : (∀ b < n, o b ≤ o (b + 1)) → (∀ i < o n, x i ^ 2 ≤ S) → |quad (o n) A x - ∑ b ∈ range n, quad (o (b + 1) - o b) (fun i j => A (o b + i) (o b + j)) fun i => x (o b + i)| ≤ (∑ b ∈ range n, ∑ i ∈ range (o (b + 1) - o b), ∑ j ∈ range (o b), |A (o b + i) j + A j (o b + i)|) * S
    --> ⊢ (∀ b < n + 1, o b ≤ o (b + 1)) → (∀ i < o (n + 1), x i ^ 2 ≤ S) → |quad (o (n + 1)) A x - ∑ b ∈ range (n + 1), …| ≤ (∑ b ∈ range (n + 1), …) * S
    intro m s
    --> m : ∀ b < n + 1, o b ≤ o (b + 1);  s : ∀ i < o (n + 1), x i ^ 2 ≤ S
    have l := m n n.lt_succ_self
    --> l : o n ≤ o (n + 1)
    have e : quad (o (n + 1)) A x = quad (o n) A x + quad (o (n + 1) - o n) (fun i j => A (o n + i) (o n + j)) (fun i => x (o n + i)) +
        ∑ i ∈ range (o (n + 1) - o n), ∑ j ∈ range (o n), (A (o n + i) j + A j (o n + i)) * (x (o n + i) * x j) := by
      conv_lhs => rw [← Nat.add_sub_cancel' l]
      --> ⊢ quad (o n + (o (n + 1) - o n)) A x = …
      have k (a b c d : ℝ) : (a + b) * (c * d) = c * a * d + d * b * c := by ring
      simp only [quad, sum_range_add, k, sum_add_distrib]; rw [sum_comm (s := range (o n)) (t := range (_ - _))]; ring
    rw [e, sum_range_succ, sum_range_succ, add_mul, show ∀ a b c d : ℝ, a + b + c - (d + b) = a - d + c by intros; /-> ⊢ a✝ + b✝ + c✝ - (d✝ + b✝) = a✝ - d✝ + c✝ -/ ring]
    refine (abs_add_le ..).trans (add_le_add (ih (fun b h => m b (by omega)) fun i h => s i (by omega)) ?_)
    --> ⊢ |∑ i ∈ range (o (n + 1) - o n), ∑ j ∈ range (o n), (A (o n + i) j + A j (o n + i)) * (x (o n + i) * x j)| ≤ (∑ i ∈ range (o (n + 1) - o n), ∑ j ∈ range (o n), |A (o n + i) j + A j (o n + i)|) * S
    simp only [sum_mul]; refine (abs_sum_le_sum_abs ..).trans (sle fun i hi => (abs_sum_le_sum_abs ..).trans (sle fun j hj => ?_))
    --> i : ℕ;  hi : i < o (n + 1) - o n;  j : ℕ;  hj : j < o n
    --> ⊢ |(A (o n + i) j + A j (o n + i)) * (x (o n + i) * x j)| ≤ |A (o n + i) j + A j (o n + i)| * S
    rw [abs_mul]; gcongr
    --> ⊢ |x (o n + i) * x j| ≤ S
    have := s (o n + i) (by omega); have := s j (by omega)
    --> this✝ : x (o n + i) ^ 2 ≤ S;  this : x j ^ 2 ≤ S
    rw [abs_le]; /-> ⊢ -S ≤ x (o n + i) * x j ∧ x (o n + i) * x j ≤ S -/ constructor <;> linarith [sq_nonneg (x (o n + i) + x j), sq_nonneg (x (o n + i) - x j)]
theorem sum_blocks (f : ℕ → ℝ) {o : ℕ → ℕ} (n) : (∀ b < n, o b ≤ o (b + 1)) →
    ∑ i ∈ range (o n), f i = ∑ i ∈ range (o 0), f i + ∑ b ∈ range n, ∑ i ∈ range (o (b + 1) - o b), f (o b + i) := by
  induction n with
  --> ⊢ (∀ b < 0, o b ≤ o (b + 1)) → ∑ i ∈ range (o 0), f i = ∑ i ∈ range (o 0), f i + ∑ b ∈ range 0, …
  | zero => simp
  --> ih : (∀ b < n, o b ≤ o (b + 1)) → ∑ i ∈ range (o n), f i = ∑ i ∈ range (o 0), f i + ∑ b ∈ range n, ∑ i ∈ range (o (b + 1) - o b), f (o b + i)
  --> ⊢ (∀ b < n + 1, o b ≤ o (b + 1)) → ∑ i ∈ range (o (n + 1)), f i = ∑ i ∈ range (o 0), f i + ∑ b ∈ range (n + 1), …
  | succ n ih => intro m; /-> m : ∀ b < n + 1, o b ≤ o (b + 1) -/ rw [sum_range_succ, ← add_assoc, ← ih fun b h => m b (by omega), ← sum_range_add, Nat.add_sub_cancel' (m n n.lt_succ_self)]
theorem solve_pd {n} {A : ℕ → ℕ → ℝ} {ε : ℝ} (hε : 0 < ε) (h : psd n fun i j => A i j - if i = j then ε else 0) (a : ℕ → ℝ) :
    ∃ x : ℕ → ℝ, ∀ j < n, ∑ i ∈ range n, x i * A i j = a j := …  -- left out, as it's proved elsewhere
theorem qvec {n A} {x y : ℕ → ℝ} (h : ∀ i < n, x i = y i) : quad n A x = quad n A y := scongr fun i hi => scongr fun j hj => by rw [h i hi, h j hj]
theorem inv_block {n} {A Y : ℕ → ℕ → ℝ} {ε : ℝ} (hε : 0 < ε) (h : psd n fun i j => A i j - if i = j then ε else 0)
    (p : psd n fun i j => A i j - ∑ k ∈ range n, A i k * ∑ l ∈ range n, Y k l * A j l) (a : ℕ → ℝ) :
    ∃ x, quad n Y a ≤ 2 * ∑ i ∈ range n, x i * a i - quad n A x := by
  obtain ⟨x, hx⟩ := solve_pd hε h a
  --> x : ℕ → ℝ;  hx : ∀ j < n, ∑ i ∈ range n, x i * A i j = a j
  have e : ∑ i ∈ range n, x i * a i = quad n A x := by rw [quad, sum_comm]; /-> ⊢ ∑ i ∈ range n, x i * a i = ∑ y ∈ range n, ∑ x_1 ∈ range n, x x_1 * A x_1 y * x y -/ exact scongr fun j hj => by rw [← sum_mul, hx j hj, mul_comm]
  have := quad_le p x
  --> this : quad n (fun i j => ∑ k ∈ range n, A i k * ∑ l ∈ range n, Y k l * A j l) x ≤ quad n A x
  refine ⟨x, ?_⟩; rw [e, ← qvec hx, quad_conj, two_mul, add_sub_cancel_right]
  --> ⊢ ∑ a ∈ range n, ∑ b ∈ range n, (x a * ∑ i ∈ range n, ∑ j ∈ range n, A a i * Y i j * A b j) * x b ≤ quad n A x
  simpa only [quad, mul_sum, mul_assoc] using this
theorem basis_pairs {M} {B : ℕ → ℕ → ℕ → ℝ} {ν : ℕ → ℝ} (h1 : ∀ i < M * M, 1 ≤ ν i)
    (h : ∀ i < M * M, ∀ j < M * M, S2 M (fun p q => B i p q * B j p q) = if i = j then ν i else 0) (c : ℕ → ℕ → ℝ) :
    ∃ a : ℕ → ℝ, ∀ p < M, ∀ q < M, c p q = ∑ i ∈ range (M * M), a i * B i p q := by
  let X := Matrix.of fun i x : Fin (M * M) => B i (x / M) (x % M)
  let Y := Matrix.of fun x i : Fin (M * M) => B i (x / M) (x % M) / ν i
  have : Y * X = 1 := mul_eq_one_comm.1 (by
    --> ⊢ X * Y = 1
    ext i j; have e := h i i.2 j j.2; rw [S2, ← sum_range_div_mod, Finset.sum_range] at e
    --> i j : Fin (M * M)
    --> e : ∑ i_1, B (↑i) (↑i_1 / M) (↑i_1 % M) * B (↑j) (↑i_1 / M) (↑i_1 % M) = if ↑i = ↑j then ν ↑i else 0
    --> ⊢ (X * Y) i j = 1 i j
    have := one_pos.trans_le (h1 j j.2)
    --> this : 0 < ν ↑j
    simp only [Matrix.mul_apply, X, Y, Matrix.of_apply, ← mul_div_assoc, ← sum_div, e, Matrix.one_apply, Fin.val_inj]
    --> ⊢ (if i = j then ν ↑i else 0) / ν ↑j = if i = j then 1 else 0
    split_ifs with k <;> simp [k, this.ne'])
  let v := Matrix.vecMul (fun x : Fin (M * M) => c (x / M) (x % M)) Y
  have e : Matrix.vecMul v X = _ := (Matrix.vecMul_vecMul ..).trans (by rw [this, Matrix.vecMul_one])
  --> e : Matrix.vecMul v X = fun x => c (↑x / M) (↑x % M)
  refine ⟨fun i => if h : i < M * M then v ⟨i, h⟩ else 0, fun p hp q hq => ?_⟩
  --> p : ℕ;  hp : p < M;  q : ℕ;  hq : q < M
  --> ⊢ c p q = ∑ i ∈ range (M * M), (fun i => if h : i < M * M then v ⟨i, h⟩ else 0) i * B i p q
  have := (congrFun e ⟨q + p * M, by nlinarith⟩).symm
  --> this : c (↑⟨q + p * M, ⋯⟩ / M) (↑⟨q + p * M, ⋯⟩ % M) = Matrix.vecMul v X ⟨q + p * M, ⋯⟩
  simpa [Finset.sum_range, Matrix.vecMul, dotProduct, X, Nat.mod_eq_of_lt hq, Nat.add_mul_div_right _ _ (by omega : 0 < M), Nat.div_eq_of_lt hq] using this
theorem S4_conj (M n) (B : ℕ → ℕ → ℕ → ℝ) (Y : ℕ → ℕ → ℕ → ℕ → ℝ) (a : ℕ → ℝ) :
    S4 M (fun p q r s => Y p q r s * ((∑ i ∈ range n, a i * B i p q) * ∑ i ∈ range n, a i * B i r s)) =
      quad n (fun i j => S2 M fun p q => B i p q * S2 M fun r s => B j r s * Y p q r s) a := by
  simp only [quad, mul_right_comm (a _) (S2 ..)]; simp only [← S2_mul, ← S2_sum]
  --> ⊢ … = S2 M fun p q => S2 M fun p_1 q_1 => ∑ i ∈ range n, ∑ i_1 ∈ range n, a i * a i_1 * (B i p q * (B i_1 p_1 q_1 * Y p q p_1 q_1))
  refine S4c fun _ _ _ _ _ _ _ _ => ?_
  --> x✝⁶ : x✝⁷ < M;  x✝⁴ : x✝⁵ < M;  x✝² : x✝³ < M;  x✝ : x✝¹ < M
  --> ⊢ Y x✝⁷ x✝⁵ x✝³ x✝¹ * ((∑ i ∈ range n, a i * B i x✝⁷ x✝⁵) * ∑ i ∈ range n, a i * B i x✝³ x✝¹) = ∑ i ∈ range n, ∑ i_1 ∈ range n, a i * a i_1 * (B i x✝⁷ x✝⁵ * (B i_1 x✝³ x✝¹ * Y x✝⁷ x✝⁵ x✝³ x✝¹))
  rw [sum_mul_sum]; simp only [mul_sum]; /-> ⊢ ∑ x ∈ range n, ∑ i ∈ range n, Y x✝⁷ x✝⁵ x✝³ x✝¹ * (a x * B x x✝⁷ x✝⁵ * (a i * B i x✝³ x✝¹)) = … -/ exact scongr fun _ _ => scongr fun _ _ => by ring
theorem S2_conj {M n} {B : ℕ → ℕ → ℕ → ℝ} {ν : ℕ → ℝ} (h : ∀ i < n, ∀ j < n, S2 M (fun p q => B i p q * B j p q) = if i = j then ν i else 0) (a b : ℕ → ℝ) :
    S2 M (fun p q => (∑ i ∈ range n, a i * B i p q) * ∑ i ∈ range n, b i * B i p q) = ∑ i ∈ range n, a i * b i * ν i := by
  simp only [sum_mul_sum, S2_sum, mul_mul_mul_comm (a _) (B ..), S2_mul]
  --> ⊢ (∑ x ∈ range n, ∑ x_1 ∈ range n, a x * b x_1 * S2 M fun p q => B x p q * B x_1 p q) = ∑ i ∈ range n, a i * b i * ν i
  exact scongr fun i hi => by rw [scongr fun j hj => by rw [h i hi j hj]]; /-> i : ℕ;  hi : i < n  ⊢ (∑ i_1 ∈ range n, a i * b i_1 * if i = i_1 then ν i else 0) = a i * b i * ν i -/ simp [hi]
theorem gram (B : BF) {b c : ℕ → Fn} {A : ℕ → ℕ → ℝ} (h : ∀ m n, B (b m) (c n) = A m n) (n k C D) :
    B (lc n C b) (lc k D c) = ∑ m ∈ range n, C m * ∑ l ∈ range k, D l * A m l := by rw [lc_left]; /-> ⊢ ∑ i ∈ range n, C i * (B (b i)) (lc k D c) = ∑ m ∈ range n, C m * ∑ l ∈ range k, D l * A m l -/ simp only [lc_right, h]
end W
end
end

-- Module Bb
def Bb.Facts : Prop :=
  (∀ «c» : ℕ, «c» < (4 : ℕ) → (∀ «t» : ℕ, «t» < (Numerics.«b_len» «c») → ((((Numerics.«b_ti» (Numerics.«b_x» ((Numerics.«b_off» «c») + «t»))) % (2 : ℕ)) + ((2 : ℕ) * ((Numerics.«b_ti» (Numerics.«b_y» ((Numerics.«b_off» «c») + «t»))) % (2 : ℕ)))) = «c»))) ∧
  (∀ «p» : ℕ, «p» < … (the rest restates the numerics in Lean)
section
set_option maxHeartbeats 300000
set_option autoImplicit false
noncomputable section
namespace W
open QM Finset Real Numerics
def bT (t : ℕ) : Ty := ⟨b_ta t, 0, b_ti t, mpos _⟩
def bZ (t : ℕ) : Ty := ⟨b_za t, b_zc t, b_zi t, mpos _⟩
def bb (m : ℕ) : Fn := pr (bT (b_x m)) (bT (b_y m)) (bZ (b_z m))
def fTy (x : ℝ) (t : ℕ) : Ty := ⟨f_ta t, x, f_ti t, mpos _⟩
def ff (R : Space) (f : ℕ) : Fn := pr (fTy (R 0) (f_x f)) (fTy (R 1) (f_y f)) (fTy (R 2) (f_z f))
theorem tr_ff (R f) : tr R (ff 0 f) = ff R f := fext fun x => by simp [ff, pr, sep, Ty.l, fTy, Gaussian.line]
def fam (c : ℕ) (X : ℕ → ℝ) : Fn := lc (b_len c) X fun t => bb (b_off c + t)
theorem par_fam (F : Bb.Facts) {c} (h : c < 4) (X) : Par c (ev (fam c X)) :=
  par_lc fun t ht => .inr (by have := par_pr (x := bT (b_x (b_off c + t))) (y := bT (b_y (b_off c + t))) (z := bZ (b_z (b_off c + t))) rfl rfl; /-> this : Par ((bT (b_x (b_off c + t))).i % 2 + 2 * ((bT (b_y (b_off c + t))).i % 2)) (ev (pr (bT (b_x (b_off c + t))) (bT (b_y (b_off c + t))) (bZ (b_z (b_off c + t)))))  ⊢ Par c (ev (bb (b_off c + t))) -/ exact cast (congrArg (Par · _) (F.1 c h t ht)) this)
theorem φ_fam (O : Orbo.Facts) (F : Bb.Facts) {p} (hp : p < o_M) : o_φ p = fam (o_ocl p) (bC p) := by
  obtain ⟨_, l, h⟩ := F.2.1 p hp
  --> left✝ : o_ocl p < 4;  l : o_len p ≤ b_len (o_ocl p)
  rw [(o_band O hp).1, fam, lc_band (c := bC p) (n := b_len _) (o := 0) (l := o_len p) _ (by omega) fun i _ h => if_neg (by omega)]
  --> ⊢ (lc (o_len p) (fun t => o_C p (o_off p + t)) fun t => o_b (o_off p + t)) = lc (o_len p) (fun t => bC p (0 + t)) fun t => bb (b_off (o_ocl p) + (0 + t))
  refine scongr fun t ht => ?_
  --> t : ℕ;  ht : t < o_len p
  --> ⊢ (fun t => o_C p (o_off p + t)) t • (fun t => o_b (o_off p + t)) t = (fun t => bC p (0 + t)) t • (fun t => bb (b_off (o_ocl p) + (0 + t))) t
  obtain ⟨a, b, c, d, e, f, g⟩ := h t ht
  --> a : o_ta (o_x (o_off p + t)) = b_ta (b_x (b_off (o_ocl p) + t))
  --> b : o_ti (o_x (o_off p + t)) = b_ti (b_x (b_off (o_ocl p) + t))
  --> c : o_ta (o_y (o_off p + t)) = b_ta (b_y (b_off (o_ocl p) + t))
  --> d : o_ti (o_y (o_off p + t)) = b_ti (b_y (b_off (o_ocl p) + t))
  --> e : o_za (o_z (o_off p + t)) = b_za (b_z (b_off (o_ocl p) + t))
  --> f : o_zc (o_z (o_off p + t)) = b_zc (b_z (b_off (o_ocl p) + t))
  --> g : o_zi (o_z (o_off p + t)) = b_zi (b_z (b_off (o_ocl p) + t))
  simp only [zero_add, bC, if_pos ht, o_b, bb]; congr 2
  --> ⊢ o_T (o_x (o_off p + t)) = bT (b_x (b_off (o_ocl p) + t))
  exacts [Ty.ext' a rfl b, Ty.ext' c rfl d, Ty.ext' e f g]
theorem fam_φ (O : Orbo.Facts) (F : Bb.Facts) (c) (m : ℕ → ℝ) : fam c (fun t => ∑ p ∈ range o_M, if o_ocl p = c then m p * bC p t else 0) =
    lc o_M (fun p => if o_ocl p = c then m p else 0) o_φ := by
  rw [fam, lc_csum]; refine scongr fun p hp => ?_
  --> p : ℕ;  hp : p < o_M  ⊢ (lc (b_len c) (fun t => …) fun t => bb (b_off c + t)) = … p • o_φ p
  dsimp only; split_ifs with h
  --> h : o_ocl p = c  ⊢ (lc (b_len c) (fun t => m p * bC p t) fun t => bb (b_off c + t)) = m p • o_φ p
  · rw [lc_cmul, φ_fam O F hp, h, fam]
  --> h : ¬o_ocl p = c  ⊢ (lc (b_len c) (fun t => 0) fun t => bb (b_off c + t)) = 0 • o_φ p
  · simp [lc]
def Sel (B : BF) := ∀ c d u v, Par c (ev u) → Par d (ev v) → c < 4 → d < 4 → c ≠ d → B u v = 0
theorem sel_ov : Sel ov := fun _ _ _ _ a b c d h => (ov_eq ..).trans (a.int b c d h)
theorem sel_G (G : Gr) : Sel G.B := fun _ _ _ _ a b c d h => (G.B_F ..).symm.trans (G.F_par a b c d h)
theorem rf_ax (i j x z) : ‖rf i j x - ax z‖ = ‖x - ax z‖ := by
  rw [← (rf i j).norm_map (x - _), map_sub]; congr 2; ext k; /-> k : Fin 3  ⊢ (ax z).ofLp k = ((rf i j) (ax z)).ofLp k -/ fin_cases k <;> simp [rf_apply, ax]
theorem sel_pot (L z) : Sel (pot (pl L (ax z))) := fun k _ u _ a b c d h => by
  --> ⊢ ((pot (pl L (ax z))) u) x✝ = 0
  simp only [pot_eq (gp_w ..), ← mul_assoc]
  --> ⊢ ∫ (x : Space), gp (lnn L) (lcf L) (lex L) (ax z) x * ev u x * ev x✝ x = 0
  exact Par.int (c := k) (fun i j x => by simp only [gp, rf_ax, a i j]; ring) b c d h
theorem sel_gr : Sel gr := fun c d u v a b hc hd h => by
  --> ⊢ (gr u) v = 0
  obtain ⟨i, j, e⟩ := sg_ne hc hd h
  --> i j : ℕ;  e : sg c i j * sg d i j = -1
  have k (w w' : Fn) (h : ∀ x, ev w' x = ev w (rf i j x)) : gr w' w' = gr w w := by
    have := (similarity₁ (rf i j) 0 one_pos (ev w)).2.2
    --> this : ∀ (y : Space), gradSq (fun y => ev w (1 • (rf i j) y + 0)) y = 1 ^ 2 * gradSq (ev w) (1 • (rf i j) y + 0)
    simp only [one_smul, add_zero, one_pow, one_mul, ← h] at this
    --> this : ∀ (y : Space), gradSq (fun y => ev w' y) y = gradSq (ev w) ((rf i j) y)
    rw [gr_self, gr_self, ← int_iso (rf i j) (gradSq (ev w))]; /-> ⊢ ∫ (x : Space), gradSq (ev w') x = ∫ (x : Space), gradSq (ev w) ((rf i j) x) -/ exact congrArg _ (funext this)
  have p := k (u + v) (sg c i j • u + sg d i j • v) fun x => by simp [a i j, b i j]
  --> p : (gr (sg c i j • u + sg d i j • v)) (sg c i j • u + sg d i j • v) = (gr (u + v)) (u + v)
  have q := k (u - v) (sg c i j • u - sg d i j • v) fun x => by simp [a i j, b i j]
  --> q : (gr (sg c i j • u - sg d i j • v)) (sg c i j • u - sg d i j • v) = (gr (u - v)) (u - v)
  simp only [map_add, map_sub, map_smul, LinearMap.add_apply, LinearMap.sub_apply, LinearMap.smul_apply, smul_eq_mul, gr_comm v u] at p q
  --> p : sg c i j * (sg c i j * (gr u) u + sg d i j * (gr u) v) + sg d i j * (sg c i j * (gr u) v + sg d i j * (gr v) v) = (gr u) u + (gr u) v + ((gr u) v + (gr v) v)
  --> q : sg c i j * (sg c i j * (gr u) u - sg d i j * (gr u) v) - sg d i j * (sg c i j * (gr u) v - sg d i j * (gr v) v) = (gr u) u - (gr u) v - ((gr u) v - (gr v) v)
  linear_combination (q - p) / 8 + gr u v / 2 * e
theorem gramB (F : Bb.Facts) {B : BF} (s : Sel B) {A : ℕ → ℕ → ℝ} (h : ∀ m n, B (bb m) (bb n) = A m n) {c d} (hc : c < 4) (hd : d < 4) (C D) :
    B (fam c C) (fam d D) = if c = d then ∑ t ∈ range (b_len d), C t * (if t < b_len d then
      ∑ u ∈ range (b_len d), D u * (if t < b_len d ∧ u < b_len d then A (b_off d + t) (b_off d + u) else 0) else 0) else 0 := by
  split_ifs with e
  --> e : c = d  ⊢ (B (fam c C)) (fam d D) = …
  · rw [e, fam, fam, gram B fun _ _ => h _ _]; /-> ⊢ ∑ m ∈ range (b_len d), C m * ∑ l ∈ range (b_len d), D l * A (b_off d + m) (b_off d + l) = … -/ exact scongr fun t ht => by rw [if_pos ht]; /-> t : ℕ;  ht : t < b_len d  ⊢ C t * ∑ l ∈ range (b_len d), D l * A (b_off d + t) (b_off d + l) = C t * … -/ exact congrArg _ (scongr fun u hu => by rw [if_pos ⟨ht, hu⟩])
  --> e : ¬c = d  ⊢ (B (fam c C)) (fam d D) = 0
  · exact s _ _ _ _ (par_fam F hc _) (par_fam F hd _) hc hd e
theorem bS_eq (m n) : ov (bb m) (bb n) = bSe m n := ov_pr ..
theorem bK_eq (m n) : gr (bb m) (bb n) = bKe m n := gr_pr ..
theorem bG_eq (g m n) : (GG g).B (bb m) (bb n) = bGe g m n := by
  rw [Gr.B_eq, bS_eq]; /-> ⊢ (GG g).ε * bSe m n + ∑ k ∈ range (GG g).n, (GG g).c k * ((gB ((GG g).a k)) (bb m)) (bb n) = bGe g m n -/ exact congrArg _ (scongr fun k (hk : k < lnn (3 + g)) => by simp only [bb, gB_pr, bGx, bGz, if_pos hk]; /-> k : ℕ;  hk : k < lnn (3 + g)  ⊢ (long) -/ rfl)
theorem bV_eq (a m n) : pot (pl (10 + a) (ax (nucP a))) (bb m) (bb n) = bVe a m n := by simp only [pot_gp, bb, pot_pr]; /-> ⊢ ∑ x ∈ range (lnn (10 + a)), lcf (10 + a) x * ((bT (b_x m)).o (bT (b_x n)) |lex (10 + a) x| ((ax (nucP a)).ofLp 0) * (bT (b_y m)).o (bT (b_y n)) |lex (10 + a) x| ((ax (nucP a)).ofLp 1) * (bZ (b_z m)).o (bZ (b_z n)) |lex (10 + a) x| ((ax (nucP a)).ofLp 2)) = bVe a m n -/ rfl
theorem bW_eq (a m n) : pot (pl (13 + a) (ax (nucP a))) (bb m) (bb n) = bWe a m n := by simp only [pot_gp, bb, pot_pr]; /-> ⊢ ∑ x ∈ range (lnn (13 + a)), lcf (13 + a) x * ((bT (b_x m)).o (bT (b_x n)) |lex (13 + a) x| ((ax (nucP a)).ofLp 0) * (bT (b_y m)).o (bT (b_y n)) |lex (13 + a) x| ((ax (nucP a)).ofLp 1) * (bZ (b_z m)).o (bZ (b_z n)) |lex (13 + a) x| ((ax (nucP a)).ofLp 2)) = bWe a m n -/ rfl
theorem bR_eq (a m n) : pot (pl (20 + a) (ax (nucP a))) (bb m) (bb n) = bRe a m n := by simp only [pot_gp, bb, pot_pr]; /-> ⊢ ∑ x ∈ range (lnn (20 + a)), lcf (20 + a) x * ((bT (b_x m)).o (bT (b_x n)) |lex (20 + a) x| ((ax (nucP a)).ofLp 0) * (bT (b_y m)).o (bT (b_y n)) |lex (20 + a) x| ((ax (nucP a)).ofLp 1) * (bZ (b_z m)).o (bZ (b_z n)) |lex (20 + a) x| ((ax (nucP a)).ofLp 2)) = bRe a m n -/ rfl
theorem bO_eq (a m n) : pot (pl (23 + a) (ax (nucP a))) (bb m) (bb n) = bOe a m n := by simp only [pot_gp, bb, pot_pr]; /-> ⊢ ∑ x ∈ range (lnn (23 + a)), lcf (23 + a) x * ((bT (b_x m)).o (bT (b_x n)) |lex (23 + a) x| ((ax (nucP a)).ofLp 0) * (bT (b_y m)).o (bT (b_y n)) |lex (23 + a) x| ((ax (nucP a)).ofLp 1) * (bZ (b_z m)).o (bZ (b_z n)) |lex (23 + a) x| ((ax (nucP a)).ofLp 2)) = bOe a m n -/ rfl
end W
end
end

-- Module Two
def Two.Facts : Prop :=
  (∀ «m» : ℕ, «m» < (Numerics.«znm») → (Numerics.psd (Numerics.«zsz» «m») fun «i» «j» : ℕ => (Numerics.«zM» «m» «i» «j»))) ∧
  (∀ «s» : ℕ, «s» < (3 : ℕ) → (∀ «i» : ℕ, «i» < (Numerics.«nrow») → (((Numerics.«zmat» «s» (Numerics.«zblk» «i»)) < (Numerics.«znm»)) ∧ … (the rest restates the numerics in Lean)
section
set_option maxHeartbeats 300000
set_option autoImplicit false
noncomputable section
namespace W
open QM Finset Real Numerics
def oχ (p : ℕ) : Fn := lc o_n (chiC p) o_b
theorem o_bi (F : Orbo.Facts) : Bi o_M o_φ oχ := fun p hp q hq => by
  --> ⊢ (ov (o_φ p)) (oχ q) = if p = q then 1 else 0
  have : oχ q = o_φ q + Qp o_M o_φ (lc o_n (chi0 q) o_b) := by
    rw [Qp, Pp, show co o_φ (lc o_n (chi0 q) o_b) = chiO q from funext fun _ => gram ov o_ov ..]
    --> ⊢ oχ q = o_φ q + (lc o_n (chi0 q) o_b - lc o_M (chiO q) o_φ)
    unfold o_φ; rw [lc_lc, ← lc_csub, ← lc_cadd]; /-> ⊢ oχ q = lc o_n (fun i => o_C q i + (chi0 q i - ∑ i_1 ∈ range o_M, chiO q i_1 * o_C i_1 i)) o_b -/ rfl
  rw [this, map_add, (o_on F).perp _ hp, add_zero, o_on F p hp q hq]
@[reducible] def GM (a : ℕ) : Gm := ⟨gmn, lnn (23 + a), gmc a, gma a, gmg a, lcf (23 + a), lex (23 + a), ax (nucP a), fun _ => mpos _⟩
@[reducible] def TT : TB := ⟨o_M, lnn 26, o_φ, oχ, lcf 26, lex 26, GM, gmt, gmT, gmz, epsB⟩
theorem mG_eq (a p q) : (GM a).B 0 0 (oχ p) (oχ q) = mG a p q := gram _ (A := eG a) (fun m n => by simp only [Gm.B, bs_eq, o_b, eB_pr]; rfl) ..
theorem mR_eq (a p q) : TT.rB a (o_φ p) (o_φ q) = mR a p q := gram _ (A := eR a) (fun m n => by simp only [TB.rB, Gm.B, bs_eq, o_b, eB_pr]; rfl) ..
theorem BB_eq (a b u g) : (GM a).BB (GM b) u g = gmBB a b u g := by simp only [Gm.BB, Gm.B, bs_eq, Gm.s, eB_pr]; rfl
theorem gm_gm (a b C u) : gm a C (gm b C u) = gm (|a| + |b|) C u := fext fun x => by simp [ga_mul, mul_assoc]
theorem K_eq (a) : (GM a).K o_M o_φ oχ (gmt a) = gmK a := by
  have h1 := gram (GM a).Bω (b := o_b) (c := o_b) (A := eO a) fun m n => by simp only [Gm.Bω, Gm.B, bs_eq, o_b, eB_pr]; /-> m n : ℕ  ⊢ (long) -/ rfl
  --> h1 : ∀ (n k : ℕ) (C D : ℕ → ℝ), ((GM a).Bω (lc n C o_b)) (lc k D o_b) = ∑ m ∈ range n, C m * ∑ l ∈ range k, D l * eO a m l
  have h2 := gram (GM a).Tω (b := o_b) (c := o_b) (A := eT a) fun m n => by
    --> m n : ℕ  ⊢ ((GM a).Tω (o_b m)) (o_b n) = eT a m n
    simp only [Gm.Tω, Gm.TT, bs_eq, tB, LinearMap.compl₁₂_apply, LinearMap.smul_apply, smul_eq_mul, eB_eq, gm_gm]
    simp only [← eB_eq, o_b, eB_pr]; rfl
  --> h2 : ∀ (n k : ℕ) (C D : ℕ → ℝ), ((GM a).Tω (lc n C o_b)) (lc k D o_b) = ∑ m ∈ range n, C m * ∑ l ∈ range k, D l * eT a m l
  have h3 := gram (pot (pl (23 + a) (ax (nucP a)))) (b := o_b) (c := o_b) (A := eW a) fun m n => by simp only [pot_gp, o_b, pot_pr]; /-> m n : ℕ  ⊢ ∑ x ∈ range (lnn (23 + a)), lcf (23 + a) x * ((o_T (o_x m)).o (o_T (o_x n)) |lex (23 + a) x| ((ax (nucP a)).ofLp 0) * (o_T (o_y m)).o (o_T (o_y n)) |lex (23 + a) x| ((ax (nucP a)).ofLp 1) * (o_Z (o_z m)).o (o_Z (o_z n)) |lex (23 + a) x| ((ax (nucP a)).ofLp 2)) = eW a m n -/ rfl
  --> h3 : ∀ (n k : ℕ) (C D : ℕ → ℝ), ((pot (pl (23 + a) (ax (nucP a)))) (lc n C o_b)) (lc k D o_b) = ∑ m ∈ range n, C m * ∑ l ∈ range k, D l * eW a m l
  have e (q) : lc o_M (gmt a q) o_φ = lc o_n (gmC a q) o_b := lc_lc ..
  simp only [Gm.K, BB_eq, e]; simp only [o_φ, oχ, h1, h2, h3]; rfl
theorem Dm_eq (F : Orbo.Facts) (a r s) : TT.Dm a r s = gmD a r s := by
  have e a (f : ℕ → ℕ → ℝ → ℝ) : S2 o_M (fun p q => f p q (TT.res a p q)) = S2 o_M fun p q => f p q (gmRes a p q) :=
    S2c fun p hp q hq => congrArg _ (congrArg₂ (· - ·) (mR_eq a p q) (S2c fun r hr s hs => congrArg _ (o_eri_eq F hp hr hq hs)))
  have n (b) : TT.NN a b = gmN a b := by simp only [TB.NN, BB_eq, mR_eq, e a fun p q x => gmT b p q * x]; /-> ⊢ ((∑ x ∈ range (lnn 26), lcf 26 x * gmBB a b 0 (lex 26 x) - S2 o_M fun p q => gmT a p q * mR b p q) - S2 o_M fun p q => gmT b p q * gmRes a p q) = gmN a b -/ rfl
  simp only [TB.Dm, n, mG_eq, K_eq, e a fun _ _ x => x ^ 2]; /-> ⊢ 2 * (mG a r s - gmT a r s) - ∑ x ∈ range 3, gmN a x * (gmz x r * gmz x s) - ((S2 o_M fun p q => gmRes a p q ^ 2) / epsB + 2 * gmK a) * (gmz a r * gmz a s) = gmD a r s -/ rfl
def CB (i p q : ℕ) : ℝ := ∑ t ∈ range (crn p q), if crr p q t = i then crc p q t else 0
theorem CB_sum (F : Two.Facts) {p q} (hp : p < o_M) (hq : q < o_M) (f : ℕ → ℝ) :
    ∑ i ∈ range nrow, CB i p q * f i = ∑ t ∈ range (crn p q), crc p q t * f (crr p q t) := by
  simp only [CB, sum_mul]; rw [sum_comm]; /-> ⊢ ∑ y ∈ range (crn p q), ∑ x ∈ range nrow, (if crr p q y = x then crc p q y else 0) * f x = … -/ exact scongr fun t ht => by simp [F.2.2.1 p hp q hq t ht]
theorem zP_eq (F : Two.Facts) (c) {p q r s} (hp : p < o_M) (hq : q < o_M) (hr : r < o_M) (hs : s < o_M) : ZP nrow CB (zZ c) p q r s = zP c p q r s := by
  simp only [ZP, CB_sum F hp hq, CB_sum F hr hs]; /-> ⊢ ∑ t ∈ range (crn p q), crc p q t * ∑ t_1 ∈ range (crn r s), crc r s t_1 * zZ c (crr p q t) (crr r s t_1) = zP c p q r s -/ rfl
theorem zZ_sym (c i j) : zZ c i j = zZ c j i := by
  by_cases h : zblk i = zblk j
  --> h : zblk i = zblk j
  · simp only [zZ, h, zM, max_comm, min_comm, mul_comm (zsc c i)]
  --> h : ¬zblk i = zblk j
  · simp [zZ, h, Ne.symm h]
theorem zZ_psd (F : Two.Facts) {c} (hc : c < 3) : psd nrow (zZ c) := fun x => by
  rw [← sum_fiberwise_of_maps_to (g := zblk) fun i h => mem_image_of_mem zblk h]
  --> ⊢ 0 ≤ ∑ j ∈ image zblk (range nrow), ∑ i ∈ range nrow with zblk i = j, ∑ j ∈ range nrow, x i * zZ c i j * x j
  refine sum_nonneg fun b hb => ?_
  --> b : ℕ;  hb : b ∈ image zblk (range nrow)
  obtain ⟨k, hk, rfl⟩ := mem_image.1 hb
  --> k : ℕ;  hk : k ∈ range nrow;  hb : zblk k ∈ image zblk (range nrow)
  refine (psd_reindex (F.1 _ (F.2.1 c hc k (mem_range.1 hk)).1) {i ∈ range nrow | zblk i = zblk k} (zpl c) (fun i hi => ?_) fun i => x i * zsc c i).trans_eq
    (sum_congr rfl fun i hi => ?_) <;> rw [mem_filter, mem_range] at hi
  --> i : ℕ;  hi : i < nrow ∧ zblk i = zblk k  ⊢ zpl c i < zsz (zmat c (zblk k))
  · exact hi.2 ▸ (F.2.1 c hc i hi.1).2
  --> i : ℕ;  hi : i < nrow ∧ zblk i = zblk k
  --> ⊢ ∑ b ∈ range nrow with zblk b = zblk k, x i * zsc c i * zM (zmat c (zblk k)) (zpl c i) (zpl c b) * (x b * zsc c b) = …
  · rw [sum_filter]; refine scongr fun j _ => ?_
    --> j : ℕ;  x✝ : j < nrow
    --> ⊢ (if zblk j = zblk k then x i * zsc c i * zM (zmat c (zblk k)) (zpl c i) (zpl c j) * (x j * zsc c j) else 0) = x i * zZ c i j * x j
    simp only [zZ, hi.2, eq_comm (a := zblk k)]; /-> ⊢ … = (x i * if zblk j = zblk k then zsc c i * zsc c j * zM (zmat c (zblk k)) (zpl c i) (zpl c j) else 0) * x j -/ split_ifs <;> ring
theorem zPE_eq (p q r s) : zPE p q r s = zP 0 p q r s + 1 / 2 * ∑ l ∈ range (lnb * lni), zL l p q * zL l r s := by
  have e (i j) : zE i j = zZ 0 i j + 1 / 2 * ∑ l ∈ range (lnb * lni),
      (if zblk i = l / lni then ldat i (l % lni) else 0) * if zblk j = l / lni then ldat j (l % lni) else 0 := by
    rw [sum_range_div_mod lnb lni fun a b => (if zblk i = a then ldat i b else 0) * if zblk j = a then ldat j b else 0, sum_comm]
    --> ⊢ zE i j = zZ 0 i j + 1 / 2 * ∑ y ∈ range lni, ∑ x ∈ range lnb, (if zblk i = x then ldat i y else 0) * if zblk j = x then ldat j y else 0
    by_cases h : zblk i = zblk j <;> by_cases k : zblk j < lnb <;> simp [zE, zZ, h, k]
  simp only [zL, sum_mul_sum]; rw [sum_comm]; simp only [sum_comm (s := range (lnb * lni))]
  --> ⊢ zPE p q r s = zP 0 p q r s + 1 / 2 * ∑ x ∈ range (crn p q), ∑ y ∈ range (crn r s), ∑ x_1 ∈ range (lnb * lni), (crc p q x * if zblk (crr p q x) = x_1 / lni then ldat (crr p q x) (x_1 % lni) else 0) * (crc r s y * if zblk (crr r s y) = x_1 / lni then ldat (crr r s y) (x_1 % lni) else 0)
  simp only [zPE, zP, e, mul_add, mul_sum, sum_add_distrib]; congr 1
  exact scongr fun _ _ => scongr fun _ _ => scongr fun _ _ => by ring
theorem rows_ok (F : Two.Facts) (a : ℕ → ℝ) : ∃ b : ℕ → ℝ, quad (o_M * o_M) fY a ≤
    2 * ∑ i ∈ range (o_M * o_M), b i * a i - quad (o_M * o_M) fW b - 3 * epsB * ∑ i ∈ range (o_M * o_M), b i ^ 2 := by
  obtain ⟨_, _, _, _, ⟨ε, o0, o1, om⟩, _, _, eW, eY, bl, ps, _⟩ := F
  --> left✝⁵ : ∀ m < znm, psd (zsz m) fun i j => zM m i j
  --> left✝⁴ : ∀ s < 3, ∀ i < nrow, zmat s (zblk i) < znm ∧ zpl s i < zsz (zmat s (zblk i))
  --> left✝³ : ∀ p < o_M, ∀ q < o_M, ∀ t < crn p q, crr p q t < nrow
  --> left✝² : ∀ l < lnb * lni, ∀ p < o_M, ∀ q < o_M, zL l p q = -zL l q p;  ε : 0 < epsB;  o0 : foff 0 = 0
  --> o1 : foff fnb = o_M * o_M;  om : ∀ b < fnb, foff b ≤ foff (b + 1)
  --> left✝¹ : ∀ i < o_M * o_M, 1 ≤ frn i ∧ ∀ t < frn i, frp i t < o_M ∧ frq i t < o_M
  --> left✝ : ∀ i < o_M * o_M, ∀ j < o_M * o_M, ∑ t ∈ range (frn i), frc i t * fB j (frp i t) (frq i t) = if i = j then ↑(frn i) else 0
  --> eW : ∑ b ∈ range fnb, ∑ i ∈ range (foff (b + 1) - foff b), ∑ j ∈ range (foff b), |fW (foff b + i) j + fW j (foff b + i)| ≤ epsB
  --> eY : ∑ b ∈ range fnb, ∑ i ∈ range (foff (b + 1) - foff b), ∑ j ∈ range (foff b), |fY (foff b + i) j + fY j (foff b + i)| ≤ epsB
  --> bl : ∀ b < fnb, ∀ i < foff (b + 1) - foff b, fblk (foff b + i) = b
  --> ps : ∀ b < fnb, (psd (fsz b) fun i j => fWb (foff b + i) j - if i = j then epsB else 0) ∧ psd (fsz b) fun i j => fU (foff b + i) j
  --> right✝ : True
  have key (b) : ∃ x : ℕ → ℝ, b < fnb → quad (fsz b) (fun i j => fY (foff b + i) (foff b + j)) (fun i => a (foff b + i)) + epsB * ∑ i ∈ range (fsz b), a (foff b + i) ^ 2 ≤
      2 * ∑ i ∈ range (fsz b), x i * a (foff b + i) - (quad (fsz b) (fun i j => fW (foff b + i) (foff b + j)) x + 4 * epsB * ∑ i ∈ range (fsz b), x i ^ 2) := by
    by_cases hb : b < fnb; swap; /-> hb : ¬b < fnb -/ exact ⟨0, fun h => (hb h).elim⟩
    --> hb : b < fnb
    obtain ⟨x, hx⟩ := inv_block (Y := fun k l => fYb (foff b + k) l) ε (ps b hb).1 (psd_congr (ps b hb).2 fun i hi j hj => by
      --> i : ℕ;  hi : i < fsz b;  j : ℕ;  hj : j < fsz b
      --> ⊢ fU (foff b + i) j = fWb (foff b + i) j - ∑ k ∈ range (fsz b), fWb (foff b + i) k * ∑ l ∈ range (fsz b), fYb (foff b + k) l * fWb (foff b + j) l
      rw [fU, bl b hb i hi, if_pos hj]; congr 1; refine scongr fun k hk => ?_
      --> k : ℕ;  hk : k < fsz b  ⊢ fWb (foff b + i) k * fT (foff b + j) k = …
      rw [fT, bl b hb j hj, if_pos hk]; congr 1; refine sum_subset (range_subset_range.2 hk) fun l _ hl => ?_
      --> l : ℕ;  x✝ : l ∈ range (fsz b);  hl : l ∉ range (k + 1)
      --> ⊢ fYb (foff b + k) l * fWb (foff b + j) l = 0
      rw [fYb, bl b hb k hk, if_neg (by simpa using hl), zero_mul]) fun i => a (foff b + i)
    --> x : ℕ → ℝ
    --> hx : (quad (fsz b) (fun k l => fYb (foff b + k) l) fun i => a (foff b + i)) ≤ 2 * ∑ i ∈ range (fsz b), x i * a (foff b + i) - quad (fsz b) (fun i => fWb (foff b + i)) x
    refine ⟨x, fun _ => ?_⟩
    rw [mul_sum _ _ epsB, mul_sum _ _ (4 * epsB), ← quad_dg, ← quad_dg, ← quad_add, ← quad_add]
    --> ⊢ (quad (fsz b) (fun i j => fY (foff b + i) (foff b + j) + if i = j then epsB else 0) fun i => a (foff b + i)) ≤ … - quad (fsz b) (fun i j => fW (foff b + i) (foff b + j) + if i = j then 4 * epsB else 0) x
    refine le_of_eq_of_le (quad_sym (fun i hi j hj => ?_) _) (hx.trans_eq (congrArg _ (quad_sym (fun i hi j hj => ?_) _)))
    --> i : ℕ;  hi : i < fsz b;  j : ℕ;  hj : j < fsz b
    --> ⊢ (fY (foff b + i) (foff b + j) + if i = j then epsB else 0) + (fY (foff b + j) (foff b + i) + if j = i then epsB else 0) = fYb (foff b + i) j + fYb (foff b + j) i
    · simp only [fYb, bl b hb i hi, bl b hb j hj, Nat.add_le_add_iff_left, Nat.add_lt_add_iff_left]
      --> ⊢ … = (if j ≤ i then if j < i then fY (foff b + i) (foff b + j) + fY (foff b + j) (foff b + i) else fY (foff b + i) (foff b + i) + epsB else 0) + if i ≤ j then if i < j then fY (foff b + j) (foff b + i) + fY (foff b + i) (foff b + j) else fY (foff b + j) (foff b + j) + epsB else 0
      rcases lt_trichotomy i j with h | h | h
      --> h : i < j
      · simp [h, h.ne, h.ne', h.le, h.not_ge, add_comm]
      --> h : i = j
      · simp [h]
      --> h : j < i
      · simp [h, h.ne, h.ne', h.le, h.not_ge, add_comm]
    --> i : ℕ;  hi : i < fsz b;  j : ℕ;  hj : j < fsz b
    --> ⊢ fWb (foff b + i) j + fWb (foff b + j) i = (fW (foff b + i) (foff b + j) + if i = j then 4 * epsB else 0) + (fW (foff b + j) (foff b + i) + if j = i then 4 * epsB else 0)
    · simp only [fWb, bl b hb i hi, bl b hb j hj, hi, hj, if_true, Nat.add_left_cancel_iff]; /-> ⊢ ((fW (foff b + i) (foff b + j) + fW (foff b + j) (foff b + i)) / 2 + if i = j then 4 * epsB else 0) + ((fW (foff b + j) (foff b + i) + fW (foff b + i) (foff b + j)) / 2 + if j = i then 4 * epsB else 0) = … -/ ring
  choose x hx using key
  --> x : ℕ → ℕ → ℝ
  --> hx : ∀ b < fnb, (quad (fsz b) (fun i j => fY (foff b + i) (foff b + j)) fun i => a (foff b + i)) + epsB * ∑ i ∈ range (fsz b), a (foff b + i) ^ 2 ≤ 2 * ∑ i ∈ range (fsz b), x b i * a (foff b + i) - (quad (fsz b) (fun i j => fW (foff b + i) (foff b + j)) (x b) + 4 * epsB * ∑ i ∈ range (fsz b), x b i ^ 2)
  let b (r) := x (fblk r) (r - foff (fblk r))
  have eb k (hk : k < fnb) i (hi : i < fsz k) : b (foff k + i) = x k i := by simp [b, bl k hk i hi]
  have s (f : ℕ → ℝ) : ∑ i ∈ range (o_M * o_M), f i = ∑ k ∈ range fnb, ∑ i ∈ range (fsz k), f (foff k + i) := by
    rw [← o1, sum_blocks f fnb om, o0, sum_range_zero, zero_add]; /-> ⊢ ∑ b ∈ range fnb, ∑ i ∈ range (foff (b + 1) - foff b), f (foff b + i) = … -/ rfl
  have q (A) (x : ℕ → ℝ) := abs_le.1 (quad_blocks A x o0 fnb om fun i hi => single_le_sum (fun i _ => sq_nonneg (x i)) (mem_range.2 hi))
  have q1 := (q fY a).2; have q2 := (q fW b).2; rw [o1] at q1 q2
  --> q1 : (quad (o_M * o_M) fY a - ∑ b ∈ range fnb, quad (foff (b + 1) - foff b) (fun i j => fY (foff b + i) (foff b + j)) fun i => a (foff b + i)) ≤ (∑ b ∈ range fnb, ∑ i ∈ range (foff (b + 1) - foff b), ∑ j ∈ range (foff b), |fY (foff b + i) j + fY j (foff b + i)|) * ∑ x ∈ range (o_M * o_M), a x ^ 2
  --> q2 : (quad (o_M * o_M) fW b - ∑ b_1 ∈ range fnb, quad (foff (b_1 + 1) - foff b_1) (fun i j => fW (foff b_1 + i) (foff b_1 + j)) fun i => b (foff b_1 + i)) ≤ (∑ b ∈ range fnb, ∑ i ∈ range (foff (b + 1) - foff b), ∑ j ∈ range (foff b), |fW (foff b + i) j + fW j (foff b + i)|) * ∑ x ∈ range (o_M * o_M), b x ^ 2
  have r1 := mul_le_mul_of_nonneg_right eY (sum_nonneg (s := range (o_M * o_M)) fun i _ => sq_nonneg (a i))
  --> r1 : (∑ b ∈ range fnb, ∑ i ∈ range (foff (b + 1) - foff b), ∑ j ∈ range (foff b), |fY (foff b + i) j + fY j (foff b + i)|) * ∑ i ∈ range (o_M * o_M), a i ^ 2 ≤ epsB * ∑ i ∈ range (o_M * o_M), a i ^ 2
  have r2 := mul_le_mul_of_nonneg_right eW (sum_nonneg (s := range (o_M * o_M)) fun i _ => sq_nonneg (b i))
  --> r2 : (∑ b ∈ range fnb, ∑ i ∈ range (foff (b + 1) - foff b), ∑ j ∈ range (foff b), |fW (foff b + i) j + fW j (foff b + i)|) * ∑ i ∈ range (o_M * o_M), b i ^ 2 ≤ epsB * ∑ i ∈ range (o_M * o_M), b i ^ 2
  have t := sle fun k hk => (hx k hk).trans_eq (show _ = 2 * ∑ i ∈ range (fsz k), b (foff k + i) * a (foff k + i) -
    (quad (fsz k) (fun i j => fW (foff k + i) (foff k + j)) (fun i => b (foff k + i)) + 4 * epsB * ∑ i ∈ range (fsz k), b (foff k + i) ^ 2) by
      rw [qvec (eb k hk)]; /-> ⊢ … = … - (quad (fsz k) … (x k) + …) -/ simp +contextual only [eb k hk _ ∘ mem_range.1])
  --> t : ∑ i ∈ range fnb, ((quad (fsz i) (fun i_1 j => fY (foff i + i_1) (foff i + j)) fun i_1 => a (foff i + i_1)) + epsB * ∑ i_1 ∈ range (fsz i), a (foff i + i_1) ^ 2) ≤ ∑ i ∈ range fnb, (2 * ∑ i_1 ∈ range (fsz i), b (foff i + i_1) * a (foff i + i_1) - ((quad (fsz i) (fun i_1 j => fW (foff i + i_1) (foff i + j)) fun i_1 => b (foff i + i_1)) + 4 * epsB * ∑ i_1 ∈ range (fsz i), b (foff i + i_1) ^ 2))
  simp only [sum_add_distrib, sum_sub_distrib, ← mul_sum] at t
  --> t : (∑ x ∈ range fnb, quad (fsz x) (fun i j => fY (foff x + i) (foff x + j)) fun i => a (foff x + i)) + epsB * ∑ i ∈ range fnb, … ≤ 2 * ∑ i ∈ range fnb, … - ((∑ x ∈ range fnb, quad (fsz x) (fun i j => fW (foff x + i) (foff x + j)) fun i => b (foff x + i)) + 4 * epsB * ∑ i ∈ range fnb, …)
  rw [← s fun i => a i ^ 2, ← s fun i => b i ^ 2, ← s fun i => b i * a i] at t
  --> t : … + epsB * ∑ i ∈ range (o_M * o_M), a i ^ 2 ≤ 2 * ∑ i ∈ range (o_M * o_M), b i * a i - (… + 4 * epsB * ∑ i ∈ range (o_M * o_M), b i ^ 2)
  exact ⟨b, by simp only [fsz] at t; /-> t : (∑ x ∈ range fnb, quad (foff (x + 1) - foff x) … fun i => a (foff x + i)) + … ≤ … - ((∑ x ∈ range fnb, quad (foff (x + 1) - foff x) … fun i => b (foff x + i)) + …) -/ linarith only [t, q1, q2, r1, r2]⟩
theorem two_ok (P : Pool.Facts) (O : Orbo.Facts) (F : Two.Facts) :
    TT.OK (Y0 zPE (ZP nrow CB (zZ 1)) (ZP nrow CB (zZ 2))) (gl 16) fun a => pl (13 + a) (ax (nucP a)) := by
  have ⟨_, _, _, _, ⟨ε, _⟩, f1, f2, _⟩ := F
  --> left✝³ : ∀ m < znm, psd (zsz m) fun i j => zM m i j
  --> left✝² : ∀ s < 3, ∀ i < nrow, zmat s (zblk i) < znm ∧ zpl s i < zsz (zmat s (zblk i))
  --> left✝¹ : ∀ p < o_M, ∀ q < o_M, ∀ t < crn p q, crr p q t < nrow
  --> left✝ : ∀ l < lnb * lni, ∀ p < o_M, ∀ q < o_M, zL l p q = -zL l q p;  ε : 0 < epsB
  --> right✝¹ : foff 0 = 0 ∧ foff fnb = o_M * o_M ∧ ∀ b < fnb, foff b ≤ foff (b + 1)
  --> f1 : ∀ i < o_M * o_M, 1 ≤ frn i ∧ ∀ t < frn i, frp i t < o_M ∧ frq i t < o_M
  --> f2 : ∀ i < o_M * o_M, ∀ j < o_M * o_M, ∑ t ∈ range (frn i), frc i t * fB j (frp i t) (frq i t) = if i = j then ↑(frn i) else 0
  refine ⟨o_on O, o_bi O, ε, fun c => ?_, ?_, recip P (j := 6) (by simp), fun _ => gp_w .., fun a ha x => ?_⟩
  rotate_left
  --> ⊢ Weight fun y => gl 16 ‖y 0 - y 1‖
  · have : Weight fun y : C2 => gp (lnn 16) (lcf 16) (lex 16) 0 (y 0 - y 1) := by fun_prop
    simpa only [gp, sub_zero] using this
  --> a : ℕ;  ha : a < 3;  x : Space  ⊢ 0 < (TT.G a).ω x ∧ 1 ≤ (TT.G a).ω x * pl (13 + a) (ax (nucP a)) x
  · have := recip P (j := 3 + a) (by omega) _ (norm_nonneg (x - ax (nucP a))); simp only [← add_assoc] at this; /-> this : 0 < gl (20 + 3 + a) ‖x - ax (nucP a)‖ ∧ 1 ≤ gl (20 + 3 + a) ‖x - ax (nucP a)‖ * gl (10 + 3 + a) ‖x - ax (nucP a)‖ -/ exact this
  --> c : ℕ → ℕ → ℝ
  --> ⊢ ∃ g, (S4 TT.M fun p q r s => (2 * Y0 zPE (ZP nrow CB (zZ 1)) (ZP nrow CB (zZ 2)) p q r s - ∑ a ∈ range 3, TT.z a p * TT.z a q * TT.Dm a r s) * (c p q * c r s)) ≤ ((2 * S2 TT.M fun p q => g p q * c p q) - S4 TT.M fun p q r s => TT.Wm p q r s * (g p q * g r s)) - 3 * TT.ε * S2 TT.M fun p q => g p q ^ 2
  have sb {i} (hi : i < o_M * o_M) (f : ℕ → ℕ → ℝ) : S2 o_M (fun p q => fB i p q * f p q) = ∑ t ∈ range (frn i), frc i t * f (frp i t) (frq i t) := by
    simp only [fB, sum_mul, S2_sum]; /-> ⊢ (∑ i_1 ∈ range (frn i), S2 o_M fun p q => (if frp i i_1 = p ∧ frq i i_1 = q then frc i i_1 else 0) * f p q) = … -/ exact scongr fun t ht => by simp [S2, ite_and, (f1 i hi).2 t ht]
  have o : ∀ i < o_M * o_M, ∀ j < o_M * o_M, S2 o_M (fun p q => fB i p q * fB j p q) = if i = j then (frn i : ℝ) else 0 := fun i hi j hj => (sb hi _).trans (f2 i hi j hj)
  have n i (hi : i < o_M * o_M) : (1 : ℝ) ≤ frn i := by exact_mod_cast (f1 i hi).1
  obtain ⟨a, ha⟩ := basis_pairs n o c
  --> a : ℕ → ℝ;  ha : ∀ p < o_M, ∀ q < o_M, c p q = ∑ i ∈ range (o_M * o_M), a i * fB i p q
  obtain ⟨b, hb⟩ := rows_ok F a
  --> b : ℕ → ℝ
  --> hb : quad (o_M * o_M) fY a ≤ 2 * ∑ i ∈ range (o_M * o_M), b i * a i - quad (o_M * o_M) fW b - 3 * epsB * ∑ i ∈ range (o_M * o_M), b i ^ 2
  refine ⟨fun p q => ∑ i ∈ range (o_M * o_M), b i / frn i * fB i p q, ?_⟩
  --> ⊢ … ≤ ((2 * S2 TT.M fun p q => (fun p q => ∑ i ∈ range (o_M * o_M), b i / ↑(frn i) * fB i p q) p q * c p q) - S4 TT.M fun p q r s => TT.Wm p q r s * ((fun p q => ∑ i ∈ range (o_M * o_M), b i / ↑(frn i) * fB i p q) p q * (fun p q => ∑ i ∈ range (o_M * o_M), b i / ↑(frn i) * fB i p q) r s)) - 3 * TT.ε * S2 TT.M fun p q => (fun p q => ∑ i ∈ range (o_M * o_M), b i / ↑(frn i) * fB i p q) p q ^ 2
  refine le_of_eq_of_le ?_ (hb.trans (sub_le_sub (le_of_eq (congrArg₂ (2 * · - ·) ?_ ?_)) (mul_le_mul_of_nonneg_left ?_ (by positivity))))
  --> ⊢ … = quad (o_M * o_M) fY a
  · refine Eq.trans (S4c fun p hp q hq r hr s hs => ?_) ((S4_conj o_M _ fB zY a).trans (qcongr (fun i hi j hj => by simp only [sb hi, sb hj]; rfl) a))
    --> p : ℕ;  hp : p < TT.M;  q : ℕ;  hq : q < TT.M;  r : ℕ;  hr : r < TT.M;  s : ℕ;  hs : s < TT.M
    --> ⊢ … = zY p q r s * ((∑ i ∈ range (o_M * o_M), a i * fB i p q) * ∑ i ∈ range (o_M * o_M), a i * fB i r s)
    simp only [ha p hp q hq, ha r hr s hs, Dm_eq O, Y0, zP_eq F _ hp hr hs hq, zP_eq F _ hp hs hr hq, zP_eq F _ hq hr hs hp, zP_eq F _ hp hq hr hs]; /-> ⊢ (2 * (zPE p r s q - zP 1 p r s q - (zP 1 p s r q + zP 1 q r s p) + zP 2 p q r s) - ∑ x ∈ range 3, gmz x p * gmz x q * gmD x r s) * … = zY p q r s * ((∑ i ∈ range (o_M * o_M), a i * fB i p q) * ∑ i ∈ range (o_M * o_M), a i * fB i r s) -/ rfl
  --> ⊢ ∑ i ∈ range (o_M * o_M), b i * a i = …
  · rw [S2c fun p hp q hq => by rw [ha p hp q hq], S2_conj o]; /-> ⊢ ∑ i ∈ range (o_M * o_M), b i * a i = ∑ i ∈ range (o_M * o_M), b i / ↑(frn i) * a i * ↑(frn i) -/ exact scongr fun i hi => by have := n i hi; /-> i : ℕ;  hi : i < o_M * o_M;  this : 1 ≤ ↑(frn i)  ⊢ b i * a i = b i / ↑(frn i) * a i * ↑(frn i) -/ field_simp
  --> ⊢ quad (o_M * o_M) fW b = …
  · rw [S4c fun p hp q hq r hr s hs => by rw [TB.Wm, o_eri_eq O hp hr hq hs], S4_conj]
    --> ⊢ quad (o_M * o_M) fW b = quad (o_M * o_M) (fun i j => S2 TT.M fun p q => fB i p q * S2 TT.M fun r s => fB j r s * o_eri p r q s) fun i => b i / ↑(frn i)
    exact scongr fun i hi => scongr fun j hj => by simp only [sb hi, sb hj, fW]; /-> i : ℕ;  hi : i < o_M * o_M;  j : ℕ;  hj : j < o_M * o_M  ⊢ b i * ((∑ t ∈ range (frn i), frc i t * ∑ u ∈ range (frn j), frc j u * o_eri (frp i t) (frp j u) (frq i t) (frq j u)) / (↑(frn i) * ↑(frn j))) * b j = (b i / ↑(frn i) * ∑ t ∈ range (frn i), frc i t * ∑ u ∈ range (frn j), frc j u * o_eri (frp i t) (frp j u) (frq i t) (frq j u)) * (b j / ↑(frn j)) -/ ring
  --> ⊢ (S2 TT.M …) ≤ ∑ i ∈ range (o_M * o_M), b i ^ 2
  · simp only [sq, S2_conj o]; refine sle fun i hi => ?_
    --> i : ℕ;  hi : i < o_M * o_M  ⊢ b i / ↑(frn i) * (b i / ↑(frn i)) * ↑(frn i) ≤ b i * b i
    have := n i hi; rw [mul_assoc, div_mul_cancel₀ _ (by positivity), div_mul_eq_mul_div]; /-> this : 1 ≤ ↑(frn i)  ⊢ b i * b i / ↑(frn i) ≤ b i * b i -/ exact div_le_self (mul_self_nonneg _) this
theorem zX_eq (F : Two.Facts) {p r} (hp : p < o_M) (hr : r < o_M) : X0 o_M zPE (ZP nrow CB (zZ 1)) (ZP nrow CB (zZ 2)) p r = zX p r :=
  scongr fun q hq => by simp (disch := assumption) only [zP_eq F]
theorem zE0_eq (F : Two.Facts) : E0 o_M (ZP nrow CB (zZ 2)) = zE0 := S2c fun p hp q hq => by simp (disch := assumption) only [zP_eq F]
end W
end
end

-- Module Ons
section
set_option maxHeartbeats 300000
noncomputable section
namespace W
open QM Finset Real Numerics QM.HermiteGaussian

def Ty.N (a : ℝ) (s t : Ty) := auxN a s.a s.c s.i t.a t.c t.i
def Ty.h (a : ℝ) (t : Ty) (x : ℝ) := ∑ s ∈ range (t.i + 1),
  qm_product t.a t.c t.i 0 t.c 0 s / √(π / (2 * a * t.a / (2 * a - t.a) + 2 * a)) * D s (2 * a * t.a / (2 * a - t.a)) (t.c - x)
variable {a : ℝ} {s t : Ty}
theorem Ty.hp (h : t.a < 2 * a) : 0 < 2 * a * t.a / (2 * a - t.a) := div_pos (mul_pos (t.pos.trans h) t.pos) (sub_pos.2 h)
theorem Ty.ht (h : t.a < 2 * a) : Trial (t.h a) := .sum _ fun s _ => (Ty.dt ⟨_, t.c, s, Ty.hp h⟩).const_mul _
theorem Ty.hs (h : t.a < 2 * a) : ContDiff ℝ (⊤ : ℕ∞) (t.h a) := .sum fun s _ => contDiff_const.mul (Ty.ds ⟨_, t.c, s, Ty.hp h⟩)
theorem Ty.hc (h : t.a < 2 * a) (x) : ∫ y, t.h a y * exp (-(2 * a) * (y - x) ^ 2) = t.l x := by
  have p := Ty.hp h; have q := t.pos.trans h; have r := sub_pos.2 h
  --> p : 0 < 2 * a * t.a / (2 * a - t.a);  q : 0 < 2 * a;  r : 0 < 2 * a - t.a
  have e : 2 * a * t.a / (2 * a - t.a) * (2 * a) / (2 * a * t.a / (2 * a - t.a) + 2 * a) = t.a := by
    rw [div_eq_iff (add_pos p q).ne']; field_simp; /-> ⊢ 2 * a ^ 2 * t.a = a * t.a * (t.a + (2 * a - t.a)) -/ ring
  simp only [Ty.h, conv_sum p q.le, Ty.l_eq, e]
  --> ⊢ ∑ x_1 ∈ range (t.i + 1), qm_product t.a t.c t.i 0 t.c 0 x_1 / √(π / (2 * a * t.a / (2 * a - t.a) + 2 * a)) * (√(π / (2 * a * t.a / (2 * a - t.a) + 2 * a)) * D x_1 t.a (t.c - x)) = ∑ s ∈ range (t.i + 1), qm_product t.a t.c t.i 0 t.c 0 s * D s t.a (t.c - x)
  simp only [← mul_assoc (_ / √_), div_mul_cancel₀ _ (sqrt_pos.2 (div_pos pi_pos (add_pos p q))).ne']
theorem Ty.hh (p : s.a < 2 * a) (q : t.a < 2 * a) : ∫ y, s.h a y * t.h a y = s.N a t := by
  simp only [Ty.h, Ty.N, auxN, ← int_DD (Ty.hp p) (Ty.hp q).le]
  exact integral_sum_mul_sum _ _ _ _ fun i _ j _ => ((Ty.dt ⟨_, s.c, i, Ty.hp p⟩).mul_tempered (Ty.dt ⟨_, t.c, j, Ty.hp q⟩).tempered).integrable
theorem feature (ha : 0 < a) : ∃ (k : Space → Fn) (h : Ty → Ty → Ty → Fn),
    (∀ x y, ov (k x) (k y) = √(π / (4 * a)) ^ 3 * ga a y x) ∧
    (∀ x y z, x.a < 2 * a ∧ y.a < 2 * a ∧ z.a < 2 * a → (∀ v, ov (h x y z) (k v) = ev (pr x y z) v) ∧
      ∀ x' y' z', x'.a < 2 * a ∧ y'.a < 2 * a ∧ z'.a < 2 * a → ov (h x y z) (h x' y' z') = x.N a x' * y.N a y' * z.N a z') := by
  have p : 0 < 2 * a := by positivity
  refine ⟨fun v => pr ⟨_, v 0, 0, p⟩ ⟨_, v 1, 0, p⟩ ⟨_, v 2, 0, p⟩, fun x y z => if h : x.a < 2 * a ∧ y.a < 2 * a ∧ z.a < 2 * a then
    mkF (sep (x.h a) (y.h a) (z.h a)) (trial_sep (Ty.ht h.1) (Ty.ht h.2.1) (Ty.ht h.2.2))
      (by have := Ty.hs h.1; have := Ty.hs h.2.1; have := Ty.hs h.2.2; unfold sep; fun_prop) else 0, fun x y => ?_,
    fun x y z h => ⟨fun v => ?_, fun x' y' z' h' => ?_⟩⟩
  --> x y : Space
  --> ⊢ (ov ((fun v => pr { a := 2 * a, c := v.ofLp 0, i := 0, pos := p } { a := 2 * a, c := v.ofLp 1, i := 0, pos := p } { a := 2 * a, c := v.ofLp 2, i := 0, pos := p }) x)) ((fun v => pr { a := 2 * a, c := v.ofLp 0, i := 0, pos := p } { a := 2 * a, c := v.ofLp 1, i := 0, pos := p } { a := 2 * a, c := v.ofLp 2, i := 0, pos := p }) y) = √(π / (4 * a)) ^ 3 * ga a y x
  · have (u v : ℝ) : ∫ t, Ty.l ⟨_, u, 0, p⟩ t * Ty.l ⟨_, v, 0, p⟩ t = √(π / (4 * a)) * exp (-a * (u - v) ^ 2) := by
      have := conv_D p p.le 0 u v
      --> this : ∫ (y : ℝ), D 0 (2 * a) (u - y) * rexp (-(2 * a) * (y - v) ^ 2) = √(π / (2 * a + 2 * a)) * D 0 (2 * a * (2 * a) / (2 * a + 2 * a)) (u - v)
      rw [show 2 * a * (2 * a) / (2 * a + 2 * a) = a by field_simp; ring, show 2 * a + 2 * a = 4 * a by ring] at this
      --> this : ∫ (y : ℝ), D 0 (2 * a) (u - y) * rexp (-(2 * a) * (y - v) ^ 2) = √(π / (4 * a)) * D 0 a (u - v)
      simpa only [D_zero, Ty.l, Gaussian.line, pow_zero, one_mul, sub_sq_comm u] using this
    --> this : ∀ (u v : ℝ), ∫ (t : ℝ), { a := 2 * a, c := u, i := 0, pos := p }.l t * { a := 2 * a, c := v, i := 0, pos := p }.l t = √(π / (4 * a)) * rexp (-a * (u - v) ^ 2)
    simp only [ov_eq, pr, ev_mk, int_sep2, this, ga, exp3, abs_of_pos ha]; /-> ⊢ √(π / (4 * a)) * rexp (-a * (x.ofLp 0 - y.ofLp 0) ^ 2) * (√(π / (4 * a)) * rexp (-a * (x.ofLp 1 - y.ofLp 1) ^ 2)) * (√(π / (4 * a)) * rexp (-a * (x.ofLp 2 - y.ofLp 2) ^ 2)) = √(π / (4 * a)) ^ 3 * (rexp (-a * (x.ofLp 0 - y.ofLp 0) ^ 2) * rexp (-a * (x.ofLp 1 - y.ofLp 1) ^ 2) * rexp (-a * (x.ofLp 2 - y.ofLp 2) ^ 2)) -/ ring
  --> x y z : Ty;  h : x.a < 2 * a ∧ y.a < 2 * a ∧ z.a < 2 * a;  v : Space
  --> ⊢ (ov ((fun x y z => if h : … then mkF (sep (Ty.h a x) (Ty.h a y) (Ty.h a z)) ⋯ ⋯ else 0) x y z)) ((fun v => pr { a := 2 * a, c := v.ofLp 0, i := 0, pos := p } { a := 2 * a, c := v.ofLp 1, i := 0, pos := p } { a := 2 * a, c := v.ofLp 2, i := 0, pos := p }) v) = ev (pr x y z) v
  · simp only [dif_pos h, ov_eq, pr, ev_mk, int_sep2]
    --> ⊢ ((∫ (x_1 : ℝ), Ty.h a x x_1 * ….l x_1) * ∫ (x : ℝ), Ty.h a y x * ….l x) * ∫ (x : ℝ), Ty.h a z x * ….l x = sep x.l y.l z.l v
    rw [sep, ← Ty.hc h.1, ← Ty.hc h.2.1, ← Ty.hc h.2.2]; /-> ⊢ … = ((∫ (y : ℝ), Ty.h a x y * rexp (-(2 * a) * (y - v.ofLp 0) ^ 2)) * ∫ (y_1 : ℝ), Ty.h a y y_1 * rexp (-(2 * a) * (y_1 - v.ofLp 1) ^ 2)) * ∫ (y : ℝ), Ty.h a z y * rexp (-(2 * a) * (y - v.ofLp 2) ^ 2) -/ simp only [Ty.l, Gaussian.line, pow_zero, one_mul]
  --> x y z : Ty;  h : x.a < 2 * a ∧ y.a < 2 * a ∧ z.a < 2 * a;  x' y' z' : Ty
  --> h' : x'.a < 2 * a ∧ y'.a < 2 * a ∧ z'.a < 2 * a
  --> ⊢ (ov ((fun x y z => if h : … then mkF (sep (Ty.h a x) (Ty.h a y) (Ty.h a z)) ⋯ ⋯ else 0) x y z)) ((fun x y z => if h : x.a < 2 * a ∧ y.a < 2 * a ∧ z.a < 2 * a then mkF (sep (Ty.h a x) (Ty.h a y) (Ty.h a z)) ⋯ ⋯ else 0) x' y' z') = …
  · simp only [dif_pos h, dif_pos h', ov_eq, ev_mk, int_sep2, Ty.hh h.1 h'.1, Ty.hh h.2.1 h'.2.1, Ty.hh h.2.2 h'.2.2]

theorem rkhs {nK n : ℕ} {A a : ℕ → ℝ} {κ : ℕ → ℕ} {x y z : ℕ → Ty} (hA : ∀ k < nK, 0 < A k ∧ 0 < a k)
    (h : ∀ m < n, κ m < nK ∧ (x m).a < 2 * a (κ m) ∧ (y m).a < 2 * a (κ m) ∧ (z m).a < 2 * a (κ m))
    {ι} [Fintype ι] (q : ι → ℕ → ℝ) (r : ι → Space) (t : ℕ → ℝ) :
    0 ≤ ∑ i, ∑ j, gs nK (fun k => q i k * q j k * A k) a ‖r i - r j‖ + 2 * ∑ i, ev (lc n t fun m => q i (κ m) • pr (x m) (y m) (z m)) (r i) +
      quad n (fun m l => if κ m = κ l then √(π / (4 * a (κ m))) ^ 3 / A (κ m) *
        ((x m).N (a (κ m)) (x l) * (y m).N (a (κ m)) (y l) * (z m).N (a (κ m)) (z l)) else 0) t := by
  have key k (hk : k < nK) : 0 ≤ ∑ i, ∑ j, q i k * q j k * (A k * ga (a k) (r j) (r i)) +
      2 * ∑ i, q i k * ∑ m ∈ range n, (if κ m = k then t m * ev (pr (x m) (y m) (z m)) (r i) else 0) +
      quad n (fun m l => if κ m = k then (if κ m = κ l then √(π / (4 * a (κ m))) ^ 3 / A (κ m) *
        ((x m).N (a (κ m)) (x l) * (y m).N (a (κ m)) (y l) * (z m).N (a (κ m)) (z l)) else 0) else 0) t := by
    obtain ⟨p, p'⟩ := hA k hk
    --> p : 0 < A k;  p' : 0 < a k
    obtain ⟨K, H, e, f⟩ := feature p'
    --> K : Space → Fn;  H : Ty → Ty → Ty → Fn
    --> e : ∀ (x y : Space), (ov (K x)) (K y) = √(π / (4 * a k)) ^ 3 * ga (a k) y x
    --> f : ∀ (x y z : Ty), x.a < 2 * a k ∧ y.a < 2 * a k ∧ z.a < 2 * a k → (∀ (v : Space), (ov (H x y z)) (K v) = ev (pr x y z) v) ∧ ∀ (x' y' z' : Ty), x'.a < 2 * a k ∧ y'.a < 2 * a k ∧ z'.a < 2 * a k → (ov (H x y z)) (H x' y' z') = Ty.N (a k) x x' * Ty.N (a k) y y' * Ty.N (a k) z z'
    have c0 : 0 < √(π / (4 * a k)) ^ 3 / A k := by positivity
    let u := ∑ i, q i k • K (r i)
    let v := lc n t fun m => if κ m = k then H (x m) (y m) (z m) else 0
    refine (div_nonneg (ov_nonneg (u + (√(π / (4 * a k)) ^ 3 / A k) • v)) c0.le).trans_eq ?_
    --> ⊢ (ov (u + (√(π / (4 * a k)) ^ 3 / A k) • v)) (u + (√(π / (4 * a k)) ^ 3 / A k) • v) / (√(π / (4 * a k)) ^ 3 / A k) = …
    trans ov u u / (√(π / (4 * a k)) ^ 3 / A k) + 2 * ov v u + √(π / (4 * a k)) ^ 3 / A k * ov v v
    --> ⊢ … = (ov u) u / (√(π / (4 * a k)) ^ 3 / A k) + 2 * (ov v) u + √(π / (4 * a k)) ^ 3 / A k * (ov v) v
    · simp only [map_add, map_smul, LinearMap.add_apply, LinearMap.smul_apply, smul_eq_mul, ov_comm u v]; field_simp; /-> ⊢ A k * ((ov u) u * A k + √(π / (4 * a k)) ^ 3 * (ov v) u) + √(π / (4 * a k)) ^ 3 * (A k * (ov v) u + √(π / (4 * a k)) ^ 3 * (ov v) v) = A k * ((ov u) u * A k + √(π / (4 * a k)) ^ 3 * (ov v) u * 2) + √(π / (4 * a k)) ^ 6 * (ov v) v -/ ring
    --> ⊢ (ov u) u / (√(π / (4 * a k)) ^ 3 / A k) + 2 * (ov v) u + √(π / (4 * a k)) ^ 3 / A k * (ov v) v = …
    congr 1; congr 1
    --> ⊢ (ov u) u / (√(π / (4 * a k)) ^ 3 / A k) = ∑ i, ∑ j, q i k * q j k * (A k * ga (a k) (r j) (r i))
    · simp only [u, map_sum, map_smul, LinearMap.sum_apply, LinearMap.smul_apply, smul_eq_mul, e, mul_sum, sum_div]
      --> ⊢ ∑ x, ∑ i, q x k * (q i k * (√(π / (4 * a k)) ^ 3 * ga (a k) (r x) (r i))) / (√(π / (4 * a k)) ^ 3 / A k) = …
      rw [sum_comm]; /-> ⊢ ∑ y, ∑ x, q x k * (q y k * (√(π / (4 * a k)) ^ 3 * ga (a k) (r x) (r y))) / (√(π / (4 * a k)) ^ 3 / A k) = … -/ exact sum_congr rfl fun _ _ => sum_congr rfl fun _ _ => by field_simp
    --> ⊢ 2 * (ov v) u = 2 * ∑ i, q i k * ∑ m ∈ range n, if κ m = k then t m * ev (pr (x m) (y m) (z m)) (r i) else 0
    · congr 1; simp only [u, map_sum, map_smul, v, lc_left]
      --> ⊢ ∑ x_1, q x_1 k • ∑ i ∈ range n, t i * (ov (if κ i = k then H (x i) (y i) (z i) else 0)) (K (r x_1)) = …
      refine sum_congr rfl fun i _ => congrArg _ (scongr fun m hm => ?_)
      --> i : ι;  x✝ : i ∈ univ;  m : ℕ;  hm : m < n
      --> ⊢ t m * (ov (if κ m = k then H (x m) (y m) (z m) else 0)) (K (r i)) = …
      split_ifs with w
      --> w : κ m = k  ⊢ t m * (ov (H (x m) (y m) (z m))) (K (r i)) = t m * ev (pr (x m) (y m) (z m)) (r i)
      · rw [(f _ _ _ (w ▸ (h m hm).2)).1]
      --> w : ¬κ m = k  ⊢ t m * (ov 0) (K (r i)) = 0
      · simp
    --> ⊢ √(π / (4 * a k)) ^ 3 / A k * (ov v) v = quad n (fun m l => if κ m = k then if κ m = κ l then √(π / (4 * a (κ m))) ^ 3 / A (κ m) * (Ty.N (a (κ m)) (x m) (x l) * Ty.N (a (κ m)) (y m) (y l) * Ty.N (a (κ m)) (z m) (z l)) else 0 else 0) t
    · rw [lc_quad, ← quad_mul]; refine qcongr (fun m hm l hl => ?_) t
      --> m : ℕ;  hm : m < n;  l : ℕ;  hl : l < n
      --> ⊢ √(π / (4 * a k)) ^ 3 / A k * (ov (if κ m = k then H (x m) (y m) (z m) else 0)) (if κ l = k then H (x l) (y l) (z l) else 0) = …
      by_cases w : κ m = k <;> by_cases w' : κ l = k
      --> w : κ m = k;  w' : κ l = k
      · simp [w, w', (f _ _ _ (w ▸ (h m hm).2)).2 _ _ _ (w' ▸ (h l hl).2)]
      --> w : κ m = k;  w' : ¬κ l = k
      · simp [w, w', Ne.symm w']
      --> w : ¬κ m = k;  w' : κ l = k
      all_goals simp [w]
  refine (sum_nonneg fun k hk => key k (mem_range.1 hk)).trans_eq ?_
  rw [sum_add_distrib, sum_add_distrib]; congr 1; congr 1
  --> ⊢ ∑ x ∈ range nK, ∑ i, ∑ j, q i x * q j x * (A x * ga (a x) (r j) (r i)) = …
  · rw [sum_comm]; refine sum_congr rfl fun i _ => ?_
    --> i : ι;  x✝ : i ∈ univ  ⊢ ∑ x ∈ range nK, … = …
    rw [sum_comm]; /-> ⊢ ∑ y, ∑ x ∈ range nK, q i x * q y x * (A x * ga (a x) (r y) (r i)) = … -/ simp only [gs, mul_assoc, ga]
  --> ⊢ (∑ x_1 ∈ range nK, 2 * ∑ i, q i x_1 * ∑ m ∈ range n, if κ m = x_1 then t m * ev (pr (x m) (y m) (z m)) (r i) else 0) = …
  · rw [← mul_sum, sum_comm]; congr 1; refine sum_congr rfl fun i _ => ?_
    --> i : ι;  x✝ : i ∈ univ  ⊢ (∑ x_1 ∈ range nK, …) = …
    simp only [mul_sum]; rw [sum_comm, ev_lc]; /-> ⊢ (∑ y_1 ∈ range n, ∑ x_1 ∈ range nK, q i x_1 * if κ y_1 = x_1 then t y_1 * ev (pr (x y_1) (y y_1) (z y_1)) (r i) else 0) = ∑ i_1 ∈ range n, t i_1 * ev (q i (κ i_1) • pr (x i_1) (y i_1) (z i_1)) (r i) -/ exact scongr fun m hm => by simp [(h m hm).1, mul_left_comm]
  --> ⊢ ∑ x_1 ∈ range nK, quad n (fun m l => if κ m = x_1 then … else 0) t = quad n (fun m l => if κ m = κ l then √(π / (4 * a (κ m))) ^ 3 / A (κ m) * (Ty.N (a (κ m)) (x m) (x l) * Ty.N (a (κ m)) (y m) (y l) * Ty.N (a (κ m)) (z m) (z l)) else 0) t
  · rw [← quad_sum]; /-> ⊢ quad n (fun i j => ∑ a_1 ∈ range nK, if κ i = a_1 then if κ i = κ j then √(π / (4 * a (κ i))) ^ 3 / A (κ i) * (Ty.N (a (κ i)) (x i) (x j) * Ty.N (a (κ i)) (y i) (y j) * Ty.N (a (κ i)) (z i) (z j)) else 0 else 0) t = … -/ exact qcongr (fun m hm l _ => by rw [sum_ite_eq, if_pos (mem_range.2 (h m hm).1)]) t

theorem onsager {n nL : ℕ} {K K1 : ℝ → ℝ} {K2 : ℝ} {R : Space} {f f' : ℕ → Fn} {Nm τ : ℕ → ℕ → ℝ}
    (h : ∀ (x : Config 18) t, 0 ≤ ∑ i, ∑ j, K ‖x i - x j‖ - 2 * ∑ i, K1 ‖x i - R‖ + K2 + 2 * (ev (lc n t f') R - ∑ i, ev (lc n t f) (x i)) + quad n Nm t)
    (hτ : psd nL fun l k => (if l = k then 1 else 0) - ∑ m ∈ range n, τ l m * ∑ j ∈ range n, Nm m j * τ k j)
    (σ : ℕ → ℝ) : ∃ c : ℕ → ℝ, ∀ x : Config 18,
    -9 * K 0 - K2 / 2 - quad n Nm σ / 2 - ev (lc n σ f') R + ∑ i, (ev (lc n σ f) (x i) + K1 ‖x i - R‖) +
      1 / 2 * ∑ l ∈ range nL, (∑ i, ev (lc n (τ l) f) (x i) - c l) ^ 2 ≤ ∑ i, ∑ j ∈ Iio i, K ‖x i - x j‖ := by
  let s (m) := ∑ j ∈ range n, (Nm m j + Nm j m) * σ j
  let c (l) := ev (lc n (τ l) f') R + (∑ m ∈ range n, τ l m * s m) / 2
  refine ⟨c, fun x => ?_⟩
  --> x : Config 18
  obtain ⟨Z, hZ⟩ : ∃ Z : ℕ → ℝ, ∀ l, ∑ i, ev (lc n (τ l) f) (x i) - c l = Z l := ⟨_, fun _ => rfl⟩
  let t (m) := ∑ l ∈ range nL, Z l * τ l m
  have a := h x fun m => σ m + t m
  --> a : 0 ≤ ∑ i, ∑ j, K ‖x i - x j‖ - 2 * ∑ i, K1 ‖x i - R‖ + K2 + 2 * (ev (lc n (fun m => σ m + t m) f') R - ∑ i, ev (lc n (fun m => σ m + t m) f) (x i)) + quad n Nm fun m => σ m + t m
  have b : quad n Nm t ≤ ∑ l ∈ range nL, Z l ^ 2 := by
    have := quad_le hτ Z
    --> this : quad nL (fun i j => ∑ m ∈ range n, τ i m * ∑ j_1 ∈ range n, Nm m j_1 * τ j j_1) Z ≤ quad nL (fun i j => if i = j then 1 else 0) Z
    rw [quad_conj]; convert this using 1
    --> ⊢ ∑ a ∈ range nL, ∑ b ∈ range nL, (Z a * ∑ i ∈ range n, ∑ j ∈ range n, τ a i * Nm i j * τ b j) * Z b = quad nL (fun i j => ∑ m ∈ range n, τ i m * ∑ j_1 ∈ range n, Nm m j_1 * τ j j_1) Z
    · simp only [quad, mul_sum, mul_assoc]
    --> ⊢ ∑ l ∈ range nL, Z l ^ 2 = quad nL (fun i j => if i = j then 1 else 0) Z
    · exact scongr fun l hl => by simp [hl, sq]
  have d : quad n Nm (fun m => σ m + t m) = quad n Nm σ + quad n Nm t + ∑ m ∈ range n, t m * s m := by
    have : ∑ m ∈ range n, t m * s m = ∑ i ∈ range n, ∑ j ∈ range n, (t i * Nm i j * σ j + σ i * Nm i j * t j) := by
      simp only [sum_add_distrib]; rw [sum_comm (f := fun i j => σ i * _ * _)]
      --> ⊢ ∑ m ∈ range n, t m * s m = ∑ x ∈ range n, ∑ x_1 ∈ range n, t x * Nm x x_1 * σ x_1 + ∑ y ∈ range n, ∑ x ∈ range n, σ x * Nm x y * t y
      simp only [s, mul_sum, ← sum_add_distrib]; /-> ⊢ ∑ x ∈ range n, ∑ i ∈ range n, t x * ((Nm x i + Nm i x) * σ i) = ∑ x ∈ range n, ∑ x_1 ∈ range n, (t x * Nm x x_1 * σ x_1 + σ x_1 * Nm x_1 x * t x) -/ exact scongr fun _ _ => scongr fun _ _ => by ring
    rw [this]; simp only [quad, ← sum_add_distrib]; /-> ⊢ ∑ x ∈ range n, ∑ x_1 ∈ range n, (σ x + t x) * Nm x x_1 * (σ x_1 + t x_1) = ∑ x ∈ range n, ∑ x_1 ∈ range n, (σ x * Nm x x_1 * σ x_1 + t x * Nm x x_1 * t x_1 + (t x * Nm x x_1 * σ x_1 + σ x * Nm x x_1 * t x_1)) -/ exact scongr fun _ _ => scongr fun _ _ => by ring
  have e : ∑ l ∈ range nL, Z l ^ 2 = ∑ i, ev (lc n t f) (x i) - ev (lc n t f') R - (∑ m ∈ range n, t m * s m) / 2 := by
    simp only [t, ← lc_lc, ev_lc nL, sum_mul]
    --> ⊢ ∑ l ∈ range nL, Z l ^ 2 = ∑ x_1, ∑ i ∈ range nL, Z i * ev (lc n (τ i) f) (x x_1) - ∑ i ∈ range nL, Z i * ev (lc n (τ i) f') R - (∑ x ∈ range n, ∑ i ∈ range nL, Z i * τ i x * s x) / 2
    rw [sum_comm, sum_comm (s := range n), sum_div, ← sum_sub_distrib, ← sum_sub_distrib]
    --> ⊢ ∑ l ∈ range nL, Z l ^ 2 = ∑ x_1 ∈ range nL, (∑ x_2, Z x_1 * ev (lc n (τ x_1) f) (x x_2) - Z x_1 * ev (lc n (τ x_1) f') R - (∑ x ∈ range n, Z x_1 * τ x_1 x * s x) / 2)
    refine scongr fun l _ => ?_
    --> l : ℕ;  x✝ : l < nL
    --> ⊢ Z l ^ 2 = ∑ x_1, Z l * ev (lc n (τ l) f) (x x_1) - Z l * ev (lc n (τ l) f') R - (∑ x ∈ range n, Z l * τ l x * s x) / 2
    simp only [mul_assoc, ← mul_sum]; rw [sq]; nth_rw 2 [← hZ]; simp only [c]; /-> ⊢ Z l * (∑ i, ev (lc n (τ l) f) (x i) - (ev (lc n (τ l) f') R + (∑ m ∈ range n, τ l m * s m) / 2)) = Z l * ∑ i, ev (lc n (τ l) f) (x i) - Z l * ev (lc n (τ l) f') R - (Z l * ∑ i ∈ range n, τ l i * s i) / 2 -/ ring
  have g : ∑ i, ∑ j, K ‖x i - x j‖ = 18 * K 0 + 2 * ∑ i, ∑ j ∈ Iio i, K ‖x i - x j‖ := by
    have (i j : Fin 18) : K ‖x i - x j‖ = (if i = j then K 0 else 0) + (if j < i then K ‖x i - x j‖ else 0) + if i < j then K ‖x j - x i‖ else 0 := by
      rcases lt_trichotomy i j with h | h | h
      --> h : i < j
      · simp [h, h.ne, h.not_gt, norm_sub_rev]
      --> h : i = j
      · simp [h]
      --> h : j < i
      · simp [h, h.ne', h.not_gt]
    rw [sum_congr rfl fun i _ => sum_congr rfl fun j _ => this i j]; simp only [sum_add_distrib]
    --> ⊢ (((∑ x, ∑ x_1, if x = x_1 then K 0 else 0) + ∑ x_1, ∑ x_2, if x_2 < x_1 then K ‖x x_1 - x x_2‖ else 0) + ∑ x_1, ∑ x_2, if x_1 < x_2 then K ‖x x_2 - x x_1‖ else 0) = …
    rw [sum_comm (f := fun i j => if i < j then _ else _)]; simp [← sum_filter, filter_gt_eq_Iio, filter_eq]; /-> ⊢ 18 * K 0 + ∑ x_1, ∑ x_2 < x_1, K ‖x x_1 - x x_2‖ + ∑ x_1, ∑ x_2 < x_1, K ‖x x_1 - x x_2‖ = 18 * K 0 + 2 * ∑ x_1, ∑ x_2 < x_1, K ‖x x_1 - x x_2‖ -/ ring
  simp only [lc_cadd, ev_add, sum_add_distrib] at a
  --> a : 0 ≤ … + 2 * (ev (lc n σ f') R + ev (lc n t f') R - (∑ x_1, ev (lc n σ f) (x x_1) + ∑ x_1, ev (lc n t f) (x x_1))) + quad n Nm fun m => σ m + t m
  simp only [hZ, sum_add_distrib, ← mul_sum]; /-> ⊢ … + (∑ x_1, ev (lc n σ f) (x x_1) + ∑ x_1, K1 ‖x x_1 - R‖) + 1 / 2 * ∑ x ∈ range nL, Z x ^ 2 ≤ ∑ i, ∑ j < i, K ‖x i - x j‖ -/ linarith
end W
end
end

-- Module Src
def Src.Facts : Prop :=
  (∀ «k» : ℕ, «k» < (Numerics.«lnn» (0 : ℕ)) → (((0 : ℝ) < (Numerics.«lcf» (0 : ℕ) «k»)) ∧ ((0 : ℝ) < (Numerics.«lex» (0 : ℕ) «k»)))) ∧
  (∀ «m» : ℕ, «m» < Numerics.«xN» → (((Numerics.«xk0» «m») < (Numerics.«lnn» (0 : ℕ))) ∧ ((Numerics.«xa» «m») < ((2 : ℝ) * (Numerics.«lex» … (the rest restates the numerics in Lean)
section
set_option maxHeartbeats 300000
set_option autoImplicit false
noncomputable section
namespace W
open QM Finset Real Numerics
def xT (k m : ℕ) : Ty := ⟨xa m, 0, xi m k, mpos _⟩
def xZ (m : ℕ) : Ty := ⟨xa m, xz m, xi m 2, mpos _⟩
def xb (m : ℕ) := pr (xT 0 m) (xT 1 m) (xZ m)
def xg (l : ℕ) := lc xN (xtau l) xb
def vQ (q : ℕ → ℝ) (x : Space) := ∑ a ∈ range 3, gp (lnn (30 + a)) (fun k => q (xk0 (xn + (xnc * a + k))) * lcf (30 + a) k) (lex (30 + a)) (ax (nucP a)) x
theorem ons_ok (F : Src.Facts) (q : ℕ → ℝ) (R : Space) : ∃ c : ℕ → ℝ, ∀ x : Config 18,
    -9 * gl 0 0 - gs (lnn 0) (fun k => q k * q k * lcf 0 k) (lex 0) 0 / 2 - xSS / 2 - vQ q R +
      ∑ i, (∑ a ∈ range 3, pl (30 + a) (ax (nucP a)) (x i) + gs (lnn 0) (fun k => q k * lcf 0 k) (lex 0) ‖x i - R‖) +
      1 / 2 * ∑ l ∈ range (lnb * lni), (∑ i, ev (xg l) (x i) - c l) ^ 2 ≤ ∑ i, ∑ j ∈ Iio i, gl 0 ‖x i - x j‖ := by
  obtain ⟨a, b, c, d, _⟩ := F
  --> a : ∀ k < lnn 0, 0 < lcf 0 k ∧ 0 < lex 0 k;  b : ∀ m < xN, xk0 m < lnn 0 ∧ xa m < 2 * lex 0 (xk0 m)
  --> c : ∀ a < 3, lnn (30 + a) = xnc ∧ ∀ k < xnc, 1e-6 ≤ |lex (30 + a) k| ∧ 0 ≤ lcf (30 + a) k
  --> d : psd (lnb * lni) fun l k => (if l = k then 1 else 0) - ∑ m ∈ range xN, xtau l m * xGt k m
  have e (q : ℕ → ℝ) (x : Space) : vQ q x = ev (lc xN xsig fun m => q (xk0 m) • xb m) x := by
    rw [ev_lc, xN, sum_range_add, szero fun m hm => by simp [xsig, hm], zero_add, vQ,
      scongr fun a ha => by rw [gp_eq, (c a ha).1], ← sum_range_div_mod]
    --> ⊢ ∑ p ∈ range (3 * xnc), q (xk0 (xn + (xnc * (p / xnc) + p % xnc))) * lcf (30 + p / xnc) (p % xnc) * ga (lex (30 + p / xnc) (p % xnc)) (ax (nucP (p / xnc))) x = ∑ x_1 ∈ range (3 * xnc), xsig (xn + x_1) * ev (q (xk0 (xn + x_1)) • xb (xn + x_1)) x
    refine scongr fun m hm => ?_
    --> m : ℕ;  hm : m < 3 * xnc
    --> ⊢ q (xk0 (xn + (xnc * (m / xnc) + m % xnc))) * lcf (30 + m / xnc) (m % xnc) * ga (lex (30 + m / xnc) (m % xnc)) (ax (nucP (m / xnc))) x = xsig (xn + m) * ev (q (xk0 (xn + m)) • xb (xn + m)) x
    have := ((c (m / xnc) (Nat.div_lt_of_lt_mul (by rwa [mul_comm]))).2 (m % xnc) (Nat.mod_lt _ (by omega))).1
    --> this : 1e-6 ≤ |lex (30 + m / xnc) (m % xnc)|
    simp only [ga, exp3, Nat.div_add_mod]; simp [xsig, xb, pr, sep, Ty.l, Gaussian.line, xT, xZ, xi, xa, xz, max_eq_left this, ax]; ring
  have e1 (x : Space) : ∑ a ∈ range 3, pl (30 + a) (ax (nucP a)) x = ev (lc xN xsig xb) x := by simpa only [vQ, one_mul, one_smul] using e (fun _ => 1) x
  simp only [e, e1]
  --> ⊢ ∃ c, ∀ (x : Config 18), … - ev (lc xN xsig fun m => q (xk0 m) • xb m) R + ∑ x_1, (ev (lc xN xsig xb) (x x_1) + gs (lnn 0) (fun k => q k * lcf 0 k) (lex 0) ‖x x_1 - R‖) + … ≤ ∑ i, ∑ j < i, gl 0 ‖x i - x j‖
  refine onsager (Nm := xG) (f := xb) (fun x t => (rkhs (x := xT 0) (y := xT 1) (z := xZ) a (fun m hm => ⟨(b m hm).1, (b m hm).2, (b m hm).2, (b m hm).2⟩)
    (fun i : Option (Fin 18) => i.elim q fun _ _ => -1) (Option.elim · R x) t).trans_eq (congrArg₂ (· + ·) ?_ rfl)) d xsig
  --> x : Config 18;  t : ℕ → ℝ  ⊢ (long)
  have n (c : ℕ → ℝ) (r) : gs (lnn 0) (fun k => -c k) (lex 0) r = -gs (lnn 0) c (lex 0) r := by simp [gs]
  simp only [Fintype.sum_option, Option.elim, sub_self, norm_zero, norm_sub_rev R, sum_add_distrib, mul_neg, neg_mul, mul_one, one_mul, neg_neg, n,
    sum_neg_distrib, lc_smul _ _ (-1), ev_smul]; unfold xb gl; ring
def sX (j : ℕ) : Ty := ⟨sxp j, 0, sxt j, add_pos (mpos _) (mpos _)⟩
def sZ (j : ℕ) : Ty := ⟨szp j, szm j / szp j, szt j, add_pos (mpos _) (mpos _)⟩
def sH (h : ℕ) := he (sX (skx h)) (sX (sky h)) (sZ (skz h))
def ss := src o_M (lnb * lni) o_φ xg zL
theorem ss_eq (F : Src.Facts) (p) : ss p = lc snH (sE p) sH := by
  obtain ⟨_, _, _, _, f1, f2, _⟩ := F
  --> left✝³ : ∀ k < lnn 0, 0 < lcf 0 k ∧ 0 < lex 0 k
  --> left✝² : ∀ m < xN, xk0 m < lnn 0 ∧ xa m < 2 * lex 0 (xk0 m)
  --> left✝¹ : ∀ a < 3, lnn (30 + a) = xnc ∧ ∀ k < xnc, 1e-6 ≤ |lex (30 + a) k| ∧ 0 ≤ lcf (30 + a) k
  --> left✝ : psd (lnb * lni) fun l k => (if l = k then 1 else 0) - ∑ m ∈ range xN, xtau l m * xGt k m
  --> f1 : ∀ h < snH, sidx (ska h) (sks h) (sxt (skx h)) (sxt (sky h)) (szt (skz h)) = h
  --> right✝ : (∀ p < o_M, sho (o_ocl p) + shn (o_ocl p) ≤ snH ∧ ∀ h < snH, if sho (o_ocl p) ≤ h ∧ h < sho (o_ocl p) + shn (o_ocl p) then sxt (skx h) % 2 + 2 * (sxt (sky h) % 2) = o_ocl p else sE p h = 0) ∧ True
  have a m (hm : m < xn) n (hn : n < o_n) : mul (xb m) (o_b n) = lc snH (fun h => if sks h = osh n ∧ ska h = xsh m then
      sEx m 0 (o_x n) (sxt (skx h)) * (sEx m 1 (o_y n) (sxt (sky h)) * sEz m (o_z n) (szt (skz h))) else 0) sH := by
    rw [xb, o_b, mul_pr]; simp only [lc, smul_sum, smul_smul, ← sum_product']
    refine sum_of_injOn (fun t => sidx (xsh m) (osh n) t.1 t.2.1 t.2.2) ?_ ?_ ?_ ?_
    --> ⊢ Set.InjOn (fun t => sidx (xsh m) (osh n) t.1 t.2.1 t.2.2) ↑(range ((xT 0 m).i + (o_T (o_x n)).i + 1) ×ˢ range ((xT 1 m).i + (o_T (o_y n)).i + 1) ×ˢ range ((xZ m).i + (o_Z (o_z n)).i + 1))
    · rintro ⟨t, u, v⟩ h ⟨t', u', v'⟩ h' e
      --> t u v : ℕ
      --> h : (t, u, v) ∈ ↑(range ((xT 0 m).i + (o_T (o_x n)).i + 1) ×ˢ range ((xT 1 m).i + (o_T (o_y n)).i + 1) ×ˢ range ((xZ m).i + (o_Z (o_z n)).i + 1))
      --> t' u' v' : ℕ
      --> h' : (t', u', v') ∈ ↑(range ((xT 0 m).i + (o_T (o_x n)).i + 1) ×ˢ range ((xT 1 m).i + (o_T (o_y n)).i + 1) ×ˢ range ((xZ m).i + (o_Z (o_z n)).i + 1))
      --> e : (fun t => sidx (xsh m) (osh n) t.1 t.2.1 t.2.2) (t, u, v) = (fun t => sidx (xsh m) (osh n) t.1 t.2.1 t.2.2) (t', u', v')
      --> ⊢ (t, u, v) = (t', u', v')
      simp only [mem_coe, mem_product, mem_range] at h h' e
      --> e : sidx (xsh m) (osh n) t u v = sidx (xsh m) (osh n) t' u' v'
      --> h : t < (xT 0 m).i + (o_T (o_x n)).i + 1 ∧ u < (xT 1 m).i + (o_T (o_y n)).i + 1 ∧ v < (xZ m).i + (o_Z (o_z n)).i + 1
      --> h' : t' < (xT 0 m).i + (o_T (o_x n)).i + 1 ∧ u' < (xT 1 m).i + (o_T (o_y n)).i + 1 ∧ v' < (xZ m).i + (o_Z (o_z n)).i + 1
      obtain ⟨_, _, _, a, b, c, _⟩ := f2 m hm n hn t h.1 u h.2.1 v h.2.2
      --> left✝² : sidx (xsh m) (osh n) t u v < snH;  left✝¹ : ska (sidx (xsh m) (osh n) t u v) = xsh m
      --> left✝ : sks (sidx (xsh m) (osh n) t u v) = osh n;  a : sxt (skx (sidx (xsh m) (osh n) t u v)) = t
      --> b : sxt (sky (sidx (xsh m) (osh n) t u v)) = u;  c : szt (skz (sidx (xsh m) (osh n) t u v)) = v
      --> right✝ : sxp (skx (sidx (xsh m) (osh n) t u v)) = xa m + o_ta (o_x n) ∧ sxp (sky (sidx (xsh m) (osh n) t u v)) = xa m + o_ta (o_y n) ∧ szp (skz (sidx (xsh m) (osh n) t u v)) = xa m + o_za (o_z n) ∧ szm (skz (sidx (xsh m) (osh n) t u v)) = xa m * xz m + o_za (o_z n) * o_zc (o_z n)
      obtain ⟨_, _, _, a', b', c', _⟩ := f2 m hm n hn t' h'.1 u' h'.2.1 v' h'.2.2
      --> left✝² : sidx (xsh m) (osh n) t' u' v' < snH;  left✝¹ : ska (sidx (xsh m) (osh n) t' u' v') = xsh m
      --> left✝ : sks (sidx (xsh m) (osh n) t' u' v') = osh n
      --> a' : sxt (skx (sidx (xsh m) (osh n) t' u' v')) = t'
      --> b' : sxt (sky (sidx (xsh m) (osh n) t' u' v')) = u'
      --> c' : szt (skz (sidx (xsh m) (osh n) t' u' v')) = v'
      --> right✝ : sxp (skx (sidx (xsh m) (osh n) t' u' v')) = xa m + o_ta (o_x n) ∧ sxp (sky (sidx (xsh m) (osh n) t' u' v')) = xa m + o_ta (o_y n) ∧ szp (skz (sidx (xsh m) (osh n) t' u' v')) = xa m + o_za (o_z n) ∧ szm (skz (sidx (xsh m) (osh n) t' u' v')) = …
      rw [e] at a b c; simp only [Prod.mk.injEq]; /-> a : sxt (skx (sidx (xsh m) (osh n) t' u' v')) = t;  b : sxt (sky (sidx (xsh m) (osh n) t' u' v')) = u;  c : szt (skz (sidx (xsh m) (osh n) t' u' v')) = v  ⊢ t = t' ∧ u = u' ∧ v = v' -/ exact ⟨a.symm.trans a', b.symm.trans b', c.symm.trans c'⟩
    --> ⊢ Set.MapsTo (fun t => sidx (xsh m) (osh n) t.1 t.2.1 t.2.2) ↑(range ((xT 0 m).i + (o_T (o_x n)).i + 1) ×ˢ range ((xT 1 m).i + (o_T (o_y n)).i + 1) ×ˢ range ((xZ m).i + (o_Z (o_z n)).i + 1)) ↑(range snH)
    · intro t h; simp only [mem_coe, mem_product, mem_range] at h ⊢; /-> t : ℕ × ℕ × ℕ;  h : t.1 < (xT 0 m).i + (o_T (o_x n)).i + 1 ∧ t.2.1 < (xT 1 m).i + (o_T (o_y n)).i + 1 ∧ t.2.2 < (xZ m).i + (o_Z (o_z n)).i + 1  ⊢ sidx (xsh m) (osh n) t.1 t.2.1 t.2.2 < snH -/ exact (f2 m hm n hn _ h.1 _ h.2.1 _ h.2.2).1
    --> ⊢ ∀ i ∈ range snH, i ∉ (fun t => sidx (xsh m) (osh n) t.1 t.2.1 t.2.2) '' ↑(range ((xT 0 m).i + (o_T (o_x n)).i + 1) ×ˢ range ((xT 1 m).i + (o_T (o_y n)).i + 1) ×ˢ range ((xZ m).i + (o_Z (o_z n)).i + 1)) → (if sks i = osh n ∧ ska i = xsh m then sEx m 0 (o_x n) (sxt (skx i)) * (sEx m 1 (o_y n) (sxt (sky i)) * sEz m (o_z n) (szt (skz i))) else 0) • sH i = 0
    · intro h hh e; split_ifs with k; swap; /-> h : ℕ;  hh : h ∈ range snH;  e : h ∉ (fun t => sidx (xsh m) (osh n) t.1 t.2.1 t.2.2) '' ↑(range ((xT 0 m).i + (o_T (o_x n)).i + 1) ×ˢ range ((xT 1 m).i + (o_T (o_y n)).i + 1) ×ˢ range ((xZ m).i + (o_Z (o_z n)).i + 1));  k : ¬(sks h = osh n ∧ ska h = xsh m)  ⊢ 0 • sH h = 0 -/ exact zero_smul ..
      --> h : ℕ;  hh : h ∈ range snH
      --> e : h ∉ (fun t => sidx (xsh m) (osh n) t.1 t.2.1 t.2.2) '' ↑(range ((xT 0 m).i + (o_T (o_x n)).i + 1) ×ˢ range ((xT 1 m).i + (o_T (o_y n)).i + 1) ×ˢ range ((xZ m).i + (o_Z (o_z n)).i + 1))
      --> k : sks h = osh n ∧ ska h = xsh m
      --> ⊢ (sEx m 0 (o_x n) (sxt (skx h)) * (sEx m 1 (o_y n) (sxt (sky h)) * sEz m (o_z n) (szt (skz h)))) • sH h = 0
      refine smul_eq_zero_of_left (by_contra fun z => e ⟨(sxt (skx h), sxt (sky h), szt (skz h)), ?_, by simp only [← k.1, ← k.2, f1 h (mem_range.1 hh)]⟩) _
      --> z : ¬sEx m 0 (o_x n) (sxt (skx h)) * (sEx m 1 (o_y n) (sxt (sky h)) * sEz m (o_z n) (szt (skz h))) = 0
      --> ⊢ (sxt (skx h), sxt (sky h), szt (skz h)) ∈ ↑(range ((xT 0 m).i + (o_T (o_x n)).i + 1) ×ˢ range ((xT 1 m).i + (o_T (o_y n)).i + 1) ×ˢ range ((xZ m).i + (o_Z (o_z n)).i + 1))
      simp only [mem_coe, mem_product, mem_range, mul_eq_zero, not_or, Nat.lt_succ_iff] at z ⊢
      --> z : ¬sEx m 0 (o_x n) (sxt (skx h)) = 0 ∧ ¬sEx m 1 (o_y n) (sxt (sky h)) = 0 ∧ ¬sEz m (o_z n) (szt (skz h)) = 0
      --> ⊢ sxt (skx h) ≤ (xT 0 m).i + (o_T (o_x n)).i ∧ sxt (sky h) ≤ (xT 1 m).i + (o_T (o_y n)).i ∧ szt (skz h) ≤ (xZ m).i + (o_Z (o_z n)).i
      exact ⟨not_lt.1 fun l => z.1 (qm_product_eq_zero l), not_lt.1 fun l => z.2.1 (qm_product_eq_zero l), not_lt.1 fun l => z.2.2 (qm_product_eq_zero l)⟩
    · intro t h; simp only [mem_product, mem_range] at h
      --> t : ℕ × ℕ × ℕ
      --> h : t.1 < (xT 0 m).i + (o_T (o_x n)).i + 1 ∧ t.2.1 < (xT 1 m).i + (o_T (o_y n)).i + 1 ∧ t.2.2 < (xZ m).i + (o_Z (o_z n)).i + 1
      --> ⊢ (long)
      obtain ⟨_, k, l, a, b, c, d, e, f, g⟩ := f2 m hm n hn _ h.1 _ h.2.1 _ h.2.2
      --> left✝ : sidx (xsh m) (osh n) t.1 t.2.1 t.2.2 < snH
      --> k : ska (sidx (xsh m) (osh n) t.1 t.2.1 t.2.2) = xsh m
      --> l : sks (sidx (xsh m) (osh n) t.1 t.2.1 t.2.2) = osh n
      --> a : sxt (skx (sidx (xsh m) (osh n) t.1 t.2.1 t.2.2)) = t.1
      --> b : sxt (sky (sidx (xsh m) (osh n) t.1 t.2.1 t.2.2)) = t.2.1
      --> c : szt (skz (sidx (xsh m) (osh n) t.1 t.2.1 t.2.2)) = t.2.2
      --> d : sxp (skx (sidx (xsh m) (osh n) t.1 t.2.1 t.2.2)) = xa m + o_ta (o_x n)
      --> e : sxp (sky (sidx (xsh m) (osh n) t.1 t.2.1 t.2.2)) = xa m + o_ta (o_y n)
      --> f : szp (skz (sidx (xsh m) (osh n) t.1 t.2.1 t.2.2)) = xa m + o_za (o_z n)
      --> g : szm (skz (sidx (xsh m) (osh n) t.1 t.2.1 t.2.2)) = xa m * xz m + o_za (o_z n) * o_zc (o_z n)
      --> ⊢ (long)
      rw [if_pos ⟨l, k⟩, a, b, c, sH]; refine congrArg₂ _ rfl ?_; congr 1 <;> symm
      --> ⊢ sX (skx (sidx (xsh m) (osh n) t.1 t.2.1 t.2.2)) = (xT 0 m).p (o_T (o_x n)) t.1
      · exact Ty.ext' d (by simp [sX, Ty.p, xT, o_T]) a
      --> ⊢ sX (sky (sidx (xsh m) (osh n) t.1 t.2.1 t.2.2)) = (xT 1 m).p (o_T (o_y n)) t.2.1
      · exact Ty.ext' e (by simp [sX, Ty.p, xT, o_T]) b
      --> ⊢ sZ (skz (sidx (xsh m) (osh n) t.1 t.2.1 t.2.2)) = (xZ m).p (o_Z (o_z n)) t.2.2
      · exact Ty.ext' f (congrArg₂ (· / ·) g f) c
  have b (l) : xg l = lc xn (xtau0 l) xb := by
    rw [xg, lc, xN, sum_range_add, szero (n := 3 * xnc) fun _ _ => by simp [xtau], add_zero]; /-> ⊢ ∑ x ∈ range xn, xtau l x • xb x = lc xn (xtau0 l) xb -/ exact scongr fun m hm => by simp [xtau, hm]
  have c : ss p = ∑ m ∈ range xn, mul (xb m) (lc o_M (sL p m) o_φ) := by
    simp only [ss, src, b, lc, sL, map_sum, map_smul, LinearMap.sum_apply, LinearMap.smul_apply, smul_sum, sum_smul, mul_smul]
    --> ⊢ ∑ l ∈ range (lnb * lni), ∑ x ∈ range o_M, ∑ x_1 ∈ range xn, zL l p x • xtau0 l x_1 • (mul (xb x_1)) (o_φ x) = ∑ x ∈ range xn, ∑ x_1 ∈ range o_M, ∑ x_2 ∈ range (lnb * lni), zL x_2 p x_1 • xtau0 x_2 x • (mul (xb x)) (o_φ x_1)
    rw [sum_comm, sum_comm (s := range xn)]; /-> ⊢ ∑ y ∈ range o_M, ∑ x ∈ range (lnb * lni), ∑ x_1 ∈ range xn, zL x p y • xtau0 x x_1 • (mul (xb x_1)) (o_φ y) = ∑ y ∈ range o_M, ∑ x ∈ range xn, ∑ x_1 ∈ range (lnb * lni), zL x_1 p y • xtau0 x_1 x • (mul (xb x)) (o_φ y) -/ exact scongr fun _ _ => sum_comm
  rw [c, scongr fun m hm => by unfold o_φ; rw [lc_lc, mul_lc, lc_congr (a m hm), lc_lc], ← lc_csum]
  --> ⊢ lc snH (fun i => ∑ k ∈ range xn, ∑ i_1 ∈ range o_n, (∑ i ∈ range o_M, sL p k i * o_C i i_1) * if sks i = osh i_1 ∧ ska i = xsh k then sEx k 0 (o_x i_1) (sxt (skx i)) * (sEx k 1 (o_y i_1) (sxt (sky i)) * sEz k (o_z i_1) (szt (skz i))) else 0) sH = lc snH (sE p) sH
  congr 1; funext h; rw [sum_comm]; refine scongr fun n _ => ?_
  --> h n : ℕ;  x✝ : n < o_n
  --> ⊢ (∑ x ∈ range xn, (∑ i ∈ range o_M, sL p x i * o_C i n) * if sks h = osh n ∧ ska h = xsh x then sEx x 0 (o_x n) (sxt (skx h)) * (sEx x 1 (o_y n) (sxt (sky h)) * sEz x (o_z n) (szt (skz h))) else 0) = if sks h = osh n then ∑ m ∈ range xn, if ska h = xsh m then sC p n m * (sEx m 0 (o_x n) (sxt (skx h)) * (sEx m 1 (o_y n) (sxt (sky h)) * sEz m (o_z n) (szt (skz h)))) else 0 else 0
  by_cases k : sks h = osh n <;> simp [k, sC]
theorem ss_band (F : Src.Facts) {p} (hp : p < o_M) : ss p = lc (shn (o_ocl p)) (fun t => sE p (sho (o_ocl p) + t)) (fun t => sH (sho (o_ocl p) + t)) ∧ Par (o_ocl p) (ev (ss p)) := by
  obtain ⟨a, b⟩ := F.2.2.2.2.2.2.1 p hp
  --> a : sho (o_ocl p) + shn (o_ocl p) ≤ snH
  --> b : ∀ h < snH, if sho (o_ocl p) ≤ h ∧ h < sho (o_ocl p) + shn (o_ocl p) then sxt (skx h) % 2 + 2 * (sxt (sky h) % 2) = o_ocl p else sE p h = 0
  rw [ss_eq F]; refine ⟨lc_band _ a fun i hi h => by simpa only [if_neg h] using b i hi, par_lc fun h hh => ?_⟩
  --> h : ℕ;  hh : h < snH  ⊢ sE p h = 0 ∨ Par (o_ocl p) (ev (sH h))
  have := b h hh; split_ifs at this
  --> h✝ : sho (o_ocl p) ≤ h ∧ h < sho (o_ocl p) + shn (o_ocl p)
  --> this : sxt (skx h) % 2 + 2 * (sxt (sky h) % 2) = o_ocl p
  exacts [.inr (this ▸ par_he rfl rfl), .inl this]
theorem sS_eq (B : Bb.Facts) (F : Src.Facts) {p q} (hp : p < o_M) (hq : q < o_M) : ov (ss p) (ss q) = sS p q := by
  rw [sS]; split_ifs with h
  --> h : o_ocl p = o_ocl q
  --> ⊢ (ov (ss p)) (ss q) = ∑ t ∈ range (shn (o_ocl q)), sE p (sho (o_ocl q) + t) * sT q t
  · rw [(ss_band F hp).1, (ss_band F hq).1, h, gram ov (A := fun t u => sOe (sho (o_ocl q) + t) (sho (o_ocl q) + u)) fun _ _ => ov_he ..]
    --> ⊢ ∑ m ∈ range (shn (o_ocl q)), sE p (sho (o_ocl q) + m) * ∑ l ∈ range (shn (o_ocl q)), sE q (sho (o_ocl q) + l) * sOe (sho (o_ocl q) + m) (sho (o_ocl q) + l) = …
    exact scongr fun t ht => by rw [sT, if_pos ht]
  --> h : ¬o_ocl p = o_ocl q  ⊢ (ov (ss p)) (ss q) = 0
  · exact sel_ov _ _ _ _ (ss_band F hp).2 (ss_band F hq).2 (B.2.1 p hp).1 (B.2.1 q hq).1 h
theorem sB_eq (B : Bb.Facts) (F : Src.Facts) {p c} (hp : p < o_M) (hc : c < 4) (X) : ov (ss p) (fam c X) = if o_ocl p = c then ∑ t ∈ range (b_len c), X t * sB p t else 0 := by
  split_ifs with h
  --> h : o_ocl p = c  ⊢ (ov (ss p)) (fam c X) = ∑ t ∈ range (b_len c), X t * sB p t
  · subst h; rw [fam, lc_right]; refine scongr fun t ht => ?_
    --> hc : o_ocl p < 4;  t : ℕ;  ht : t < b_len (o_ocl p)
    --> ⊢ X t * (ov (ss p)) (bb (b_off (o_ocl p) + t)) = X t * sB p t
    rw [sB, if_pos ht, (ss_band F hp).1, lc_left]; simp only [sH, bb, ov_he_pr]; /-> ⊢ X t * ∑ x ∈ range (shn (o_ocl p)), sE p (sho (o_ocl p) + x) * ((sX (skx (sho (o_ocl p) + x))).dl (bT (b_x (b_off (o_ocl p) + t))) * (sX (sky (sho (o_ocl p) + x))).dl (bT (b_y (b_off (o_ocl p) + t))) * (sZ (skz (sho (o_ocl p) + x))).dl (bZ (b_z (b_off (o_ocl p) + t)))) = X t * ∑ u ∈ range (shn (o_ocl p)), sE p (sho (o_ocl p) + u) * sBe (sho (o_ocl p) + u) (b_off (o_ocl p) + t) -/ rfl
  --> h : ¬o_ocl p = c  ⊢ (ov (ss p)) (fam c X) = 0
  · exact sel_ov _ _ _ _ (ss_band F hp).2 (par_fam B hc _) (B.2.1 p hp).1 hc h
end W
end
end

-- Module Tree
def Tree.Facts : Prop :=
  (∀ «g» : ℕ, «g» < (Numerics.«ngr») → (((0 : ℝ) < (Numerics.«gth» «g»)) ∧ (((0 : ℝ) < (Numerics.«get» «g»)) ∧ (((0 : ℝ) ≤ (Numerics.«gL» «g»)) ∧ (((Numerics.«tlo» «g» (0 : ℕ) (0 : ℕ)) = (0 : ℝ)) ∧ (((Numerics.«tlo» «g» (0 : ℕ) (1 : ℕ)) = (0 : ℝ)) ∧ (((Numerics.«gL» «g») ≤ … (the rest restates the numerics in Lean)
section
set_option maxHeartbeats 300000
set_option autoImplicit false
noncomputable section
namespace W
open QM Finset Real Numerics
theorem ind_i (a b c d) : ∫ x, ind a b x * ind c d x = boxov a b c d := by
  have : (fun x => ind a b x * ind c d x) = (Set.Ico (max a c) (min b d)).indicator 1 := by
    funext x; simp only [ind, Set.indicator, Set.mem_Ico, max_le_iff, lt_min_iff, Pi.one_apply]; /-> x : ℝ  ⊢ ((if a ≤ x ∧ x < b then 1 else 0) * if c ≤ x ∧ x < d then 1 else 0) = if (a ≤ x ∧ c ≤ x) ∧ x < b ∧ x < d then 1 else 0 -/ grind
  rw [this, integral_indicator_one measurableSet_Ico]; simp [boxov]
theorem ind_gi {a b c d g} (h : a ≤ b) (h' : c ≤ d) (hg : 0 < g) : gk1 g (ind a b) (ind c d) = boxbox g a b c d := by
  have e (x) : ∫ y, ind c d y * exp (-g * (y - x) ^ 2) = eint g (d - x) - eint g (c - x) :=
    ind_ftc h' (F := fun y => eint g (y - x)) (fun y => (eint_d hg _).comp_sub_const y x) (by fun_prop)
  have k : Continuous (eint g) := continuous_iff_continuousAt.2 fun x => (eint_d hg x).continuousAt
  have f (c x) := (eint2_d hg _).comp_const_sub c x
  --> f : ∀ (c x : ℝ), HasDerivAt (fun x => eint2 g (c - x)) (-eint g (c - x)) x
  simp only [gk1, e]; /-> ⊢ ∫ (x : ℝ), ind a b x * (eint g (d - x) - eint g (c - x)) = boxbox g a b c d -/ exact ind_ftc h (fun x => ((f c x).fun_sub (f d x)).congr_deriv (by ring)) (by fun_prop)
def tU (g : ℕ) (x : Space) := max (∑ a ∈ range (gnc g), pl (gls g + a) (ax (gz g a)) x - gkk g) 0
theorem tU_w (g) : Weight (tU g) := Slow.weight <| by unfold tU pl; /-> ⊢ Slow fun x => max (∑ a ∈ range (gnc g), gp (lnn (gls g + a)) (lcf (gls g + a)) (lex (gls g + a)) (ax (gz g a)) x - gkk g) 0 -/ fun_prop
theorem tU_c (g) : Continuous (tU g) := by unfold tU pl; /-> ⊢ Continuous fun x => max (∑ a ∈ range (gnc g), gp (lnn (gls g + a)) (lcf (gls g + a)) (lex (gls g + a)) (ax (gz g a)) x - gkk g) 0 -/ fun_prop
theorem gl_le {L s} (C x) (h : ∀ k < lnn L, 0 ≤ lcf L k) (p : s ≤ ‖x - C‖ ^ 2) : pl L C x ≤ lval L s :=
  sle fun k hk => mul_le_mul_of_nonneg_left (exp_le_exp.2 (mul_le_mul_of_nonpos_left p (by simp))) (h k hk)
theorem nax (x z) : ‖x - ax z‖ ^ 2 = x 0 ^ 2 + x 1 ^ 2 + (x 2 - z) ^ 2 := by rw [nsq]; simp [ax]
theorem look_le {s} (d) : ∀ i, grid i ≤ s → grid (look d i s) ≤ s := by
  induction d with
  --> ⊢ ∀ (i : ℕ), grid i ≤ s → grid (look 0 i s) ≤ s
  | zero => intro i h; /-> i : ℕ;  h : grid i ≤ s -/ rwa [look, if_pos rfl]
  --> ih : ∀ (i : ℕ), grid i ≤ s → grid (look d i s) ≤ s
  --> ⊢ ∀ (i : ℕ), grid i ≤ s → grid (look (d + 1) i s) ≤ s
  | succ d ih => intro i h; rw [look, if_neg d.succ_ne_zero]; refine ih _ ?_; /-> i : ℕ;  h : grid i ≤ s  ⊢ grid (if grid (i + 2 ^ (d + 1 - 1)) ≤ s then i + 2 ^ (d + 1 - 1) else i) ≤ s -/ split_ifs <;> assumption
def ee (k : ℕ) := fam (ecl k) (eC k)
theorem tree_box (F : Tree.Facts) {g} (hg : g < ngr) (w : Fn) : pot (tU g) w w - gth g * gr w w ≤
    ∑ k ∈ range 4, ∑ I ∈ range (gnb g), tc (gbo g + I) / 4 * (∫ x, sym k (bx (tlo g (tleaf g I)) (thi g (tleaf g I))) x * ev w x) ^ 2 := by
  obtain ⟨f1, f2, f3, f4, f5, _⟩ := F
  --> f1 : ∀ g < ngr, 0 < gth g ∧ 0 < Numerics.get g ∧ 0 ≤ gL g ∧ tlo g 0 0 = 0 ∧ tlo g 0 1 = 0 ∧ gL g ≤ thi g 0 0 ∧ gL g ≤ thi g 0 1 ∧ (∀ a < gnc g, tlo g 0 2 ≤ gz g a - gL g ∧ gz g a + gL g ≤ thi g 0 2 ∧ ∀ k < lnn (gls g + a), 0 ≤ lcf (gls g + a) k) ∧ ∑ a ∈ range (gnc g), lval (gls g + a) (gL g ^ 2) ≤ gkk g
  --> f2 : ∀ g < ngr, ∀ i < 2 * gnn g + 1, tp g i < 2 * gnn g + 1 ∧ tq g i < 2 * gnn g + 1 ∧ tq g (tp g i) = i ∧ tp g (tq g i) = i
  --> f3 : ∀ g < ngr, ∀ i < 2 * gnn g + 1, 0 ≤ tlo g i 0 ∧ 0 ≤ tlo g i 1 ∧ ∀ k < 3, tlo g i k < thi g i k ∧ tix g i k < tni g (k / 2) ∧ ia0 g (k / 2) (tix g i k) < tne g (k / 2) ∧ ib0 g (k / 2) (tix g i k) < tne g (k / 2)
  --> f4 : ∀ g < ngr, ∀ i < gnn g, tax g i < 3 ∧ ∀ k < 3, tlo g (2 * i + 1) k = tlo g (tp g i) k ∧ thi g (2 * i + 2) k = thi g (tp g i) k ∧ if k = tax g i then thi g (2 * i + 1) k = tlo g (2 * i + 2) k else thi g (2 * i + 1) k = thi g (tp g i) k ∧ tlo g (2 * i + 2) k = tlo g (tp g i) k
  --> f5 : ∀ g < ngr, gnb g ≤ gnn g + 1 ∧ ∀ j < gnn g + 1, if j < gnb g then gbg (gbo g + j) = g ∧ ttop g (tleaf g j) < tLam g (tleaf g j) else ttop g (tleaf g j) ≤ 0
  obtain ⟨θ, _, L0, a0, a1, b0, b1, ce, out⟩ := f1 g hg
  --> θ : 0 < gth g;  left✝ : 0 < Numerics.get g;  L0 : 0 ≤ gL g;  a0 : tlo g 0 0 = 0;  a1 : tlo g 0 1 = 0
  --> b0 : gL g ≤ thi g 0 0;  b1 : gL g ≤ thi g 0 1
  --> ce : ∀ a < gnc g, tlo g 0 2 ≤ gz g a - gL g ∧ gz g a + gL g ≤ thi g 0 2 ∧ ∀ k < lnn (gls g + a), 0 ≤ lcf (gls g + a) k
  --> out : ∑ a ∈ range (gnc g), lval (gls g + a) (gL g ^ 2) ≤ gkk g
  replace f2 := f2 g hg; replace f3 := f3 g hg; replace f4 := f4 g hg; obtain ⟨nb, f5⟩ := f5 g hg; clear f1
  --> f2 : ∀ i < 2 * gnn g + 1, tp g i < 2 * gnn g + 1 ∧ tq g i < 2 * gnn g + 1 ∧ tq g (tp g i) = i ∧ tp g (tq g i) = i
  --> f3 : ∀ i < 2 * gnn g + 1, 0 ≤ tlo g i 0 ∧ 0 ≤ tlo g i 1 ∧ ∀ k < 3, tlo g i k < thi g i k ∧ tix g i k < tni g (k / 2) ∧ ia0 g (k / 2) (tix g i k) < tne g (k / 2) ∧ ib0 g (k / 2) (tix g i k) < tne g (k / 2)
  --> f4 : ∀ i < gnn g, tax g i < 3 ∧ ∀ k < 3, tlo g (2 * i + 1) k = tlo g (tp g i) k ∧ thi g (2 * i + 2) k = thi g (tp g i) k ∧ if k = tax g i then thi g (2 * i + 1) k = tlo g (2 * i + 2) k else thi g (2 * i + 1) k = thi g (tp g i) k ∧ tlo g (2 * i + 2) k = tlo g (tp g i) k
  --> nb : gnb g ≤ gnn g + 1
  --> f5 : ∀ j < gnn g + 1, if j < gnb g then gbg (gbo g + j) = g ∧ ttop g (tleaf g j) < tLam g (tleaf g j) else ttop g (tleaf g j) ≤ 0
  have ub a b c d (x : Space) (p : 0 ≤ a) (q : 0 ≤ b) (r : a ≤ x 0) (s : b ≤ x 1) (t : c ≤ x 2) (u : x 2 ≤ d) : tU g x ≤ tub g a b c d := by
    refine max_le_max_right 0 <| sub_le_sub_right (sle fun i hi => gl_le _ _ (ce i hi).2.2 ((look_le _ _ (by rw [grid, if_pos rfl]; positivity)).trans ?_)) _
    --> i : ℕ;  hi : i < gnc g
    --> ⊢ a ^ 2 + b ^ 2 + max 0 (max (c - gz g i) (gz g i - d)) ^ 2 ≤ ‖x - ax (gz g i)‖ ^ 2
    rw [nax, ← sq_abs (x 2 - _)]; gcongr
    --> ⊢ max 0 (max (c - gz g i) (gz g i - d)) ≤ |x.ofLp 2 - gz g i|
    exact max_le (abs_nonneg _) (max_le (by linarith only [t, le_abs_self (x 2 - gz g i)]) (by linarith only [u, neg_abs_le (x 2 - gz g i)]))
  rw [pot_self (tU_w g), gr_self]
  --> ⊢ (∫ (x : Space), tU g x * ev w x ^ 2) - gth g * ∫ (x : Space), gradSq (ev w) x ≤ …
  refine ((Cl.pot (tU_w g)).sub (Cl.gr.mul _)).le (.sum _ fun k => .sum _ fun I => (Cl.lin (sym_rapid (bx_rapid _ _) k).weight).sq.mul _) (fun w hw => ?_) w
  --> w : Space → ℝ;  hw : Test w
  --> ⊢ (∫ (x : Space), tU g x * w x ^ 2) - gth g * ∫ (x : Space), gradSq w x ≤ ∑ i ∈ range 4, ∑ i_1 ∈ range (gnb g), tc (gbo g + i_1) / 4 * (∫ (x : Space), sym i (bx (tlo g (tleaf g i_1)) (thi g (tleaf g i_1))) x * w x) ^ 2
  refine quadrants (a := tlo g 0) (b := thi g 0) (tU_w g) (fun i j x => by simp only [tU, gp, rf_ax]) θ.le ⟨a0, a1⟩ (fun x p q m => ?_) (fun w hw => ?_) hw
  --> x : Space;  p : 0 ≤ x.ofLp 0;  q : 0 ≤ x.ofLp 1;  m : x ∉ cb (tlo g 0) (thi g 0)  ⊢ tU g x ≤ 0
  · refine max_le (sub_nonpos.2 ((sle fun a ha => gl_le _ _ (ce a ha).2.2 ?_).trans out)) le_rfl
    --> a : ℕ;  ha : a < gnc g  ⊢ gL g ^ 2 ≤ ‖x - ax (gz g a)‖ ^ 2
    obtain ⟨u, v, _⟩ := ce a ha
    --> u : tlo g 0 2 ≤ gz g a - gL g;  v : gz g a + gL g ≤ thi g 0 2
    --> right✝ : ∀ k < lnn (gls g + a), 0 ≤ lcf (gls g + a) k
    contrapose! m; rw [nax] at m
    --> m : x.ofLp 0 ^ 2 + x.ofLp 1 ^ 2 + (x.ofLp 2 - gz g a) ^ 2 < gL g ^ 2  ⊢ x ∈ cb (tlo g 0) (thi g 0)
    have := sq_nonneg (x 0); have := sq_nonneg (x 1); have := sq_nonneg (x 2 - gz g a)
    --> this✝¹ : 0 ≤ x.ofLp 0 ^ 2;  this✝ : 0 ≤ x.ofLp 1 ^ 2;  this : 0 ≤ (x.ofLp 2 - gz g a) ^ 2
    have k0 := abs_lt_of_sq_lt_sq' (a := x 0) (by linarith) L0
    --> k0 : -gL g < x.ofLp 0 ∧ x.ofLp 0 < gL g
    have k1 := abs_lt_of_sq_lt_sq' (a := x 1) (by linarith) L0
    --> k1 : -gL g < x.ofLp 1 ∧ x.ofLp 1 < gL g
    have k2 := abs_lt_of_sq_lt_sq' (a := x 2 - gz g a) (by linarith) L0
    --> k2 : -gL g < x.ofLp 2 - gz g a ∧ x.ofLp 2 - gz g a < gL g
    rw [mem_cb, a0, a1]; /-> ⊢ (0 ≤ x.ofLp 0 ∧ x.ofLp 0 < thi g 0 0) ∧ (0 ≤ x.ofLp 1 ∧ x.ofLp 1 < thi g 0 1) ∧ tlo g 0 2 ≤ x.ofLp 2 ∧ x.ofLp 2 < thi g 0 2 -/ exact ⟨⟨p, k0.2.trans_le b0⟩, ⟨q, k1.2.trans_le b1⟩, by linarith only [k2.1, u], by linarith only [k2.2, v]⟩
  --> hw✝ : Test w✝
  --> ⊢ ∫ (x : Space) in cb (tlo g 0) (thi g 0), tU g x * w x ^ 2 - gth g * gradSq w x ≤ ∑ I ∈ range (gnb g), tc (gbo g + I) * (∫ (x : Space) in cb (tlo g (tleaf g I)) (thi g (tleaf g I)), w x) ^ 2
  have c : Continuous fun x => tU g x * w x ^ 2 - gth g * gradSq w x := ((tU_c g).mul (hw.smooth.continuous.pow 2)).sub (continuous_const.mul (gsq_cont hw))
  refine (tree_sum (Ψ := fun i => ∫ x in cb (tlo g i) (thi g i), (tU g x * w x ^ 2 - gth g * gradSq w x)) f2 fun i hi =>
    cb_split (f4 i hi).1 c ⟨((f3 _ (by omega)).2.2 _ (f4 i hi).1).1.le, ((f3 _ (by omega)).2.2 _ (f4 i hi).1).1.le⟩ (f4 i hi).2).trans_le ?_
  --> ⊢ ∑ j ∈ range (gnn g + 1), ∫ (x : Space) in cb (tlo g (tp g (gnn g + j))) (thi g (tp g (gnn g + j))), … ≤ …
  rw [show range (gnb g) = {j ∈ range (gnn g + 1) | j < gnb g} by ext; simp only [mem_filter, mem_range]; omega, sum_filter]
  --> ⊢ … ≤ ∑ a ∈ range (gnn g + 1), if a < gnb g then tc (gbo g + a) * (∫ (x : Space) in cb (tlo g (tleaf g a)) (thi g (tleaf g a)), w x) ^ 2 else 0
  refine sle fun j hj => ?_
  --> j : ℕ;  hj : j < gnn g + 1
  --> ⊢ … ≤ if j < gnb g then tc (gbo g + j) * (∫ (x : Space) in cb (tlo g (tleaf g j)) (thi g (tleaf g j)), w x) ^ 2 else 0
  rw [← tleaf]
  --> ⊢ ∫ (x : Space) in …, tU g x * w x ^ 2 - gth g * gradSq w x ≤ if j < gnb g then tc (gbo g + j) * (∫ (x : Space) in cb (tlo g (tleaf g j)) (thi g (tleaf g j)), w x) ^ 2 else 0
  obtain ⟨p, q, r⟩ := f3 (tleaf g j) (f2 _ (by omega)).1
  --> p : 0 ≤ tlo g (tleaf g j) 0;  q : 0 ≤ tlo g (tleaf g j) 1
  --> r : ∀ k < 3, tlo g (tleaf g j) k < thi g (tleaf g j) k ∧ tix g (tleaf g j) k < tni g (k / 2) ∧ ia0 g (k / 2) (tix g (tleaf g j) k) < tne g (k / 2) ∧ ib0 g (k / 2) (tix g (tleaf g j) k) < tne g (k / 2)
  have top x (m : x ∈ cb (tlo g (tleaf g j)) (thi g (tleaf g j))) : tU g x ≤ ttop g (tleaf g j) := by
    rw [mem_cb] at m; /-> m : (tlo g (tleaf g j) 0 ≤ x.ofLp 0 ∧ x.ofLp 0 < thi g (tleaf g j) 0) ∧ (tlo g (tleaf g j) 1 ≤ x.ofLp 1 ∧ x.ofLp 1 < thi g (tleaf g j) 1) ∧ tlo g (tleaf g j) 2 ≤ x.ofLp 2 ∧ x.ofLp 2 < thi g (tleaf g j) 2 -/ exact ub _ _ _ _ _ p q m.1.1 m.2.1.1 m.2.2.1 m.2.2.2.le
  have h := f5 j hj; split_ifs at h ⊢; swap
  --> h✝ : ¬j < gnb g;  h : ttop g (tleaf g j) ≤ 0
  --> ⊢ ∫ (x : Space) in cb (tlo g (tleaf g j)) (thi g (tleaf g j)), tU g x * w x ^ 2 - gth g * gradSq w x ≤ 0
  · exact setIntegral_nonpos cb_m fun x m => sub_nonpos.2 ((mul_nonpos_of_nonpos_of_nonneg ((top x m).trans h) (sq_nonneg _)).trans (mul_nonneg θ.le (gsq_nonneg ..)))
  --> h✝ : j < gnb g;  h : gbg (gbo g + j) = g ∧ ttop g (tleaf g j) < tLam g (tleaf g j)
  --> ⊢ ∫ (x : Space) in cb (tlo g (tleaf g j)) (thi g (tleaf g j)), tU g x * w x ^ 2 - gth g * gradSq w x ≤ tc (gbo g + j) * (∫ (x : Space) in cb (tlo g (tleaf g j)) (thi g (tleaf g j)), w x) ^ 2
  have l (k) (hk : k < 3 := by decide) := (r k hk).1
  --> l : ∀ (k : ℕ), autoParam (k < 3) tree_box._auto_1_11 → tlo g (tleaf g j) k < thi g (tleaf g j) k
  refine one_box (m := tmid g j) hw (tU_c g) θ h.2 (by unfold tLam; positivity) (fun k hk => ⟨l k hk, ?_⟩) top ?_
  --> k : ℕ;  hk : k < 3
  --> ⊢ tLam g (tleaf g j) / gth g ≤ (π / (thi g (tleaf g j) k - tlo g (tleaf g j) k)) ^ 2
  · rw [tLam, mul_div_cancel_left₀ _ θ.ne']; clear * - hk; /-> ⊢ min ((π / (thi g (tleaf g j) 0 - tlo g (tleaf g j) 0)) ^ 2) (min ((π / (thi g (tleaf g j) 1 - tlo g (tleaf g j) 1)) ^ 2) ((π / (thi g (tleaf g j) 2 - tlo g (tleaf g j) 2)) ^ 2)) ≤ … -/ interval_cases k <;> simp
  --> ⊢ ∫ (x : Space) in …, (tLam g (tleaf g j) - tmid g j) ^ 2 / (tLam g (tleaf g j) - min (tU g x) (ttop g (tleaf g j))) + (2 * tmid g j - tLam g (tleaf g j)) ≤ tc (gbo g + j) * vol (tlo g (tleaf g j)) (thi g (tleaf g j)) ^ 2
  rw [vol, ← div_le_iff₀ (pow_pos (mul_pos (mul_pos (sub_pos.2 (l 0)) (sub_pos.2 (l 1))) (sub_pos.2 (l 2))) 2), tc, h.1, Nat.add_sub_cancel_left]
  --> ⊢ (∫ (x : Space) in …, …) / ((thi g (tleaf g j) 0 - tlo g (tleaf g j) 0) * (thi g (tleaf g j) 1 - tlo g (tleaf g j) 1) * (thi g (tleaf g j) 2 - tlo g (tleaf g j) 2)) ^ 2 ≤ tc1 g j
  refine le_max_of_le_left (div_le_div_of_nonneg_right ?_ (sq_nonneg _))
  --> ⊢ ∫ (x : Space) in …, … ≤ riem g (tLam g (tleaf g j)) (tmid g j) (ttop g (tleaf g j)) (tdep g j) (tlo g (tleaf g j) 0) (thi g (tleaf g j) 0) (tlo g (tleaf g j) 1) (thi g (tleaf g j) 1) (tlo g (tleaf g j) 2) (thi g (tleaf g j) 2)
  have d (u) := sub_pos.2 ((min_le_right u _).trans_lt h.2)
  --> d : ∀ (u : ℝ), 0 < tLam g (tleaf g j) - min u (ttop g (tleaf g j))
  rw [show ∀ a b, cb a b = cb (v3 (a 0) (a 1) (a 2)) (v3 (b 0) (b 1) (b 2)) from fun a b => Set.ext fun _ => mem_cb.trans (Iff.symm mem_cb)]
  --> ⊢ ∫ (x : Space) in cb (v3 (tlo g (tleaf g j) 0) (tlo g (tleaf g j) 1) (tlo g (tleaf g j) 2)) (v3 (thi g (tleaf g j) 0) (thi g (tleaf g j) 1) (thi g (tleaf g j) 2)), … ≤ …
  refine riem_le (r := riem g _ _ _) (u := fun a b c d => (tLam g (tleaf g j) - tmid g j) ^ 2 / (tLam g (tleaf g j) - min (tub g a b c d) (ttop g (tleaf g j))) + (2 * tmid g j - tLam g (tleaf g j)))
    ((continuous_const.div (continuous_const.sub ((tU_c g).min continuous_const)) fun x => (d _).ne').add continuous_const)
    (fun a b c e x p q r s t u => ?_) (fun _ _ _ _ _ _ _ => by rw [riem]) _ _ _ _ _ _ _ p q (l 0).le (l 1).le (l 2).le
  --> a : (fun x => ℝ) 0;  b : (fun x => ℝ) 1;  c e : (fun x => ℝ) 2;  x : Space;  p : 0 ≤ a;  q : 0 ≤ b
  --> r : a ≤ x.ofLp 0;  s : b ≤ x.ofLp 1;  t : c ≤ x.ofLp 2;  u : x.ofLp 2 ≤ e
  --> ⊢ ((fun x => (tLam g (tleaf g j) - tmid g j) ^ 2) / ((fun x => tLam g (tleaf g j)) - fun b => min (tU g b) (ttop g (tleaf g j))) + fun x => 2 * tmid g j - tLam g (tleaf g j)) x ≤ (tLam g (tleaf g j) - tmid g j) ^ 2 / (tLam g (tleaf g j) - min (tub g a b c e) (ttop g (tleaf g j))) + (2 * tmid g j - tLam g (tleaf g j))
  exact add_le_add (div_le_div_of_nonneg_left (sq_nonneg _) (d _) (sub_le_sub_left (min_le_min_right _ (ub a b c e x p q r s t u)) _)) le_rfl
theorem tU_ge (g w) : ∑ a ∈ range (gnc g), pot (pl (gls g + a) (ax (gz g a))) w w - gkk g * ov w w ≤ pot (tU g) w w :=
  ((HI.sum _ fun a => hpot (gp_w ..) w w).sub ((hov w w).mul _)).le (hpot (tU_w g) w w) 0 fun x _ => by
    --> ⊢ ∑ i ∈ range (gnc g), gp (lnn (gls g + i)) (lcf (gls g + i)) (lex (gls g + i)) (ax (gz g i)) x * (ev w x * ev w x) - gkk g * (ev w x * ev w x) ≤ tU g x * (ev w x * ev w x)
    rw [← sum_mul, ← sub_mul]; /-> ⊢ (∑ i ∈ range (gnc g), … - gkk g) * (ev w x * ev w x) ≤ tU g x * (ev w x * ev w x) -/ exact mul_le_mul_of_nonneg_right (le_max_left ..) (mul_self_nonneg _)
theorem tU_young (F : Tree.Facts) {g} (hg : g < ngr) (k : 0 ≤ gkk g) {t} (ht : 0 < t) (w y) : pot (tU g) w w ≤
    (1 + 1 / t) * ∑ a ∈ range (gnc g), pot (pl (gls g + a) (ax (gz g a))) y y + (1 + t) * pot (tU g) (w - y) (w - y) :=
  (hpot (tU_w g) w w).le (((HI.sum _ fun a => hpot (gp_w ..) y y).mul _).add ((hpot (tU_w g) _ _).mul _)) 0 fun x _ => by
    --> ⊢ tU g x * (ev w x * ev w x) ≤ (1 + 1 / t) * ∑ i ∈ range (gnc g), gp (lnn (gls g + i)) (lcf (gls g + i)) (lex (gls g + i)) (ax (gz g i)) x * (ev y x * ev y x) + (1 + t) * (tU g x * (ev (w - y) x * ev (w - y) x))
    have a : tU g x ≤ ∑ a ∈ range (gnc g), pl (gls g + a) (ax (gz g a)) x := max_le (sub_le_self _ k) (sum_nonneg fun a ha => sum_nonneg fun j hj =>
      mul_nonneg (((F.1 g hg).2.2.2.2.2.2.2.1 a (mem_range.1 ha)).2.2 j (mem_range.1 hj)) (exp_pos _).le)
    rw [← sum_mul, ev_sub]
    --> ⊢ tU g x * (ev w x * ev w x) ≤ (1 + 1 / t) * ((∑ i ∈ range (gnc g), …) * (ev y x * ev y x)) + (1 + t) * (tU g x * ((ev w x - ev y x) * (ev w x - ev y x)))
    linarith only [mul_le_mul_of_nonneg_left (young ht (ev y x) (ev w x - ev y x)) (show 0 ≤ tU g x from le_max_right ..),
      mul_le_mul_of_nonneg_left a (by positivity : 0 ≤ (1 + 1 / t) * ev y x ^ 2)]
theorem tree_ok (P : Pool.Facts) (B : Bb.Facts) (F : Tree.Facts) {g} (hg : g < ngr) (w : Fn) :
    pot (tU g) w w - gth g * gr w w ≤
      Numerics.get g * Af (rootk ^ 2) w w + ∑ k ∈ range (eof g 4 - eof g 0), elam (eof g 0 + k) * ov (ee (eof g 0 + k)) w ^ 2 := by
  have ⟨f1, f2, f3, _, f5, f6, f7, _⟩ := F
  --> f1 : ∀ g < ngr, 0 < gth g ∧ 0 < Numerics.get g ∧ 0 ≤ gL g ∧ tlo g 0 0 = 0 ∧ tlo g 0 1 = 0 ∧ gL g ≤ thi g 0 0 ∧ gL g ≤ thi g 0 1 ∧ (∀ a < gnc g, tlo g 0 2 ≤ gz g a - gL g ∧ gz g a + gL g ≤ thi g 0 2 ∧ ∀ k < lnn (gls g + a), 0 ≤ lcf (gls g + a) k) ∧ ∑ a ∈ range (gnc g), lval (gls g + a) (gL g ^ 2) ≤ gkk g
  --> f2 : ∀ g < ngr, ∀ i < 2 * gnn g + 1, tp g i < 2 * gnn g + 1 ∧ tq g i < 2 * gnn g + 1 ∧ tq g (tp g i) = i ∧ tp g (tq g i) = i
  --> f3 : ∀ g < ngr, ∀ i < 2 * gnn g + 1, 0 ≤ tlo g i 0 ∧ 0 ≤ tlo g i 1 ∧ ∀ k < 3, tlo g i k < thi g i k ∧ tix g i k < tni g (k / 2) ∧ ia0 g (k / 2) (tix g i k) < tne g (k / 2) ∧ ib0 g (k / 2) (tix g i k) < tne g (k / 2)
  --> left✝ : ∀ g < ngr, ∀ i < gnn g, tax g i < 3 ∧ ∀ k < 3, tlo g (2 * i + 1) k = tlo g (tp g i) k ∧ thi g (2 * i + 2) k = thi g (tp g i) k ∧ if k = tax g i then thi g (2 * i + 1) k = tlo g (2 * i + 2) k else thi g (2 * i + 1) k = thi g (tp g i) k ∧ tlo g (2 * i + 2) k = tlo g (tp g i) k
  --> f5 : ∀ g < ngr, gnb g ≤ gnn g + 1 ∧ ∀ j < gnn g + 1, if j < gnb g then gbg (gbo g + j) = g ∧ ttop g (tleaf g j) < tLam g (tleaf g j) else ttop g (tleaf g j) ≤ 0
  --> f6 : ∀ g < ngr, ∀ c < 4, eof g c ≤ eof g (c + 1) ∧ (∀ j < ecn g c, ecl (eof g c + j) = c ∧ 0 < elam (eof g c + j)) ∧ psd (ecn g c) fun i j => (if i = j then 1 - Numerics.get g / elam (eof g c + i) else 0) - eGr (eof g c + i) (eof g c + j)
  --> f7 : ∀ g < ngr, ∀ c < 4, psd (gnb g) fun I J => if I < J then 0 else (if I = J then Numerics.get g / tc (gbo g + I) else 0) + (if I = J then 1 else 2) * (4 * ∑ j ∈ range (ecn g c), tGE (gbo g + I) c j * tGE (gbo g + J) c j - tGG g c (tix g (tleaf g I) 0) (tix g (tleaf g I) 1) (tix g (tleaf g I) 2) (tix g (tleaf g J) 0) (tix g (tleaf g J) 1) (tix g (tleaf g J) 2))
  --> right✝ : True
  replace f6 := f6 g hg
  --> f6 : ∀ c < 4, eof g c ≤ eof g (c + 1) ∧ (∀ j < ecn g c, ecl (eof g c + j) = c ∧ 0 < elam (eof g c + j)) ∧ psd (ecn g c) fun i j => (if i = j then 1 - Numerics.get g / elam (eof g c + i) else 0) - eGr (eof g c + i) (eof g c + j)
  have e2 := sum_blocks (fun k => elam k * ov (ee k) w ^ 2) 4 fun c hc => (f6 c hc).1
  --> e2 : ∑ i ∈ range (eof g 4), elam i * (ov (ee i)) w ^ 2 = ∑ i ∈ range (eof g 0), elam i * (ov (ee i)) w ^ 2 + ∑ b ∈ range 4, ∑ i ∈ range (eof g (b + 1) - eof g b), elam (eof g b + i) * (ov (ee (eof g b + i))) w ^ 2
  rw [← Nat.add_sub_cancel' (show eof g 0 ≤ eof g 4 from (f6 0 (by simp)).1.trans ((f6 1 (by simp)).1.trans ((f6 2 (by simp)).1.trans (f6 3 (by simp)).1))),
    sum_range_add, add_right_inj] at e2
  --> e2 : ∑ x ∈ range (eof g 4 - eof g 0), elam (eof g 0 + x) * (ov (ee (eof g 0 + x))) w ^ 2 = …
  rw [e2]
  --> ⊢ … ≤ … + ∑ b ∈ range 4, ∑ i ∈ range (eof g (b + 1) - eof g b), elam (eof g b + i) * (ov (ee (eof g b + i))) w ^ 2
  have gp := GG_pos P one_lt_two
  --> gp : ∀ k < (GG 1).n, 0 < (GG 1).a k
  have nd {I} (hI : I < gnb g) (k) (hk : k < 3 := by decide) := (f3 g hg (tleaf g I) (f2 g hg _ (by have := (f5 g hg).1; omega)).1).2.2 k hk
  --> nd : ∀ {I : ℕ}, I < gnb g → ∀ (k : ℕ), autoParam (k < 3) tree_ok._auto_1_3 → tlo g (tleaf g I) k < thi g (tleaf g I) k ∧ tix g (tleaf g I) k < tni g (k / 2) ∧ ia0 g (k / 2) (tix g (tleaf g I) k) < tne g (k / 2) ∧ ib0 g (k / 2) (tix g (tleaf g I) k) < tne g (k / 2)
  refine (tree_box F hg w).trans (birman (m := ecn g) (e := fun c j => ee (eof g c + j)) (l := fun c j => elam (eof g c + j)) (GG_ok P one_lt_two) (f1 g hg).2.1
    (fun _ _ => mpos _) (fun c hc j hj => ?_) (fun c hc => psd_congr (f6 c hc).2.2 fun i hi j hj => ?_) (fun c hc => psd_congr (f7 g hg c hc) fun I hI J hJ => ?_) w)
  --> c : ℕ;  hc : c < 4;  j : ℕ;  hj : j < ecn g c
  --> ⊢ Par c (ev (ee (eof g c + j))) ∧ 0 < elam (eof g c + j)
  · obtain ⟨a, b⟩ := (f6 c hc).2.1 j hj; /-> a : ecl (eof g c + j) = c;  b : 0 < elam (eof g c + j) -/ exact ⟨by rw [ee, a]; exact par_fam B hc _, b⟩
  --> c : ℕ;  hc : c < 4;  i : ℕ;  hi : i < ecn g c;  j : ℕ;  hj : j < ecn g c
  --> ⊢ (if i = j then 1 - Numerics.get g / elam (eof g c + i) else 0) - eGr (eof g c + i) (eof g c + j) = (if i = j then 1 - Numerics.get g / elam (eof g c + i) else 0) - ((GG 1).B (ee (eof g c + i))) (ee (eof g c + j))
  · exact congrArg _ (gramB B (sel_G _) (bG_eq 1) (((f6 c hc).2.1 i hi).1.trans_lt hc) (((f6 c hc).2.1 j hj).1.trans_lt hc) _ _).symm
  --> c : ℕ;  hc : c < 4;  I : ℕ;  hI : I < gnb g;  J : ℕ;  hJ : J < gnb g  ⊢ (long)
  have a {I} (hI : I < gnb g) {j} (hj : j < ecn g c) : (GG 1).F (bx (tlo g (tleaf g I)) (thi g (tleaf g I))) (ev (ee (eof g c + j))) = tGE (gbo g + I) c j := by
    have := (f5 g hg).2 I (by have := (f5 g hg).1; omega); rw [if_pos hI] at this
    --> this : gbg (gbo g + I) = g ∧ ttop g (tleaf g I) < tLam g (tleaf g I)
    rw [tGE, this.1, if_pos hj, ee, ((f6 c hc).2.1 j hj).1, Gr.F_comm _ (bx_rapid _ _) (ev_rapid _), fam]; simp only [ev_lc]
    --> ⊢ (GG 1).F (fun x => ∑ i ∈ range (b_len c), eC (eof g c + j) i * ev (bb (b_off c + i)) x) … = ∑ t ∈ range (b_len c), eC (eof g c + j) t * tP (gbo g + I) (b_off c + t)
    rw [Gr.F_sum _ _ _ (fun _ => ev_rapid _) (bx_rapid _ _)]; refine scongr fun t _ => congrArg _ ?_
    --> t : ℕ;  x✝ : t < b_len c
    --> ⊢ (GG 1).F (fun x => ev (bb (b_off c + t)) x) … = tP (gbo g + I) (b_off c + t)
    rw [Gr.F_comm _ (ev_rapid _) (bx_rapid _ _)]; refine (Gr.F_sep _ gp ..).trans ?_
    have x := nd hI 0; have y := nd hI 1; have z := nd hI 2; simp only [Nat.reduceDiv] at x y z
    --> x : tlo g (tleaf g I) 0 < thi g (tleaf g I) 0 ∧ tix g (tleaf g I) 0 < tni g 0 ∧ ia0 g 0 (tix g (tleaf g I) 0) < tne g 0 ∧ ib0 g 0 (tix g (tleaf g I) 0) < tne g 0
    --> y : tlo g (tleaf g I) 1 < thi g (tleaf g I) 1 ∧ tix g (tleaf g I) 1 < tni g 0 ∧ ia0 g 0 (tix g (tleaf g I) 1) < tne g 0 ∧ ib0 g 0 (tix g (tleaf g I) 1) < tne g 0
    --> z : tlo g (tleaf g I) 2 < thi g (tleaf g I) 2 ∧ tix g (tleaf g I) 2 < tni g 1 ∧ ia0 g 1 (tix g (tleaf g I) 2) < tne g 1 ∧ ib0 g 1 (tix g (tleaf g I) 2) < tne g 1
    --> ⊢ (long)
    simp only [tP, this.1, Nat.add_sub_cancel_left, tGB, tKx, tKz, tLx, tLz, x, y, z, if_true, ind_l x.1.le, ind_l y.1.le, ind_l z.1.le]
    exact congrArg _ (scongr fun k hk => by rw [ind_gl x.1.le (gp k hk), ind_gl y.1.le (gp k hk), ind_gl z.1.le (gp k hk)]; /-> k : ℕ;  hk : k < lnn (3 + 1)  ⊢ (long) -/ rfl)
  refine if_congr .rfl rfl (congrArg _ (congrArg _ (congrArg₂ (4 * · - ·) (scongr fun j hj => by rw [a hI hj, a hJ hj]) ?_)))
  --> ⊢ tGG g c (tix g (tleaf g I) 0) (tix g (tleaf g I) 1) (tix g (tleaf g I) 2) (tix g (tleaf g J) 0) (tix g (tleaf g J) 1) (tix g (tleaf g J) 2) = (GG 1).F (bx (tlo g (tleaf g I)) (thi g (tleaf g I))) (sym c (bx (tlo g (tleaf g J)) (thi g (tleaf g J))))
  rw [sym_bx, bx, Gr.F_sep _ gp, ind_s, ind_s, ind_i]; refine congrArg _ (scongr fun k hk => ?_)
  --> k : ℕ;  hk : k < lnn (3 + 1)  ⊢ (long)
  have x := nd hI 0; have y := nd hI 1; have z := nd hI 2; have x' := nd hJ 0; have y' := nd hJ 1; have z' := nd hJ 2
  --> x : tlo g (tleaf g I) 0 < thi g (tleaf g I) 0 ∧ tix g (tleaf g I) 0 < tni g (0 / 2) ∧ ia0 g (0 / 2) (tix g (tleaf g I) 0) < tne g (0 / 2) ∧ ib0 g (0 / 2) (tix g (tleaf g I) 0) < tne g (0 / 2)
  --> y : tlo g (tleaf g I) 1 < thi g (tleaf g I) 1 ∧ tix g (tleaf g I) 1 < tni g (1 / 2) ∧ ia0 g (1 / 2) (tix g (tleaf g I) 1) < tne g (1 / 2) ∧ ib0 g (1 / 2) (tix g (tleaf g I) 1) < tne g (1 / 2)
  --> z : tlo g (tleaf g I) 2 < thi g (tleaf g I) 2 ∧ tix g (tleaf g I) 2 < tni g (2 / 2) ∧ ia0 g (2 / 2) (tix g (tleaf g I) 2) < tne g (2 / 2) ∧ ib0 g (2 / 2) (tix g (tleaf g I) 2) < tne g (2 / 2)
  --> x' : tlo g (tleaf g J) 0 < thi g (tleaf g J) 0 ∧ tix g (tleaf g J) 0 < tni g (0 / 2) ∧ ia0 g (0 / 2) (tix g (tleaf g J) 0) < tne g (0 / 2) ∧ ib0 g (0 / 2) (tix g (tleaf g J) 0) < tne g (0 / 2)
  --> y' : tlo g (tleaf g J) 1 < thi g (tleaf g J) 1 ∧ tix g (tleaf g J) 1 < tni g (1 / 2) ∧ ia0 g (1 / 2) (tix g (tleaf g J) 1) < tne g (1 / 2) ∧ ib0 g (1 / 2) (tix g (tleaf g J) 1) < tne g (1 / 2)
  --> z' : tlo g (tleaf g J) 2 < thi g (tleaf g J) 2 ∧ tix g (tleaf g J) 2 < tni g (2 / 2) ∧ ia0 g (2 / 2) (tix g (tleaf g J) 2) < tne g (2 / 2) ∧ ib0 g (2 / 2) (tix g (tleaf g J) 2) < tne g (2 / 2)
  --> ⊢ (long)
  simp only [Nat.reduceDiv] at x y z x' y' z'
  --> x : … ∧ tix g (tleaf g I) 0 < tni g 0 ∧ ia0 g 0 (tix g (tleaf g I) 0) < tne g 0 ∧ ib0 g 0 (tix g (tleaf g I) 0) < tne g 0
  --> y : … ∧ tix g (tleaf g I) 1 < tni g 0 ∧ ia0 g 0 (tix g (tleaf g I) 1) < tne g 0 ∧ ib0 g 0 (tix g (tleaf g I) 1) < tne g 0
  --> z : … ∧ tix g (tleaf g I) 2 < tni g 1 ∧ ia0 g 1 (tix g (tleaf g I) 2) < tne g 1 ∧ ib0 g 1 (tix g (tleaf g I) 2) < tne g 1
  --> x' : … ∧ tix g (tleaf g J) 0 < tni g 0 ∧ ia0 g 0 (tix g (tleaf g J) 0) < tne g 0 ∧ ib0 g 0 (tix g (tleaf g J) 0) < tne g 0
  --> y' : … ∧ tix g (tleaf g J) 1 < tni g 0 ∧ ia0 g 0 (tix g (tleaf g J) 1) < tne g 0 ∧ ib0 g 0 (tix g (tleaf g J) 1) < tne g 0
  --> z' : … ∧ tix g (tleaf g J) 2 < tni g 1 ∧ ia0 g 1 (tix g (tleaf g J) 2) < tne g 1 ∧ ib0 g 1 (tix g (tleaf g J) 2) < tne g 1
  --> ⊢ (long)
  rw [ind_gs x.1.le x'.1.le (gp k hk), ind_gs y.1.le y'.1.le (gp k hk), ind_gi z.1.le z'.1.le (gp k hk)]
  simp only [tXX, tZZ, tBx, tBm, tBz, tEx, tEm, tEz, x, y, z, x', y', z', and_self, if_true]; rfl
end W
end
end

-- Module Onb
def Onb.Facts : Prop :=
  (∀ «p» : ℕ, «p» < (Numerics.«o_M») → (∀ «m» : ℕ, «m» < (Numerics.«o_n») → ((((Numerics.«o_off» «p») ≤ «m») ∧ («m» < ((Numerics.«o_off» «p») + (Numerics.«o_len» «p»)))) ∨ ((Numerics.«chiC» «p» «m») = (0 : ℝ))))) ∧
  ((∀ «a» : ℕ, «a» < (6 : ℕ) → ((0 : ℝ) < (Numerics.«hbeta» … (the rest restates the numerics in Lean)
section
set_option maxHeartbeats 300000
set_option autoImplicit false
noncomputable section
namespace W
open QM Finset Real Numerics
structure Base : Prop where
  P : Pool.Facts
  O : Orbo.Facts
  T : Two.Facts
  B : Bb.Facts
  S : Src.Facts
  R : Tree.Facts
  N : Onb.Facts
def dd (p : ℕ) := fam (hcl p) (hd p)
def yF (k : ℕ) := fam (ecl k) (yy k)
def sV (a : ℕ) := if a < 3 then pl (10 + a) (ax (nucP a)) else pl (13 + (a - 3)) (ax (nucP (a - 3)))
def sR (a : ℕ) := if a < 3 then pl (20 + a) (ax (nucP a)) else pl (23 + (a - 3)) (ax (nucP (a - 3)))
def vv (u : Fn) := Qo o_M o_φ oχ u
def zz (u : Fn) := lc o_M (co o_φ u) oχ
def ww (u : Fn) := vv u - lc o_M (co o_φ u) dd
def h0 (u : Fn) := htau / 2 * gr u u - chem * ov u u - ∑ a ∈ range 3, pot (pl (10 + a) (ax (nucP a))) u u - hgq * gr (vv u) (vv u) - hkq * ov (vv u) (vv u)
def Sl (u : Fn) := h0 u - ov (lc o_M (co o_φ u) ss) u - TT.WQ (fun a => pl (13 + a) (ax (nucP a))) u - quad o_M hH (co o_φ u)
theorem dd_y (k) : dd (o_M + k) = yF k := by rw [dd, hcl, if_neg (by omega), Nat.add_sub_cancel_left]; /-> ⊢ fam (ecl k) (hd (o_M + k)) = yF k -/ rfl
theorem hcl_lt (F : Base) {p} (hp : p < hM) : hcl p < 4 := by
  rw [hcl]; split_ifs with h; /-> h : p < o_M  ⊢ o_ocl p < 4 -/ exacts [(F.B.2.1 p h).1, (F.N.2.2.2.2.1 _ (by rw [hM] at hp; omega)).1]
theorem dd_perp (F : Base) {p q} (hp : p < o_M) (hq : q < hM) (h : hoff q = 0) : ov (o_φ p) (dd q) = 0 := by
  refine Eq.trans (congrArg _ ?_) ((o_on F.O).perp (fam (hcl q) (hx0 q)) hp)
  --> ⊢ dd q = Qp o_M o_φ (fam (hcl q) (hx0 q))
  unfold dd hd; simp only [if_pos h]
  --> ⊢ (fam (hcl q) fun t => hx0 q t - ∑ p ∈ range o_M, if o_ocl p = hcl q then hOt p q * bC p t else 0) = Qp o_M o_φ (fam (hcl q) (hx0 q))
  refine (lc_csub ..).trans (congrArg _ ((fam_φ F.O F.B _ fun p => hOt p q).trans (scongr fun r hr => congrArg (· • _) ?_)))
  --> r : ℕ;  hr : r < o_M
  --> ⊢ (fun p => if o_ocl p = hcl q then hOt p q else 0) r = co o_φ (fam (hcl q) (hx0 q)) r
  rw [co, φ_fam F.O F.B hr, gramB F.B sel_ov bS_eq (F.B.2.1 r hr).1 (hcl_lt F hq)]
  --> ⊢ … = if o_ocl r = hcl q then ∑ t ∈ range (b_len (hcl q)), bC r t * if t < b_len (hcl q) then ∑ u ∈ range (b_len (hcl q)), hx0 q u * if t < b_len (hcl q) ∧ u < b_len (hcl q) then bSe (b_off (hcl q) + t) (b_off (hcl q) + u) else 0 else 0 else 0
  exact ite_congr rfl (fun h => if_pos ((if_pos hr).trans h)) fun _ => rfl
theorem mix_perp {w} (h : ∀ k < ny, ov (ee k) w = 0) (c) (m : ℕ → ℝ) : ov (fam c fun t => ∑ k ∈ range ny, if ecl k = c then m k * eC k t else 0) w = 0 := by
  rw [fam, lc_csum, map_sum, LinearMap.sum_apply]; refine szero fun k hk => ?_
  --> k : ℕ;  hk : k < ny
  --> ⊢ (ov (lc (b_len c) (fun t => if ecl k = c then m k * eC k t else 0) fun t => bb (b_off c + t))) w = 0
  split_ifs with e
  --> e : ecl k = c  ⊢ (ov (lc (b_len c) (fun t => m k * eC k t) fun t => bb (b_off c + t))) w = 0
  · rw [lc_cmul, ← fam, ← e, ← ee, map_smul, LinearMap.smul_apply, h k hk, smul_zero]
  --> e : ¬ecl k = c  ⊢ (ov (lc (b_len c) (fun t => 0) fun t => bb (b_off c + t))) w = 0
  · simp [lc]
theorem modes (F : Base) {w} (h : ∀ p < o_M, ov (o_φ p) w = 0) : ∃ a : ℕ → ℝ, (∀ k < ny, yisP k ≠ 0 → a k = 0) ∧ ∀ k < ny, ov (ee k) (w - lc ny a yF) = 0 := by
  obtain ⟨_, _, _, _, ck, ps, _⟩ := F.N
  --> left✝³ : ∀ p < o_M, ∀ m < o_n, o_off p ≤ m ∧ m < o_off p + o_len p ∨ chiC p m = 0
  --> left✝² : (∀ a < 6, 0 < hbeta a) ∧ 0 < hk1 ∧ 0 < her ∧ 0 ≤ gkk 0 ∧ 0 < yeps ∧ 0 < gh2 0 ∧ 0 < ngr ∧ gnc 0 = 3 ∧ eof 0 0 = 0 ∧ eof 0 4 = ny ∧ htot / 2 ≤ htau / 2 - hgq - 12 * gh2 0 - gth 0 ∧ htot * rootk ^ 2 ≤ -(chem + hkq + hk1 + gkk 0)
  --> left✝¹ : ∀ a < 3, ∀ ii < mshn (20 + a) + 1, 0 ≤ chkM a (mdeg (20 + a)) (msh (20 + a) ii 0) (msh (20 + a) (ii + 1) 0) 0 + ∑ kk ∈ range (mdeg (20 + a)), min 0 (chkM a (mdeg (20 + a)) (msh (20 + a) ii 0) (msh (20 + a) (ii + 1) 0) (kk + 1))
  --> left✝ : psd ny fun i j => (if i = j then yD i else 0) - (yA i j + 1 / yeps * (yA i j - 2 * y3 i j + y4 i j))
  --> ck : ∀ k < ny, ecl k < 4 ∧ 0 < yD k ∧ 0 < yH k ∧ 0 ≤ elam k
  --> ps : psd ny fun i j => yGr i j - if i = j then 1e-6 else 0
  --> right✝ : (psd hM fun p q => if hoff p = 0 ∧ hoff q = 0 then hE p q - hB p q else if p = q then 1 else 0) ∧ True
  obtain ⟨a, ha⟩ := solve_pd (by norm_num) ps fun k => if yisP k = 0 then ov (ee k) w else 0
  --> a : ℕ → ℝ;  ha : ∀ j < ny, ∑ i ∈ range ny, a i * yGr i j = if yisP j = 0 then (ov (ee j)) w else 0
  have z k (hk : k < ny) (e : yisP k ≠ 0) : a k = 0 := by simpa [yGr, e, hk] using ha k hk
  refine ⟨a, z, fun k hk => ?_⟩
  --> k : ℕ;  hk : k < ny
  by_cases e : yisP k = 0
  --> e : yisP k = 0
  · rw [map_sub, sub_eq_zero, lc_right, ← (ha k hk).trans (if_pos e)]; refine scongr fun i hi => ?_
    --> i : ℕ;  hi : i < ny  ⊢ a i * yGr i k = a i * (ov (ee k)) (yF i)
    by_cases f : yisP i = 0
    --> f : yisP i = 0
    · rw [yGr, if_pos ⟨f, e⟩, ov_comm]; /-> ⊢ a i * y5 i k = a i * (ov (yF i)) (ee k) -/ exact congrArg _ (gramB F.B sel_ov bS_eq (ck i hi).1 (ck k hk).1 _ _).symm
    --> f : ¬yisP i = 0
    · rw [z i hi f, zero_mul, zero_mul]
  --> e : ¬yisP k = 0
  unfold ee eC; simp only [if_pos hk, yb, if_neg e, zero_add, fam_φ F.O F.B]; refine perp_lc (fun p hp => ?_) _
  --> p : ℕ;  hp : p < o_M  ⊢ (ov (o_φ p)) (w - lc ny a yF) = 0
  rw [map_sub, h p hp, lc_right, szero, sub_zero]; intro i hi
  --> i : ℕ;  hi : i < ny  ⊢ a i * (ov (o_φ p)) (yF i) = 0
  by_cases f : yisP i = 0
  --> f : yisP i = 0
  · rw [← dd_y, dd_perp F hp (by rw [hM]; omega) (by simp [hoff, f]), mul_zero]
  --> f : ¬yisP i = 0
  · rw [z i hi f, zero_mul]
theorem slack1 (F : Base) (u) : ∃ (a : ℕ → ℝ) (w : Fn), (∀ k < ny, yisP k ≠ 0 → a k = 0) ∧ (∀ k < ny, ov (ee k) w = 0) ∧ ww u = lc ny a yF + w ∧
    ∑ k ∈ range ny, yH k * a k ^ 2 + ((htau / 2 - hgq) * gr w w - (chem + hkq + hk1) * ov w w - her * Af (rootk ^ 2) w w -
    ∑ a ∈ range 6, (1 + hbeta a) * pot (sV a) w w) ≤ Sl u := by
  obtain ⟨f1, ⟨β, k1, er, _⟩, _, _, _, _, ps, _⟩ := F.N
  --> f1 : ∀ p < o_M, ∀ m < o_n, o_off p ≤ m ∧ m < o_off p + o_len p ∨ chiC p m = 0
  --> β : ∀ a < 6, 0 < hbeta a;  k1 : 0 < hk1;  er : 0 < her
  --> right✝¹ : 0 ≤ gkk 0 ∧ 0 < yeps ∧ 0 < gh2 0 ∧ 0 < ngr ∧ gnc 0 = 3 ∧ eof 0 0 = 0 ∧ eof 0 4 = ny ∧ htot / 2 ≤ htau / 2 - hgq - 12 * gh2 0 - gth 0 ∧ htot * rootk ^ 2 ≤ -(chem + hkq + hk1 + gkk 0)
  --> left✝³ : ∀ a < 3, ∀ ii < mshn (20 + a) + 1, 0 ≤ chkM a (mdeg (20 + a)) (msh (20 + a) ii 0) (msh (20 + a) (ii + 1) 0) 0 + ∑ kk ∈ range (mdeg (20 + a)), min 0 (chkM a (mdeg (20 + a)) (msh (20 + a) ii 0) (msh (20 + a) (ii + 1) 0) (kk + 1))
  --> left✝² : psd ny fun i j => (if i = j then yD i else 0) - (yA i j + 1 / yeps * (yA i j - 2 * y3 i j + y4 i j))
  --> left✝¹ : ∀ k < ny, ecl k < 4 ∧ 0 < yD k ∧ 0 < yH k ∧ 0 ≤ elam k
  --> left✝ : psd ny fun i j => yGr i j - if i = j then 1e-6 else 0
  --> ps : psd hM fun p q => if hoff p = 0 ∧ hoff q = 0 then hE p q - hB p q else if p = q then 1 else 0
  --> right✝ : True
  obtain ⟨a, az, pw⟩ := modes F (w := ww u) fun p hp => by
    --> p : ℕ;  hp : p < o_M  ⊢ (ov (o_φ p)) (ww u) = 0
    rw [ww, map_sub, vv, (o_bi F.O).perp _ hp, lc_right, szero fun q hq => by rw [dd_perp F hp (by rw [hM]; omega) (if_pos hq), mul_zero], sub_zero]
  --> a : ℕ → ℝ;  az : ∀ k < ny, yisP k ≠ 0 → a k = 0;  pw : ∀ k < ny, (ov (ee k)) (ww u - lc ny a yF) = 0
  refine ⟨a, _, az, pw, (add_sub_cancel ..).symm, ?_⟩
  --> ⊢ ∑ k ∈ range ny, yH k * a k ^ 2 + ((htau / 2 - hgq) * (gr (ww u - lc ny a yF)) (ww u - lc ny a yF) - (chem + hkq + hk1) * (ov (ww u - lc ny a yF)) (ww u - lc ny a yF) - her * ((Af (rootk ^ 2)) (ww u - lc ny a yF)) (ww u - lc ny a yF) - ∑ a_1 ∈ range 6, (1 + hbeta a_1) * ((pot (sV a_1)) (ww u - lc ny a yF)) (ww u - lc ny a yF)) ≤ Sl u
  let m (X : ℕ → ℕ → ℝ) (p) := fam (hcl p) (X p)
  let s (p) := if p < o_M then ss p else 0
  let c := jn o_M (co o_φ u) a
  have sp (f) : lc hM c f = lc o_M (co o_φ u) f + lc ny a fun k => f (o_M + k) := by
    rw [lc, hM, sum_range_add]; /-> ⊢ ∑ x ∈ range o_M, c x • f x + ∑ x ∈ range ny, c (o_M + x) • f (o_M + x) = … -/ congr 1 <;> exact scongr fun i hi => by simp [c, jn, hi]
  have ey p (hp : p < o_M) : m hy p = oχ p + dd p := by
    unfold m hy; simp only [if_pos hp]
    --> ⊢ (fam (hcl p) fun t => (if t < o_len p then chiC p (o_off p + t) else 0) + hd p t) = oχ p + dd p
    refine (lc_cadd ..).trans (congrArg (· + _) ?_)
    --> ⊢ (lc (b_len (hcl p)) (fun t => if t < o_len p then chiC p (o_off p + t) else 0) fun t => bb (b_off (hcl p) + t)) = oχ p
    obtain ⟨_, l, h⟩ := F.B.2.1 p hp
    --> left✝ : o_ocl p < 4;  l : o_len p ≤ b_len (o_ocl p)
    rw [hcl, if_pos hp, oχ, lc_band (n := o_n) _ (F.O.2.1 p hp).1 fun i hi => (f1 p hp i hi).resolve_left,
      lc_band (c := fun t => if t < o_len p then chiC p (o_off p + t) else 0) (n := b_len _) (o := 0) (l := o_len p) _ (by omega) fun i _ h => if_neg (by omega)]
    --> ⊢ (lc (o_len p) (fun t => if 0 + t < o_len p then chiC p (o_off p + (0 + t)) else 0) fun t => bb (b_off (o_ocl p) + (0 + t))) = lc (o_len p) (fun t => chiC p (o_off p + t)) fun t => o_b (o_off p + t)
    refine scongr fun t ht => ?_
    --> t : ℕ;  ht : t < o_len p
    --> ⊢ … t • (fun t => bb (b_off (o_ocl p) + (0 + t))) t = (fun t => chiC p (o_off p + t)) t • (fun t => o_b (o_off p + t)) t
    obtain ⟨a, b, c, d, e, f, g⟩ := h t ht
    --> az : ∀ k < ny, yisP k ≠ 0 → a✝ k = 0;  pw : ∀ k < ny, (ov (ee k)) (ww u - lc ny a✝ yF) = 0
    --> sp : ∀ (f : ℕ → Fn), lc hM c✝ f = lc o_M (co o_φ u) f + lc ny a✝ fun k => f (o_M + k)
    --> a : o_ta (o_x (o_off p + t)) = b_ta (b_x (b_off (o_ocl p) + t))
    --> b : o_ti (o_x (o_off p + t)) = b_ti (b_x (b_off (o_ocl p) + t))
    --> c : o_ta (o_y (o_off p + t)) = b_ta (b_y (b_off (o_ocl p) + t))
    --> d : o_ti (o_y (o_off p + t)) = b_ti (b_y (b_off (o_ocl p) + t))
    --> e : o_za (o_z (o_off p + t)) = b_za (b_z (b_off (o_ocl p) + t))
    --> f : o_zc (o_z (o_off p + t)) = b_zc (b_z (b_off (o_ocl p) + t))
    --> g : o_zi (o_z (o_off p + t)) = b_zi (b_z (b_off (o_ocl p) + t))
    simp only [zero_add, if_pos ht, o_b, bb]; symm; congr 2
    --> ⊢ o_T (o_x (o_off p + t)) = bT (b_x (b_off (o_ocl p) + t))
    exacts [Ty.ext' a rfl b, Ty.ext' c rfl d, Ty.ext' e f g]
  have ey' (k) : m hy (o_M + k) = yF k := by rw [← dd_y]; unfold m hy; /-> ⊢ (fam (hcl (o_M + k)) fun t => if o_M + k < o_M then (if t < o_len (o_M + k) then chiC (o_M + k) (o_off (o_M + k) + t) else 0) + hd (o_M + k) t else hd (o_M + k) t) = dd (o_M + k) -/ simp [dd]
  have es : lc hM c s = lc o_M (co o_φ u) ss := by rw [sp, lc_congr (f := s) fun p hp => if_pos hp]; /-> ⊢ (lc o_M (co o_φ u) ss + lc ny a fun k => s (o_M + k)) = lc o_M (co o_φ u) ss -/ simp [s, lc]
  have := reduce1 (GG_ok F.P two_pos) (M := hM) (V := sV) (ρ := sR) (β := hbeta) (τ := htau) (e := chem) (gq := hgq) (kq := hkq) (y := m hy) (d := dd) (s := s)
    (sy := m hsy) (y' := m hy1) (F := m hF) (ys := fun a => m (hys a)) (pp := m fun q t => ∑ k ∈ range ny, if ecl k = hcl q then hpp q k * eC k t else 0)
    (fun a ha => by
      --> az : ∀ k < ny, yisP k ≠ 0 → a✝ k = 0;  pw : ∀ k < ny, (ov (ee k)) (ww u - lc ny a✝ yF) = 0
      --> sp : ∀ (f : ℕ → Fn), lc hM c f = lc o_M (co o_φ u) f + lc ny a✝ fun k => f (o_M + k);  a : ℕ
      --> ha : a < 6
      --> ⊢ Weight (sV a) ∧ Weight (sR a) ∧ (∀ (x : Space), 0 < sR a x ∧ 1 ≤ sR a x * sV a x) ∧ 0 < hbeta a
      refine ⟨by unfold sV; split_ifs <;> exact gp_w .., by unfold sR; split_ifs <;> exact gp_w .., fun x => ?_, β a ha⟩
      --> x : Space  ⊢ 0 < sR a x ∧ 1 ≤ sR a x * sV a x
      have := fun C => recip F.P (j := a) (by omega) _ (norm_nonneg (x - C))
      --> this : ∀ (C : Space), 0 < gl (20 + a) ‖x - C‖ ∧ 1 ≤ gl (20 + a) ‖x - C‖ * gl (10 + a) ‖x - C‖
      interval_cases a <;> exact this _) k1 er
    (fun p _ => by simp only [m, dd, fam, ← lc_cmul, ← lc_csub]; /-> p : ℕ;  x✝ : p < hM  ⊢ (lc (b_len (hcl p)) (hy1 p) fun t => bb (b_off (hcl p) + t)) = lc (b_len (hcl p)) (fun i => htau * hy p i - 2 * hgq * hd p i) fun t => bb (b_off (hcl p) + t) -/ rfl)
    (fun p _ => by simp only [m, dd, fam, ← lc_cmul, ← lc_csum, ← lc_cadd]; /-> p : ℕ;  x✝ : p < hM  ⊢ (lc (b_len (hcl p)) (hF p) fun t => bb (b_off (hcl p) + t)) = lc (b_len (hcl p)) (fun i => rootk ^ 2 * hy1 p i + chem * hy p i + hkq * hd p i + ∑ k ∈ range 6, hys k p i + 1 / 2 * hsy p i + ∑ k ∈ range ny, if ecl k = hcl p then hpp p k * eC k i else 0) fun t => bb (b_off (hcl p) + t) -/ rfl)
    c (ww u - lc ny a yF) u (vv u) (fun p _ => mix_perp pw _ _) (by simp only [sp, ey', lc_congr ey, lc_add, ww, vv, Qo]; /-> ⊢ u = (lc o_M (co o_φ u) oχ + lc o_M (co o_φ u) dd + lc ny a fun k => yF k) + (u - lc o_M (co o_φ u) oχ - lc o_M (co o_φ u) dd - lc ny a yF) -/ abel)
    (by simp only [sp, dd_y, ww]; /-> ⊢ vv u = (lc o_M (co o_φ u) dd + lc ny a fun k => yF k) + (vv u - lc o_M (co o_φ u) dd - lc ny a yF) -/ abel)
  have q : quad hM hB c ≤ quad hM hE c := by
    have z p (hp : p < hM) (h : hoff p ≠ 0) : c p = 0 := by
      unfold hoff at h; unfold c jn; split_ifs at h ⊢; /-> h✝ : p < o_M;  h : 0 ≠ 0  ⊢ co o_φ u p = 0 -/ exacts [(h rfl).elim, az _ (by rw [hM] at hp; omega) h]
    rw [← sub_nonneg, ← quad_sub]; refine (ps c).trans_eq (scongr fun p hp => scongr fun q hq => ?_)
    --> p : ℕ;  hp : p < hM;  q : ℕ;  hq : q < hM
    --> ⊢ c p * (fun p q => if hoff p = 0 ∧ hoff q = 0 then hE p q - hB p q else if p = q then 1 else 0) p q * c q = c p * (fun i j => hE i j - hB i j) p q * c q
    by_cases x : hoff p = 0; swap; /-> x : ¬hoff p = 0 -/ simp [z p hp x]
    --> x : hoff p = 0
    by_cases y : hoff q = 0; swap; /-> y : ¬hoff q = 0 -/ simp [z q hq y]
    --> y : hoff q = 0
    simp [x, y]
  have q' : quad hM hB c = quad o_M hH (co o_φ u) + ∑ k ∈ range ny, yH k * a k ^ 2 := by
    rw [quad, hM, sum_range_add]; congr 1 <;> refine scongr fun i hi => ?_
    --> i : ℕ;  hi : i < o_M
    --> ⊢ ∑ j ∈ range (o_M + ny), c i * hB i j * c j = ∑ j ∈ range o_M, co o_φ u i * hH i j * co o_φ u j
    · rw [sum_range_add, szero (n := ny) fun j _ => by simp [hB, show i ≠ o_M + j by omega], add_zero]; /-> ⊢ ∑ x ∈ range o_M, c i * hB i x * c x = ∑ j ∈ range o_M, co o_φ u i * hH i j * co o_φ u j -/ exact scongr fun j hj => by simp [hB, c, jn, hi, hj]
    --> i : ℕ;  hi : i < ny  ⊢ ∑ j ∈ range (o_M + ny), c (o_M + i) * hB (o_M + i) j * c j = yH i * a i ^ 2
    · simp [hB, hi]; simp [c, jn]; /-> ⊢ a i * yH i * a i = yH i * a i ^ 2 -/ ring
  rw [qcongr (B := hE) fun p hp q hq => ?_] at this
  · simp only [Sl, h0, TB.WQ, sum_range_succ (n := 2), sum_range_succ (n := 1), sum_range_one, es] at this ⊢
    generalize ∑ i ∈ range 6, (1 + hbeta i) * pot (sV i) (ww u - lc ny a yF) (ww u - lc ny a yF) = X at this ⊢
    --> X : ℝ  ⊢ (long)
    simp only [sV, Nat.reduceLT, Nat.reduceAdd, Nat.reduceSub, if_true, if_false, vv] at this ⊢; linarith only [this, q, q']
  --> p : ℕ;  hp : p < hM;  q : ℕ;  hq : q < hM
  --> ⊢ Hm (GG 0) sV sR hbeta htau chem hgq hkq hk1 her (m hy) dd (fun p => s p - m hsy p) (m hy1) (m hF) (fun a => m (hys a)) p q - (ov (s p)) (m hy q) = hE p q
  have cp := hcl_lt F hp; have cq := hcl_lt F hq
  --> cp : hcl p < 4;  cq : hcl q < 4
  have v (a) := gramB F.B (B := pot (sV a)) (A := hVe a) (by unfold sV; /-> az : ∀ k < ny, yisP k ≠ 0 → a✝ k = 0;  pw : ∀ k < ny, (ov (ee k)) (ww u - lc ny a✝ yF) = 0;  sp : ∀ (f : ℕ → Fn), lc hM c f = lc o_M (co o_φ u) f + lc ny a✝ fun k => f (o_M + k);  q' : quad hM hB c = quad o_M hH (co o_φ u) + ∑ k ∈ range ny, yH k * a✝ k ^ 2;  a : ℕ  ⊢ Sel (pot (if a < 3 then pl (10 + a) (ax (nucP a)) else pl (13 + (a - 3)) (ax (nucP (a - 3))))) -/ split_ifs <;> apply sel_pot)
    (fun m n => by unfold sV hVe; split_ifs; exacts [bV_eq .., bW_eq ..]) cp cq
  --> v : ∀ (a : ℕ) (C D : ℕ → ℝ), ((pot (sV a)) (fam (hcl p) C)) (fam (hcl q) D) = if hcl p = hcl q then ∑ t ∈ range (b_len (hcl q)), C t * if t < b_len (hcl q) then ∑ u ∈ range (b_len (hcl q)), D u * if t < b_len (hcl q) ∧ u < b_len (hcl q) then hVe a (b_off (hcl q) + t) (b_off (hcl q) + u) else 0 else 0 else 0
  have r (a) := gramB F.B (B := pot (sR a)) (A := hRe a) (by unfold sR; /-> az : ∀ k < ny, yisP k ≠ 0 → a✝ k = 0;  pw : ∀ k < ny, (ov (ee k)) (ww u - lc ny a✝ yF) = 0;  sp : ∀ (f : ℕ → Fn), lc hM c f = lc o_M (co o_φ u) f + lc ny a✝ fun k => f (o_M + k);  q' : quad hM hB c = quad o_M hH (co o_φ u) + ∑ k ∈ range ny, yH k * a✝ k ^ 2;  a : ℕ  ⊢ Sel (pot (if a < 3 then pl (20 + a) (ax (nucP a)) else pl (23 + (a - 3)) (ax (nucP (a - 3))))) -/ split_ifs <;> apply sel_pot)
    (fun m n => by unfold sR hRe; split_ifs; exacts [bR_eq .., bO_eq ..]) cp cq
  --> r : ∀ (a : ℕ) (C D : ℕ → ℝ), ((pot (sR a)) (fam (hcl p) C)) (fam (hcl q) D) = if hcl p = hcl q then ∑ t ∈ range (b_len (hcl q)), C t * if t < b_len (hcl q) then ∑ u ∈ range (b_len (hcl q)), D u * if t < b_len (hcl q) ∧ u < b_len (hcl q) then hRe a (b_off (hcl q) + t) (b_off (hcl q) + u) else 0 else 0 else 0
  have s0 (a : ℕ) : (if a < 3 then m hy else dd) = m (hsv a) := by unfold hsv; /-> ⊢ (if a < 3 then m hy else dd) = m fun p t => if a < 3 then hy p t else hd p t -/ split_ifs <;> rfl
  have s1 (p) {c} (hc : c < 4) (X) : ov (s p) (fam c X) = if p < o_M then (if o_ocl p = c then ∑ t ∈ range (b_len c), X t * sB p t else 0) else 0 := by
    by_cases h : p < o_M <;> simp [s, h, sB_eq F.B F.S, hc]
  have s2 : ov (s p) (s q) = h15 p q := by by_cases h : p < o_M <;> by_cases k : q < o_M <;> simp [s, h15, h, k, sS_eq F.B F.S]
  simp only [Hm, s0]
  simp only [m, dd, map_sub, LinearMap.sub_apply, ov_comm (fam ..) (s _), Af_eq, v, r, gramB F.B sel_ov bS_eq cp cq, gramB F.B sel_gr bK_eq cp cq,
    gramB F.B (sel_G _) (bG_eq 0) cp cq, s2, s1 _ cq, s1 _ cp]; rfl
def rk (n : ℕ) (N : ℕ → ℝ) (y : ℕ → Fn) : BF := bs n N fun k => (ov.flip (y k)).smulRight (ov.flip (y k))
theorem rk_eq (n N y u v) : rk n N y u v = ∑ k ∈ range n, N k * (ov u (y k) * ov v (y k)) := by simp [rk, bs_eq]
def UM : BF := ∑ a ∈ range 3, pot (pl (gls 0 + a) (ax (nucP a)))
theorem UM_eq (u v) : UM u v = ∑ a ∈ range 3, pot (pl (gls 0 + a) (ax (nucP a))) u v := by simp [UM]
theorem dual (F : Base) {t r η : ℝ} (ht : 0 < t) (hr : 0 < r) (e1 : 0 < η) (hη : η * (1 + yeps) + t * hth + r ≤ eta1 * (1 + yeps)) (u f g y) :
    2 * ov f (ww u) - (1 / η * ((GG 0).B (f - g) (f - g) - rk ny (fun k => 1 / yD k) yF (f - g) (f - g)) + rk ny yN yF f f +
      1 / r * (((1 + t) * hth) ^ 2 * Af (rootk ^ 2) y y - 2 * ((1 + t) * hth) * ov g y + (GG 0).B g g) +
      ((1 + t) * hth * Af (rootk ^ 2) y y + (1 + 1 / t) * (UM y y + 2 * gth 0 * rootk ^ 2 * ov y y) + (1 + t) * rk ny elam ee y y)) ≤ Sl u := by
  obtain ⟨_, ⟨_, _, _, kk, ye, g2, ng, nc, o0, o4, t1, t2⟩, cM, ps, ck, _⟩ := F.N
  --> left✝³ : ∀ p < o_M, ∀ m < o_n, o_off p ≤ m ∧ m < o_off p + o_len p ∨ chiC p m = 0
  --> left✝² : ∀ a < 6, 0 < hbeta a;  left✝¹ : 0 < hk1;  left✝ : 0 < her;  kk : 0 ≤ gkk 0;  ye : 0 < yeps
  --> g2 : 0 < gh2 0;  ng : 0 < ngr;  nc : gnc 0 = 3;  o0 : eof 0 0 = 0;  o4 : eof 0 4 = ny
  --> t1 : htot / 2 ≤ htau / 2 - hgq - 12 * gh2 0 - gth 0
  --> t2 : htot * rootk ^ 2 ≤ -(chem + hkq + hk1 + gkk 0)
  --> cM : ∀ a < 3, ∀ ii < mshn (20 + a) + 1, 0 ≤ chkM a (mdeg (20 + a)) (msh (20 + a) ii 0) (msh (20 + a) (ii + 1) 0) 0 + ∑ kk ∈ range (mdeg (20 + a)), min 0 (chkM a (mdeg (20 + a)) (msh (20 + a) ii 0) (msh (20 + a) (ii + 1) 0) (kk + 1))
  --> ps : psd ny fun i j => (if i = j then yD i else 0) - (yA i j + 1 / yeps * (yA i j - 2 * y3 i j + y4 i j))
  --> ck : ∀ k < ny, ecl k < 4 ∧ 0 < yD k ∧ 0 < yH k ∧ 0 ≤ elam k
  --> right✝ : (psd ny fun i j => yGr i j - if i = j then 1e-6 else 0) ∧ (psd hM fun p q => if hoff p = 0 ∧ hoff q = 0 then hE p q - hB p q else if p = q then 1 else 0) ∧ True
  obtain ⟨a, w, az, pw, ew, sl⟩ := slack1 F u
  --> a : ℕ → ℝ;  w : Fn;  az : ∀ k < ny, yisP k ≠ 0 → a k = 0;  pw : ∀ k < ny, (ov (ee k)) w = 0
  --> ew : ww u = lc ny a yF + w
  --> sl : ∑ k ∈ range ny, yH k * a k ^ 2 + ((htau / 2 - hgq) * (gr w) w - (chem + hkq + hk1) * (ov w) w - her * ((Af (rootk ^ 2)) w) w - ∑ a ∈ range 6, (1 + hbeta a) * ((pot (sV a)) w) w) ≤ Sl u
  refine le_trans ?_ sl
  --> ⊢ … ≤ ∑ k ∈ range ny, yH k * a k ^ 2 + ((htau / 2 - hgq) * (gr w) w - (chem + hkq + hk1) * (ov w) w - her * ((Af (rootk ^ 2)) w) w - ∑ a ∈ range 6, (1 + hbeta a) * ((pot (sV a)) w) w)
  have re := resolvent (GG_ok F.P two_pos) e1 ye (y := yF) (b := fun k => fam (ecl k) (yb2 k)) (D := yD) (psd_congr ps fun i hi j hj => by
    --> i : ℕ;  hi : i < ny;  j : ℕ;  hj : j < ny
    --> ⊢ (if i = j then yD i else 0) - (yA i j + 1 / yeps * (yA i j - 2 * y3 i j + y4 i j)) = (if i = j then yD i else 0) - (((Af (GG 0).κ) (yF i)) (yF j) + 1 / yeps * (((Af (GG 0).κ) (yF i)) (yF j) - 2 * (ov (fam (ecl i) (yb2 i))) (yF j) + ((GG 0).B (fam (ecl i) (yb2 i))) (fam (ecl j) (yb2 j))))
    have a := (ck i hi).1; have b := (ck j hj).1
    --> az : ∀ k < ny, yisP k ≠ 0 → a✝ k = 0;  ew : ww u = lc ny a✝ yF + w
    --> sl : ∑ k ∈ range ny, yH k * a✝ k ^ 2 + … ≤ Sl u;  a : ecl i < 4;  b : ecl j < 4
    simp only [yF, Af_eq, gramB F.B sel_ov bS_eq a b, gramB F.B sel_gr bK_eq a b, gramB F.B (sel_G _) (bG_eq 0) a b]; rfl) w (f - g)
    fun k hk => ⟨(ck k hk).2.1, mix_perp pw _ _⟩
  --> re : 2 * (ov (f - g)) w - 1 / η * (((GG 0).B (f - g)) (f - g) - ∑ k ∈ range ny, 1 / yD k * ((ov (f - g)) (yF k) * (ov (f - g)) (yF k))) ≤ η * (1 + yeps) * ((Af (GG 0).κ) w) w
  rw [← rk_eq, map_sub ov, LinearMap.sub_apply] at re
  --> re : 2 * ((ov f) w - (ov g) w) - 1 / η * (((GG 0).B (f - g)) (f - g) - ((rk ny (fun k => 1 / yD k) yF) (f - g)) (f - g)) ≤ …
  have rs := (GG_ok F.P two_pos).res hr (((1 + t) * hth) • y) g w
  --> rs : 2 * (ov g) w - 2 * ((Af (GG 0).κ) (((1 + t) * hth) • y)) w ≤ r * ((Af (GG 0).κ) w) w + 1 / r * (((Af (GG 0).κ) (((1 + t) * hth) • y)) (((1 + t) * hth) • y) - 2 * (ov g) (((1 + t) * hth) • y) + ((GG 0).B g) g)
  simp only [map_smul, LinearMap.smul_apply, smul_eq_mul] at rs
  --> rs : 2 * (ov g) w - 2 * ((1 + t) * hth * ((Af (rootk ^ 2)) y) w) ≤ r * ((Af (rootk ^ 2)) w) w + 1 / r * ((1 + t) * hth * ((1 + t) * hth * ((Af (rootk ^ 2)) y) y) - 2 * ((1 + t) * hth * (ov g) y) + ((GG 0).B g) g)
  have lo : 2 * ov f (lc ny a yF) - rk ny yN yF f f ≤ ∑ k ∈ range ny, yH k * a k ^ 2 := by
    rw [lc_right, mul_sum, rk_eq, ← sum_sub_distrib]; refine sle fun k hk => ?_
    --> k : ℕ;  hk : k < ny
    --> ⊢ 2 * (a k * (ov f) (yF k)) - yN k * ((ov f) (yF k) * (ov f) (yF k)) ≤ yH k * a k ^ 2
    rw [yN]; split_ifs with h; swap; /-> h : ¬yisP k = 0  ⊢ 2 * (a k * (ov f) (yF k)) - 0 * ((ov f) (yF k) * (ov f) (yF k)) ≤ yH k * a k ^ 2 -/ simp [az k hk h]
    --> h : yisP k = 0
    --> ⊢ 2 * (a k * (ov f) (yF k)) - 1 / yH k * ((ov f) (yF k) * (ov f) (yF k)) ≤ yH k * a k ^ 2
    have := (ck k hk).2.2.1
    --> this : 0 < yH k
    rw [← sub_nonneg]; refine (by positivity : 0 ≤ (yH k * a k - ov f (yF k)) ^ 2 / yH k).trans_eq ?_; field_simp; /-> ⊢ (yH k * a k - (ov f) (yF k)) ^ 2 = yH k ^ 2 * a k ^ 2 - (ov f) (yF k) * (yH k * a k * 2 - (ov f) (yF k)) -/ ring
  have t0 : pot (tU 0) (w - y) (w - y) ≤ hth * Af (rootk ^ 2) (w - y) (w - y) + rk ny elam ee y y - 2 * gth 0 * rootk ^ 2 * ov (w - y) (w - y) := by
    have t := tree_ok F.P F.B F.R ng (w - y)
    --> ht : 0 < t✝;  hη : η * (1 + yeps) + t✝ * hth + r ≤ eta1 * (1 + yeps)
    --> rs : 2 * (ov g) w - 2 * ((1 + t✝) * hth * ((Af (rootk ^ 2)) y) w) ≤ r * ((Af (rootk ^ 2)) w) w + 1 / r * ((1 + t✝) * hth * ((1 + t✝) * hth * ((Af (rootk ^ 2)) y) y) - 2 * ((1 + t✝) * hth * (ov g) y) + ((GG 0).B g) g)
    --> t : ((pot (tU 0)) (w - y)) (w - y) - gth 0 * (gr (w - y)) (w - y) ≤ Numerics.get 0 * ((Af (rootk ^ 2)) (w - y)) (w - y) + ∑ k ∈ range (eof 0 4 - eof 0 0), elam (eof 0 0 + k) * (ov (ee (eof 0 0 + k))) (w - y) ^ 2
    simp only [o0, o4, zero_add, Nat.sub_zero] at t
    --> t : … ≤ … + ∑ x ∈ range ny, elam x * (ov (ee x)) (w - y) ^ 2
    rw [scongr (n := ny) (g := fun k => elam k * (ov y (ee k) * ov y (ee k))) fun k hk => by rw [map_sub, pw k hk, ov_comm y]; ring, ← rk_eq] at t
    --> t : … ≤ … + ((rk ny elam ee) y) y
    rw [hth]; rw [Af_eq] at t ⊢; /-> t : … ≤ Numerics.get 0 * (1 / 2 * (gr (w - y)) (w - y) + rootk ^ 2 * (ov (w - y)) (w - y)) + ((rk ny elam ee) y) y  ⊢ ((pot (tU 0)) (w - y)) (w - y) ≤ (2 * gth 0 + Numerics.get 0) * (1 / 2 * (gr (w - y)) (w - y) + rootk ^ 2 * (ov (w - y)) (w - y)) + ((rk ny elam ee) y) y - … -/ linarith only [t]
  have t4 : ov w w ≤ (1 + 1 / t) * ov y y + (1 + t) * ov (w - y) (w - y) := by
    have := ov_young ht y (w - y); simp only [map_sub, LinearMap.sub_apply, ov_comm w y] at this ⊢; /-> this : 2 * ((ov y) w - (ov y) y) ≤ t * ((ov w) w - (ov y) w - ((ov y) w - (ov y) y)) + 1 / t * (ov y) y  ⊢ (ov w) w ≤ (1 + 1 / t) * (ov y) y + (1 + t) * ((ov w) w - (ov y) w - ((ov y) w - (ov y) y)) -/ linarith only [this]
  have t4 := mul_le_mul_of_nonneg_left t4 (mul_nonneg (F.R.1 0 ng).1.le (sq_nonneg rootk))
  --> t4 : gth 0 * rootk ^ 2 * (ov w) w ≤ gth 0 * rootk ^ 2 * ((1 + 1 / t) * (ov y) y + (1 + t) * (ov (w - y)) (w - y))
  generalize ov (w - y) (w - y) = X at t0 t4
  --> X : ℝ;  t0 : ((pot (tU 0)) (w - y)) (w - y) ≤ … - 2 * gth 0 * rootk ^ 2 * X
  --> t4 : gth 0 * rootk ^ 2 * (ov w) w ≤ gth 0 * rootk ^ 2 * ((1 + 1 / t) * (ov y) y + (1 + t) * X)
  have t := ((tU_ge 0 w).trans (tU_young F.R ng kk ht w y)).trans (add_le_add le_rfl (mul_le_mul_of_nonneg_left t0 (by positivity)))
  --> ht : 0 < t✝;  hη : η * (1 + yeps) + t✝ * hth + r ≤ eta1 * (1 + yeps)
  --> rs : 2 * (ov g) w - 2 * ((1 + t✝) * hth * ((Af (rootk ^ 2)) y) w) ≤ r * ((Af (rootk ^ 2)) w) w + 1 / r * ((1 + t✝) * hth * ((1 + t✝) * hth * ((Af (rootk ^ 2)) y) y) - 2 * ((1 + t✝) * hth * (ov g) y) + ((GG 0).B g) g)
  --> t4✝ : (ov w) w ≤ (1 + 1 / t✝) * (ov y) y + (1 + t✝) * (ov (w - y)) (w - y)
  --> t4 : gth 0 * rootk ^ 2 * (ov w) w ≤ gth 0 * rootk ^ 2 * ((1 + 1 / t✝) * (ov y) y + (1 + t✝) * X)
  --> t : ∑ a ∈ range (gnc 0), ((pot (pl (gls 0 + a) (ax (gz 0 a)))) w) w - gkk 0 * (ov w) w ≤ (1 + 1 / t✝) * ∑ a ∈ range (gnc 0), ((pot (pl (gls 0 + a) (ax (gz 0 a)))) y) y + (1 + t✝) * (hth * ((Af (rootk ^ 2)) (w - y)) (w - y) + ((rk ny elam ee) y) y - 2 * gth 0 * rootk ^ 2 * X)
  --> ⊢ 2 * (ov f) (ww u) - (… + 1 / r * (((1 + t✝) * hth) ^ 2 * ((Af (rootk ^ 2)) y) y - 2 * ((1 + t✝) * hth) * (ov g) y + ((GG 0).B g) g) + ((1 + t✝) * hth * ((Af (rootk ^ 2)) y) y + (1 + 1 / t✝) * … + (1 + t✝) * ((rk ny elam ee) y) y)) ≤ …
  simp only [nc, gz, if_true, ← UM_eq y y, map_sub, LinearMap.sub_apply, Af_comm _ w y] at t
  --> t : ∑ x ∈ range 3, ((pot (pl (gls 0 + x) (ax (nucP x)))) w) w - gkk 0 * (ov w) w ≤ (1 + 1 / t✝) * (UM y) y + (1 + t✝) * (hth * (((Af (rootk ^ 2)) w) w - ((Af (rootk ^ 2)) y) w - (((Af (rootk ^ 2)) y) w - ((Af (rootk ^ 2)) y) y)) + ((rk ny elam ee) y) y - 2 * gth 0 * rootk ^ 2 * X)
  have t3 := mul_le_mul_of_nonneg_right hη (show 0 ≤ Af (rootk ^ 2) w w by have := gr_nonneg w; have := ov_nonneg w; rw [Af_eq]; /-> this✝ : 0 ≤ (gr w) w;  this : 0 ≤ (ov w) w  ⊢ 0 ≤ 1 / 2 * (gr w) w + rootk ^ 2 * (ov w) w -/ positivity)
  --> t3 : (η * (1 + yeps) + t✝ * hth + r) * ((Af (rootk ^ 2)) w) w ≤ eta1 * (1 + yeps) * ((Af (rootk ^ 2)) w) w
  rw [ew, map_add]
  --> ⊢ 2 * ((ov f) (lc ny a yF) + (ov f) w) - … ≤ …
  have m a (ha : a < 3) : (1 + hbeta a) * pot (pl (10 + a) (ax (nucP a))) w w + (1 + hbeta (3 + a)) * pot (pl (13 + a) (ax (nucP a))) w w ≤
      pot (pl (gls 0 + a) (ax (nucP a))) w w + gh2 0 * (4 * gr w w) := by
    refine ((((hpot (gp_w ..) w w).mul _).add ((hpot (gp_w ..) w w).mul _)).le ((hpot (gp_w ..) w w).add ((hpot (i2_w _) w w).mul (gh2 0))) (ax (nucP a)) fun x p => ?_).trans
      (add_le_add le_rfl (mul_le_mul_of_nonneg_left (hardyF (ax (nucP a)) w) g2.le))
    --> x : Space;  p : 0 < ‖x - ax (nucP a)‖
    --> ⊢ (1 + hbeta a) * (gp (lnn (10 + a)) (lcf (10 + a)) (lex (10 + a)) (ax (nucP a)) x * (ev w x * ev w x)) + (1 + hbeta (3 + a)) * (gp (lnn (13 + a)) (lcf (13 + a)) (lex (13 + a)) (ax (nucP a)) x * (ev w x * ev w x)) ≤ gp (lnn (gls 0 + a)) (lcf (gls 0 + a)) (lex (gls 0 + a)) (ax (nucP a)) x * (ev w x * ev w x) + gh2 0 * (i2 (ax (nucP a)) x * (ev w x * ev w x))
    have := mul_nonneg (chk ((((minorant_poles (gh2 0) 0 (.inl g2)).add (mlis 1 (gls 0 + a))).add (mlis (-(1 + hbeta a)) (10 + a))).add (mlis (-(1 + hbeta (3 + a))) (13 + a))) (cM a ha) le_rfl p p.le) (sq_nonneg (ev w x))
    --> this : 0 ≤ (gh2 0 / ‖x - ax (nucP a)‖ ^ 2 + 0 / ‖x - ax (nucP a)‖ + 1 * gl (gls 0 + a) ‖x - ax (nucP a)‖ + -(1 + hbeta a) * gl (10 + a) ‖x - ax (nucP a)‖ + -(1 + hbeta (3 + a)) * gl (13 + a) ‖x - ax (nucP a)‖) * ev w x ^ 2
    simp only [i2, gp, gl] at this ⊢; linear_combination this
  have m := sle m
  --> m : ∑ i ∈ range 3, ((1 + hbeta i) * ((pot (pl (10 + i) (ax (nucP i)))) w) w + (1 + hbeta (3 + i)) * ((pot (pl (13 + i) (ax (nucP i)))) w) w) ≤ ∑ i ∈ range 3, (((pot (pl (gls 0 + i) (ax (nucP i)))) w) w + gh2 0 * (4 * (gr w) w))
  simp only [sum_range_succ, sum_range_zero, sV, Nat.reduceLT, Nat.reduceAdd, Nat.reduceSub, if_true, if_false, Af_eq, htot, hth] at t m t1 t2 t3 re rs ⊢
  --> t1 : (her + Numerics.get 0 + eta1 * (1 + yeps)) / 2 ≤ htau / 2 - hgq - 12 * gh2 0 - gth 0
  --> t2 : (her + Numerics.get 0 + eta1 * (1 + yeps)) * rootk ^ 2 ≤ -(chem + hkq + hk1 + gkk 0)
  --> re : … ≤ η * (1 + yeps) * (1 / 2 * (gr w) w + rootk ^ 2 * (ov w) w)
  --> rs : 2 * (ov g) w - 2 * ((1 + t✝) * (2 * gth 0 + Numerics.get 0) * (1 / 2 * (gr y) w + rootk ^ 2 * (ov y) w)) ≤ r * (1 / 2 * (gr w) w + rootk ^ 2 * (ov w) w) + 1 / r * ((1 + t✝) * (2 * gth 0 + Numerics.get 0) * ((1 + t✝) * (2 * gth 0 + Numerics.get 0) * (1 / 2 * (gr y) y + rootk ^ 2 * (ov y) y)) - 2 * ((1 + t✝) * (2 * gth 0 + Numerics.get 0) * (ov g) y) + ((GG 0).B g) g)
  --> t3 : (η * (1 + yeps) + t✝ * (2 * gth 0 + Numerics.get 0) + r) * (1 / 2 * (gr w) w + rootk ^ 2 * (ov w) w) ≤ eta1 * (1 + yeps) * (1 / 2 * (gr w) w + rootk ^ 2 * (ov w) w)
  --> ⊢ (long)
  linarith only [t, m, re, lo, rs, t3, t4, mul_le_mul_of_nonneg_right t1 (gr_nonneg w), mul_le_mul_of_nonneg_right t2 (ov_nonneg w)]
end W
end
end

-- Module Cls
def Cls.Facts : Prop :=
  (∀ «c» : ℕ, «c» < (Numerics.«ncl») → (((0 : ℝ) < (Numerics.«ck3» «c»)) ∧ (((0 : ℝ) < (Numerics.«ctu» «c»)) ∧ (((0 : ℝ) < (Numerics.«ceu» «c»)) ∧ (((0 : ℝ) < (Numerics.«ceta» «c»)) ∧ (∀ «ii» : ℕ, «ii» < ((Numerics.«mshn» ((27 : ℕ) + ((5 : ℕ) * «c»))) + (1 : ℕ)) → ((0 : ℝ) ≤ … (the rest restates the numerics in Lean)
section
set_option maxHeartbeats 300000
set_option autoImplicit false
noncomputable section
namespace W
open QM Finset Real Numerics
theorem mlo {n r₀} (c v s L) : Minorant r₀ n (fun x => c * lo v (lnn L) (fun k => s * lcf L k) (lex L) x) (blo c v s L n) := mgs c _ _ _
theorem mhd {n} (y z : ℝ) {g l : ℝ} (a) (hg : 0 ≤ g) (hl : 0 ≤ l) (h : 0 < y ∨ y = 0 ∧ 0 ≤ z) :
    Minorant 0 n (fun x => y / x ^ 2 + z / x + g * hdy a l x) (bhd y z g a l n) := by
  intro r R x p q s t u
  --> r R x : ℝ;  p : 0 ≤ 0;  q : 0 ≤ r;  s : 0 < x;  t : r ≤ x;  u : r < R → x ≤ R
  --> ⊢ ∑ k ∈ range (n + 1), bhd y z g a l n r R k * (if r < R then (x ^ 2 - r ^ 2) / (R ^ 2 - r ^ 2) else 0) ^ k ≤ … x
  have e1 : exp (-|a| * x ^ 2) ≤ exp (-|a| * r ^ 2) := exp_le_exp.2 (mul_le_mul_of_nonpos_left (by gcongr) (by simp))
  by_cases k : r < R
  --> k : r < R
  · have := (minorant_poles (n := n) y (z + g * (2 * l * exp (-|a| * R ^ 2))) (h.imp id fun h => ⟨h.1, by have := h.2; positivity⟩)).add
      (mcon (-g * (exp (-|a| * r ^ 2) * (l ^ 2 + 2 * |a| * l * R)))) r R x p q s t u
    --> this : ∑ k ∈ range (n + 1), (fun r_1 R_1 k => qm_below_poles y (z + g * (2 * l * rexp (-|a| * R ^ 2))) n r_1 R_1 k + bcon (-g * (rexp (-|a| * r ^ 2) * (l ^ 2 + 2 * |a| * l * R))) k) r R k * (if r < R then (x ^ 2 - r ^ 2) / (R ^ 2 - r ^ 2) else 0) ^ k ≤ (fun x => y / x ^ 2 + (z + g * (2 * l * rexp (-|a| * R ^ 2))) / x + -g * (rexp (-|a| * r ^ 2) * (l ^ 2 + 2 * |a| * l * R))) x
    simp only [bhd, if_pos k] at this ⊢; refine this.trans ?_
    --> this : ∑ x_1 ∈ range (n + 1), (qm_below_poles y … n r R x_1 + bcon … x_1) * ((x ^ 2 - r ^ 2) / (R ^ 2 - r ^ 2)) ^ x_1 ≤ …
    --> ⊢ y / x ^ 2 + (z + g * (2 * l * rexp (-|a| * R ^ 2))) / x + -g * (rexp (-|a| * r ^ 2) * (l ^ 2 + 2 * |a| * l * R)) ≤ y / x ^ 2 + z / x + g * hdy a l x
    have u := u k
    --> u : x ≤ R
    have e2 : exp (-|a| * R ^ 2) ≤ exp (-|a| * x ^ 2) := exp_le_exp.2 (mul_le_mul_of_nonpos_left (by gcongr) (by simp))
    have a1 : g * (exp (-|a| * x ^ 2) * (l ^ 2 + 2 * |a| * l * x)) ≤ g * (exp (-|a| * r ^ 2) * (l ^ 2 + 2 * |a| * l * R)) := by gcongr g * (?_ * (_ + _ * ?_))
    have a2 := mul_le_mul_of_nonneg_left e2 (by positivity : 0 ≤ g * 2 * l / x)
    --> a2 : g * 2 * l / x * rexp (-|a| * R ^ 2) ≤ g * 2 * l / x * rexp (-|a| * x ^ 2)
    rw [hdy]; /-> ⊢ … ≤ y / x ^ 2 + z / x + g * (rexp (-|a| * x ^ 2) * (2 * l / x - 2 * |a| * l * x - l ^ 2)) -/ linear_combination a1 + a2
  --> k : ¬r < R
  · have := (minorant_poles (n := n) y z h).add (mcon (-g * (exp (-|a| * r ^ 2) * l ^ 2 + l * (|a| + 2) * exp (-|a| * r ^ 2 / 2)))) r R x p q s t u
    --> this : ∑ k ∈ range (n + 1), (fun r_1 R k => qm_below_poles y z n r_1 R k + bcon (-g * (rexp (-|a| * r ^ 2) * l ^ 2 + l * (|a| + 2) * rexp (-|a| * r ^ 2 / 2))) k) r R k * (if r < R then (x ^ 2 - r ^ 2) / (R ^ 2 - r ^ 2) else 0) ^ k ≤ (fun x => y / x ^ 2 + z / x + -g * (rexp (-|a| * r ^ 2) * l ^ 2 + l * (|a| + 2) * rexp (-|a| * r ^ 2 / 2))) x
    simp only [bhd, if_neg k] at this ⊢; refine this.trans ?_
    --> this : ∑ x ∈ range (n + 1), (qm_below_poles y z n r R x + bcon … x) * 0 ^ x ≤ …
    --> ⊢ y / x ^ 2 + z / x + -g * (rexp (-|a| * r ^ 2) * l ^ 2 + l * (|a| + 2) * rexp (-|a| * r ^ 2 / 2)) ≤ y / x ^ 2 + z / x + g * hdy a l x
    have b : 2 * |a| * x ≤ (|a| + 2) * exp (|a| * x ^ 2 / 2) := le_trans (by nlinarith only [mul_nonneg (abs_nonneg a) (sq_nonneg (x - 1)), sq_nonneg (|a| * x)])
      (mul_le_mul_of_nonneg_left (add_one_le_exp _) (by positivity))
    have c : 2 * |a| * x * exp (-|a| * x ^ 2) ≤ (|a| + 2) * exp (-|a| * r ^ 2 / 2) := by
      refine (mul_le_mul_of_nonneg_right b (exp_pos _).le).trans ?_
      --> ⊢ (|a| + 2) * rexp (|a| * x ^ 2 / 2) * rexp (-|a| * x ^ 2) ≤ (|a| + 2) * rexp (-|a| * r ^ 2 / 2)
      rw [mul_assoc, ← exp_add]; gcongr _ * exp ?_; /-> ⊢ |a| * x ^ 2 / 2 + -|a| * x ^ 2 ≤ -|a| * r ^ 2 / 2 -/ linarith only [exp_le_exp.1 e1]
    rw [hdy]; linear_combination mul_le_mul_of_nonneg_left c (mul_nonneg hg hl) + mul_le_mul_of_nonneg_left e1 (mul_nonneg hg (sq_nonneg l)) + (by positivity : 0 ≤ g * exp (-|a| * x ^ 2) * (2 * l / x))
def fl (R : Space) (A : ℕ → ℝ) := lc f_n A (ff R)
theorem tr_fl (R A) : tr R (fl 0 A) = fl R A := by simp only [fl, tr_lc, tr_ff]
theorem fS_eq (R f g) : ov (ff R f) (ff R g) = fS f g := by rw [← tr_ff R f, ← tr_ff R g, ov_tr]; /-> ⊢ (ov (ff 0 f)) (ff 0 g) = fS f g -/ exact ov_pr ..
theorem fA_eq (R f g) : Af (rootk ^ 2) (ff R f) (ff R g) = fA f g := by
  have := gr_tr R (ff 0 f + ff 0 g)
  --> this : (gr ((tr R) (ff 0 f + ff 0 g))) ((tr R) (ff 0 f + ff 0 g)) = (gr (ff 0 f + ff 0 g)) (ff 0 f + ff 0 g)
  simp only [map_add, LinearMap.add_apply, gr_tr] at this
  --> this : (gr (ff 0 f)) (ff 0 f) + (gr ((tr R) (ff 0 g))) ((tr R) (ff 0 f)) + ((gr ((tr R) (ff 0 f))) ((tr R) (ff 0 g)) + (gr (ff 0 g)) (ff 0 g)) = (gr (ff 0 f)) (ff 0 f) + (gr (ff 0 g)) (ff 0 f) + ((gr (ff 0 f)) (ff 0 g) + (gr (ff 0 g)) (ff 0 g))
  have e : gr (ff 0 f) (ff 0 g) = fK f g := gr_pr ..
  simp only [tr_ff, gr_comm (ff _ g) (ff _ f), e] at this
  --> this : (gr (ff 0 f)) (ff 0 f) + (gr (ff R f)) (ff R g) + ((gr (ff R f)) (ff R g) + (gr (ff 0 g)) (ff 0 g)) = (gr (ff 0 f)) (ff 0 f) + fK f g + (fK f g + (gr (ff 0 g)) (ff 0 g))
  rw [Af_eq, fS_eq, fA]; /-> ⊢ 1 / 2 * (gr (ff R f)) (ff R g) + rootk ^ 2 * fS f g = 1 / 2 * fK f g + rootk ^ 2 * fS f g -/ linarith
theorem gB_tr (R a u v) : gB a (tr R u) (tr R v) = gB a u v := by
  simp only [gB_eq, gk]; rw [← integral_add_right_eq_self _ R]; congr 1; funext x; rw [← integral_add_right_eq_self _ R]; /-> x : Space  ⊢ ∫ (x_1 : Space), ev ((tr R) u) (x + R) * ev ((tr R) v) (x_1 + R) * ga a 0 (x + R - (x_1 + R)) ∂volume = ∫ (y : Space), ev u x * ev v y * ga a 0 (x - y) -/ simp
theorem fG_eq (R f g) : (GG 0).B (ff R f) (ff R g) = fG f g := by
  rw [Gr.B_eq, fS_eq, ← tr_ff R f, ← tr_ff R g]; simp only [gB_tr]; simp only [ff, gB_pr]; /-> ⊢ geps 0 * fS f g + ∑ x ∈ range (lnn (3 + 0)), lcf (3 + 0) x * ((fTy (WithLp.ofLp 0 0) (f_x f)).e (fTy (WithLp.ofLp 0 0) (f_x g)) 0 0 |lex (3 + 0) x| 0 * (fTy (WithLp.ofLp 0 1) (f_y f)).e (fTy (WithLp.ofLp 0 1) (f_y g)) 0 0 |lex (3 + 0) x| 0 * (fTy (WithLp.ofLp 0 2) (f_z f)).e (fTy (WithLp.ofLp 0 2) (f_z g)) 0 0 |lex (3 + 0) x| 0) = fG f g -/ rfl
def Vm (c : ℕ) (R x : Space) := i1 R x - epsH * i2 R x - gp (lnn 0) (fun k => cq c k * lcf 0 k) (lex 0) R x
theorem Vm_w (c R) : Weight (Vm c R) := by unfold Vm; /-> ⊢ Weight fun x => i1 R x - epsH * i2 R x - gp (lnn 0) (fun k => cq c k * lcf 0 k) (lex 0) R x -/ fun_prop
def m0 (c : ℕ) (P : Space) (u : Fn) := pot (pl (cS c) P) (zz u) (zz u) + pot (pl (cA c) P) (zz u) (zz u) + 2 * pot (pl (cS c) P) (zz u) (vv u) +
  kin (pl (cG c) P) (zz u) (zz u)
variable {c : ℕ} {R : Space} {w : Fin 4 → ℝ} {P : Fin 4 → Space}
theorem muon_le (F : Base) (C : Cls.Facts) (hc : c < ncc) (I : Itp R (cvar c) w P) (u) :
    pot (Vm c R) u u ≤ ∑ j, w j * m0 c (P j) u + (hgq - csg c * cerr c) * gr (vv u) (vv u) + (hkq - ck3 c) * ov (vv u) (vv u) +
      csg c * ∑ k ∈ range (cn c), elam (ce c k) * ov (fl R (ef (ce c k))) (vv u) ^ 2 := by
  obtain ⟨t, σ, h2, l, γ, n1, k1, k2, k3, k4⟩ := C.2.1 c hc
  --> t : 0 < ct c;  σ : 0 < csg c;  h2 : 0 < gh2 (cg c);  l : 0 ≤ clam c;  γ : 0 ≤ lcf (cG c) 0
  --> n1 : lnn (cG c) = 1
  --> k1 : ∀ ii < mshn (23 + 5 * c) + 1, 0 ≤ chk1 c (mdeg (23 + 5 * c)) (msh (23 + 5 * c) ii 0) (msh (23 + 5 * c) (ii + 1) 0) 0 + ∑ kk ∈ range (mdeg (23 + 5 * c)), min 0 (chk1 c (mdeg (23 + 5 * c)) (msh (23 + 5 * c) ii 0) (msh (23 + 5 * c) (ii + 1) 0) (kk + 1))
  --> k2 : ∀ ii < mshn (24 + 5 * c) + 1, 0 ≤ chk2 c (mdeg (24 + 5 * c)) (msh (24 + 5 * c) ii 0) (msh (24 + 5 * c) (ii + 1) 0) 0 + ∑ kk ∈ range (mdeg (24 + 5 * c)), min 0 (chk2 c (mdeg (24 + 5 * c)) (msh (24 + 5 * c) ii 0) (msh (24 + 5 * c) (ii + 1) 0) (kk + 1))
  --> k3 : ∀ ii < mshn (25 + 5 * c) + 1, 0 ≤ chk3 c (mdeg (25 + 5 * c)) (msh (25 + 5 * c) ii 0) (msh (25 + 5 * c) (ii + 1) 0) 0 + ∑ kk ∈ range (mdeg (25 + 5 * c)), min 0 (chk3 c (mdeg (25 + 5 * c)) (msh (25 + 5 * c) ii 0) (msh (25 + 5 * c) (ii + 1) 0) (kk + 1))
  --> k4 : ∀ ii < mshn (26 + 5 * c) + 1, 0 ≤ chk4 c (mdeg (26 + 5 * c)) (msh (26 + 5 * c) ii 0) (msh (26 + 5 * c) (ii + 1) 0) 0 + ∑ kk ∈ range (mdeg (26 + 5 * c)), min 0 (chk4 c (mdeg (26 + 5 * c)) (msh (26 + 5 * c) ii 0) (msh (26 + 5 * c) (ii + 1) 0) (kk + 1))
  obtain ⟨g0, hg, nc, _, b1, b2, em⟩ := C.2.2.1 c hc
  --> g0 : cg c ≠ 0;  hg : cg c < ngr;  nc : gnc (cg c) = 1;  left✝ : 0 < ct2 c
  --> b1 : csg c * (4 * gh2 (cg c) + gth (cg c) + Numerics.get (cg c) / 2 + cerr c) ≤ hgq
  --> b2 : csg c * Numerics.get (cg c) * rootk ^ 2 + ck2 c + ck3 c ≤ hkq
  have e := F.P.2.2.2.1.1
  --> e : 0 < epsH
  have γ' : 0 ≤ cgam c := mul_nonneg γ (exp_pos _).le
  let B (x) := csg c * (gh2 (cg c) * i2 R x + pl (gls (cg c)) R x) + (ck2 c - csg c * gkk (cg c))
  have hB : Weight B := by unfold B pl; /-> ⊢ Weight fun x => csg c * (gh2 (cg c) * i2 R x + gp (lnn (gls (cg c))) (lcf (gls (cg c))) (lex (gls (cg c))) R x) + (ck2 c - csg c * gkk (cg c)) -/ fun_prop
  have a := cover I (nS := lnn (cS c)) (cS := lcf (cS c)) (aS := lex (cS c)) (nA := lnn (cA c)) (cA := lcf (cA c)) (aA := lex (cA c))
    (a := lex (cG c) 0) (l := clam c) (Vm_w c R) hB t γ (fun x p => by
      --> x : Space;  p : 0 < ‖x - R‖
      --> ⊢ have r := ‖x - R‖; have A := lo (cvar c) (lnn (cA c)) (lcf (cA c)) (lex (cA c)) r + lcf (cG c) 0 * rexp (-|lex (cG c) 0| * cvar c) * hdy (lex (cG c) 0) (clam c) r; have b := B x + lo (cvar c) (lnn (cS c)) (fun k => -lcf (cS c) k) (lex (cS c)) r; have D := Vm c R x - lo (cvar c) (lnn (cS c)) (lcf (cS c)) (lex (cS c)) r; 0 ≤ A ∧ 0 ≤ b ∧ (1 + 1 / ct c) * D ≤ A ∧ (1 + ct c) * D ≤ b
      have q (s) {n} := mgs (r₀ := 0) (n := n) s (lnn 0) (fun k => cq c k * lcf 0 k) (lex 0)
      --> q : ∀ (s : ℝ) {n : ℕ}, Minorant 0 n (fun x => s * gs (lnn 0) (fun k => cq c k * lcf 0 k) (lex 0) x) fun r R k => ∑ j ∈ range (lnn 0), bgau (s * (cq c j * lcf 0 j)) |lex 0 j| n r R k
      have a1 := chk ((mhd 0 0 (lex (cG c) 0) γ' l (by simp)).add (mlo 1 (cvar c) 1 (cA c))) k1 le_rfl p p.le
      --> a1 : 0 ≤ 0 / ‖x - R‖ ^ 2 + 0 / ‖x - R‖ + cgam c * hdy (lex (cG c) 0) (clam c) ‖x - R‖ + 1 * lo (cvar c) (lnn (cA c)) (fun k => 1 * lcf (cA c) k) (lex (cA c)) ‖x - R‖
      have a2 := chk ((((minorant_poles _ 0 (.inl (mul_pos σ h2))).add (mlis (csg c) (gls (cg c)))).add (mcon (ck2 c - csg c * gkk (cg c)))).add (mlo 1 (cvar c) (-1) (cS c))) k2 le_rfl p p.le
      --> a2 : 0 ≤ csg c * gh2 (cg c) / ‖x - R‖ ^ 2 + 0 / ‖x - R‖ + csg c * gl (gls (cg c)) ‖x - R‖ + (ck2 c - csg c * gkk (cg c)) + 1 * lo (cvar c) (lnn (cS c)) (fun k => -1 * lcf (cS c) k) (lex (cS c)) ‖x - R‖
      have a3 := chk ((((mhd ((1 + 1 / ct c) * epsH) (-(1 + 1 / ct c)) (lex (cG c) 0) γ' l (.inl (by positivity))).add (mlo 1 (cvar c) 1 (cA c))).add (q (1 + 1 / ct c))).add
        (mlo (1 + 1 / ct c) (cvar c) 1 (cS c))) k3 le_rfl p p.le
      --> a3 : 0 ≤ (1 + 1 / ct c) * epsH / ‖x - R‖ ^ 2 + -(1 + 1 / ct c) / ‖x - R‖ + cgam c * hdy (lex (cG c) 0) (clam c) ‖x - R‖ + 1 * lo (cvar c) (lnn (cA c)) (fun k => 1 * lcf (cA c) k) (lex (cA c)) ‖x - R‖ + (1 + 1 / ct c) * gs (lnn 0) (fun k => cq c k * lcf 0 k) (lex 0) ‖x - R‖ + (1 + 1 / ct c) * lo (cvar c) (lnn (cS c)) (fun k => 1 * lcf (cS c) k) (lex (cS c)) ‖x - R‖
      have a4 := chk ((((((minorant_poles (csg c * gh2 (cg c) + (1 + ct c) * epsH) (-(1 + ct c)) (.inl (by positivity))).add (mlis (csg c) (gls (cg c)))).add
        (mcon (ck2 c - csg c * gkk (cg c)))).add (mlo 1 (cvar c) (-1) (cS c))).add (q (1 + ct c))).add (mlo (1 + ct c) (cvar c) 1 (cS c))) k4 le_rfl p p.le
      --> a4 : 0 ≤ (csg c * gh2 (cg c) + (1 + ct c) * epsH) / ‖x - R‖ ^ 2 + -(1 + ct c) / ‖x - R‖ + csg c * gl (gls (cg c)) ‖x - R‖ + (ck2 c - csg c * gkk (cg c)) + 1 * lo (cvar c) (lnn (cS c)) (fun k => -1 * lcf (cS c) k) (lex (cS c)) ‖x - R‖ + (1 + ct c) * gs (lnn 0) (fun k => cq c k * lcf 0 k) (lex 0) ‖x - R‖ + (1 + ct c) * lo (cvar c) (lnn (cS c)) (fun k => 1 * lcf (cS c) k) (lex (cS c)) ‖x - R‖
      simp only [one_mul, neg_one_mul, cgam, gl] at a1 a2 a3 a4
      --> a1 : 0 ≤ 0 / ‖x - R‖ ^ 2 + 0 / ‖x - R‖ + lcf (cG c) 0 * rexp (-|lex (cG c) 0| * cvar c) * hdy (lex (cG c) 0) (clam c) ‖x - R‖ + lo (cvar c) (lnn (cA c)) (fun k => lcf (cA c) k) (lex (cA c)) ‖x - R‖
      --> a2 : 0 ≤ … + csg c * gs (lnn (gls (cg c))) (lcf (gls (cg c))) (lex (gls (cg c))) ‖x - R‖ + (ck2 c - csg c * gkk (cg c)) + lo (cvar c) (lnn (cS c)) (fun k => -lcf (cS c) k) (lex (cS c)) ‖x - R‖
      --> a3 : 0 ≤ … + lcf (cG c) 0 * rexp (-|lex (cG c) 0| * cvar c) * hdy (lex (cG c) 0) (clam c) ‖x - R‖ + lo (cvar c) (lnn (cA c)) (fun k => lcf (cA c) k) (lex (cA c)) ‖x - R‖ + … + (1 + 1 / ct c) * lo (cvar c) (lnn (cS c)) (fun k => lcf (cS c) k) (lex (cS c)) ‖x - R‖
      --> a4 : 0 ≤ … + csg c * gs (lnn (gls (cg c))) (lcf (gls (cg c))) (lex (gls (cg c))) ‖x - R‖ + (ck2 c - csg c * gkk (cg c)) + lo (cvar c) (lnn (cS c)) (fun k => -lcf (cS c) k) (lex (cS c)) ‖x - R‖ + … + (1 + ct c) * lo (cvar c) (lnn (cS c)) (fun k => lcf (cS c) k) (lex (cS c)) ‖x - R‖
      simp only [B, Vm, i1, i2, gp]
      exact ⟨by linear_combination a1, by linear_combination a2, by linear_combination a3, by linear_combination a4⟩) (zz u) (vv u)
  --> a : ((pot (Vm c R)) (zz u + vv u)) (zz u + vv u) ≤ ∑ j, w j * (((pot (gp (lnn (cS c)) (lcf (cS c)) (lex (cS c)) (P j))) (zz u)) (zz u) + ((pot (gp (lnn (cA c)) (lcf (cA c)) (lex (cA c)) (P j))) (zz u)) (zz u) + 2 * ((pot (gp (lnn (cS c)) (lcf (cS c)) (lex (cS c)) (P j))) (zz u)) (vv u) + lcf (cG c) 0 * ((kin (ga (lex (cG c) 0) (P j))) (zz u)) (zz u)) + ((pot B) (vv u)) (vv u)
  rw [show zz u + vv u = u from add_sub_cancel ..] at a
  --> a : ((pot (Vm c R)) u) u ≤ …
  simp only [m0, kin_gp, n1, sum_range_one]; refine a.trans ?_
  generalize vv u = v
  --> v : Fn  ⊢ (long)
  have b := (hpot hB v v).le (((((hpot (i2_w R) v v).mul (gh2 (cg c))).add (hpot (gp_w _ (lcf (gls (cg c))) (lex (gls (cg c))) R) v v)).mul (csg c)).add
    ((hov v v).mul (ck2 c - csg c * gkk (cg c)))) R fun x _ => le_of_eq (show B x * _ = csg c * (_ + pl (gls (cg c)) R x * _) + _ by simp only [B]; /-> ⊢ (csg c * (gh2 (cg c) * i2 R x + pl (gls (cg c)) R x) + (ck2 c - csg c * gkk (cg c))) * (ev v x * ev v x) = … -/ ring)
  --> b : ((pot B) v) v ≤ csg c * (gh2 (cg c) * ((pot fun x => i2 R x) v) v + ((pot (gp (lnn (gls (cg c))) (lcf (gls (cg c))) (lex (gls (cg c))) R)) v) v) + (ck2 c - csg c * gkk (cg c)) * (ov v) v
  --> ⊢ (long)
  have d := (sub_le_sub_right (tU_ge (cg c) (tr (-R) v)) _).trans (tree_ok F.P F.B F.R hg (tr (-R) v))
  --> d : ∑ a ∈ range (gnc (cg c)), ((pot (pl (gls (cg c) + a) (ax (gz (cg c) a)))) ((tr (-R)) v)) ((tr (-R)) v) - gkk (cg c) * (ov ((tr (-R)) v)) ((tr (-R)) v) - gth (cg c) * (gr ((tr (-R)) v)) ((tr (-R)) v) ≤ Numerics.get (cg c) * ((Af (rootk ^ 2)) ((tr (-R)) v)) ((tr (-R)) v) + ∑ k ∈ range (eof (cg c) 4 - eof (cg c) 0), elam (eof (cg c) 0 + k) * (ov (ee (eof (cg c) 0 + k))) ((tr (-R)) v) ^ 2
  --> ⊢ (long)
  have z : ax 0 = 0 := by ext k; /-> k : Fin 3  ⊢ (ax 0).ofLp k = WithLp.ofLp 0 k -/ fin_cases k <;> rfl
  rw [scongr (n := eof _ _ - _) (g := fun k => elam (ce c k) * ov (fl R (ef (ce c k))) v ^ 2) fun k hk => ?_] at d
  --> d : … ≤ … + ∑ i ∈ range (eof (cg c) 4 - eof (cg c) 0), elam (ce c i) * (ov (fl R (ef (ce c i)))) v ^ 2
  --> ⊢ (long)
  · simp only [nc, sum_range_one, add_zero, gz, if_neg g0, z, Af_eq, gr_tr, ov_tr] at d
    --> d : ((pot (pl (gls (cg c)) 0)) ((tr (-R)) v)) ((tr (-R)) v) - gkk (cg c) * (ov v) v - gth (cg c) * (gr v) v ≤ Numerics.get (cg c) * (1 / 2 * (gr v) v + rootk ^ 2 * (ov v) v) + …
    --> ⊢ (long)
    rw [pl, ← pot_tr _ _ _ R, tr_neg] at d
    --> d : ((pot (gp (lnn (gls (cg c))) (lcf (gls (cg c))) (lex (gls (cg c))) R)) v) v - gkk (cg c) * (ov v) v - gth (cg c) * (gr v) v ≤ …
    --> ⊢ (long)
    have d := mul_le_mul_of_nonneg_left (add_le_add d (mul_le_mul_of_nonneg_left (hardyF R v) h2.le)) σ.le
    --> d : csg c * (… + gh2 (cg c) * ((pot (i2 R)) v) v) ≤ csg c * (… + gh2 (cg c) * (4 * (gr v) v))
    --> ⊢ (long)
    simp only [cn]; linarith only [b, d, mul_le_mul_of_nonneg_right b1 (gr_nonneg v), mul_le_mul_of_nonneg_right b2 (ov_nonneg v)]
  --> k : ℕ;  hk : k < eof (cg c) 4 - eof (cg c) 0
  --> ⊢ elam (eof (cg c) 0 + k) * (ov (ee (eof (cg c) 0 + k))) ((tr (-R)) v) ^ 2 = elam (ce c k) * (ov (fl R (ef (ce c k)))) v ^ 2
  obtain ⟨y, _, h⟩ := em k hk
  --> y : ny ≤ ce c k;  left✝ : 0 ≤ elam (ce c k)
  have : ee (ce c k) = fl 0 (ef (ce c k)) := by
    unfold ee eC; simp only [if_neg y.not_gt]; rw [fam, lc_csum]; refine scongr fun f hf => ?_
    --> f : ℕ;  hf : f < f_n
    --> ⊢ (lc (b_len (ecl (ce c k))) (fun t => if femb f = t then ef (ce c k) f else 0) fun t => bb (b_off (ecl (ce c k)) + t)) = ef (ce c k) f • ff 0 f
    obtain h | ⟨h, a, b, c, d, e, f, g⟩ := h f hf
    --> h : ef (ce c k) f = 0
    · simp [lc, h]
    --> hc : c✝ < ncc;  I : Itp R (cvar c✝) w P;  t : 0 < ct c✝;  σ : 0 < csg c✝;  h2 : 0 < gh2 (cg c✝)
    --> l : 0 ≤ clam c✝;  γ : 0 ≤ lcf (cG c✝) 0;  n1 : lnn (cG c✝) = 1
    --> k1 : ∀ ii < mshn (23 + 5 * c✝) + 1, 0 ≤ chk1 c✝ (mdeg (23 + 5 * c✝)) (msh (23 + 5 * c✝) ii 0) (msh (23 + 5 * c✝) (ii + 1) 0) 0 + ∑ kk ∈ range (mdeg (23 + 5 * c✝)), min 0 (chk1 c✝ (mdeg (23 + 5 * c✝)) (msh (23 + 5 * c✝) ii 0) (msh (23 + 5 * c✝) (ii + 1) 0) (kk + 1))
    --> k2 : ∀ ii < mshn (24 + 5 * c✝) + 1, 0 ≤ chk2 c✝ (mdeg (24 + 5 * c✝)) (msh (24 + 5 * c✝) ii 0) (msh (24 + 5 * c✝) (ii + 1) 0) 0 + ∑ kk ∈ range (mdeg (24 + 5 * c✝)), min 0 (chk2 c✝ (mdeg (24 + 5 * c✝)) (msh (24 + 5 * c✝) ii 0) (msh (24 + 5 * c✝) (ii + 1) 0) (kk + 1))
    --> k3 : ∀ ii < mshn (25 + 5 * c✝) + 1, 0 ≤ chk3 c✝ (mdeg (25 + 5 * c✝)) (msh (25 + 5 * c✝) ii 0) (msh (25 + 5 * c✝) (ii + 1) 0) 0 + ∑ kk ∈ range (mdeg (25 + 5 * c✝)), min 0 (chk3 c✝ (mdeg (25 + 5 * c✝)) (msh (25 + 5 * c✝) ii 0) (msh (25 + 5 * c✝) (ii + 1) 0) (kk + 1))
    --> k4 : ∀ ii < mshn (26 + 5 * c✝) + 1, 0 ≤ chk4 c✝ (mdeg (26 + 5 * c✝)) (msh (26 + 5 * c✝) ii 0) (msh (26 + 5 * c✝) (ii + 1) 0) 0 + ∑ kk ∈ range (mdeg (26 + 5 * c✝)), min 0 (chk4 c✝ (mdeg (26 + 5 * c✝)) (msh (26 + 5 * c✝) ii 0) (msh (26 + 5 * c✝) (ii + 1) 0) (kk + 1))
    --> g0 : cg c✝ ≠ 0;  hg : cg c✝ < ngr;  nc : gnc (cg c✝) = 1;  left✝¹ : 0 < ct2 c✝
    --> b1 : csg c✝ * (4 * gh2 (cg c✝) + gth (cg c✝) + Numerics.get (cg c✝) / 2 + cerr c✝) ≤ hgq
    --> b2 : csg c✝ * Numerics.get (cg c✝) * rootk ^ 2 + ck2 c✝ + ck3 c✝ ≤ hkq;  γ' : 0 ≤ cgam c✝
    --> a✝ : ((pot (Vm c✝ R)) u) u ≤ ∑ j, w j * (((pot (gp (lnn (cS c✝)) (lcf (cS c✝)) (lex (cS c✝)) (P j))) (zz u)) (zz u) + ((pot (gp (lnn (cA c✝)) (lcf (cA c✝)) (lex (cA c✝)) (P j))) (zz u)) (zz u) + 2 * ((pot (gp (lnn (cS c✝)) (lcf (cS c✝)) (lex (cS c✝)) (P j))) (zz u)) (vv u) + lcf (cG c✝) 0 * ((kin (ga (lex (cG c✝) 0) (P j))) (zz u)) (zz u)) + ((pot B) (vv u)) (vv u)
    --> b✝ : ((pot B) v) v ≤ csg c✝ * (gh2 (cg c✝) * ((pot fun x => i2 R x) v) v + ((pot (gp (lnn (gls (cg c✝))) (lcf (gls (cg c✝))) (lex (gls (cg c✝))) R)) v) v) + (ck2 c✝ - csg c✝ * gkk (cg c✝)) * (ov v) v
    --> d✝ : ∑ a ∈ range (gnc (cg c✝)), ((pot (pl (gls (cg c✝) + a) (ax (gz (cg c✝) a)))) ((tr (-R)) v)) ((tr (-R)) v) - gkk (cg c✝) * (ov ((tr (-R)) v)) ((tr (-R)) v) - gth (cg c✝) * (gr ((tr (-R)) v)) ((tr (-R)) v) ≤ Numerics.get (cg c✝) * ((Af (rootk ^ 2)) ((tr (-R)) v)) ((tr (-R)) v) + ∑ k ∈ range (eof (cg c✝) 4 - eof (cg c✝) 0), elam (eof (cg c✝) 0 + k) * (ov (ee (eof (cg c✝) 0 + k))) ((tr (-R)) v) ^ 2
    --> hk : k < eof (cg c✝) 4 - eof (cg c✝) 0;  y : ny ≤ ce c✝ k;  left✝ : 0 ≤ elam (ce c✝ k);  hf : f✝ < f_n
    --> h : femb f✝ < b_len (ecl (ce c✝ k));  a : b_ta (b_x (b_off (ecl (ce c✝ k)) + femb f✝)) = f_ta (f_x f✝)
    --> b : b_ti (b_x (b_off (ecl (ce c✝ k)) + femb f✝)) = f_ti (f_x f✝)
    --> c : b_ta (b_y (b_off (ecl (ce c✝ k)) + femb f✝)) = f_ta (f_y f✝)
    --> d : b_ti (b_y (b_off (ecl (ce c✝ k)) + femb f✝)) = f_ti (f_y f✝)
    --> e : b_za (b_z (b_off (ecl (ce c✝ k)) + femb f✝)) = f_ta (f_z f✝)
    --> f : b_zc (b_z (b_off (ecl (ce c✝ k)) + femb f✝)) = 0
    --> g : b_zi (b_z (b_off (ecl (ce c✝ k)) + femb f✝)) = f_ti (f_z f✝)
    --> ⊢ (lc (b_len (ecl (ce c✝ k))) (fun t => if femb f✝ = t then ef (ce c✝ k) f✝ else 0) fun t => bb (b_off (ecl (ce c✝ k)) + t)) = ef (ce c✝ k) f✝ • ff 0 f✝
    simp only [lc, ite_smul, zero_smul, sum_ite_eq, mem_range, if_pos h, bb, ff]; congr 2
    --> ⊢ bT (b_x (b_off (ecl (ce c✝ k)) + femb f✝)) = fTy (WithLp.ofLp 0 0) (f_x f✝)
    exacts [Ty.ext' a rfl b, Ty.ext' c rfl d, Ty.ext' e f g]
  rw [← ce, this, ← ov_tr R, tr_neg, tr_fl]
theorem dualC (F : Base) (C : Cls.Facts) (hc : c < ncl) (u f g y) :
    2 * ov f (ww u) - (1 / ceta c * ((GG 0).B (f - g) (f - g) - rk ny (fun k => 1 / yD k) yF (f - g) (f - g)) + rk ny yN yF f f +
      1 / ceu c * (((1 + ctu c) * hth) ^ 2 * Af (rootk ^ 2) y y - 2 * ((1 + ctu c) * hth) * ov g y + (GG 0).B g g) +
      ((1 + ctu c) * hth * Af (rootk ^ 2) y y + (1 + 1 / ctu c) * (UM y y + 2 * gth 0 * rootk ^ 2 * ov y y) + (1 + ctu c) * rk ny elam ee y y)) ≤ Sl u := by
  obtain ⟨_, a, b, d, _⟩ := C.1 c hc
  --> left✝ : 0 < ck3 c;  a : 0 < ctu c;  b : 0 < ceu c;  d : 0 < ceta c
  --> right✝ : ∀ ii < mshn (27 + 5 * c) + 1, 0 ≤ chk5 c (mdeg (27 + 5 * c)) (msh (27 + 5 * c) ii 0) (msh (27 + 5 * c) (ii + 1) 0) 0 + ∑ kk ∈ range (mdeg (27 + 5 * c)), min 0 (chk5 c (mdeg (27 + 5 * c)) (msh (27 + 5 * c) ii 0) (msh (27 + 5 * c) (ii + 1) 0) (kk + 1))
  have := F.N.2.1.2.2.2.2.1
  --> this : 0 < yeps
  exact dual F a b d (le_of_eq (by rw [ceta]; field_simp; ring)) ..
theorem near_le (F : Base) (C : Cls.Facts) (hc : c < ncc) (hf : cfar c = 0) (I : Itp R (cvar c) w P) (u) :
    pot (Vm c R) u u ≤ ∑ j, w j * (m0 c (P j) u + quad f_n (cLam c) fun f => ov (ff (P j) f) (vv u)) + hgq * gr (vv u) (vv u) + (hkq - ck3 c) * ov (vv u) (vv u) := by
  refine (muon_le F C hc I u).trans ?_
  --> ⊢ ∑ j, w j * m0 c (P j) u + (hgq - csg c * cerr c) * (gr (vv u)) (vv u) + (hkq - ck3 c) * (ov (vv u)) (vv u) + csg c * ∑ k ∈ range (cn c), elam (ce c k) * (ov (fl R (ef (ce c k)))) (vv u) ^ 2 ≤ …
  obtain ⟨_, _, _, t, _, _, em⟩ := C.2.2.1 c hc
  --> left✝⁴ : cg c ≠ 0;  left✝³ : cg c < ngr;  left✝² : gnc (cg c) = 1;  t : 0 < ct2 c
  --> left✝¹ : csg c * (4 * gh2 (cg c) + gth (cg c) + Numerics.get (cg c) / 2 + cerr c) ≤ hgq
  --> left✝ : csg c * Numerics.get (cg c) * rootk ^ 2 + ck2 c + ck3 c ≤ hkq
  have a := mul_le_mul_of_nonneg_left (sle fun k hk => mul_le_mul_of_nonneg_left (I.fn' t (fl 0 (ef (ce c k))) (vv u)) (em k hk).2.1) (C.2.1 c hc).2.1.le
  --> a : csg c * ∑ i ∈ range (cn c), elam (ce c i) * (ov ((tr R) (fl 0 (ef (ce c i))))) (vv u) ^ 2 ≤ csg c * ∑ i ∈ range (cn c), elam (ce c i) * ((1 + 1 / ct2 c) * ((cvar c / 4) ^ 2 * (gx (fl 0 (ef (ce c i)))) (fl 0 (ef (ce c i))) * (gr (vv u)) (vv u)) + (1 + ct2 c) * ∑ j, w j * (ov ((tr (P j)) (fl 0 (ef (ce c i))))) (vv u) ^ 2)
  have e (R) : quad f_n (cLam c) (fun f => ov (ff R f) (vv u)) = csg c * (1 + ct2 c) * ∑ k ∈ range (cn c), elam (ce c k) * ov (fl R (ef (ce c k))) (vv u) ^ 2 := by
    unfold cLam; rw [quad_mul, quad_sum]; /-> ⊢ (csg c * (1 + ct2 c) * ∑ a ∈ range (cn c), quad f_n (fun f g => elam (ce c a) * (ef (ce c a) f * ef (ce c a) g)) fun f => (ov (ff R f)) (vv u)) = … -/ simp only [quad_mul, dot_mul, fl, lc_left, sq, mul_comm (ef _ _) (ov _ _)]
  have x : cerr c = (1 + 1 / ct2 c) * (cvar c / 4) ^ 2 * ∑ k ∈ range (cn c), elam (ce c k) * gx (fl 0 (ef (ce c k))) (fl 0 (ef (ce c k))) := by
    simp only [fl, gram gx (b := ff 0) (c := ff 0) (A := fX) fun _ _ => gx_pr ..]; /-> ⊢ cerr c = (1 + 1 / ct2 c) * (cvar c / 4) ^ 2 * ∑ x ∈ range (cn c), elam (ce c x) * ∑ m ∈ range f_n, ef (ce c x) m * ∑ l ∈ range f_n, ef (ce c x) l * fX m l -/ exact if_pos hf
  simp only [tr_fl] at a
  --> a : csg c * ∑ x ∈ range (cn c), elam (ce c x) * (ov (fl R (ef (ce c x)))) (vv u) ^ 2 ≤ csg c * ∑ x ∈ range (cn c), elam (ce c x) * ((1 + 1 / ct2 c) * ((cvar c / 4) ^ 2 * (gx (fl 0 (ef (ce c x)))) (fl 0 (ef (ce c x))) * (gr (vv u)) (vv u)) + (1 + ct2 c) * ∑ x_1, w x_1 * (ov (fl (P x_1) (ef (ce c x)))) (vv u) ^ 2)
  rw [scongr (g := fun k => (1 + 1 / ct2 c) * (cvar c / 4) ^ 2 * gr (vv u) (vv u) * (elam (ce c k) * gx (fl 0 (ef (ce c k))) (fl 0 (ef (ce c k)))) +
    ∑ j, (1 + ct2 c) * w j * (elam (ce c k) * ov (fl (P j) (ef (ce c k))) (vv u) ^ 2)) (f := fun k => _ * (_ + _)) fun k _ => by simp only [Fin.sum_univ_four]; ring] at a
  --> a : … ≤ csg c * ∑ i ∈ range (cn c), ((1 + 1 / ct2 c) * (cvar c / 4) ^ 2 * (gr (vv u)) (vv u) * (elam (ce c i) * (gx (fl 0 (ef (ce c i)))) (fl 0 (ef (ce c i)))) + ∑ j, (1 + ct2 c) * w j * (elam (ce c i) * (ov (fl (P j) (ef (ce c i)))) (vv u) ^ 2))
  simp only [e, x, Fin.sum_univ_four, sum_add_distrib, ← mul_sum] at a ⊢; linarith only [a]

def mm (p : ℕ) := oχ p - o_φ p
def AL (s : ℝ) (V : Space → ℝ) : BF := |s| • pot V + (1 / 2 : ℝ) • kin V
theorem AL_eq (s V u v) : AL s V u v = |s| * pot V u v + 1 / 2 * kin V u v := rfl
theorem hAL (s) {V} (h : Weight V) (u) : HI (fun x => V x * (|s| * ev u x ^ 2 + 1 / 2 * gradSq (ev u) x)) (AL s V u u) :=
  (((hpot h u u).mul _).add ((hkin h u).mul _)).congr fun x => by ring
theorem gm_gr (a R u) : gr (gm a R u) (gm a R u) ≤ kin (ga (|a| + |a|) R) u u + 6 * |a| * pot (ga (|a| + |a|) R) u u := by
  have d (k x) : pd (unit k) (ga a R) x = -2 * |a| * (x k - R k) * ga a R x := by
    have := congrFun (pd_gto (a := |a|) (A := R) (l := 0) k) x
    --> this : pd (unit k) (gto |a| R 0) x = ↑(0 k) * gto |a| R (Function.update 0 k (0 k - 1)) x - 2 * |a| * gto |a| R (Function.update 0 k (0 k + 1)) x
    rw [show gto |a| R 0 = ga a R from funext fun _ => by simp [gto, ga]] at this
    --> this : pd (unit k) (ga a R) x = …
    rw [this]; /-> ⊢ ↑(0 k) * gto |a| R (Function.update 0 k (0 k - 1)) x - 2 * |a| * gto |a| R (Function.update 0 k (0 k + 1)) x = … -/ fin_cases k <;> simp [gto, ga, Fin.prod_univ_three] <;> ring
  have df (x) : DifferentiableAt ℝ (ga a R) x := by unfold ga; simp only [nsq]; /-> ⊢ DifferentiableAt ℝ (fun x => rexp (-|a| * ((x - R).ofLp 0 ^ 2 + (x - R).ofLp 1 ^ 2 + (x - R).ofLp 2 ^ 2))) x -/ fun_prop
  have e (k x) : dv k (gm a R u) x = ga a R x * (dv k u x - 2 * |a| * (x k - R k) * ev u x) := (pd_mul (df x) (ev_diff u x)).trans (by rw [d, dv]; /-> k : Fin 3;  x : Space  ⊢ -2 * |a| * (x.ofLp k - R.ofLp k) * ga a R x * ev u x + ga a R x * pd (unit k) (ev u) x = ga a R x * (pd (unit k) (ev u) x - 2 * |a| * (x.ofLp k - R.ofLp k) * ev u x) -/ ring)
  let w := gm a R u
  have b (k : Fin 3) : HI (fun x => (x k - R k) * dv k (mul w w) x) (-ov w w) := ⟨by fun_prop, by
    --> k : Fin 3  ⊢ ∫ (x : Space), (fun x => (x.ofLp k - R.ofLp k) * dv k ((mul w) w) x) x = -(ov w) w
    refine (by_parts (f := fun x : Space => x k - R k) (by fun_prop) (ev_trial _) _).trans ?_
    --> ⊢ -∫ (x : Space), pd (unit k) (fun x => x.ofLp k - R.ofLp k) x * ev ((mul w) w) x = -(ov w) w
    rw [ov_eq]; congr 2; funext x; rw [pd_sub (by fun_prop) (by fun_prop), pd_coord, pd_const]; /-> x : Space  ⊢ ((if k = k then 1 else 0) - 0) * ev ((mul w) w) x = ev w x * ev w x -/ simp [unit]⟩
  have ww := ((hov w w).congr (g := fun x => ga (|a| + |a|) R x * (ev u x * ev u x)) fun x => by simp only [w, ev_gm, ga_mul]; ring).2
  --> ww : ∫ (x : Space), (fun x => ga (|a| + |a|) R x * (ev u x * ev u x)) x = (ov w) w
  rw [← pot_eq (ga_w ..)] at ww
  --> ww : ((pot (ga (|a| + |a|) R)) u) u = (ov w) w
  refine ((hkin (Weight.const 1) w).le ((hkin (ga_w (|a| + |a|) R) u).sub ((HI.sum univ b).mul (2 * |a|))) 0 fun x _ => ?_).trans_eq (by rw [ww, Fin.sum_univ_three]; /-> ⊢ ((kin (ga (|a| + |a|) R)) u) u - 2 * |a| * (-(ov w) w + -(ov w) w + -(ov w) w) = ((kin (ga (|a| + |a|) R)) u) u + 6 * |a| * (ov w) w -/ ring)
  --> x : Space;  x✝ : 0 < ‖x - 0‖
  --> ⊢ 1 * gradSq (ev w) x ≤ ga (|a| + |a|) R x * gradSq (ev u) x - 2 * |a| * ∑ i, (x.ofLp i - R.ofLp i) * dv i ((mul w) w) x
  have m (k) : dv k (mul w w) x = _ := pd_mul (ev_diff w x) (ev_diff w x)
  --> m : ∀ (k : Fin 3), dv k ((mul w) w) x = pd (unit k) (ev w) x * ev w x + ev w x * pd (unit k) (ev w) x
  simp only [gradSq, m, ← dv.eq_1, w, e, one_mul, mul_sum, ← sum_sub_distrib, ga_mul, ev_gm]
  --> ⊢ ∑ x_1, (ga a R x * (dv x_1 u x - 2 * |a| * (x.ofLp x_1 - R.ofLp x_1) * ev u x)) ^ 2 ≤ ∑ x_1, (ga a R x * ga a R x * dv x_1 u x ^ 2 - 2 * |a| * ((x.ofLp x_1 - R.ofLp x_1) * (ga a R x * (dv x_1 u x - 2 * |a| * (x.ofLp x_1 - R.ofLp x_1) * ev u x) * (ga a R x * ev u x) + ga a R x * ev u x * (ga a R x * (dv x_1 u x - 2 * |a| * (x.ofLp x_1 - R.ofLp x_1) * ev u x)))))
  exact sum_le_sum fun k _ => by linarith only [sq_nonneg (|a| * (x k - R k) * ga a R x * ev u x)]
def TR (s : ℝ) (V : Space → ℝ) := ∑ k ∈ range ny, yN k * AL s V (yF k) (yF k) + ∑ k ∈ range ny, elam k * AL s V (ee k) (ee k) +
  ∑ p ∈ range o_M, cnu p * AL s V (dd p) (dd p) + ∑ p ∈ range o_M, cw * AL s V (mm p) (mm p)
theorem yN_pos (F : Base) {k} (h : k < ny) : 0 ≤ yN k := by
  have := (F.N.2.2.2.2.1 k h).2.2.1; rw [yN]; /-> this : 0 < yH k  ⊢ 0 ≤ if yisP k = 0 then 1 / yH k else 0 -/ split_ifs <;> positivity
theorem TR_le (F : Base) (C : Cls.Facts) {s V} {U : Fin 4 → Space → ℝ} (hV : Weight V) (hU : ∀ j, Weight (U j)) (h : ∀ x, V x ≤ ∑ j, w j * U j x) :
    TR s V ≤ ∑ j, w j * TR s (U j) := by
  have k {n} {N : ℕ → ℝ} (p : ∀ k < n, 0 ≤ N k) (y : ℕ → Fn) : ∑ k ∈ range n, N k * AL s V (y k) (y k) ≤ ∑ j, w j * ∑ k ∈ range n, N k * AL s (U j) (y k) (y k) := by
    simp only [mul_sum]; rw [sum_comm]; refine sle fun k hk => ?_
    --> k : ℕ;  hk : k < n  ⊢ N k * ((AL s V) (y k)) (y k) ≤ ∑ x, w x * (N k * ((AL s (U x)) (y k)) (y k))
    simp only [mul_left_comm (w _), ← mul_sum]
    --> ⊢ N k * ((AL s V) (y k)) (y k) ≤ N k * ∑ i, w i * ((AL s (U i)) (y k)) (y k)
    exact mul_le_mul_of_nonneg_left ((hAL s hV _).le (.sum _ fun j => (hAL s (hU j) _).mul _) 0 fun x _ => by
      --> x : Space;  x✝ : 0 < ‖x - 0‖
      --> ⊢ V x * (|s| * ev (y k) x ^ 2 + 1 / 2 * gradSq (ev (y k)) x) ≤ ∑ i, w i * (U i x * (|s| * ev (y k) x ^ 2 + 1 / 2 * gradSq (ev (y k)) x))
      simp only [← mul_assoc (w _), ← sum_mul]; exact mul_le_mul_of_nonneg_right (h x) (by have := gsq_nonneg (ev (y k)) x; positivity)) (p k hk)
  simp only [TR, mul_add, sum_add_distrib]
  exact add_le_add (add_le_add (add_le_add (k (fun _ => yN_pos F) _) (k (fun k h => (F.N.2.2.2.2.1 k h).2.2.2) _)) (k (fun p h => (C.2.2.2.1.1 p h).le) _)) (k (fun _ _ => C.2.2.2.1.2.le) _)
theorem ga_ga {a b s : ℝ} (hb : 0 < |b|) (C R x : Space) (h : s ≤ ‖R - C‖ ^ 2) : ga a C x * ga b R x ≤ exp (-(|a| * |b| / (|a| + |b|)) * s) := by
  rw [ga, ga, ← exp_add, exp_le_exp]; refine le_trans ?_ (mul_le_mul_of_nonpos_left h (neg_nonpos.2 (by positivity)))
  --> ⊢ -|a| * ‖x - C‖ ^ 2 + -|b| * ‖x - R‖ ^ 2 ≤ -(|a| * |b| / (|a| + |b|)) * ‖R - C‖ ^ 2
  rw [← sub_nonneg]; refine (by positivity : 0 ≤ ‖|a| • (x - C) + |b| • (x - R)‖ ^ 2 / (|a| + |b|)).trans_eq ?_
  --> ⊢ ‖|a| • (x - C) + |b| • (x - R)‖ ^ 2 / (|a| + |b|) = … - (-|a| * ‖x - C‖ ^ 2 + -|b| * ‖x - R‖ ^ 2)
  simp only [nsq, PiLp.sub_apply, PiLp.add_apply, PiLp.smul_apply, smul_eq_mul]; field_simp; ring
def gTy (c : ℕ) (t : ℕ) : Ty := ⟨max (f_ta t - cb2 c) 0.000001, 0, f_ti t, mpos _⟩
def gg (c : ℕ) (R : Space) (f : ℕ) := tr R (pr (gTy c (f_x f)) (gTy c (f_y f)) (gTy c (f_z f)))
theorem far_le (F : Base) (C : Cls.Facts) (hc : c < ncc) (hl : c < ncl) (hf : cfar c ≠ 0) (T : TR (cpw c) (ga (lex (cH c) 0) R) ≤ ctau c)
    (D : ∀ a < 3, cdm c ≤ ‖R - ax (nucP a)‖ ^ 2) : ∃ f : ℕ → Fn, 2 * ∑ k ∈ range (cn c), ov (f k) (f k) ≤ cex c ∧ ∀ u,
    csg c * ∑ k ∈ range (cn c), elam (ce c k) * ov (fl R (ef (ce c k))) (vv u) ^ 2 ≤
      Sl u + ∑ p ∈ range o_M, cdl c / cnu p * co o_φ u p ^ 2 + ∑ k ∈ range (cn c), ov (f k) u ^ 2 := by
  obtain ⟨g0, sd, s2, dl, b0, pw, ti, p1, p2⟩ := (C.2.2.2.2.1 c hc).resolve_left hf
  --> g0 : 0 < cg0 c;  sd : 0 < csd c;  s2 : 0 < 1 - cg0 c - csd c;  dl : 0 < cdl c
  --> b0 : 0 < |lex (cH c) 0|;  pw : 3 * cb2 c + rootk ^ 2 ≤ cpw c
  --> ti : ∀ f < f_n, 1e-6 ≤ f_ta (f_x f) - cb2 c ∧ f_ta (f_y f) = f_ta (f_x f) ∧ f_ta (f_z f) = f_ta (f_x f) ∨ ∀ k < cn c, cf1 c k f = 0 ∧ cf3 c k f = 0 ∧ ef (ce c k) f = 0
  --> p1 : psd (cn c) fun k l => (if k = l then cg0 c else 0) - cQ c k l
  --> p2 : psd (cn c) fun k l => (if k = l then cdl c * csd c else 0) - ctau c * ∑ f ∈ range f_n, cf1 c k f * ∑ g ∈ range f_n, cf1 c l g * fO c f g
  obtain ⟨nu, cw0⟩ := C.2.2.2.1
  --> nu : ∀ p < o_M, 0 < cnu p;  cw0 : 0 < cw
  have ck := F.N.2.2.2.2.1
  --> ck : ∀ k < ny, ecl k < 4 ∧ 0 < yD k ∧ 0 < yH k ∧ 0 ≤ elam k
  let G := gm (cb2 c) R
  have b2 : |cb2 c| = cb2 c := abs_of_pos (half_pos b0)
  have gb (x) : ga (cb2 c) R x * ga (cb2 c) R x = ga (lex (cH c) 0) R x := by rw [← ga_mul, b2, cb2, add_halves, ga, ga, abs_abs]
  have fo := gram (GG 0).B (b := gg c R) (c := gg c R) (A := fO c) fun _ _ => by simp only [Gr.B_eq, gg, ov_tr, gB_tr, ov_pr, gB_pr]; /-> ⊢ geps 0 * ((gTy c (f_x x✝¹)).o (gTy c (f_x x✝)) 0 0 * (gTy c (f_y x✝¹)).o (gTy c (f_y x✝)) 0 0 * (gTy c (f_z x✝¹)).o (gTy c (f_z x✝)) 0 0) + ∑ x ∈ range (lnn (3 + 0)), lcf (3 + 0) x * ((gTy c (f_x x✝¹)).e (gTy c (f_x x✝)) 0 0 |lex (3 + 0) x| 0 * (gTy c (f_y x✝¹)).e (gTy c (f_y x✝)) 0 0 |lex (3 + 0) x| 0 * (gTy c (f_z x✝¹)).e (gTy c (f_z x✝)) 0 0 |lex (3 + 0) x| 0) = fO c x✝¹ x✝ -/ rfl
  --> fo : ∀ (n k : ℕ) (C D : ℕ → ℝ), ((GG 0).B (lc n C (gg c R))) (lc k D (gg c R)) = ∑ m ∈ range n, C m * ∑ l ∈ range k, D l * fO c m l
  have fo' := gram ov (b := gg c R) (c := gg c R) (A := fO0 c) fun _ _ => (ov_tr ..).trans (ov_pr ..)
  --> fo' : ∀ (n k : ℕ) (C D : ℕ → ℝ), (ov (lc n C (gg c R))) (lc k D (gg c R)) = ∑ m ∈ range n, C m * ∑ l ∈ range k, D l * fO0 c m l
  have tight {A : ℕ → ℝ} (h : ∀ f, (∀ k < cn c, cf1 c k f = 0 ∧ cf3 c k f = 0 ∧ ef (ce c k) f = 0) → A f = 0) : fl R A = G (lc f_n A (gg c R)) := by
    rw [lc, map_sum]; refine scongr fun f hf => ?_
    --> f : ℕ;  hf : f < f_n  ⊢ A f • ff R f = G (A f • gg c R f)
    obtain ⟨a, b, d⟩ | z := ti f hf; swap; /-> z : ∀ k < cn c, cf1 c k f = 0 ∧ cf3 c k f = 0 ∧ ef (ce c k) f = 0 -/ simp [h f z]
    --> a : 1e-6 ≤ f_ta (f_x f) - cb2 c;  b : f_ta (f_y f) = f_ta (f_x f);  d : f_ta (f_z f) = f_ta (f_x f)
    rw [map_smul, ← tr_ff]; congr 1; refine fext fun x => ?_
    --> x : Space  ⊢ ev ((tr R) (ff 0 f)) x = ev (G (gg c R f)) x
    simp only [G, gg, ev_gm, ev_tr, ga, exp3, b2, ff, pr, ev_mk, sep, Ty.l, Gaussian.line, fTy, gTy, b, d, max_eq_left a, PiLp.sub_apply, PiLp.zero_apply, sub_zero]
    simp only [neg_mul, sub_mul, exp_neg, exp_sub]; field_simp
  have p1' (y) : Af (rootk ^ 2) (G y) (G y) ≤ AL (cpw c) (ga (lex (cH c) 0) R) y y := by
    have a := gm_gr (cb2 c) R y
    --> a : (gr ((gm (cb2 c) R) y)) ((gm (cb2 c) R) y) ≤ ((kin (ga (|cb2 c| + |cb2 c|) R)) y) y + 6 * |cb2 c| * ((pot (ga (|cb2 c| + |cb2 c|) R)) y) y
    rw [show ga (|cb2 c| + |cb2 c|) R = ga (lex (cH c) 0) R from funext fun x => by rw [ga_mul, gb], b2] at a
    --> a : … ≤ ((kin (ga (lex (cH c) 0) R)) y) y + 6 * cb2 c * ((pot (ga (lex (cH c) 0) R)) y) y
    have b : ov (G y) (G y) = pot (ga (lex (cH c) 0) R) y y := by rw [ov_eq, pot_eq (ga_w ..)]; congr 1; funext x; simp only [G, ev_gm, ← gb]; /-> x : Space  ⊢ ga (cb2 c) R x * ev y x * (ga (cb2 c) R x * ev y x) = ga (cb2 c) R x * ga (cb2 c) R x * (ev y x * ev y x) -/ ring
    rw [Af_eq, AL_eq]; rw [← b] at a ⊢; /-> a : (gr ((gm (cb2 c) R) y)) ((gm (cb2 c) R) y) ≤ ((kin (ga (lex (cH c) 0) R)) y) y + 6 * cb2 c * (ov (G y)) (G y)  ⊢ 1 / 2 * (gr (G y)) (G y) + rootk ^ 2 * (ov (G y)) (G y) ≤ |cpw c| * (ov (G y)) (G y) + 1 / 2 * ((kin (ga (lex (cH c) 0) R)) y) y -/ linarith only [a, mul_le_mul_of_nonneg_right (pw.trans (le_abs_self _)) (ov_nonneg (G y))]
  have p0 (y) : 0 ≤ AL (cpw c) (ga (lex (cH c) 0) R) y y := le_trans (by have := gr_nonneg (G y); have := ov_nonneg (G y); rw [Af_eq]; positivity) (p1' y)
  have loc {n N y} (p : ∀ k < n, 0 ≤ N k) (h : ∑ k ∈ range n, N k * AL (cpw c) (ga (lex (cH c) 0) R) (y k) (y k) ≤ ctau c) (f) : rk n N y (G f) (G f) ≤ ctau c * (GG 0).B f f := by
    have gg := (GG_ok F.P two_pos).fn one_pos f
    --> gg : ∀ (w : Fn), 2 * (ov f) w ≤ 1 * ((Af (GG 0).κ) w) w + ((GG 0).B f) f / 1
    have g0 : 0 ≤ (GG 0).B f f := by simpa using gg 0
    refine le_trans ?_ (mul_le_mul_of_nonneg_right h g0); rw [rk_eq, sum_mul]; refine sle fun k hk => ?_
    --> k : ℕ;  hk : k < n
    --> ⊢ N k * ((ov (G f)) (y k) * (ov (G f)) (y k)) ≤ N k * ((AL (cpw c) (ga (lex (cH c) 0) R)) (y k)) (y k) * ((GG 0).B f) f
    rw [mul_assoc]; refine mul_le_mul_of_nonneg_left ?_ (p k hk)
    --> ⊢ (ov (G f)) (y k) * (ov (G f)) (y k) ≤ ((AL (cpw c) (ga (lex (cH c) 0) R)) (y k)) (y k) * ((GG 0).B f) f
    rw [show ov (G f) (y k) = ov f (G (y k)) by simp only [ov_eq, G, ev_gm, mul_assoc, mul_left_comm]]
    --> ⊢ (ov f) (G (y k)) * (ov f) (G (y k)) ≤ ((AL (cpw c) (ga (lex (cH c) 0) R)) (y k)) (y k) * ((GG 0).B f) f
    have := discrim_le_zero (a := Af (rootk ^ 2) (G (y k)) (G (y k))) (b := -2 * ov f (G (y k))) (c := (GG 0).B f f) fun x => by
      --> x : ℝ
      --> ⊢ 0 ≤ ((Af (rootk ^ 2)) (G (y k))) (G (y k)) * (x * x) + -2 * (ov f) (G (y k)) * x + ((GG 0).B f) f
      have := gg (x • G (y k)); simp only [map_smul, LinearMap.smul_apply, smul_eq_mul] at this; /-> this : 2 * (x * (ov f) (G (y k))) ≤ 1 * (x * (x * ((Af (rootk ^ 2)) (G (y k))) (G (y k)))) + ((GG 0).B f) f / 1 -/ linarith only [this]
    --> this : discrim (((Af (rootk ^ 2)) (G (y k))) (G (y k))) (-2 * (ov f) (G (y k))) (((GG 0).B f) f) ≤ 0
    rw [discrim] at this; /-> this : (-2 * (ov f) (G (y k))) ^ 2 - 4 * ((Af (rootk ^ 2)) (G (y k))) (G (y k)) * ((GG 0).B f) f ≤ 0 -/ linarith only [this, mul_le_mul_of_nonneg_right (p1' (y k)) g0]
  have n0 {n} {N : ℕ → ℝ} (p : ∀ k < n, 0 ≤ N k) (y : ℕ → Fn) := sum_nonneg fun k hk => mul_nonneg (p k (mem_range.1 hk)) (p0 (y k))
  --> n0 : ∀ {n : ℕ} {N : ℕ → ℝ}, (∀ k < n, 0 ≤ N k) → ∀ (y : ℕ → Fn), 0 ≤ ∑ i ∈ range n, N i * ((AL (cpw c) (ga (lex (cH c) 0) R)) (y i)) (y i)
  have n1 := n0 (fun _ => yN_pos F) yF; have n2 := n0 (fun k h => (ck k h).2.2.2) ee
  --> n1 : 0 ≤ ∑ i ∈ range ny, yN i * ((AL (cpw c) (ga (lex (cH c) 0) R)) (yF i)) (yF i)
  --> n2 : 0 ≤ ∑ i ∈ range ny, elam i * ((AL (cpw c) (ga (lex (cH c) 0) R)) (ee i)) (ee i)
  have n3 := n0 (fun p h => (nu p h).le) dd; have n4 := n0 (n := o_M) (fun _ _ => cw0.le) mm
  --> n3 : 0 ≤ ∑ i ∈ range o_M, cnu i * ((AL (cpw c) (ga (lex (cH c) 0) R)) (dd i)) (dd i)
  --> n4 : 0 ≤ ∑ i ∈ range o_M, cw * ((AL (cpw c) (ga (lex (cH c) 0) R)) (mm i)) (mm i)
  rw [TR] at T
  --> T : ∑ k ∈ range ny, yN k * ((AL (cpw c) (ga (lex (cH c) 0) R)) (yF k)) (yF k) + ∑ k ∈ range ny, elam k * ((AL (cpw c) (ga (lex (cH c) 0) R)) (ee k)) (ee k) + ∑ p ∈ range o_M, cnu p * ((AL (cpw c) (ga (lex (cH c) 0) R)) (dd p)) (dd p) + ∑ p ∈ range o_M, cw * ((AL (cpw c) (ga (lex (cH c) 0) R)) (mm p)) (mm p) ≤ ctau c
  have l1 := loc (y := yF) (fun _ => yN_pos F) (by linarith only [T, n2, n3, n4])
  --> l1 : ∀ (f : Fn), ((rk ny yN yF) (G f)) (G f) ≤ ctau c * ((GG 0).B f) f
  have l2 := loc (y := ee) (fun k h => (ck k h).2.2.2) (by linarith only [T, n1, n3, n4])
  --> l2 : ∀ (f : Fn), ((rk ny elam ee) (G f)) (G f) ≤ ctau c * ((GG 0).B f) f
  have l3 := loc (y := dd) (fun p h => (nu p h).le) (by linarith only [T, n1, n2, n4])
  --> l3 : ∀ (f : Fn), ((rk o_M cnu dd) (G f)) (G f) ≤ ctau c * ((GG 0).B f) f
  have l4 := loc (n := o_M) (y := mm) (fun _ _ => cw0.le) (by linarith only [T, n1, n2, n3])
  --> l4 : ∀ (f : Fn), ((rk o_M (fun x => cw) mm) (G f)) (G f) ≤ ctau c * ((GG 0).B f) f
  clear n0 n1 n2 n3 n4 T loc
  refine ⟨fun k => Qo o_M oχ o_φ (fl R (cpf c k)), ?_, fun u => ?_⟩
  --> ⊢ 2 * ∑ k ∈ range (cn c), (ov ((fun k => Qo o_M oχ o_φ (fl R (cpf c k))) k)) ((fun k => Qo o_M oχ o_φ (fl R (cpf c k))) k) ≤ cex c
  · rw [cex, if_neg hf]; refine mul_le_mul_of_nonneg_left (sle fun k hk => ?_) zero_le_two
    --> k : ℕ;  hk : k < cn c
    --> ⊢ … ≤ ∑ f ∈ range f_n, cpf c k f * ∑ g ∈ range f_n, cpf c k g * fS f g + ctau c / cw * ∑ f ∈ range f_n, cpf c k f * ∑ g ∈ range f_n, cpf c k g * fO c f g
    have a := l4 (lc f_n (cpf c k) (gg c R))
    --> a : ((rk o_M (fun x => cw) mm) (G (lc f_n (cpf c k) (gg c R)))) (G (lc f_n (cpf c k) (gg c R))) ≤ ctau c * ((GG 0).B (lc f_n (cpf c k) (gg c R))) (lc f_n (cpf c k) (gg c R))
    rw [← tight fun f h => by simp [cpf, h k hk], fo, rk_eq, ← mul_sum, ← le_div_iff₀' cw0, mul_div_right_comm] at a
    --> a : ∑ i ∈ range o_M, (ov (fl R (cpf c k))) (mm i) * (ov (fl R (cpf c k))) (mm i) ≤ ctau c / cw * ∑ m ∈ range f_n, cpf c k m * ∑ l ∈ range f_n, cpf c k l * fO c m l
    rw [← gram ov (fS_eq R), ← fl]; refine le_trans ?_ (add_le_add le_rfl a)
    --> ⊢ … ≤ (ov (fl R (cpf c k))) (fl R (cpf c k)) + ∑ i ∈ range o_M, (ov (fl R (cpf c k))) (mm i) * (ov (fl R (cpf c k))) (mm i)
    beta_reduce; generalize fl R (cpf c k) = f
    --> f : Fn
    --> ⊢ (ov (Qo o_M oχ o_φ f)) (Qo o_M oχ o_φ f) ≤ (ov f) f + ∑ i ∈ range o_M, (ov f) (mm i) * (ov f) (mm i)
    have : ov (lc o_M (co oχ f) o_φ) (lc o_M (co oχ f) o_φ) - 2 * ov f (lc o_M (co oχ f) o_φ) ≤ ∑ p ∈ range o_M, ov f (mm p) * ov f (mm p) := by
      rw [lc_left, lc_right, mul_sum, ← sum_sub_distrib]; refine sle fun p hp => ?_
      --> p : ℕ;  hp : p < o_M
      --> ⊢ co oχ f p * (ov (o_φ p)) (lc o_M (co oχ f) o_φ) - 2 * (co oχ f p * (ov f) (o_φ p)) ≤ (ov f) (mm p) * (ov f) (mm p)
      rw [(o_on F.O).co hp, mm, map_sub, co, ov_comm (oχ p)]; /-> ⊢ (ov f) (oχ p) * (ov f) (oχ p) - 2 * ((ov f) (oχ p) * (ov f) (o_φ p)) ≤ ((ov f) (oχ p) - (ov f) (o_φ p)) * ((ov f) (oχ p) - (ov f) (o_φ p)) -/ linarith only [sq_nonneg (ov f (o_φ p))]
    simp only [Qo, map_sub, LinearMap.sub_apply, ov_comm (lc ..) f]; /-> ⊢ (ov f) f - (ov f) (lc o_M (co oχ f) o_φ) - ((ov f) (lc o_M (co oχ f) o_φ) - (ov (lc o_M (co oχ f) o_φ)) (lc o_M (co oχ f) o_φ)) ≤ … -/ linarith only [this]
  --> u : Fn  ⊢ … ≤ … + ∑ k ∈ range (cn c), (ov ((fun k => Qo o_M oχ o_φ (fl R (cpf c k))) k)) u ^ 2
  have tl {A : ℕ → ℕ → ℝ} (h : ∀ k f, cf1 c k f = 0 ∧ cf3 c k f = 0 ∧ ef (ce c k) f = 0 → A k f = 0) (α) :
      G (lc (cn c) α fun k => lc f_n (A k) (gg c R)) = lc (cn c) α fun k => fl R (A k) := by
    rw [lc, map_sum]; /-> ⊢ ∑ x ∈ range (cn c), G (α x • lc f_n (A x) (gg c R)) = lc (cn c) α fun k => fl R (A k) -/ exact scongr fun k hk => by rw [map_smul, ← tight fun f z => h k f (z k hk)]
  have lu (f) : UM (G f) (G f) ≤ cU0 c * ov f f := by
    rw [UM_eq, cU0, sum_mul]; refine sle fun a ha => (hpot (gp_w ..) _ _).le ((hov f f).mul _) 0 fun x _ => ?_
    --> a : ℕ;  ha : a < 3;  x : Space;  x✝ : 0 < ‖x - 0‖
    --> ⊢ gp (lnn (gls 0 + a)) (lcf (gls 0 + a)) (lex (gls 0 + a)) (ax (nucP a)) x * (ev (G f) x * ev (G f) x) ≤ (∑ k ∈ range (lnn (gls 0 + a)), lcf (gls 0 + a) k * rexp (-(|lex (gls 0 + a) k| * |lex (cH c) 0| / (|lex (gls 0 + a) k| + |lex (cH c) 0|)) * cdm c)) * (ev f x * ev f x)
    rw [show ev (G f) x * ev (G f) x = ga (lex (cH c) 0) R x * (ev f x * ev f x) by simp only [G, ev_gm, ← gb]; ring, ← mul_assoc, gp_eq, sum_mul]
    --> ⊢ (∑ i ∈ range (lnn (gls 0 + a)), lcf (gls 0 + a) i * ga (lex (gls 0 + a) i) (ax (nucP a)) x * ga (lex (cH c) 0) R x) * (ev f x * ev f x) ≤ …
    refine mul_le_mul_of_nonneg_right (sle fun k hk => ?_) (mul_self_nonneg _)
    --> k : ℕ;  hk : k < lnn (gls 0 + a)
    --> ⊢ lcf (gls 0 + a) k * ga (lex (gls 0 + a) k) (ax (nucP a)) x * ga (lex (cH c) 0) R x ≤ …
    obtain ⟨_, _, _, _, _, _, ng, nc, _⟩ := F.N.2.1
    --> left✝⁵ : ∀ a < 6, 0 < hbeta a;  left✝⁴ : 0 < hk1;  left✝³ : 0 < her;  left✝² : 0 ≤ gkk 0
    --> left✝¹ : 0 < yeps;  left✝ : 0 < gh2 0;  ng : 0 < ngr;  nc : gnc 0 = 3
    --> right✝ : eof 0 0 = 0 ∧ eof 0 4 = ny ∧ htot / 2 ≤ htau / 2 - hgq - 12 * gh2 0 - gth 0 ∧ htot * rootk ^ 2 ≤ -(chem + hkq + hk1 + gkk 0)
    rw [mul_assoc]; /-> ⊢ lcf (gls 0 + a) k * (… * ga (lex (cH c) 0) R x) ≤ … -/ exact mul_le_mul_of_nonneg_left (ga_ga b0 _ _ _ (D a ha)) (((F.R.1 0 ng).2.2.2.2.2.2.2.1 a (nc ▸ ha)).2.2 k hk)
  have A1 : ∑ k ∈ range (cn c), ov (fl R (cf1 c k)) (ww u) ^ 2 / cg0 c ≤ Sl u := by
    let α (k) := ov (fl R (cf1 c k)) (ww u) / cg0 c
    have d := dualC F C hl u (lc (cn c) α fun k => fl R (cf1 c k)) (lc (cn c) α fun k => fl R (cf2 c k)) (lc (cn c) α fun k => fl R (cf3 c k))
    obtain ⟨_, tu, _, et, _⟩ := C.1 c hl
    --> left✝¹ : 0 < ck3 c;  tu : 0 < ctu c;  left✝ : 0 < ceu c;  et : 0 < ceta c
    --> right✝ : ∀ ii < mshn (27 + 5 * c) + 1, 0 ≤ chk5 c (mdeg (27 + 5 * c)) (msh (27 + 5 * c) ii 0) (msh (27 + 5 * c) (ii + 1) 0) 0 + ∑ kk ∈ range (mdeg (27 + 5 * c)), min 0 (chk5 c (mdeg (27 + 5 * c)) (msh (27 + 5 * c) ii 0) (msh (27 + 5 * c) (ii + 1) 0) (kk + 1))
    have a := l1 (lc (cn c) α fun k => lc f_n (cf1 c k) (gg c R)); rw [tl fun _ _ h => h.1] at a
    --> a : ((rk ny yN yF) (lc (cn c) α fun k => fl R (cf1 c k))) (lc (cn c) α fun k => fl R (cf1 c k)) ≤ ctau c * ((GG 0).B (lc (cn c) α fun k => lc f_n (cf1 c k) (gg c R))) (lc (cn c) α fun k => lc f_n (cf1 c k) (gg c R))
    have b := add_le_add (mul_le_mul_of_nonneg_left (l2 (lc (cn c) α fun k => lc f_n (cf3 c k) (gg c R))) (by positivity : 0 ≤ 1 + ctu c))
      (mul_le_mul_of_nonneg_left (lu (lc (cn c) α fun k => lc f_n (cf3 c k) (gg c R))) (by positivity : 0 ≤ 1 + 1 / ctu c))
    rw [tl fun _ _ h => h.2.1] at b
    have z (f) : 0 ≤ 1 / ceta c * rk ny (fun k => 1 / yD k) yF f f := by
      rw [rk_eq]; /-> ⊢ 0 ≤ 1 / ceta c * ∑ k ∈ range ny, 1 / yD k * ((ov f) (yF k) * (ov f) (yF k)) -/ exact mul_nonneg (by positivity) (sum_nonneg fun k hk => mul_nonneg (one_div_pos.2 (ck k (mem_range.1 hk)).2.1).le (mul_self_nonneg _))
    have z := z ((lc (cn c) α fun k => fl R (cf1 c k)) - lc (cn c) α fun k => fl R (cf2 c k))
    --> z : 0 ≤ 1 / ceta c * ((rk ny (fun k => 1 / yD k) yF) ((lc (cn c) α fun k => fl R (cf1 c k)) - lc (cn c) α fun k => fl R (cf2 c k))) ((lc (cn c) α fun k => fl R (cf1 c k)) - lc (cn c) α fun k => fl R (cf2 c k))
    have q := quad_le p1 α; unfold cQ at q
    simp only [← fo, ← fo', ← gram _ (fS_eq R), ← gram _ (fG_eq R), ← gram _ (fA_eq R), quad_dg, quad_add, quad_sub, quad_mul, ← lc_quad, lc_csub, lc_sub] at q
    have e : 2 * ov (lc (cn c) α fun k => fl R (cf1 c k)) (ww u) - ∑ k ∈ range (cn c), cg0 c * α k ^ 2 = ∑ k ∈ range (cn c), ov (fl R (cf1 c k)) (ww u) ^ 2 / cg0 c := by
      rw [lc_left, mul_sum, ← sum_sub_distrib]; /-> ⊢ ∑ x ∈ range (cn c), (2 * (α x * (ov (fl R (cf1 c x))) (ww u)) - cg0 c * α x ^ 2) = … -/ exact scongr fun k _ => by simp only [α]; field_simp; /-> k : ℕ;  x✝ : k < cn c  ⊢ (ov (fl R (cf1 c k))) (ww u) ^ 2 * (2 - 1) = (ov (fl R (cf1 c k))) (ww u) ^ 2 -/ ring
    simp only [fl] at d a b z e ⊢; linarith only [d, a, b, z, q, e]
  have A2 : ∑ k ∈ range (cn c), ov (fl R (cf1 c k)) (lc o_M (co o_φ u) dd) ^ 2 / csd c ≤ ∑ p ∈ range o_M, cdl c / cnu p * co o_φ u p ^ 2 := by
    let α (k) := ov (fl R (cf1 c k)) (lc o_M (co o_φ u) dd) / csd c
    have a := l3 (lc (cn c) α fun k => lc f_n (cf1 c k) (gg c R)); rw [tl fun _ _ h => h.1] at a
    --> a : ((rk o_M cnu dd) (lc (cn c) α fun k => fl R (cf1 c k))) (lc (cn c) α fun k => fl R (cf1 c k)) ≤ ctau c * ((GG 0).B (lc (cn c) α fun k => lc f_n (cf1 c k) (gg c R))) (lc (cn c) α fun k => lc f_n (cf1 c k) (gg c R))
    have q := quad_le p2 α
    --> q : quad (cn c) (fun i j => ctau c * ∑ f ∈ range f_n, cf1 c i f * ∑ g ∈ range f_n, cf1 c j g * fO c f g) α ≤ quad (cn c) (fun i j => if i = j then cdl c * csd c else 0) α
    simp only [← fo, quad_dg, quad_mul, ← lc_quad] at q
    --> q : ctau c * ((GG 0).B (lc (cn c) α fun i => lc f_n (cf1 c i) (gg c R))) (lc (cn c) α fun i => lc f_n (cf1 c i) (gg c R)) ≤ ∑ i ∈ range (cn c), cdl c * csd c * α i ^ 2
    have e : cdl c * (2 * ov (lc (cn c) α fun k => fl R (cf1 c k)) (lc o_M (co o_φ u) dd)) - ∑ k ∈ range (cn c), cdl c * csd c * α k ^ 2 =
        cdl c * ∑ k ∈ range (cn c), ov (fl R (cf1 c k)) (lc o_M (co o_φ u) dd) ^ 2 / csd c := by
      rw [lc_left]; simp only [mul_sum, ← sum_sub_distrib]; /-> ⊢ ∑ x ∈ range (cn c), (cdl c * (2 * (α x * (ov (fl R (cf1 c x))) (lc o_M (co o_φ u) dd))) - cdl c * csd c * α x ^ 2) = ∑ i ∈ range (cn c), cdl c * ((ov (fl R (cf1 c i))) (lc o_M (co o_φ u) dd) ^ 2 / csd c) -/ exact scongr fun k _ => by simp only [α]; field_simp; /-> k : ℕ;  x✝ : k < cn c  ⊢ (ov (fl R (cf1 c k))) (lc o_M (co o_φ u) dd) ^ 2 * (2 - 1) = (ov (fl R (cf1 c k))) (lc o_M (co o_φ u) dd) ^ 2 -/ ring
    generalize (lc (cn c) α fun k => fl R (cf1 c k)) = f at a e
    --> f : Fn;  a : ((rk o_M cnu dd) f) f ≤ …;  e : cdl c * (2 * (ov f) (lc o_M (co o_φ u) dd)) - … = …
    have y : cdl c * (2 * ov f (lc o_M (co o_φ u) dd)) ≤ rk o_M cnu dd f f + cdl c * ∑ p ∈ range o_M, cdl c / cnu p * co o_φ u p ^ 2 := by
      rw [lc_right, rk_eq]; simp only [mul_sum, ← sum_add_distrib]; refine sle fun p hp => ?_
      --> p : ℕ;  hp : p < o_M
      --> ⊢ cdl c * (2 * (co o_φ u p * (ov f) (dd p))) ≤ cnu p * ((ov f) (dd p) * (ov f) (dd p)) + cdl c * (cdl c / cnu p * co o_φ u p ^ 2)
      have := nu p hp
      --> this : 0 < cnu p
      rw [← sub_nonneg]; refine (by positivity : 0 ≤ (cnu p * ov f (dd p) - cdl c * co o_φ u p) ^ 2 / cnu p).trans_eq ?_; field_simp; /-> ⊢ (cnu p * (ov f) (dd p) - cdl c * co o_φ u p) ^ 2 = cnu p ^ 2 * (ov f) (dd p) ^ 2 + cdl c ^ 2 * co o_φ u p ^ 2 - cnu p * (ov f) (dd p) * cdl c * co o_φ u p * 2 -/ ring
    exact le_of_mul_le_mul_left (by linarith only [a, q, e, y]) dl
  refine le_trans ?_ (add_le_add (add_le_add A1 A2) le_rfl)
  --> ⊢ … ≤ ∑ k ∈ range (cn c), (ov (fl R (cf1 c k))) (ww u) ^ 2 / cg0 c + ∑ k ∈ range (cn c), (ov (fl R (cf1 c k))) (lc o_M (co o_φ u) dd) ^ 2 / csd c + …
  rw [← sum_add_distrib, ← sum_add_distrib, mul_sum]; refine sle fun k hk => ?_
  --> k : ℕ;  hk : k < cn c  ⊢ csg c * (elam (ce c k) * …) ≤ … + … + …
  have e : ov (Qo o_M oχ o_φ (fl R (cpf c k))) u = (√(csg c * elam (ce c k)) * ov (fl R (ef (ce c k))) (vv u) -
      (ov (fl R (cf1 c k)) (ww u) + ov (fl R (cf1 c k)) (lc o_M (co o_φ u) dd))) / √(1 - cg0 c - csd c) := by
    rw [← ov_Qo, ← map_add, ww, sub_add_cancel, ← vv]; simp only [fl, lc_left, mul_sum, ← sum_sub_distrib, sum_div, cpf]; /-> ⊢ ∑ i ∈ range f_n, (√(csg c * elam (ce c k)) * ef (ce c k) i - cf1 c k i) / √(1 - cg0 c - csd c) * (ov (ff R i)) (vv u) = ∑ i ∈ range f_n, (√(csg c * elam (ce c k)) * (ef (ce c k) i * (ov (ff R i)) (vv u)) - cf1 c k i * (ov (ff R i)) (vv u)) / √(1 - cg0 c - csd c) -/ exact scongr fun _ _ => by ring
  rw [e, div_pow, sq_sqrt s2.le, ← mul_assoc]; nth_rw 1 [← sq_sqrt (mul_nonneg (C.2.1 c hc).2.1.le ((C.2.2.1 c hc).2.2.2.2.2.2 k hk).2.1)]
  --> ⊢ √(csg c * elam (ce c k)) ^ 2 * … ≤ … + (√(csg c * elam (ce c k)) * (ov (fl R (ef (ce c k)))) (vv u) - ((ov (fl R (cf1 c k))) (ww u) + (ov (fl R (cf1 c k))) (lc o_M (co o_φ u) dd))) ^ 2 / (1 - cg0 c - csd c)
  rw [← mul_pow]; generalize √_ * _ = x; generalize ov _ (ww u) = y; generalize ov _ _ = z
  --> x y z : ℝ  ⊢ x ^ 2 ≤ y ^ 2 / cg0 c + z ^ 2 / csd c + (x - (y + z)) ^ 2 / (1 - cg0 c - csd c)
  rw [← sub_nonneg]; refine (by positivity : 0 ≤ (y - cg0 c * x) ^ 2 / cg0 c + (z - csd c * x) ^ 2 / csd c + (x - (y + z) - (1 - cg0 c - csd c) * x) ^ 2 / (1 - cg0 c - csd c)).trans_eq ?_
  --> ⊢ (y - cg0 c * x) ^ 2 / cg0 c + (z - csd c * x) ^ 2 / csd c + (x - (y + z) - (1 - cg0 c - csd c) * x) ^ 2 / (1 - cg0 c - csd c) = … - x ^ 2
  field_simp; /-> ⊢ ((y - cg0 c * x) ^ 2 * csd c + cg0 c * (z - x * csd c) ^ 2) * (1 - cg0 c - csd c) + cg0 c * csd c * (x - (y + z) - x * (1 - cg0 c - csd c)) ^ 2 = (1 - cg0 c - csd c) * (y ^ 2 * csd c + cg0 c * z ^ 2) + cg0 c * csd c * (x - (y + z)) ^ 2 - cg0 c * x ^ 2 * csd c * (1 - cg0 c - csd c) -/ ring
end W
end
end

-- Module Cor
def Cor.Facts : Prop :=
  (∀ «j» : ℕ, «j» < (Numerics.«nC») → (((Numerics.«kc» «j») < (Numerics.«ncl»)) ∧ (((0 : ℝ) ≤ (Numerics.«kde» «j»)) ∧ (∀ «w» : ℕ, «w» < (4 : ℕ) → (∀ «k» : ℕ, «k» < (Numerics.«lnn» (Numerics.«kl» «j» «w»)) → (((Numerics.«slxa» (Numerics.«ksx» «j» «w» «k»)) = (Numerics.«lex» … (the rest restates the numerics in Lean)
section
set_option maxHeartbeats 300000
set_option autoImplicit false
noncomputable section
namespace W
open QM Finset Real Numerics
theorem tri_odd {a b c : ℝ} {i j} (p : 0 < a + b + c) (h : i % 2 ≠ j % 2) : tri a 0 i b 0 j c 0 = 0 := by
  have := integral_neg_eq_self (fun x => exp (-c * (x - 0) ^ 2) * (Gaussian.line a 0 i x * Gaussian.line b 0 j x)) volume
  --> this : ∫ (x : ℝ), rexp (-c * (-x - 0) ^ 2) * (Gaussian.line a 0 i (-x) * Gaussian.line b 0 j (-x)) = ∫ (x : ℝ), rexp (-c * (x - 0) ^ 2) * (Gaussian.line a 0 i x * Gaussian.line b 0 j x)
  have e (x : ℝ) : exp (-c * (-x - 0) ^ 2) * (Gaussian.line a 0 i (-x) * Gaussian.line b 0 j (-x)) = -(exp (-c * (x - 0) ^ 2) * (Gaussian.line a 0 i x * Gaussian.line b 0 j x)) := by
    simp only [Gaussian.line, sub_zero, neg_sq, mul_mul_mul_comm (_ ^ i), ← pow_add, (Nat.odd_iff.2 (by omega : (i + j) % 2 = 1)).neg_pow]; /-> ⊢ rexp (-c * x ^ 2) * (-x ^ (i + j) * (rexp (-a * x ^ 2) * rexp (-b * x ^ 2))) = -(rexp (-c * x ^ 2) * (x ^ (i + j) * (rexp (-a * x ^ 2) * rexp (-b * x ^ 2)))) -/ ring
  simp only [e, integral_neg, tri_eq p] at this; /-> this : -tri a 0 i b 0 j c 0 = tri a 0 i b 0 j c 0 -/ linarith
theorem Ty.odd {s t : Ty} (a : s.c = 0) (b : t.c = 0) (h : s.i % 2 ≠ t.i % 2) (c : ℝ) : s.o t |c| 0 = 0 ∧ s.k t |c| 0 = 0 := by
  have p : 0 < s.a + t.a + |c| := by have := s.pos; have := t.pos; positivity
  rw [Ty.o, Ty.k, a, b]; refine ⟨tri_odd p h, ?_⟩
  --> ⊢ trid s.a 0 s.i t.a 0 t.i |c| 0 = 0
  generalize s.i = i at h; generalize t.i = j at h
  --> i j : ℕ;  h : i % 2 ≠ j % 2  ⊢ trid s.a 0 i t.a 0 j |c| 0 = 0
  rcases i with _ | i <;> rcases j with _ | j <;> simp (disch := omega) [trid, tri_odd p]
theorem χ_band (F : Base) {p} (hp : p < o_M) : oχ p = lc (o_len p) (fun t => chiC p (o_off p + t)) fun t => o_b (o_off p + t) :=
  lc_band _ (F.O.2.1 p hp).1 fun i hi => (F.N.1 p hp i hi).resolve_left
theorem ob_bb (F : Base) {p} (hp : p < o_M) (t) (ht : t < o_len p) : o_b (o_off p + t) = bb (b_off (o_ocl p) + t) := by
  obtain ⟨a, b, c, d, e, f, g⟩ := (F.B.2.1 p hp).2.2 t ht
  --> a : o_ta (o_x (o_off p + t)) = b_ta (b_x (b_off (o_ocl p) + t))
  --> b : o_ti (o_x (o_off p + t)) = b_ti (b_x (b_off (o_ocl p) + t))
  --> c : o_ta (o_y (o_off p + t)) = b_ta (b_y (b_off (o_ocl p) + t))
  --> d : o_ti (o_y (o_off p + t)) = b_ti (b_y (b_off (o_ocl p) + t))
  --> e : o_za (o_z (o_off p + t)) = b_za (b_z (b_off (o_ocl p) + t))
  --> f : o_zc (o_z (o_off p + t)) = b_zc (b_z (b_off (o_ocl p) + t))
  --> g : o_zi (o_z (o_off p + t)) = b_zi (b_z (b_off (o_ocl p) + t))
  simp only [o_b, bb]; congr 1; /-> ⊢ o_T (o_x (o_off p + t)) = bT (b_x (b_off (o_ocl p) + t)) -/ exacts [Ty.ext' a rfl b, Ty.ext' c rfl d, Ty.ext' e f g]
theorem half_eq (F : Base) {B : BF} {A : ℕ → ℕ → ℝ} (h : ∀ m n, B (o_b m) (o_b n) = A m n) (s : ∀ u v, B u v = B v u)
    (z : ∀ m n, o_ti (o_y m) % 2 ≠ o_ti (o_y n) % 2 → B (o_b m) (o_b n) = 0) {m q} (hm : m < o_n) (hq : q < o_M) :
    B (o_b m) (oχ q) = if o_cl m / 2 = o_ocl q / 2 then ∑ t ∈ range (o_len q), chiC q (o_off q + t) *
      (fun i => if o_cl (o_pp1 i) / 2 = o_cl (o_pp2 i) / 2 then A (o_pp1 i) (o_pp2 i) else 0) (o_pid m (o_off q + t)) else 0 := by
  rw [χ_band F hq, lc_right]; split_ifs with e
  --> e : o_cl m / 2 = o_ocl q / 2
  --> ⊢ ∑ i ∈ range (o_len q), chiC q (o_off q + i) * (B (o_b m)) (o_b (o_off q + i)) = …
  · refine scongr fun t ht => congrArg _ ?_
    --> t : ℕ;  ht : t < o_len q  ⊢ (B (o_b m)) (o_b (o_off q + t)) = …
    obtain ⟨a, b⟩ := (o_band F.O hq).2 t ht
    --> a : o_off q + t < o_n;  b : o_cl (o_off q + t) = o_ocl q
    obtain ⟨x, y⟩ | ⟨x, y⟩ := (F.O.2.2.2.1 m hm _ a).2 <;> simp only [x, y, b, e, if_true, ← h, s (o_b m)]
  --> e : ¬o_cl m / 2 = o_ocl q / 2
  --> ⊢ ∑ i ∈ range (o_len q), chiC q (o_off q + i) * (B (o_b m)) (o_b (o_off q + i)) = 0
  · refine szero fun t ht => mul_eq_zero_of_right _ (z _ _ ?_)
    --> t : ℕ;  ht : t < o_len q  ⊢ o_ti (o_y m) % 2 ≠ o_ti (o_y (o_off q + t)) % 2
    rw [← ((o_band F.O hq).2 t ht).2, o_cl, o_cl] at e; /-> e : ¬(o_ti (o_x m) % 2 + 2 * (o_ti (o_y m) % 2)) / 2 = (o_ti (o_x (o_off q + t)) % 2 + 2 * (o_ti (o_y (o_off q + t)) % 2)) / 2 -/ omega
def kP (j : ℕ) := pt (cox (kx j)) (coz (kz j))
variable {j : ℕ}
theorem trace_ok (F : Base) (K : Cor.Facts) (hj : j < nC) (hf : cfar (kc j) ≠ 0) : TR (cpw (kc j)) (pl (cH (kc j)) (kP j)) ≤ ctau (kc j) := by
  refine le_of_eq_of_le ?_ ((K.2.2.1 j hj).resolve_left hf)
  --> ⊢ TR (cpw (kc j)) (pl (cH (kc j)) (kP j)) = kTR j
  have e (m n) : AL (cpw (kc j)) (pl (cH (kc j)) (kP j)) (bb m) (bb n) = kHe j m n := by
    rw [AL_eq, pot_gp, kin_gp, mul_sum, mul_sum, ← sum_add_distrib]; refine scongr fun k hk => ?_
    --> k : ℕ;  hk : k < lnn (cH (kc j))  ⊢ (long)
    have x (s c x y z X Y Z : ℝ) : s * (c * (x * y * z)) + 1 / 2 * (c * (X * y * z + x * Y * z + x * y * Z)) = c * (((s * x + X / 2) * y + x * (Y / 2)) * z + x * y * (Z / 2)) := by ring
    simp only [bb, pot_pr, kin_pr, x, qBx, qBz, qDx, qDz, (K.1 j hj).2.2 3 (by simp) k hk]; rfl
  have a {n} (N : ℕ → ℝ) {cl : ℕ → ℕ} (X : ℕ → ℕ → ℝ) {y : ℕ → Fn} (h : ∀ k < n, cl k < 4 ∧ y k = fam (cl k) (X k)) : ∑ k ∈ range n, N k * AL (cpw (kc j)) (pl (cH (kc j)) (kP j)) (y k) (y k) =
      ∑ c ∈ range 4, S2 (b_len c) fun t u => (∑ k ∈ range n, if cl k = c then N k * (X k t * X k u) else 0) * kHe j (b_off c + t) (b_off c + u) := by
    simp only [sum_mul, S2_sum]; rw [sum_comm]; refine scongr fun k hk => ?_
    --> k : ℕ;  hk : k < n
    --> ⊢ … = ∑ x ∈ range 4, S2 (b_len x) fun p q => (if cl k = x then N k * (X k p * X k q) else 0) * kHe j (b_off x + p) (b_off x + q)
    rw [sum_eq_single_of_mem _ (mem_range.2 (h k hk).1) fun c _ n => by simp [S2, n.symm], (h k hk).2, fam, gram _ fun _ _ => e _ _]
    --> ⊢ N k * ∑ m ∈ range (b_len (cl k)), X k m * ∑ l ∈ range (b_len (cl k)), X k l * kHe j (b_off (cl k) + m) (b_off (cl k) + l) = S2 (b_len (cl k)) fun p q => (if cl k = cl k then N k * (X k p * X k q) else 0) * kHe j (b_off (cl k) + p) (b_off (cl k) + q)
    simp only [if_true, mul_sum, mul_assoc]; /-> ⊢ ∑ x ∈ range (b_len (cl k)), ∑ i ∈ range (b_len (cl k)), N k * (X k x * (X k i * kHe j (b_off (cl k) + x) (b_off (cl k) + i))) = S2 (b_len (cl k)) fun p q => N k * (X k p * (X k q * …)) -/ rfl
  rw [TR, a yN yy (y := yF) fun k hk => ⟨(F.N.2.2.2.2.1 k hk).1, rfl⟩, a elam eC (y := ee) fun k hk => ⟨(F.N.2.2.2.2.1 k hk).1, rfl⟩,
    a cnu hd (y := dd) fun k hk => ⟨hcl_lt F (Nat.lt_add_right _ hk), rfl⟩, a (fun _ => cw) mmB (y := mm) fun p hp => ⟨(F.B.2.1 p hp).1, ?_⟩]
  · simp only [← sum_add_distrib (s := range 4), ← S2_add, ← add_mul]; refine scongr fun c _ => ?_
    --> c : ℕ;  x✝ : c < 4  ⊢ (long)
    have s {n A B} (h) := quad_sym (n := n) (A := A) (B := B) h fun _ => 1
    --> s : ∀ {n : ℕ} {A B : ℕ → ℕ → ℝ}, (∀ i < n, ∀ j < n, A i j + A j i = B i j + B j i) → (quad n A fun x => 1) = quad n B fun x => 1
    --> ⊢ (long)
    simp only [quad, one_mul, mul_one] at s; refine s fun t ht u hu => ?_
    --> s : ∀ {n : ℕ} {A B : ℕ → ℕ → ℝ}, … → ∑ x ∈ range n, ∑ x_1 ∈ range n, A x x_1 = ∑ x ∈ range n, ∑ x_1 ∈ range n, B x x_1
    --> t : ℕ;  ht : t < b_len c;  u : ℕ;  hu : u < b_len c  ⊢ (long)
    simp only [kPY, ← e, AL_eq, pot_comm _ (bb (b_off c + u)) (bb (b_off c + t)), kin_comm _ (bb (b_off c + u)) (bb (b_off c + t)), mul_comm (yy _ u) (yy _ t), mul_comm (eC _ u) (eC _ t), mul_comm (hd _ u) (hd _ t), mul_comm (mmB _ u) (mmB _ t), ht, hu, true_and]
    rcases lt_trichotomy t u with h | h | h
    --> h : t < u  ⊢ (long)
    · simp only [h, h.ne', h.not_gt, h.le, if_true, if_false]; ring
    --> h : t = u  ⊢ (long)
    · simp only [h, lt_irrefl, le_refl, if_true, if_false]
    --> h : u < t  ⊢ (long)
    · simp only [h, h.ne', h.not_gt, h.le, if_true, if_false]; ring
  --> p : ℕ;  hp : p < o_M  ⊢ mm p = fam (o_ocl p) (mmB p)
  refine Eq.trans ?_ (lc_csub ..).symm
  --> ⊢ mm p = (lc (b_len (o_ocl p)) (chB p) fun t => bb (b_off (o_ocl p) + t)) - lc (b_len (o_ocl p)) (bC p) fun t => bb (b_off (o_ocl p) + t)
  rw [mm, φ_fam F.O F.B hp, χ_band F hp, lc_band (c := chB p) (n := b_len _) (o := 0) (l := o_len p) _ (by simpa using (F.B.2.1 p hp).2.1) fun i _ h => if_neg (by omega)]
  --> ⊢ (lc (o_len p) (fun t => chiC p (o_off p + t)) fun t => o_b (o_off p + t)) - fam (o_ocl p) (bC p) = (lc (o_len p) (fun t => chB p (0 + t)) fun t => bb (b_off (o_ocl p) + (0 + t))) - …
  exact congrArg (· - _) (scongr fun t ht => by simp only [zero_add, chB, if_pos ht, ob_bb F hp t ht])
def sy (A : ℕ → ℕ → ℝ) (a b : ℕ) := if b ≤ a then A a b else A b a
theorem pivot {m} {A B : ℕ → ℕ → ℝ} {p : ℝ} (h : 0 < p → psd m (sy B)) (e : ∀ a b, B a b = if b ≤ a then A a b - A m a / A m m * A m b else 0)
    (q : 0 < min p (A m m)) : psd (m + 1) (sy A) := fun x => by
  obtain ⟨p0, q⟩ := lt_min_iff.1 q
  --> p0 : 0 < p;  q : 0 < A m m
  have a := h p0 x
  rw [← quad, qcongr (B := fun a b => sy A a b - 1 / A m m * (A m a * A m b)) fun a _ b _ => by simp only [sy, e]; /-> a✝ : 0 ≤ quad m (sy B) x;  a : ℕ;  x✝¹ : a < m;  b : ℕ;  x✝ : b < m  ⊢ (if b ≤ a then if b ≤ a then A a b - A m a / A m m * A m b else 0 else if a ≤ b then A b a - A m b / A m m * A m a else 0) = (if b ≤ a then A a b else A b a) - 1 / A m m * (A m a * A m b) -/ split_ifs <;> first | omega | ring,
    quad_sub, quad_mul, dot_mul] at a
  --> a : 0 ≤ quad m (sy A) x - 1 / A m m * ((∑ i ∈ range m, x i * A m i) * ∑ i ∈ range m, x i * A m i)
  simp only [sum_range_succ, sum_add_distrib]
  rw [← quad, scongr (f := fun i => x i * sy A i m * x m) (g := fun i => x m * (x i * A m i)) fun i hi => by rw [sy, if_neg hi.not_ge]; /-> i : ℕ;  hi : i < m  ⊢ x i * A m i * x m = x m * (x i * A m i) -/ ring,
    scongr (f := fun i => x m * sy A m i * x i) (g := fun i => x m * (x i * A m i)) fun i hi => by rw [sy, if_pos hi.le]; ring, ← mul_sum, sy, if_pos le_rfl]
  --> ⊢ 0 ≤ quad m (sy A) x + x m * ∑ i ∈ range m, x i * A m i + (x m * ∑ i ∈ range m, x i * A m i + x m * A m m * x m)
  generalize ∑ i ∈ range m, x i * A m i = s at *
  --> s : ℝ;  a : 0 ≤ quad m (sy A) x - 1 / A m m * (s * s)
  --> ⊢ 0 ≤ quad m (sy A) x + x m * s + (x m * s + x m * A m m * x m)
  refine (add_nonneg a (by positivity : 0 ≤ (s + A m m * x m) ^ 2 / A m m)).trans_eq ?_; field_simp; /-> ⊢ quad m (sy A) x * A m m - s ^ 2 + (s + A m m * x m) ^ 2 = A m m * (quad m (sy A) x + s * x m + x m * (s + A m m * x m)) -/ ring
theorem kMat_psd (K : Cor.Facts) (hj : j < nC) : psd (o_M + kn j) (kMat j) := by
  obtain ⟨l, h⟩ := K.2.2.2.1 j hj
  have : 0 < kOK j → psd 94 (sy fun a b => if b ≤ a then (if a < o_M + kn j then kMat j a b + kMat j b a else if a = b then 1 else 0) else 0) := by
    clear * -; delta kOK
    extract_lets -merge tkSp tkSh tkTp tkTh tkFe tkFY tkFE tkFD tkR tkV tkG1 tkG2 tkG3 tkX0 tkK tkKL tkRR tkA tkMat s94 l93 s93 l92 s92 l91 s91 l90 s90 l89 s89 l88 s88 l87 s87 l86 s86 l85 s85 l84 s84 l83 s83 l82 s82 l81 s81 l80 s80 l79 s79 l78 s78 l77 s77 l76 s76 l75 s75 l74 s74 l73 s73 l72 s72 l71 s71 l70 s70 l69 s69 l68 s68 l67 s67 l66 s66 l65 s65 l64 s64 l63 s63 l62 s62 l61 s61 l60 s60 l59 s59 l58 s58 l57 s57 l56 s56 l55 s55 l54 s54 l53 s53 l52 s52 l51 s51 l50 s50 l49 s49 l48 s48 l47 s47 l46 s46 l45 s45 l44 s44 l43 s43 l42 s42 l41 s41 l40 s40 l39 s39 l38 s38 l37 s37 l36 s36 l35 s35 l34 s34 l33 s33 l32 s32 l31 s31 l30 s30 l29 s29 l28 s28 l27 s27 l26 s26 l25 s25 l24 s24 l23 s23 l22 s22 l21 s21 l20 s20 l19 s19 l18 s18 l17 s17 l16 s16 l15 s15 l14 s14 l13 s13 l12 s12 l11 s11 l10 s10 l9 s9 l8 s8 l7 s7 l6 s6 l5 s5 l4 s4 l3 s3 l2 s2 l1 s1 p1 p2 p3 p4 p5 p6 p7 p8 p9 p10 p11 p12 p13 p14 p15 p16 p17 p18 p19 p20 p21 p22 p23 p24 p25 p26 p27 p28 p29 p30 p31 p32 p33 p34 p35 p36 p37 p38 p39 p40 p41 p42 p43 p44 p45 p46 p47 p48 p49 p50 p51 p52 p53 p54 p55 p56 p57 p58 p59 p60 p61 p62 p63 p64 p65 p66 p67 p68 p69 p70 p71 p72 p73 p74 p75 p76 p77 p78 p79 p80 p81 p82 p83 p84 p85 p86 p87 p88 p89 p90 p91 p92 p93 p94
    have h1 : 0 < p1 → psd 1 (sy s1) := fun p x => by rw [sum_range_one, sum_range_one, mul_right_comm]; exact mul_nonneg (mul_self_nonneg _) p.le
    have h2 : 0 < p2 → psd 2 (sy s2) := pivot (A := s2) h1 fun _ _ => rfl
    have h3 : 0 < p3 → psd 3 (sy s3) := pivot (A := s3) h2 fun _ _ => rfl
    have h4 : 0 < p4 → psd 4 (sy s4) := pivot (A := s4) h3 fun _ _ => rfl
    have h5 : 0 < p5 → psd 5 (sy s5) := pivot (A := s5) h4 fun _ _ => rfl
    have h6 : 0 < p6 → psd 6 (sy s6) := pivot (A := s6) h5 fun _ _ => rfl
    have h7 : 0 < p7 → psd 7 (sy s7) := pivot (A := s7) h6 fun _ _ => rfl
    … (86 more lines like those above)
    have h94 : 0 < p94 → psd 94 (sy s94) := pivot (A := s94) h93 fun _ _ => rfl
    exact h94
  intro x
  have a := psd_reindex (this h) (range (o_M + kn j)) id (fun a h => (mem_range.1 h).trans_le l) x
  rw [← quad, qcongr (B := fun a b => kMat j a b + kMat j b a) fun a ha b hb => by
    simp only [sy, id, ha, hb, if_true]; split_ifs <;> first | omega | rfl | exact add_comm .., quad_add, quad_tr _ (kMat j)] at a
  rw [← quad]; linarith only [a]
abbrev SB := Sub (gl 16) (lnb * lni) xg
def mj (c : ℕ) (P : Space) (u : Fn) := m0 c P u + (if cfar c = 0 then quad f_n (cLam c) fun f => ov (ff P f) (vv u) else Sl u) +
  ∑ p ∈ range o_M, cdl c / cnu p * co o_φ u p ^ 2 - ck3 c * ov (vv u) (vv u) - h0 u
theorem gram' (B : BF) {n} {b : ℕ → Fn} {A : ℕ → ℕ → ℝ} (h : ∀ m < n, ∀ k < n, B (b m) (b k) = A m k) (C D) :
    B (lc n C b) (lc n D b) = ∑ m ∈ range n, C m * ∑ l ∈ range n, D l * A m l := by
  rw [lc_left]; /-> ⊢ ∑ i ∈ range n, C i * (B (b i)) (lc n D b) = ∑ m ∈ range n, C m * ∑ l ∈ range n, D l * A m l -/ exact scongr fun m hm => congrArg _ ((lc_right ..).trans (scongr fun k hk => by rw [h m hm k hk]))
theorem ov_F (F : Base) (K : Cor.Facts) (j) {f} (hf : f < f_n) {c} (hc : c < 4) (X : ℕ → ℝ) : ov (ff (kP j) f) (fam c X) = if f_ti (f_y f) % 2 = c / 2 then
    ∑ g ∈ range (gxn c), rBx (kx j) (f_x f) (gxt c g) * (if fyz f < frn2 (c / 2) then ∑ i ∈ range (gxc c g), X (gxm c g i) * kYZ (kz j) (frep (c / 2) (fyz f)) (b_off c + gxm c g i) else 0) else 0 := by
  rw [fam, lc_right]; by_cases h : f_ti (f_y f) % 2 = c / 2
  --> h : f_ti (f_y f) % 2 = c / 2
  --> ⊢ ∑ i ∈ range (b_len c), X i * (ov (ff (kP j) f)) (bb (b_off c + i)) = …
  · obtain ⟨a, b, d⟩ := h ▸ K.2.2.2.2.1 f hf
    --> a : fyz f < frn2 (c / 2);  b : f_y (frep (c / 2) (fyz f)) = f_y f
    --> d : f_z (frep (c / 2) (fyz f)) = f_z f
    obtain ⟨p, q⟩ := K.2.2.2.2.2.1 c hc
    --> p : ∀ t < b_len c, gxg c t < gxn c ∧ gxp c t < gxc c (gxg c t) ∧ gxm c (gxg c t) (gxp c t) = t
    --> q : ∀ g < gxn c, ∀ i < gxc c g, gxm c g i < b_len c ∧ gxg c (gxm c g i) = g ∧ gxp c (gxm c g i) = i ∧ b_x (b_off c + gxm c g i) = gxt c g
    simp only [if_pos h, if_pos a, kYZ, b, d, mul_sum]; rw [sum_sigma']; symm
    --> ⊢ ∑ x ∈ (range (gxn c)).sigma fun x => range (gxc c x), rBx (kx j) (f_x f) (gxt c x.fst) * (X (gxm c x.fst x.snd) * (rBy (f_y f) (b_y (b_off c + gxm c x.fst x.snd)) * rBz (kz j) (f_z f) (b_z (b_off c + gxm c x.fst x.snd)))) = …
    refine sum_nbij' (fun x => gxm c x.1 x.2) (fun t => ⟨gxg c t, gxp c t⟩) ?_ ?_ ?_ ?_ ?_ <;> simp only [mem_sigma, mem_range]
    --> ⊢ ∀ (a : (_ : ℕ) × ℕ), a.fst < gxn c ∧ a.snd < gxc c a.fst → gxm c a.fst a.snd < b_len c
    · exact fun x m => (q _ m.1 _ m.2).1
    --> ⊢ ∀ a < b_len c, gxg c a < gxn c ∧ gxp c a < gxc c (gxg c a)
    · exact fun t m => ⟨(p t m).1, (p t m).2.1⟩
    --> ⊢ ∀ (a : (_ : ℕ) × ℕ), a.fst < gxn c ∧ a.snd < gxc c a.fst → ⟨gxg c (gxm c a.fst a.snd), gxp c (gxm c a.fst a.snd)⟩ = a
    · intro x m; /-> x : (_ : ℕ) × ℕ;  m : x.fst < gxn c ∧ x.snd < gxc c x.fst  ⊢ ⟨gxg c (gxm c x.fst x.snd), gxp c (gxm c x.fst x.snd)⟩ = x -/ simp only [q _ m.1 _ m.2]
    --> ⊢ ∀ a < b_len c, gxm c (gxg c a) (gxp c a) = a
    · exact fun t m => (p t m).2.2
    --> ⊢ ∀ (a : (_ : ℕ) × ℕ), a.fst < gxn c ∧ a.snd < gxc c a.fst → rBx (kx j) (f_x f) (gxt c a.fst) * (X (gxm c a.fst a.snd) * (rBy (f_y f) (b_y (b_off c + gxm c a.fst a.snd)) * rBz (kz j) (f_z f) (b_z (b_off c + gxm c a.fst a.snd)))) = X (gxm c a.fst a.snd) * (ov (ff (kP j) f)) (bb (b_off c + gxm c a.fst a.snd))
    · intro x m; rw [← (q _ m.1 _ m.2).2.2.2, mul_left_comm, ← mul_assoc (rBx ..)]; /-> x : (_ : ℕ) × ℕ;  m : x.fst < gxn c ∧ x.snd < gxc c x.fst  ⊢ X (gxm c x.fst x.snd) * (rBx (kx j) (f_x f) (b_x (b_off c + gxm c x.fst x.snd)) * rBy (f_y f) (b_y (b_off c + gxm c x.fst x.snd)) * rBz (kz j) (f_z f) (b_z (b_off c + gxm c x.fst x.snd))) = X (gxm c x.fst x.snd) * (ov (ff (kP j) f)) (bb (b_off c + gxm c x.fst x.snd)) -/ exact congrArg _ (ov_pr (fTy _ _) (fTy _ _) (fTy _ _) (bT _) (bT _) (bZ _)).symm
  --> h : ¬f_ti (f_y f) % 2 = c / 2
  --> ⊢ ∑ i ∈ range (b_len c), X i * (ov (ff (kP j) f)) (bb (b_off c + i)) = …
  rw [if_neg h]
  --> ⊢ ∑ i ∈ range (b_len c), X i * (ov (ff (kP j) f)) (bb (b_off c + i)) = 0
  refine szero fun t ht => ?_
  --> t : ℕ;  ht : t < b_len c  ⊢ X t * (ov (ff (kP j) f)) (bb (b_off c + t)) = 0
  have := (Ty.odd (s := fTy (kP j 1) (f_y f)) (t := bT (b_y (b_off c + t))) rfl rfl (by have := F.B.1 c hc t ht; simp only [fTy, bT]; omega) 0).1
  --> this : (fTy ((kP j).ofLp 1) (f_y f)).o (bT (b_y (b_off c + t))) |0| 0 = 0
  rw [abs_zero] at this; /-> this : (fTy ((kP j).ofLp 1) (f_y f)).o (bT (b_y (b_off c + t))) 0 0 = 0 -/ simp only [ff, bb, ov_pr, this, mul_zero, zero_mul]
theorem kK_le (F : Base) (C : Cls.Facts) (K : Cor.Facts) (hc : kc j < ncl) (u) :
    quad f_n (kK j) (fun f => ov (ff (kP j) f) (vv u) - ∑ p ∈ range o_M, co o_φ u p * kFD j f p) ≤ Sl u := by
  have e f (hf : f < f_n) : ov (ff (kP j) f) (vv u) - ∑ p ∈ range o_M, co o_φ u p * kFD j f p = ov (ff (kP j) f) (ww u) := by
    rw [ww, map_sub, lc_right]; /-> ⊢ … = (ov (ff (kP j) f)) (vv u) - ∑ i ∈ range o_M, co o_φ u i * (ov (ff (kP j) f)) (dd i) -/ exact congrArg _ (scongr fun p hp => congrArg _ (ov_F F K j hf (hcl_lt F (Nat.lt_add_right _ hp)) _).symm)
  rw [qvec e]; set α := fun f => ov (ff (kP j) f) (ww u)
  --> ⊢ quad f_n (kK j) α ≤ Sl u
  refine le_of_eq_of_le ?_ (dualC F C hc u (lc f_n α fun k => fl (kP j) (kX1 j k)) (lc f_n α fun k => fl (kP j) (kX2 j k)) (lc f_n α fun k => fl (kP j) (kX3 j k)))
  have y (N) f (hf : f < f_n) g (hg : g < f_n) : rk ny N yF (ff (kP j) f) (ff (kP j) g) = ∑ k ∈ range ny, N k * (kFY j f k * kFY j g k) :=
    (rk_eq ..).trans (scongr fun k hk => by simp only [yF, ov_F F K j hf (F.N.2.2.2.2.1 k hk).1, ov_F F K j hg (F.N.2.2.2.2.1 k hk).1]; /-> N : ℕ → ℝ;  f : ℕ;  hf : f < f_n;  g : ℕ;  hg : g < f_n;  k : ℕ;  hk : k < ny  ⊢ (long) -/ rfl)
  have z f (hf : f < f_n) g (hg : g < f_n) : rk ny elam ee (ff (kP j) f) (ff (kP j) g) = ∑ k ∈ range ny, elam k * (kFE j f k * kFE j g k) :=
    (rk_eq ..).trans (scongr fun k hk => by simp only [ee, ov_F F K j hf (F.N.2.2.2.2.1 k hk).1, ov_F F K j hg (F.N.2.2.2.2.1 k hk).1]; /-> f : ℕ;  hf : f < f_n;  g : ℕ;  hg : g < f_n;  k : ℕ;  hk : k < ny  ⊢ (long) -/ rfl)
  have g1 := gram' ((GG 0).B - rk ny (fun k => 1 / yD k) yF) (b := ff (kP j)) (n := f_n) (A := kG1 j) fun f hf g hg => by simp only [LinearMap.sub_apply, fG_eq, y _ f hf g hg]; /-> f : ℕ;  hf : f < f_n;  g : ℕ;  hg : g < f_n  ⊢ fG f g - ∑ k ∈ range ny, 1 / yD k * (kFY j f k * kFY j g k) = kG1 j f g -/ rfl
  --> g1 : ∀ (C D : ℕ → ℝ), (((GG 0).B - rk ny (fun k => 1 / yD k) yF) (lc f_n C (ff (kP j)))) (lc f_n D (ff (kP j))) = ∑ m ∈ range f_n, C m * ∑ l ∈ range f_n, D l * kG1 j m l
  --> ⊢ (long)
  have g2 := gram' (rk ny yN yF) (A := kG2 j) (y yN)
  --> g2 : ∀ (C D : ℕ → ℝ), ((rk ny yN yF) (lc f_n C (ff (kP j)))) (lc f_n D (ff (kP j))) = ∑ m ∈ range f_n, C m * ∑ l ∈ range f_n, D l * kG2 j m l
  --> ⊢ (long)
  have g3 := gram' ((1 / ceu (kc j) * kt1 j ^ 2 + kt1 j) • Af (rootk ^ 2) + (1 + 1 / ctu (kc j)) • (UM + (2 * gth 0 * rootk ^ 2) • ov) + (1 + ctu (kc j)) • rk ny elam ee)
    (b := ff (kP j)) (n := f_n) (A := kG3 j) fun f hf g hg => by
      --> f : ℕ;  hf : f < f_n;  g : ℕ;  hg : g < f_n
      --> ⊢ (((1 / ceu (kc j) * kt1 j ^ 2 + kt1 j) • Af (rootk ^ 2) + (1 + 1 / ctu (kc j)) • (UM + (2 * gth 0 * rootk ^ 2) • ov) + (1 + ctu (kc j)) • rk ny elam ee) (ff (kP j) f)) (ff (kP j) g) = kG3 j f g
      simp only [LinearMap.add_apply, LinearMap.smul_apply, smul_eq_mul, fA_eq, fS_eq, z f hf g hg, UM_eq, pot_gp]; simp only [ff, pot_pr]; rfl
  --> g3 : ∀ (C D : ℕ → ℝ), (((1 / ceu (kc j) * kt1 j ^ 2 + kt1 j) • Af (rootk ^ 2) + (1 + 1 / ctu (kc j)) • (UM + (2 * gth 0 * rootk ^ 2) • ov) + (1 + ctu (kc j)) • rk ny elam ee) (lc f_n C (ff (kP j)))) (lc f_n D (ff (kP j))) = ∑ m ∈ range f_n, C m * ∑ l ∈ range f_n, D l * kG3 j m l
  --> ⊢ (long)
  have l : quad f_n (kX1 j) α = ov (lc f_n α fun k => fl (kP j) (kX1 j k)) (ww u) := by
    rw [lc_left]; /-> ⊢ quad f_n (kX1 j) α = ∑ i ∈ range f_n, α i * (ov (fl (kP j) (kX1 j i))) (ww u) -/ simp only [fl, lc_left, quad, mul_sum, mul_assoc, α]
  unfold kK
  simp only [← g1, ← g2, ← g3, ← gram _ (fS_eq (kP j)), ← gram _ (fG_eq (kP j)), quad_add, quad_sub, quad_mul, ← lc_quad, l]
  unfold kX0; simp only [lc_csub, lc_sub, fl, LinearMap.add_apply, LinearMap.sub_apply, LinearMap.smul_apply, smul_eq_mul, kt1]; ring
theorem corner_ok (F : Base) (C : Cls.Facts) (K : Cor.Facts) (hj : j < nC) : SB (mj (kc j) (kP j)) (kE j) := by
  obtain ⟨hc, de, sl⟩ := K.1 j hj
  --> hc : kc j < ncl;  de : 0 ≤ kde j
  --> sl : ∀ w < 4, ∀ k < lnn (kl j w), slxa (ksx j w k) = lex (kl j w) k ∧ cox (slxc (ksx j w k)) = cox (kx j) ∧ slxa (ksy j w k) = lex (kl j w) k ∧ cox (slxc (ksy j w k)) = 0 ∧ slza (ksz j w k) = lex (kl j w) k ∧ coz (slzc (ksz j w k)) = coz (kz j)
  obtain ⟨k3, _, _, _, c5⟩ := C.1 _ hc
  --> k3 : 0 < ck3 (kc j);  left✝² : 0 < ctu (kc j);  left✝¹ : 0 < ceu (kc j);  left✝ : 0 < ceta (kc j)
  --> c5 : ∀ ii < mshn (27 + 5 * kc j) + 1, 0 ≤ chk5 (kc j) (mdeg (27 + 5 * kc j)) (msh (27 + 5 * kc j) ii 0) (msh (27 + 5 * kc j) (ii + 1) 0) 0 + ∑ kk ∈ range (mdeg (27 + 5 * kc j)), min 0 (chk5 (kc j) (mdeg (27 + 5 * kc j)) (msh (27 + 5 * kc j) ii 0) (msh (27 + 5 * kc j) (ii + 1) 0) (kk + 1))
  have zd i (hi : i < nrow) : ∑ l ∈ range nrow, zZ 0 i l * kd j l = kZd j i := by
    obtain ⟨a, b⟩ := K.2.1 i hi
    --> a : zbo (zblk i) + (zbo (zblk i + 1) - zbo (zblk i)) ≤ nrow
    --> b : ∀ l < nrow, if zbo (zblk i) ≤ l ∧ l < zbo (zblk i) + (zbo (zblk i + 1) - zbo (zblk i)) then zblk l = zblk i else zblk i ≠ zblk l
    rw [band a fun l hl h => by have := b l hl; rw [if_neg h] at this; /-> l : ℕ;  hl : l < nrow;  h : ¬(zbo (zblk i) ≤ l ∧ l < zbo (zblk i) + (zbo (zblk i + 1) - zbo (zblk i)));  this : zblk i ≠ zblk l  ⊢ zZ 0 i l * kd j l = 0 -/ rw [zZ, if_neg this, zero_mul],
      scongr (g := fun t => zZ 0 i (zbo (zblk i) + t) * if zblk i < dnb then ∑ k ∈ range dn, kal j (zblk i) k * dmo (zbo (zblk i) + t) k else 0) ?_, kZd]
    swap
    --> ⊢ ∀ i_1 < zbo (zblk i + 1) - zbo (zblk i), zZ 0 i (zbo (zblk i) + i_1) * kd j (zbo (zblk i) + i_1) = zZ 0 i (zbo (zblk i) + i_1) * if zblk i < dnb then ∑ k ∈ range dn, kal j (zblk i) k * dmo (zbo (zblk i) + i_1) k else 0
    · intro t ht; have := b (zbo (zblk i) + t) (by omega); rw [if_pos (by omega)] at this; /-> t : ℕ;  ht : t < zbo (zblk i + 1) - zbo (zblk i);  this : zblk (zbo (zblk i) + t) = zblk i  ⊢ zZ 0 i (zbo (zblk i) + t) * kd j (zbo (zblk i) + t) = zZ 0 i (zbo (zblk i) + t) * if zblk i < dnb then ∑ k ∈ range dn, kal j (zblk i) k * dmo (zbo (zblk i) + t) k else 0 -/ rw [kd, this]
    --> ⊢ (∑ i_1 ∈ range (zbo (zblk i + 1) - zbo (zblk i)), zZ 0 i (zbo (zblk i) + i_1) * if zblk i < dnb then ∑ k ∈ range dn, kal j (zblk i) k * dmo (zbo (zblk i) + i_1) k else 0) = if zblk i < dnb then ∑ t ∈ range dn, kal j (zblk i) t * dZ i t else 0
    split_ifs with h
    --> h : zblk i < dnb
    --> ⊢ ∑ x ∈ …, zZ 0 i (zbo (zblk i) + x) * ∑ k ∈ range dn, kal j (zblk i) k * dmo (zbo (zblk i) + x) k = …
    · simp only [dZ, if_pos h]; /-> ⊢ … = ∑ x ∈ range dn, kal j (zblk i) x * ∑ u ∈ range (zbo (zblk i + 1) - zbo (zblk i)), zZ 0 i (zbo (zblk i) + u) * dmo (zbo (zblk i) + u) x -/ exact dot_sum ..
    --> h : ¬zblk i < dnb  ⊢ ∑ x ∈ range (zbo (zblk i + 1) - zbo (zblk i)), zZ 0 i (zbo (zblk i) + x) * 0 = 0
    · simp
  have s := (sub_base (g := xg) (two_ok F.P F.O F.T) (zZ_psd F.T (c := 0) (by simp)) (zZ_sym 0) (zZ_psd F.T (by simp)) (zZ_psd F.T (by simp)) F.T.2.2.2.1
    (fun p hp q hq r hr s hs => by rw [zP_eq F.T _ hp hq hr hs, zPE_eq]) (kd j)).pauli (kr j) (fun k => pf o_M (kn j) o_φ oχ (ff (kP j)) (kxi j k) (kze j k)) |>.shift (kde j)
  have fp (f) {p} (hp : p < o_M) : ov (ff (kP j) f) (o_φ p) = kFP j f p := by
    rw [(o_band F.O hp).1, lc_congr (ob_bb F hp), lc_right]; /-> ⊢ ∑ i ∈ range (o_len p), o_C p (o_off p + i) * (ov (ff (kP j) f)) (bb (b_off (o_ocl p) + i)) = kFP j f p -/ exact scongr fun _ _ => congrArg _ (ov_pr ..)
  have fc (f) {p} (hp : p < o_M) : ov (ff (kP j) f) (oχ p) = kFC j f p := by
    rw [χ_band F hp, lc_congr (ob_bb F hp), lc_right]; /-> ⊢ ∑ i ∈ range (o_len p), chiC p (o_off p + i) * (ov (ff (kP j) f)) (bb (b_off (o_ocl p) + i)) = kFC j f p -/ exact scongr fun _ _ => congrArg _ (ov_pr ..)
  refine s.mono (fun u => ?_) (le_of_eq ?_); swap
  --> ⊢ kE j = -E0 TT.M (ZP nrow CB (zZ 2)) - ∑ i ∈ range nrow, kd j i * ∑ j_1 ∈ range nrow, zZ 0 i j_1 * kd j j_1 - 2 * ∑ k ∈ range (kr j), (ov (pf o_M (kn j) o_φ oχ (ff (kP j)) (kxi j k) (kze j k))) (pf o_M (kn j) o_φ oχ (ff (kP j)) (kxi j k) (kze j k)) - 18 * kde j
  · simp only [zE0_eq F.T, pf_norm (o_on F.O), fS_eq]
    --> ⊢ kE j = -zE0 - … - 2 * ∑ x ∈ range (kr j), (∑ p ∈ range o_M, (kxi j x p - ∑ f ∈ range (kn j), kze j x f * (ov (ff (kP j) f)) (oχ p)) * (kxi j x p - ∑ f ∈ range (kn j), kze j x f * (ov (ff (kP j) f)) (oχ p) + 2 * ∑ f ∈ range (kn j), kze j x f * (ov (ff (kP j) f)) (o_φ p)) + quad (kn j) (fun f g => fS f g) (kze j x)) - 18 * kde j
    refine congrArg₂ (fun a b => -zE0 - a - 2 * b - 18 * kde j) (scongr fun i hi => by rw [zd i hi]) (scongr fun k _ => congrArg (· + _) (scongr fun p hp => ?_))
    --> k : ℕ;  x✝ : k < kr j;  p : ℕ;  hp : p < o_M
    --> ⊢ kpx j k p * (kpx j k p + 2 * ∑ f ∈ range (kn j), kze j k f * kFP j f p) = (kxi j k p - ∑ f ∈ range (kn j), kze j k f * (ov (ff (kP j) f)) (oχ p)) * (kxi j k p - ∑ f ∈ range (kn j), kze j k f * (ov (ff (kP j) f)) (oχ p) + 2 * ∑ f ∈ range (kn j), kze j k f * (ov (ff (kP j) f)) (o_φ p))
    simp only [fp _ hp, fc _ hp]; /-> ⊢ … = (kxi j k p - ∑ x ∈ range (kn j), kze j k x * kFC j x p) * (kxi j k p - ∑ x ∈ range (kn j), kze j k x * kFC j x p + 2 * ∑ f ∈ range (kn j), kze j k f * kFP j f p) -/ rfl
  --> u : Fn
  --> ⊢ mj (kc j) (kP j) u ≤ quad TT.M (fun p q => 2 * ∑ i ∈ range nrow, CB i p q * ∑ j_1 ∈ range nrow, zZ 0 i j_1 * kd j j_1 - X0 TT.M zPE (ZP nrow CB (zZ 1)) (ZP nrow CB (zZ 2)) p q) (co TT.φ u) - (ov (lc TT.M (co TT.φ u) (src TT.M (lnb * lni) TT.φ xg zL))) u - TT.WQ (fun a => pl (13 + a) (ax (nucP a))) u + ∑ k ∈ range (kr j), (ov (pf o_M (kn j) o_φ oχ (ff (kP j)) (kxi j k) (kze j k))) u ^ 2 + kde j * (ov u) u
  clear s
  have od {m n} (h) := Ty.odd (s := o_T (o_y m)) (t := o_T (o_y n)) rfl rfl h
  --> od : ∀ {m n : ℕ}, (o_T (o_y m)).i % 2 ≠ (o_T (o_y n)).i % 2 → ∀ (c : ℝ), (o_T (o_y m)).o (o_T (o_y n)) |c| 0 = 0 ∧ (o_T (o_y m)).k (o_T (o_y n)) |c| 0 = 0
  have p1 : kP j 1 = 0 := rfl
  have hS {m q} (a b) : pot (pl (cS (kc j)) (kP j)) (o_b m) (oχ q) = kSh j q m := half_eq F (A := kSe j) (fun m n => by
    --> q : ℕ;  a : m✝ < o_n;  b : q < o_M;  m n : ℕ
    --> ⊢ ((pot (pl (cS (kc j)) (kP j))) (o_b m)) (o_b n) = kSe j m n
    rw [pot_gp]; exact scongr fun k hk => by simp only [o_b, pot_pr, qOx, qOz, sl 0 (by simp) k hk]; rfl) (pot_comm _)
    (fun m n h => by simp [pot_gp, o_b, pot_pr, p1, od h]) a b
  have hT {m q} (a b) : (pot (pl (cT (kc j)) (kP j)) + kin (pl (cG (kc j)) (kP j))) (o_b m) (oχ q) = kTh j q m := half_eq F (A := kTe j) (fun m n => by
    --> q : ℕ;  a : m✝ < o_n;  b : q < o_M;  m n : ℕ
    --> ⊢ ((pot (pl (cT (kc j)) (kP j)) + kin (pl (cG (kc j)) (kP j))) (o_b m)) (o_b n) = kTe j m n
    simp only [LinearMap.add_apply, pot_gp, kin_gp]
    --> ⊢ ∑ k ∈ range (lnn (cT (kc j))), lcf (cT (kc j)) k * ((pot (ga (lex (cT (kc j)) k) (kP j))) (o_b m)) (o_b n) + ∑ k ∈ range (lnn (cG (kc j))), lcf (cG (kc j)) k * ((kin (ga (lex (cG (kc j)) k) (kP j))) (o_b m)) (o_b n) = kTe j m n
    exact congrArg₂ _ (scongr fun k hk => by simp only [o_b, pot_pr, qOx, qOz, sl 1 (by simp) k hk]; /-> k : ℕ;  hk : k < lnn (cT (kc j))  ⊢ (long) -/ rfl)
      (scongr fun k hk => by simp only [o_b, kin_pr, qOx, qOz, qKx, qKz, sl 2 (by simp) k hk]; rfl)) (fun u v => congrArg₂ (· + ·) (pot_comm _ u v) (kin_comm _ u v))
    (fun m n h => by simp [pot_gp, kin_gp, o_b, pot_pr, kin_pr, p1, od h]) a b
  have hF (f) {q} (hq : q < o_M) : pot (pl (cS (kc j)) (kP j)) (ff (kP j) f) (oχ q) = ∑ t ∈ range (o_len q), chiC q (o_off q + t) * kFe j f (o_off q + t) := by
    rw [χ_band F hq, lc_right]; refine scongr fun t _ => congrArg _ ?_
    --> t : ℕ;  x✝ : t < o_len q
    --> ⊢ ((pot (pl (cS (kc j)) (kP j))) (ff (kP j) f)) (o_b (o_off q + t)) = kFe j f (o_off q + t)
    rw [pot_gp]; /-> ⊢ ∑ k ∈ range (lnn (cS (kc j))), lcf (cS (kc j)) k * ((pot (ga (lex (cS (kc j)) k) (kP j))) (ff (kP j) f)) (o_b (o_off q + t)) = kFe j f (o_off q + t) -/ exact scongr fun k hk => by simp only [o_b, ff, pot_pr, qFx, qFz, sl 0 (by simp) k hk]; /-> k : ℕ;  hk : k < lnn (cS (kc j))  ⊢ (long) -/ rfl
  have hR {p r} (hp : p < o_M) (hr : r < o_M) : pot (pl (cS (kc j)) (kP j)) (o_φ r) (oχ p) - ∑ f ∈ range (kn j), ov (ff (kP j) f) (o_φ r) * kY j f p = kR j p r := by
    simp only [fp _ hr]; rw [(o_band F.O hr).1, lc_left]; /-> ⊢ ∑ i ∈ range (o_len r), o_C r (o_off r + i) * ((pot (pl (cS (kc j)) (kP j))) (o_b (o_off r + i))) (oχ p) - ∑ x ∈ range (kn j), kFP j x r * kY j x p = kR j p r -/ exact congrArg (· - _) (scongr fun t ht => by rw [hS ((o_band F.O hr).2 t ht).1 hp])
  have x := cross_le (n := kn j) (χ := oχ) (F := ff (kP j)) (S := pl (cS (kc j)) (kP j)) (A := pl (cA (kc j)) (kP j)) (T := pl (cT (kc j)) (kP j))
    (o_on F.O) (gp_slow ..) (gp_w ..) (gp_w ..) k3 (kP j) (fun x p => by
      --> x : Space;  p : 0 < ‖x - kP j‖
      --> ⊢ pl (cS (kc j)) (kP j) x + pl (cA (kc j)) (kP j) x + 1 / ck3 (kc j) * pl (cS (kc j)) (kP j) x ^ 2 ≤ pl (cT (kc j)) (kP j) x
      have := chk ((((mlis 1 (cT (kc j))).add (mlis (-1) (cS (kc j)))).add (mlis (-1) (cA (kc j)))).add (mpro (-(1 / ck3 (kc j))) (cS (kc j)) (cS (kc j)))) c5 le_rfl p p.le
      --> this : 0 ≤ 1 * gl (cT (kc j)) ‖x - kP j‖ + -1 * gl (cS (kc j)) ‖x - kP j‖ + -1 * gl (cA (kc j)) ‖x - kP j‖ + -(1 / ck3 (kc j)) * (gl (cS (kc j)) ‖x - kP j‖ * gl (cS (kc j)) ‖x - kP j‖)
      simp only [gp, gl] at this ⊢; linarith only [this]) (kY j) (co o_φ u) (vv u) fun p => (o_bi F.O).perp u
  rw [qcongr (A := fun p q => ∑ f ∈ range (kn j), _) (B := fun p q => ∑ f ∈ range (kn j), kY j f p * kV j f q) fun p _ q hq => by simp only [fS_eq, hF _ hq]; /-> p : ℕ;  x✝ : p < o_M;  q : ℕ;  hq : q < o_M  ⊢ ∑ x ∈ range (kn j), kY j x p * (∑ x_1 ∈ range (kn j), fS x x_1 * kY j x_1 q - 2 * ∑ t ∈ range (o_len q), chiC q (o_off q + t) * kFe j x (o_off q + t)) = ∑ f ∈ range (kn j), kY j f p * kV j f q -/ rfl,
    qcongr (A := fun p q => ∑ r ∈ range o_M, _) (B := kRR j) fun p hp q hq => scongr fun r hr => by rw [hR hp hr, hR hq hr]] at x
  have q := corner_quad (A := kA j) (D := kFD j) (K := kK j) (Y := kY j) (Λ := cLam (kc j)) (ξ := kxi j) (ζ := kze j) (r := kr j) (kMat_psd K hj)
    (co o_φ u) fun f => ov (ff (kP j) f) (vv u)
  --> q : (2 * ∑ f ∈ range (kn j), (∑ p ∈ range o_M, co o_φ u p * kY j f p) * (ov (ff (kP j) f)) (vv u) + quad (kn j) (cLam (kc j)) fun f => (ov (ff (kP j) f)) (vv u)) ≤ (quad o_M (kA j) (co o_φ u) + quad (kn j) (kK j) fun f => (ov (ff (kP j) f)) (vv u) - ∑ p ∈ range o_M, co o_φ u p * kFD j f p) + ∑ k ∈ range (kr j), (∑ p ∈ range o_M, co o_φ u p * kxi j k p + ∑ f ∈ range (kn j), (ov (ff (kP j) f)) (vv u) * kze j k f) ^ 2
  have t : quad o_M (fun p q => ∑ t ∈ range (o_len p), chiC p (o_off p + t) * kTh j q (o_off p + t)) (co o_φ u) =
      (pot (pl (cT (kc j)) (kP j)) + kin (pl (cG (kc j)) (kP j))) (zz u) (zz u) := by
    rw [zz, lc_quad]; /-> ⊢ … = quad o_M (fun i j_1 => (… (oχ i)) (oχ j_1)) (co o_φ u) -/ exact qcongr (fun p hp q hq => by rw [χ_band F hp, lc_left]; exact scongr fun t ht => by rw [hT ((o_band F.O hp).2 t ht).1 hq]) _
  unfold kA at q
  --> q : … ≤ (quad o_M (fun p q => (hH p q + (2 * ∑ t ∈ range (crn p q), crc p q t * kZd j (crr p q t) - zX p q) + if p = q then kde j - cdl (kc j) / cnu p else 0) - ∑ t ∈ range (o_len p), chiC p (o_off p + t) * kTh j q (o_off p + t) - 1 / ck3 (kc j) * (∑ f ∈ range (kn j), kY j f p * kV j f q - if p < q then 0 else if p = q then kRR j p q else 2 * kRR j p q)) (co o_φ u) + …) + …
  rw [quad_sub, quad_sub, t, quad_add, quad_add, quad_mul, quad_sub (B := fun p q => if p < q then _ else _),
    quad_tri (A := kRR j) fun _ _ _ _ => scongr fun _ _ => mul_comm .., quad_dg] at q
  --> q : … ≤ (quad o_M hH (co o_φ u) + quad o_M (fun p q => … - zX p q) (co o_φ u) + ∑ i ∈ range o_M, (kde j - cdl (kc j) / cnu i) * co o_φ u i ^ 2 - ((pot (pl (cT (kc j)) (kP j)) + kin (pl (cG (kc j)) (kP j))) (zz u)) (zz u) - 1 / ck3 (kc j) * (quad o_M (fun p q => …) (co o_φ u) - quad o_M (kRR j) (co o_φ u)) + …) + …
  simp only [LinearMap.add_apply, sub_mul, sum_sub_distrib, ← mul_sum] at q
  --> q : … ≤ (… + (kde j * ∑ i ∈ range o_M, co o_φ u i ^ 2 - ∑ x ∈ range o_M, cdl (kc j) / cnu x * co o_φ u x ^ 2) - (((pot (pl (cT (kc j)) (kP j))) (zz u)) (zz u) + ((kin (pl (cG (kc j)) (kP j))) (zz u)) (zz u)) - … + …) + …
  simp only [pf_ov, ← vv.eq_1]
  --> ⊢ mj (kc j) (kP j) u ≤ quad o_M (fun p q => … - X0 o_M zPE (ZP nrow CB (zZ 1)) (ZP nrow CB (zZ 2)) p q) (co o_φ u) - (ov (lc o_M (co o_φ u) (src o_M (lnb * lni) o_φ xg zL))) u - … + ∑ x ∈ range (kr j), (∑ p ∈ range o_M, co o_φ u p * kxi j x p + ∑ x_1 ∈ range (kn j), (ov (ff (kP j) x_1)) (vv u) * kze j x x_1) ^ 2 + kde j * (ov u) u
  rw [qcongr (B := fun p q => 2 * ∑ t ∈ range (crn p q), crc p q t * kZd j (crr p q t) - zX p q) fun p hp q hq => by
    --> p : ℕ;  hp : p < o_M;  q : ℕ;  hq : q < o_M
    --> ⊢ … = 2 * ∑ t ∈ range (crn p q), crc p q t * kZd j (crr p q t) - zX p q
    rw [zX_eq F.T hp hq, scongr fun i hi => by rw [zd i hi], CB_sum F.T hp hq]]
  --> ⊢ mj (kc j) (kP j) u ≤ quad o_M (fun p q => 2 * ∑ t ∈ range (crn p q), crc p q t * kZd j (crr p q t) - zX p q) (co o_φ u) - … - … + … + kde j * (ov u) u
  have b := mul_le_mul_of_nonneg_left (bessel' (o_on F.O) u) de
  --> b : kde j * ∑ p ∈ range o_M, co o_φ u p ^ 2 ≤ kde j * (ov u) u
  have k : (if cfar (kc j) = 0 then quad f_n (cLam (kc j)) fun f => ov (ff (kP j) f) (vv u) else Sl u) +
      quad (kn j) (kK j) (fun f => ov (ff (kP j) f) (vv u) - ∑ p ∈ range o_M, co o_φ u p * kFD j f p) ≤ Sl u + quad (kn j) (cLam (kc j)) fun f => ov (ff (kP j) f) (vv u) := by
    rw [kn]; split_ifs
    --> h✝ : cfar (kc j) = 0
    --> ⊢ ((quad f_n (cLam (kc j)) fun f => (ov (ff (kP j) f)) (vv u)) + quad f_n (kK j) …) ≤ Sl u + quad f_n (cLam (kc j)) fun f => (ov (ff (kP j) f)) (vv u)
    · linarith only [kK_le F C K hc u]
    --> h✝ : ¬cfar (kc j) = 0
    --> ⊢ (Sl u + quad 0 (kK j) …) ≤ Sl u + quad 0 (cLam (kc j)) fun f => (ov (ff (kP j) f)) (vv u)
    · simp [quad]
  have e : Sl u = _ := Sl.eq_1 u
  --> e : Sl u = h0 u - (ov (lc o_M (co o_φ u) ss)) u - TT.WQ (fun a => pl (13 + a) (ax (nucP a))) u - quad o_M hH (co o_φ u)
  simp only [mj, m0, zz, ss] at q e ⊢; /-> q : … ≤ (… - (((pot (pl (cT (kc j)) (kP j))) (lc o_M (co o_φ u) oχ)) (lc o_M (co o_φ u) oχ) + ((kin (pl (cG (kc j)) (kP j))) (lc o_M (co o_φ u) oχ)) (lc o_M (co o_φ u) oχ)) - … + …) + …;  e : Sl u = h0 u - (ov (lc o_M (co o_φ u) (src o_M (lnb * lni) o_φ xg zL))) u - … - quad o_M hH (co o_φ u)  ⊢ (long) -/ linarith only [x, q, b, k, e]
end W
end
end

-- Module Low
def Low.Facts : Prop :=
  (((Numerics.«ncc») ≤ (Numerics.«ncl»)) ∧ (∀ «c» : ℕ, «c» < (Numerics.«ncc») → ((∀ «a» : ℕ, «a» < (3 : ℕ) → (∀ «k» : ℕ, «k» < (Numerics.«lnn» ((30 : ℕ) + «a»)) → ((0 : ℝ) ≤ (Numerics.«qco» «c» «a» «k»)))) ∧ (if ((Numerics.«cfar» «c») = (0 : ℕ)) then ((Numerics.«cdl» «c») = … (the rest restates the numerics in Lean)
section
set_option maxHeartbeats 300000
set_option autoImplicit false
noncomputable section
namespace W
open QM Finset Real Numerics
theorem ax_dist (a b) : ‖ax a - ax b‖ = |a - b| := by
  rw [← sq_eq_sq₀ (norm_nonneg _) (abs_nonneg _), nax]; simp [ax]
theorem nuc_eq : nuclei = [(nucZ 0, ax (nucP 0)), (nucZ 1, ax (nucP 1)), (nucZ 2, ax (nucP 2))] := rfl
theorem nuc_rep : nuclearRepulsion nuclei = 30 / 2.735 + 25 / 5.286 + 30 / 2.551 := by
  simp only [nuc_eq, nuclearRepulsion, List.map, List.sum_cons, List.sum_nil, ax_dist]; /-> ⊢ nucZ 0 * nucZ 1 / |nucP 0 - nucP 1| + (nucZ 0 * nucZ 2 / |nucP 0 - nucP 2| + 0) + (nucZ 1 * nucZ 2 / |nucP 1 - nucP 2| + 0 + (0 + 0)) = … -/ norm_num [nucZ, nucP]
def Ph (c : ℕ) (R : Space) := ∑ a ∈ range 3, (nucZ a / ‖R - ax (nucP a)‖ - gp (lnn (30 + a)) (qco c a) (lex (30 + a)) (ax (nucP a)) R)
variable {c : ℕ} {R : Space} {E : ℝ}
def tg (c : ℕ) (R : Space) (u : Fn) := pot (Vm c R) u u - hgq * gr (vv u) (vv u) - hkq * ov (vv u) (vv u) - h0 u
theorem fixed_muon (F : Base) (h : SB (tg c R) (E - cex c)) : E + Ph c R + qE c ≤ (molecule 18 9 ((1, R) :: nuclei)).groundEnergy := by
  let U (x) := ∑ a ∈ range 3, (pl (30 + a) (ax (nucP a)) x - nucZ a * i1 (ax (nucP a)) x) - Vm c R x - epsH * i2 R x
  have hU : Weight U := by unfold U Vm pl; /-> ⊢ Weight fun x => ∑ a ∈ range 3, (gp (lnn (30 + a)) (lcf (30 + a)) (lex (30 + a)) (ax (nucP a)) x - nucZ a * i1 (ax (nucP a)) x) - (i1 R x - epsH * i2 R x - gp (lnn 0) (fun k => cq c k * lcf 0 k) (lex 0) R x) - epsH * i2 R x -/ fun_prop
  obtain ⟨d, hd⟩ := ons_ok F.S (cq c) R
  --> d : ℕ → ℝ
  --> hd : ∀ (x : Config 18), -9 * gl 0 0 - gs (lnn 0) (fun k => cq c k * cq c k * lcf 0 k) (lex 0) 0 / 2 - xSS / 2 - vQ (cq c) R + ∑ i, (∑ a ∈ range 3, pl (30 + a) (ax (nucP a)) (x i) + gs (lnn 0) (fun k => cq c k * lcf 0 k) (lex 0) ‖x i - R‖) + 1 / 2 * ∑ l ∈ range (lnb * lni), (∑ i, ev (xg l) (x i) - d l) ^ 2 ≤ ∑ i, ∑ j < i, gl 0 ‖x i - x j‖
  refine le_of_eq_of_le (by ring) (sub_final (U := U) (e := chem) (K := Ph c R + qE c + cex c - 18 * chem) (regular_molecule ..) (fun _ => rfl) rfl hU
    (by simpa only [gp, sub_zero] using gp_slow (lnn 16) (lcf 16) (lex 16) 0) (h.mono (fun u => ?_) le_rfl) d ?_)
  --> u : Fn  ⊢ chem * (ov u) u - 1 / 2 * (gr u) u - ((pot U) u) u ≤ tg c R u
  · have a := (((HI.sum (range 3) fun a => (hpot (gp_w (lnn (30 + a)) (lcf (30 + a)) (lex (30 + a)) (ax (nucP a))) u u).sub ((hpot (i1_w (ax (nucP a))) u u).mul (nucZ a))).sub
      (hpot (Vm_w c R) u u)).sub ((hpot (i2_w R) u u).mul epsH)).le (hpot hU u u) 0 fun x _ => le_of_eq (by simp only [U, sum_range_succ, sum_range_zero]; /-> x : Space;  x✝ : 0 < ‖x - 0‖  ⊢ (long) -/ ring)
    --> a : ∑ i ∈ range 3, (((pot (gp (lnn (30 + i)) (lcf (30 + i)) (lex (30 + i)) (ax (nucP i)))) u) u - nucZ i * ((pot fun x => i1 (ax (nucP i)) x) u) u) - ((pot (Vm c R)) u) u - epsH * ((pot fun x => i2 R x) u) u ≤ ((pot U) u) u
    have b := sle fun a ha => nuc_le F.P ha (ax (nucP a)) u
    --> b : ∑ i ∈ range 3, (nucZ i * ((pot (i1 (ax (nucP i)))) u) u - ((pot (pl (30 + i) (ax (nucP i)))) u) u) ≤ ∑ i ∈ range 3, (((pot (pl (10 + i) (ax (nucP i)))) u) u + epsH * (4 * (gr u) u))
    simp only [tg, h0, htau, sum_range_succ, sum_range_zero] at a b ⊢
    --> ⊢ … ≤ ((pot (Vm c R)) u) u - hgq * (gr (vv u)) (vv u) - hkq * (ov (vv u)) (vv u) - ((1 - 32 * epsH) / 2 * (gr u) u - chem * (ov u) u - (0 + ((pot (pl (10 + 0) (ax (nucP 0)))) u) u + ((pot (pl (10 + 1) (ax (nucP 1)))) u) u + ((pot (pl (10 + 2) (ax (nucP 2)))) u) u) - hgq * (gr (vv u)) (vv u) - hkq * (ov (vv u)) (vv u))
    linarith only [a, b, mul_le_mul_of_nonneg_left (hardyF R u) F.P.2.2.2.1.1.le]
  --> ⊢ ∀ᵐ (x : Config 18), Ph c R + qE c + cex c - 18 * chem + ∑ i, U (x i) + ∑ i, ∑ j < i, gl 16 ‖x i - x j‖ + 1 / 2 * ∑ l ∈ range (lnb * lni), (∑ i, ev (xg l) (x i) - d l) ^ 2 ≤ (molecule 18 9 ((1, R) :: nuclei)).potential x
  filter_upwards [ae_distinct] with x hx
  --> x : Config 18;  hx : ∀ (i j : Fin 18), i ≠ j → x i ≠ x j
  have a := sum_le_sum fun i (_ : i ∈ univ) => sum_le_sum fun j (hj : j ∈ Iio i) => split_le F.P (norm_pos_iff.2 (sub_ne_zero.2 (hx i j (mem_Iio.1 hj).ne')))
  --> a : ∑ i, ∑ i_1 < i, (gl 0 ‖x i - x i_1‖ + gl 16 ‖x i - x i_1‖ - czero) ≤ ∑ i, ∑ i_1 < i, 1 / ‖x i - x i_1‖
  have n : ∑ i : Fin 18, ∑ _j ∈ Iio i, czero = 153 * czero := by
    simp only [sum_const, Fin.card_Iio, ← sum_smul, show ∑ i : Fin 18, i.val = 153 by decide]; /-> ⊢ 153 • czero = 153 * czero -/ simp
  simp only [sum_sub_distrib, n] at a
  --> a : ∑ x_1, ∑ x_2 < x_1, (gl 0 ‖x x_1 - x x_2‖ + gl 16 ‖x x_1 - x x_2‖) - 153 * czero ≤ ∑ i, ∑ i_1 < i, 1 / ‖x i - x i_1‖
  have b := hd x
  --> b : -9 * gl 0 0 - gs (lnn 0) (fun k => cq c k * cq c k * lcf 0 k) (lex 0) 0 / 2 - xSS / 2 - vQ (cq c) R + ∑ i, (∑ a ∈ range 3, pl (30 + a) (ax (nucP a)) (x i) + gs (lnn 0) (fun k => cq c k * lcf 0 k) (lex 0) ‖x i - R‖) + 1 / 2 * ∑ l ∈ range (lnb * lni), (∑ i, ev (xg l) (x i) - d l) ^ 2 ≤ ∑ i, ∑ j < i, gl 0 ‖x i - x j‖
  have g0 (n c a) : gs n c a 0 = ∑ k ∈ range n, c k := by simp [gs]
  simp only [molecule]; rw [nuclearRepulsion, nuc_rep]; unfold Ph qco
  --> ⊢ ∑ a ∈ range 3, (nucZ a / ‖R - ax (nucP a)‖ - gp (lnn (30 + a)) (fun k => cq c (xk0 (xn + (xnc * a + k))) * lcf (30 + a) k) (lex (30 + a)) (ax (nucP a)) R) + qE c + cex c - 18 * chem + ∑ i, U (x i) + ∑ i, ∑ j < i, gl 16 ‖x i - x j‖ + … ≤ coulomb ((1, R) :: nuclei) x + ((List.map (fun m => (1, R).1 * m.1 / ‖(1, R).2 - m.2‖) nuclei).sum + (30 / 2.735 + 25 / 5.286 + 30 / 2.551))
  simp only [coulomb, nuc_eq, List.map, List.sum_cons, List.sum_nil, U, Vm, i1, qE, vQ, gp, gl, g0, mul_one_div, sum_range_succ (n := 2), sum_range_succ (n := 1), sum_range_one,
    sum_add_distrib, sum_sub_distrib, add_zero, one_mul] at a b ⊢
  --> a : ∑ x_1, ∑ x_2 < x_1, gs (lnn 0) (lcf 0) (lex 0) ‖x x_1 - x x_2‖ + ∑ x_1, ∑ x_2 < x_1, gs (lnn 16) (lcf 16) (lex 16) ‖x x_1 - x x_2‖ - 153 * czero ≤ ∑ i, ∑ i_1 < i, 1 / ‖x i - x i_1‖
  --> ⊢ (long)
  generalize (30 / 2.735 + 25 / 5.286 + 30 / 2.551 : ℝ) = k
  --> k : ℝ  ⊢ (long)
  linarith only [a, b]
theorem far_sub (F : Base) (C : Cls.Facts) (hc : c < ncc) (hl : c < ncl) (hf : cfar c ≠ 0) {w P} (I : Itp R (cvar c) w P) (T : TR (cpw c) (ga (lex (cH c) 0) R) ≤ ctau c)
    (D : ∀ a < 3, cdm c ≤ ‖R - ax (nucP a)‖ ^ 2) (h : SB (fun u => ∑ j, w j * mj c (P j) u) E) : SB (tg c R) (E - cex c) := by
  obtain ⟨f, a, b⟩ := far_le F C hc hl hf T D
  --> f : ℕ → Fn;  a : 2 * ∑ k ∈ range (cn c), (ov (f k)) (f k) ≤ cex c
  --> b : ∀ (u : Fn), csg c * ∑ k ∈ range (cn c), elam (ce c k) * (ov (fl R (ef (ce c k)))) (vv u) ^ 2 ≤ Sl u + ∑ p ∈ range o_M, cdl c / cnu p * co o_φ u p ^ 2 + ∑ k ∈ range (cn c), (ov (f k)) u ^ 2
  refine (h.pauli (cn c) f).mono (fun u => ?_) (by linarith only [a])
  --> u : Fn  ⊢ tg c R u ≤ ∑ j, w j * mj c (P j) u + ∑ k ∈ range (cn c), (ov (f k)) u ^ 2
  have m := muon_le F C hc I u
  --> m : ((pot (Vm c R)) u) u ≤ ∑ j, w j * m0 c (P j) u + (hgq - csg c * cerr c) * (gr (vv u)) (vv u) + (hkq - ck3 c) * (ov (vv u)) (vv u) + csg c * ∑ k ∈ range (cn c), elam (ce c k) * (ov (fl R (ef (ce c k)))) (vv u) ^ 2
  simp only [tg, mj, cerr, if_neg hf, mul_add, mul_sub, sum_add_distrib, sum_sub_distrib, I.const] at m ⊢; /-> m : ((pot (Vm c R)) u) u ≤ ∑ j, w j * m0 c (P j) u + (hgq - csg c * 0) * (gr (vv u)) (vv u) + (hkq - ck3 c) * (ov (vv u)) (vv u) + …  ⊢ ((pot (Vm c R)) u) u - hgq * (gr (vv u)) (vv u) - hkq * (ov (vv u)) (vv u) - h0 u ≤ ∑ x, w x * m0 c (P x) u + Sl u + ∑ p ∈ range o_M, cdl c / cnu p * co o_φ u p ^ 2 - ck3 c * (ov (vv u)) (vv u) - h0 u + … -/ linarith only [m, b u]
theorem cell_ok (F : Base) (C : Cls.Facts) (K : Cor.Facts) (L : Low.Facts) {i x z} (hi : i < qn) (lf : qc i = 0) (x0 : 0 < x)
    (m : (qx i ≤ x ∧ x ≤ qx i + qh i) ∧ qz i ≤ z ∧ z ≤ qz i + qh i) : lowE ≤ (molecule 18 9 ((1, pt x z) :: nuclei)).groundEnergy := by
  obtain ⟨h, q0, hc, hv, D, k⟩ := (L.2.2.1 i hi).resolve_left (not_not.2 lf)
  --> h : 0 < qh i;  q0 : 0 ≤ qx i;  hc : kc (qk i 0) < ncc;  hv : qh i ^ 2 / 2 ≤ cvar (kc (qk i 0))
  --> D : cfar (kc (qk i 0)) = 0 ∨ ∀ a < 3, cdm (kc (qk i 0)) ≤ qx i ^ 2 + max 0 (max (qz i - nucP a) (nucP a - (qz i + qh i))) ^ 2
  --> k : ∀ t < 4, qk i t < nC ∧ kc (qk i t) = kc (qk i 0) ∧ cox (kx (qk i t)) = qx i + ↑(t % 2) * qh i ∧ coz (kz (qk i t)) = qz i + ↑(t / 2) * qh i ∧ lowE ≤ kE (qk i t) + qphi i (kc (qk i 0)) (qk i t) + qE (kc (qk i 0))
  generalize kc (qk i 0) = c at *
  --> c : ℕ;  hc : c < ncc;  hv : qh i ^ 2 / 2 ≤ cvar c
  --> D : cfar c = 0 ∨ ∀ a < 3, cdm c ≤ qx i ^ 2 + max 0 (max (qz i - nucP a) (nucP a - (qz i + qh i))) ^ 2
  --> k : ∀ t < 4, qk i t < nC ∧ kc (qk i t) = c ∧ … ∧ … ∧ lowE ≤ kE (qk i t) + qphi i c (qk i t) + qE c
  obtain ⟨w, I⟩ : ∃ w, Itp (pt x z) (cvar c) w fun t => kP (qk i t) := by
    have := itp_cell (x := qx i) (z := qz i) (div_nonneg (sub_nonneg.2 m.1.1) h.le) ((div_le_one h).2 (sub_le_iff_le_add'.2 m.1.2))
      (div_nonneg (sub_nonneg.2 m.2.1) h.le) ((div_le_one h).2 (sub_le_iff_le_add'.2 m.2.2)) hv
    --> this : Itp (pt (qx i + (x - qx i) / qh i * qh i) (qz i + (z - qz i) / qh i * qh i)) (cvar c) ![(1 - (x - qx i) / qh i) * (1 - (z - qz i) / qh i), (x - qx i) / qh i * (1 - (z - qz i) / qh i), (1 - (x - qx i) / qh i) * ((z - qz i) / qh i), (x - qx i) / qh i * ((z - qz i) / qh i)] ![pt (qx i) (qz i), pt (qx i + qh i) (qz i), pt (qx i) (qz i + qh i), pt (qx i + qh i) (qz i + qh i)]
    simp only [div_mul_cancel₀ _ h.ne', add_sub_cancel] at this
    --> this : Itp (pt x z) (cvar c) … …
    refine ⟨_, cast (congrArg _ (funext fun t => ?_)) this⟩
    --> t : Fin 4
    --> ⊢ ![pt (qx i) (qz i), pt (qx i + qh i) (qz i), pt (qx i) (qz i + qh i), pt (qx i + qh i) (qz i + qh i)] t = kP (qk i ↑t)
    rw [kP, (k t t.2).2.2.1, (k t t.2).2.2.2.1]; /-> ⊢ … = pt (qx i + ↑(↑t % 2) * qh i) (qz i + ↑(↑t / 2) * qh i) -/ fin_cases t <;> simp
  replace k (t : Fin 4) := k t t.2
  --> k : ∀ (t : Fin 4), qk i ↑t < nC ∧ kc (qk i ↑t) = c ∧ cox (kx (qk i ↑t)) = qx i + ↑(↑t % 2) * qh i ∧ coz (kz (qk i ↑t)) = qz i + ↑(↑t / 2) * qh i ∧ lowE ≤ kE (qk i ↑t) + qphi i c (qk i ↑t) + qE c
  obtain ⟨co, cf⟩ := L.1.2 c hc
  --> co : ∀ a < 3, ∀ k < lnn (30 + a), 0 ≤ qco c a k
  --> cf : if cfar c = 0 then cdl c = 0 else lnn (cH c) = 1 ∧ 1 ≤ lcf (cH c) 0 * rexp (-|lex (cH c) 0| * cvar c)
  have s := Sub.avg (fun t => (k t).2.1 ▸ corner_ok F C K (k t).1) I.w0 I.w1
  --> s : Sub (gl 16) (lnb * lni) xg (fun u => ∑ j, w j * mj c (kP (qk i ↑j)) u) (∑ j, w j * kE (qk i ↑j))
  refine le_trans ?_ (fixed_muon (c := c) (E := ∑ t, w t * kE (qk i t)) F ?_)
  --> ⊢ lowE ≤ ∑ t, w t * kE (qk i ↑t) + Ph c (pt x z) + qE c
  · refine ((I.const lowE).ge.trans (I.le fun t => (k t).2.2.2.2)).trans ?_
    --> ⊢ ∑ j, w j * (kE (qk i ↑j) + qphi i c (qk i ↑j) + qE c) ≤ ∑ t, w t * kE (qk i ↑t) + Ph c (pt x z) + qE c
    simp only [mul_add, sum_add_distrib, I.const]; gcongr _ + ?_ + _
    --> ⊢ ∑ x, w x * qphi i c (qk i ↑x) ≤ Ph c (pt x z)
    have n (j a) : cox (kx j) ^ 2 + (coz (kz j) - nucP a) ^ 2 = ‖ax (nucP a) - kP j‖ ^ 2 := by rw [norm_sub_rev, nax]; /-> ⊢ … = (kP j).ofLp 0 ^ 2 + (kP j).ofLp 1 ^ 2 + ((kP j).ofLp 2 - nucP a) ^ 2 -/ simp [kP, pt]
    simp only [qphi, n, mul_sum (range 3)]; rw [sum_comm]; refine sle fun a ha => ?_
    --> a : ℕ;  ha : a < 3
    --> ⊢ ∑ x, w x * (nucZ a * (3 * qlam i a - qlam i a ^ 3 * ‖ax (nucP a) - kP (qk i ↑x)‖ ^ 2) / 2 - ∑ x_1 ∈ range (lnn (30 + a)), qco c a x_1 * rexp (|lex (30 + a) x_1| * cvar c) * rexp (-|lex (30 + a) x_1| * ‖ax (nucP a) - kP (qk i ↑x)‖ ^ 2)) ≤ nucZ a / ‖pt x z - ax (nucP a)‖ - gp (lnn (30 + a)) (qco c a) (lex (30 + a)) (ax (nucP a)) (pt x z)
    simp only [mul_sub (w _), sum_sub_distrib]; refine sub_le_sub ?_ ?_
    --> ⊢ ∑ x, w x * (… / 2) ≤ nucZ a / ‖pt x z - ax (nucP a)‖
    · have r : 0 < ‖pt x z - ax (nucP a)‖ := norm_pos_iff.2 fun e => x0.ne' (by simpa [pt, ax] using congrArg (· 0) e)
      have l : 0 ≤ qlam i a := by unfold qlam; /-> ⊢ 0 ≤ 1 / √((qx i + qh i / 2) ^ 2 + (qz i + qh i / 2 - nucP a) ^ 2 + qh i ^ 2 / 2) -/ positivity
      have Z : 0 ≤ nucZ a := by unfold nucZ; /-> ⊢ 0 ≤ if a = 1 then 6 else 5 -/ split_ifs <;> norm_num
      have s : ∑ t, w t * ‖ax (nucP a) - kP (qk i t)‖ ^ 2 ≥ ‖pt x z - ax (nucP a)‖ ^ 2 := by rw [norm_sub_rev]; /-> ⊢ ∑ t, w t * ‖ax (nucP a) - kP (qk i ↑t)‖ ^ 2 ≥ ‖ax (nucP a) - pt x z‖ ^ 2 -/ exact I.ge _
      generalize ‖pt x z - ax (nucP a)‖ = d at *
      --> d : ℝ;  r : 0 < d;  s : ∑ t, w t * ‖ax (nucP a) - kP (qk i ↑t)‖ ^ 2 ≥ d ^ 2
      --> ⊢ ∑ x, w x * (nucZ a * (3 * qlam i a - qlam i a ^ 3 * ‖ax (nucP a) - kP (qk i ↑x)‖ ^ 2) / 2) ≤ nucZ a / d
      have t : nucZ a * (3 * qlam i a - qlam i a ^ 3 * d ^ 2) / 2 ≤ nucZ a / d := by
        rw [← sub_nonneg]; refine (by positivity : 0 ≤ nucZ a * (qlam i a * d - 1) ^ 2 * (qlam i a * d + 2) / (2 * d)).trans_eq ?_; field_simp; /-> ⊢ nucZ a * (qlam i a * d - 1) ^ 2 * (qlam i a * d + 2) = nucZ a * (2 - qlam i a * d * (3 - qlam i a ^ 2 * d ^ 2)) -/ ring
      have w1 := I.const (nucZ a * qlam i a)
      --> w1 : ∑ j, w j * (nucZ a * qlam i a) = nucZ a * qlam i a
      simp only [Fin.sum_univ_four] at s w1 ⊢; linarith only [t, w1, mul_le_mul_of_nonneg_left s (mul_nonneg Z (pow_nonneg l 3))]
    --> ⊢ … ≤ ∑ x, w x * ∑ x_1 ∈ range (lnn (30 + a)), qco c a x_1 * rexp (|lex (30 + a) x_1| * cvar c) * rexp (-|lex (30 + a) x_1| * ‖ax (nucP a) - kP (qk i ↑x)‖ ^ 2)
    · simp only [mul_sum]; rw [sum_comm]; refine sle fun k hk => ?_
      --> k : ℕ;  hk : k < lnn (30 + a)
      --> ⊢ qco c a k * rexp (-|lex (30 + a) k| * ‖pt x z - ax (nucP a)‖ ^ 2) ≤ ∑ x, w x * (qco c a k * rexp (|lex (30 + a) k| * cvar c) * rexp (-|lex (30 + a) k| * ‖ax (nucP a) - kP (qk i ↑x)‖ ^ 2))
      have := mul_le_mul_of_nonneg_left (I.dn (lex (30 + a) k) (ax (nucP a))) (mul_nonneg (co a ha k hk) (exp_pos (|lex (30 + a) k| * cvar c)).le)
      --> this : qco c a k * rexp (|lex (30 + a) k| * cvar c) * (rexp (-|lex (30 + a) k| * cvar c) * ga (lex (30 + a) k) (pt x z) (ax (nucP a))) ≤ qco c a k * rexp (|lex (30 + a) k| * cvar c) * ∑ j, w j * ga (lex (30 + a) k) (kP (qk i ↑j)) (ax (nucP a))
      rw [mul_assoc, ← mul_assoc (exp _), ← exp_add, neg_mul, add_neg_cancel, exp_zero, one_mul, ga, norm_sub_rev, mul_sum] at this
      --> this : qco c a k * rexp (-|lex (30 + a) k| * ‖pt x z - ax (nucP a)‖ ^ 2) ≤ ∑ i_1, … * (w i_1 * ga (lex (30 + a) k) (kP (qk i ↑i_1)) (ax (nucP a)))
      simpa only [ga, mul_left_comm _ (w _)] using this
  --> ⊢ SB (tg c (pt x z)) (∑ t, w t * kE (qk i ↑t) - cex c)
  split_ifs at cf with hf
  --> hf : cfar c = 0;  cf : cdl c = 0
  · refine s.mono (fun u => ?_) (by rw [cex, if_pos hf, sub_zero])
    --> u : Fn  ⊢ tg c (pt x z) u ≤ ∑ j, w j * mj c (kP (qk i ↑j)) u
    have m := near_le F C hc hf I u
    --> m : ((pot (Vm c (pt x z))) u) u ≤ ∑ j, w j * (m0 c (kP (qk i ↑j)) u + quad f_n (cLam c) fun f => (ov (ff (kP (qk i ↑j)) f)) (vv u)) + hgq * (gr (vv u)) (vv u) + (hkq - ck3 c) * (ov (vv u)) (vv u)
    simp only [tg, mj, cf, zero_div, zero_mul, sum_const_zero, if_pos hf, mul_add, mul_sub, sum_add_distrib, sum_sub_distrib, I.const] at m ⊢; linarith only [m]
  --> hf : ¬cfar c = 0;  cf : lnn (cH c) = 1 ∧ 1 ≤ lcf (cH c) 0 * rexp (-|lex (cH c) 0| * cvar c)
  refine far_sub F C hc (hc.trans_le L.1.1) hf I ((TR_le (w := w) (U := fun t => pl (cH c) (kP (qk i t))) F C (ga_w ..) (fun _ => gp_w ..) fun y => ?_).trans
    ((I.le fun t => ?_).trans_eq (I.const _))) (fun a ha => (D.resolve_left hf a ha).trans ?_) s
  --> y : Space  ⊢ ga (lex (cH c) 0) (pt x z) y ≤ ∑ j, w j * pl (cH c) (kP (qk i ↑j)) y
  · simp only [gp_eq, cf.1, sum_range_one, mul_left_comm (w _), ← mul_sum]
    --> ⊢ ga (lex (cH c) 0) (pt x z) y ≤ lcf (cH c) 0 * ∑ i_1, w i_1 * ga (lex (cH c) 0) (kP (qk i ↑i_1)) y
    refine le_trans ?_ (mul_le_mul_of_nonneg_left (I.dn ..) (nonneg_of_mul_nonneg_left (zero_le_one.trans cf.2) (exp_pos _)))
    --> ⊢ ga (lex (cH c) 0) (pt x z) y ≤ lcf (cH c) 0 * (rexp (-|lex (cH c) 0| * cvar c) * ga (lex (cH c) 0) (pt x z) y)
    rw [← mul_assoc]; /-> ⊢ ga (lex (cH c) 0) (pt x z) y ≤ lcf (cH c) 0 * rexp (-|lex (cH c) 0| * cvar c) * ga (lex (cH c) 0) (pt x z) y -/ exact le_mul_of_one_le_left (ga_pos ..).le cf.2
  --> t : Fin 4  ⊢ TR (cpw c) (pl (cH c) (kP (qk i ↑t))) ≤ ctau c
  · have := trace_ok F K (k t).1; rw [(k t).2.1] at this; /-> this : cfar c ≠ 0 → TR (cpw c) (pl (cH c) (kP (qk i ↑t))) ≤ ctau c -/ exact this hf
  --> a : ℕ;  ha : a < 3
  --> ⊢ qx i ^ 2 + max 0 (max (qz i - nucP a) (nucP a - (qz i + qh i))) ^ 2 ≤ ‖pt x z - ax (nucP a)‖ ^ 2
  rw [nax]; change _ ≤ x ^ 2 + 0 ^ 2 + (z - _) ^ 2
  --> ⊢ qx i ^ 2 + max 0 (max (qz i - nucP a) (nucP a - (qz i + qh i))) ^ 2 ≤ x ^ 2 + 0 ^ 2 + (z - nucP a) ^ 2
  rw [zero_pow two_ne_zero, add_zero, ← sq_abs (z - _)]; have := m.1.1; gcongr
  --> this : qx i ≤ x  ⊢ max 0 (max (qz i - nucP a) (nucP a - (qz i + qh i))) ≤ |z - nucP a|
  exact max_le (abs_nonneg _) (max_le (by linarith only [m.2.1, le_abs_self (z - nucP a)]) (by linarith only [m.2.2, neg_abs_le (z - nucP a)]))
theorem inf_ok (F : Base) (C : Cls.Facts) (K : Cor.Facts) (L : Low.Facts) (D : ∀ a < 3, qL ^ 2 ≤ ‖R - ax (nucP a)‖ ^ 2) (D0 : qL ^ 2 ≤ ‖R - ax 0‖ ^ 2) :
    lowE ≤ (molecule 18 9 ((1, R) :: nuclei)).groundEnergy := by
  obtain ⟨hc, hj, hf, hf', b0, v0, x0, z0, dm, eS, aS, e3, ed, et, ep, dom, en⟩ := L.2.2.2.2.1
  --> hc : cinf < ncc;  hj : jinf < nC;  hf : cfar cinf ≠ 0;  hf' : cfar (kc jinf) ≠ 0;  b0 : 0 < |binf|
  --> v0 : 0 ≤ cvar cinf;  x0 : cox (kx jinf) = 0;  z0 : coz (kz jinf) = 0;  dm : cdm cinf ≤ qL ^ 2
  --> eS : cS (kc jinf) = cS cinf;  aS : ∀ k < lnn (cS cinf), lex (cS cinf) k = 0
  --> e3 : ck3 (kc jinf) = ck3 cinf;  ed : cdl (kc jinf) = cdl cinf;  et : ctau (kc jinf) = ctau cinf
  --> ep : cpw (kc jinf) = cpw cinf
  --> en : lowE ≤ kE jinf - ∑ a ∈ range 3, ∑ k ∈ range (lnn (30 + a)), qco cinf a k * rexp (-|lex (30 + a) k| * qL ^ 2) + qE cinf
  have p : kP jinf = ax 0 := by rw [kP, x0, z0]; /-> ⊢ pt 0 0 = ax 0 -/ rfl
  obtain ⟨co, cf⟩ := L.1.2 _ hc; rw [if_neg hf] at cf
  --> co : ∀ a < 3, ∀ k < lnn (30 + a), 0 ≤ qco cinf a k
  --> cf : lnn (cH cinf) = 1 ∧ 1 ≤ lcf (cH cinf) 0 * rexp (-|lex (cH cinf) 0| * cvar cinf)
  have d w (hw : w < 3) (x) : pl (qli w cinf) R x ≤ pl (qli w (kc jinf)) (ax 0) x := by
    obtain ⟨a, b, c, d, e, f⟩ := dom w hw
    --> a : lnn (qli w (kc jinf)) = 2;  b : lex (qli w (kc jinf)) 0 = 0;  c : lex (qli w (kc jinf)) 1 = binf
    --> d : ∑ k ∈ range (lnn (qli w cinf)), lcf (qli w cinf) k ≤ -lcf (qli w (kc jinf)) 1
    --> e : (-lcf (qli w (kc jinf)) 1 * (1 + qeps) + ∑ k ∈ range (lnn (qli w cinf)), if lex (qli w cinf) k = 0 then lcf (qli w cinf) k else 0) ≤ lcf (qli w (kc jinf)) 0
    --> f : ∀ k < lnn (qli w cinf), 0 ≤ lcf (qli w cinf) k ∧ (lex (qli w cinf) k = 0 ∨ |binf| ≤ |lex (qli w cinf) k|)
    have g : ga binf (ax 0) x * ga binf R x ≤ qeps := ga_ga b0 _ _ _ D0
    have h : ga binf R x ≤ 1 + qeps - ga binf (ax 0) x := by
      linarith only [g, mul_nonneg (sub_nonneg.2 (ga_le binf R x)) (sub_nonneg.2 (ga_le binf (ax 0) x))]
    have q (k : ℕ) (hk : k < lnn (qli w cinf)) : lcf (qli w cinf) k * ga (lex (qli w cinf) k) R x ≤
        lcf (qli w cinf) k * ga binf R x + if lex (qli w cinf) k = 0 then lcf (qli w cinf) k else 0 := by
      obtain ⟨f0, f1⟩ := f k hk
      --> f0 : 0 ≤ lcf (qli w cinf) k;  f1 : lex (qli w cinf) k = 0 ∨ |binf| ≤ |lex (qli w cinf) k|
      split_ifs with z
      --> z : lex (qli w cinf) k = 0
      --> ⊢ lcf (qli w cinf) k * ga (lex (qli w cinf) k) R x ≤ lcf (qli w cinf) k * ga binf R x + lcf (qli w cinf) k
      · exact (mul_le_of_le_one_right f0 (ga_le ..)).trans (le_add_of_nonneg_left (mul_nonneg f0 (ga_pos ..).le))
      --> z : ¬lex (qli w cinf) k = 0
      --> ⊢ lcf (qli w cinf) k * ga (lex (qli w cinf) k) R x ≤ lcf (qli w cinf) k * ga binf R x + 0
      · rw [add_zero]
        --> ⊢ lcf (qli w cinf) k * ga (lex (qli w cinf) k) R x ≤ lcf (qli w cinf) k * ga binf R x
        exact mul_le_mul_of_nonneg_left (show ga _ R x ≤ ga binf R x from
          exp_le_exp.2 (mul_le_mul_of_nonneg_right (neg_le_neg (f1.resolve_left z)) (sq_nonneg _))) f0
    refine (sle q).trans ?_
    --> ⊢ ∑ i ∈ range (lnn (qli w cinf)), (lcf (qli w cinf) i * ga binf R x + if lex (qli w cinf) i = 0 then lcf (qli w cinf) i else 0) ≤ pl (qli w (kc jinf)) (ax 0) x
    have m := mul_le_mul d h (ga_pos ..).le ((sum_nonneg fun k hk => (f k (mem_range.1 hk)).1).trans d)
    --> m : (∑ k ∈ range (lnn (qli w cinf)), lcf (qli w cinf) k) * ga binf R x ≤ -lcf (qli w (kc jinf)) 1 * (1 + qeps - ga binf (ax 0) x)
    rw [sum_add_distrib, ← sum_mul]
    --> ⊢ ((∑ i ∈ range (lnn (qli w cinf)), lcf (qli w cinf) i) * ga binf R x + ∑ x ∈ range (lnn (qli w cinf)), if lex (qli w cinf) x = 0 then lcf (qli w cinf) x else 0) ≤ pl (qli w (kc jinf)) (ax 0) x
    simp only [gp_eq, a, sum_range_succ, sum_range_zero, b, c, ga_zero]; /-> ⊢ … ≤ 0 + lcf (qli w (kc jinf)) 0 * 1 + lcf (qli w (kc jinf)) 1 * ga binf (ax 0) x -/ linarith only [e, m]
  have I := itp_self R v0
  --> I : Itp R (cvar cinf) (fun x => 1 / 4) fun x => R
  refine en.trans (le_trans ?_ (fixed_muon F (far_sub F C hc (hc.trans_le L.1.1) hf I ?_ (fun a ha => dm.trans (D a ha)) ((corner_ok F C K hj).mono (fun u => ?_) le_rfl))))
  --> ⊢ kE jinf - ∑ a ∈ range 3, ∑ k ∈ range (lnn (30 + a)), qco cinf a k * rexp (-|lex (30 + a) k| * qL ^ 2) + qE cinf ≤ kE jinf + Ph cinf R + qE cinf
  · rw [sub_eq_add_neg, ← sum_neg_distrib]; gcongr _ + ?_ + _; refine sle fun a ha => ?_
    --> a : ℕ;  ha : a < 3
    --> ⊢ -… ≤ nucZ a / ‖R - ax (nucP a)‖ - gp (lnn (30 + a)) (qco cinf a) (lex (30 + a)) (ax (nucP a)) R
    rw [← zero_sub]; exact sub_le_sub (by unfold nucZ; /-> ⊢ 0 ≤ (if a = 1 then 6 else 5) / ‖R - ax (nucP a)‖ -/ split_ifs <;> positivity)
      (sle fun k hk => mul_le_mul_of_nonneg_left (exp_le_exp.2 (mul_le_mul_of_nonpos_left (D a ha) (by simp))) (co a ha k hk))
  --> ⊢ TR (cpw cinf) (ga (lex (cH cinf) 0) R) ≤ ctau cinf
  · refine (TR_le (w := fun _ => 1 / 4) (U := fun _ => pl (cH (kc jinf)) (kP jinf)) F C (ga_w ..) (fun _ => gp_w ..) fun y => ?_).trans
      (by rw [I.const, ← et, ← ep]; /-> ⊢ TR (cpw (kc jinf)) (pl (cH (kc jinf)) (kP jinf)) ≤ ctau (kc jinf) -/ exact trace_ok F K hj hf')
    --> y : Space  ⊢ ga (lex (cH cinf) 0) R y ≤ ∑ j, 1 / 4 * pl (cH (kc jinf)) (kP jinf) y
    rw [I.const, p]; refine le_trans (show _ ≤ pl (cH cinf) R y from ?_) (d 2 (by simp) y)
    --> ⊢ ga (lex (cH cinf) 0) R y ≤ pl (cH cinf) R y
    simp only [gp_eq, cf.1, sum_range_one]
    --> ⊢ ga (lex (cH cinf) 0) R y ≤ lcf (cH cinf) 0 * ga (lex (cH cinf) 0) R y
    exact le_mul_of_one_le_left (ga_pos ..).le (cf.2.trans (mul_le_of_le_one_right (nonneg_of_mul_nonneg_left (zero_le_one.trans cf.2) (exp_pos _))
      (by rw [exp_le_one_iff, neg_mul, neg_nonpos]; /-> ⊢ 0 ≤ |lex (cH cinf) 0| * cvar cinf -/ positivity)))
  --> u : Fn  ⊢ ∑ j, 1 / 4 * mj cinf R u ≤ mj (kc jinf) (kP jinf) u
  have s : pl (cS cinf) R = pl (cS cinf) (ax 0) := funext fun x => scongr fun k hk => by simp [aS k hk]
  have a : pot (pl (cA cinf) R) (zz u) (zz u) ≤ pot (pl (cA (kc jinf)) (ax 0)) (zz u) (zz u) :=
    (hpot (gp_w ..) _ _).le (hpot (gp_w ..) _ _) 0 fun x _ => mul_le_mul_of_nonneg_right (d 0 (by simp) x) (mul_self_nonneg _)
  have g : kin (pl (cG cinf) R) (zz u) (zz u) ≤ kin (pl (cG (kc jinf)) (ax 0)) (zz u) (zz u) :=
    (hkin (gp_w ..) _).le (hkin (gp_w ..) _) 0 fun x _ => mul_le_mul_of_nonneg_right (d 1 (by simp) x) (gsq_nonneg ..)
  rw [I.const]; simp only [mj, m0, if_neg hf, if_neg hf', p, eS, e3, ed, s]; linarith only [a, g]
theorem lower (F : Base) (C : Cls.Facts) (K : Cor.Facts) (L : Low.Facts) : lowE ≤ particles.groundEnergy := lower19 fun x z x0 => by
  --> ⊢ lowE ≤ (molecule 18 9 ((1, pt x z) :: nuclei)).groundEnergy
  obtain ⟨n0, L0, a, b, c, d, e⟩ := L.2.2.2.1
  --> n0 : 0 < qn;  L0 : 0 ≤ qL;  a : qx 0 = 0;  b : qL ≤ qh 0
  --> c : ∀ a < 3, qz 0 ≤ nucP a - qL ∧ nucP a + qL ≤ qz 0 + qh 0;  d : qz 0 ≤ 0 - qL
  --> e : 0 + qL ≤ qz 0 + qh 0
  have ind (n) : ∀ i < qn, qn ≤ i + n → ((qx i ≤ x ∧ x ≤ qx i + qh i) ∧ qz i ≤ z ∧ z ≤ qz i + qh i) → lowE ≤ (molecule 18 9 ((1, pt x z) :: nuclei)).groundEnergy := by
    induction n with
    --> ⊢ ∀ i < qn, qn ≤ i + 0 → …
    | zero => intro i a b; /-> i : ℕ;  a : i < qn;  b : qn ≤ i + 0 -/ omega
    | succ n ih =>
      --> ih : ∀ i < qn, qn ≤ i + n → (qx i ≤ x ∧ x ≤ qx i + qh i) ∧ qz i ≤ z ∧ z ≤ qz i + qh i → lowE ≤ (molecule 18 9 ((1, pt x z) :: nuclei)).groundEnergy
      --> ⊢ ∀ i < qn, qn ≤ i + (n + 1) → …
      intro i hi hn m
      --> i : ℕ;  hi : i < qn;  hn : qn ≤ i + (n + 1)
      --> m : (qx i ≤ x ∧ x ≤ qx i + qh i) ∧ qz i ≤ z ∧ z ≤ qz i + qh i
      obtain lf | ⟨p, q, r⟩ := L.2.1 i hi
      --> lf : qc i = 0
      · exact cell_ok F C K L hi lf x0 m
      --> p : i < qc i;  q : qc i + 3 < qn
      --> r : ∀ t < 4, qh (qc i + t) = qh i / 2 ∧ qx (qc i + t) = qx i + ↑(t % 2) * (qh i / 2) ∧ qz (qc i + t) = qz i + ↑(t / 2) * (qh i / 2)
      obtain ⟨s, s2, hs⟩ : ∃ s : ℕ, s < 2 ∧ qx i + s * (qh i / 2) ≤ x ∧ x ≤ qx i + s * (qh i / 2) + qh i / 2 := by
        rcases le_total x (qx i + qh i / 2) with h | h
        --> h : x ≤ qx i + qh i / 2
        exacts [⟨0, by simp, by simpa using m.1.1, by simpa⟩, ⟨1, by simp, by simpa, by push_cast; /-> h : qx i + qh i / 2 ≤ x  ⊢ x ≤ qx i + 1 * (qh i / 2) + qh i / 2 -/ linarith only [m.1.2]⟩]
      obtain ⟨t, t2, ht⟩ : ∃ s : ℕ, s < 2 ∧ qz i + s * (qh i / 2) ≤ z ∧ z ≤ qz i + s * (qh i / 2) + qh i / 2 := by
        rcases le_total z (qz i + qh i / 2) with h | h
        --> h : z ≤ qz i + qh i / 2
        exacts [⟨0, by simp, by simpa using m.2.1, by simpa⟩, ⟨1, by simp, by simpa, by push_cast; /-> h : qz i + qh i / 2 ≤ z  ⊢ z ≤ qz i + 1 * (qh i / 2) + qh i / 2 -/ linarith only [m.2.2]⟩]
      obtain ⟨u, v, w⟩ := r (s + 2 * t) (by omega)
      --> u : qh (qc i + (s + 2 * t)) = qh i / 2
      --> v : qx (qc i + (s + 2 * t)) = qx i + ↑((s + 2 * t) % 2) * (qh i / 2)
      --> w : qz (qc i + (s + 2 * t)) = qz i + ↑((s + 2 * t) / 2) * (qh i / 2)
      refine ih (qc i + (s + 2 * t)) (by omega) (by omega) ?_
      --> ⊢ (qx (qc i + (s + 2 * t)) ≤ x ∧ x ≤ qx (qc i + (s + 2 * t)) + qh (qc i + (s + 2 * t))) ∧ qz (qc i + (s + 2 * t)) ≤ z ∧ z ≤ qz (qc i + (s + 2 * t)) + qh (qc i + (s + 2 * t))
      rw [u, v, w, show (s + 2 * t) % 2 = s by omega, show (s + 2 * t) / 2 = t by omega]; /-> ⊢ (qx i + ↑s * (qh i / 2) ≤ x ∧ x ≤ qx i + ↑s * (qh i / 2) + qh i / 2) ∧ qz i + ↑t * (qh i / 2) ≤ z ∧ z ≤ qz i + ↑t * (qh i / 2) + qh i / 2 -/ exact ⟨hs, ht⟩
  by_cases m : (qx 0 ≤ x ∧ x ≤ qx 0 + qh 0) ∧ qz 0 ≤ z ∧ z ≤ qz 0 + qh 0
  --> m : (qx 0 ≤ x ∧ x ≤ qx 0 + qh 0) ∧ qz 0 ≤ z ∧ z ≤ qz 0 + qh 0
  · exact ind qn 0 n0 (by omega) m
  --> m : ¬((qx 0 ≤ x ∧ x ≤ qx 0 + qh 0) ∧ qz 0 ≤ z ∧ z ≤ qz 0 + qh 0)
  have out {C} (u : qz 0 ≤ C - qL) (v : C + qL ≤ qz 0 + qh 0) : qL ^ 2 ≤ ‖pt x z - ax C‖ ^ 2 := by
    by_contra! h; rw [nax] at h; change x ^ 2 + 0 ^ 2 + (z - _) ^ 2 < _ at h
    --> h : x ^ 2 + 0 ^ 2 + (z - C) ^ 2 < qL ^ 2  ⊢ False
    have k0 := abs_lt_of_sq_lt_sq' (a := x) (by linarith only [h, sq_nonneg (z - C)]) L0
    --> k0 : -qL < x ∧ x < qL
    have k2 := abs_lt_of_sq_lt_sq' (a := z - C) (by linarith only [h, sq_nonneg x]) L0
    --> k2 : -qL < z - C ∧ z - C < qL
    exact m ⟨⟨a ▸ x0.le, by linarith only [a, b, k0.2]⟩, by linarith only [u, k2.1], by linarith only [v, k2.2]⟩
  exact inf_ok F C K L (fun a ha => out (c a ha).1 (c a ha).2) (out d e)
end W
end
end

-- Module Orbu
def Orbu.Facts : Prop :=
  (∀ «i» : ℕ, «i» < (Numerics.«u_M») → ((0 : ℝ) < (Numerics.«u_GW» «i» «i»))) ∧
  (∀ «p» : ℕ, «p» < (Numerics.«u_M») → ((((Numerics.«u_off» «p») + (Numerics.«u_len» «p»)) ≤ (Numerics.«u_n»)) ∧ (∀ «m» : ℕ, «m» < (Numerics.«u_n») → (if (((Numerics.«u_off» «p») ≤ «m») ∧ («m» < … (the rest restates the numerics in Lean)
section
set_option maxHeartbeats 300000
set_option autoImplicit false
noncomputable section
namespace W
open QM Finset Real Numerics
def u_T (t : ℕ) : Ty := ⟨u_ta t, 0, u_ti t, mpos _⟩
def u_Z (t : ℕ) : Ty := ⟨u_za t, u_zc t, u_zi t, mpos _⟩
def u_b (m : ℕ) : Fn := pr (u_T (u_x m)) (u_T (u_y m)) (u_Z (u_z m))
def u_φ (p : ℕ) : Fn := lc u_n (u_C p) u_b
theorem u_ov (m n) : ov (u_b m) (u_b n) = u_S m n := ov_pr ..
theorem u_on (F : Orbu.Facts) : ON u_M u_φ := fun p hp q hq => by
  --> ⊢ (ov (u_φ p)) (u_φ q) = if p = q then 1 else 0
  have := (orbitals_of_gramSchmidt (M := u_n) (n := u_M) (b := fun m => ev (u_b m)) (U := u_C) (fun _ _ => ev_trial _) u_S u_C0 u_GW
    (fun m _ n _ => by rw [← ov_eq, u_ov]) (fun j _ i _ => by rw [u_GW]; rfl) (fun i p => by rw [u_C]; rfl) F.1).overlap p hp q hq
  --> this : ∫ (y : Space), combine u_n (fun m => ev (u_b m)) u_C p y * combine u_n (fun m => ev (u_b m)) u_C q y = if p = q then 1 else 0
  simpa only [ov_eq, u_φ, ev_lc, combine] using this
theorem u_band (F : Orbu.Facts) {p} (hp : p < u_M) : u_φ p = lc (u_len p) (fun t => u_C p (u_off p + t)) (fun t => u_b (u_off p + t)) ∧
    ∀ t < u_len p, u_off p + t < u_n ∧ u_cl (u_off p + t) = u_ocl p := by
  obtain ⟨a, b⟩ := F.2.1 p hp
  --> a : u_off p + u_len p ≤ u_n
  --> b : ∀ m < u_n, if u_off p ≤ m ∧ m < u_off p + u_len p then u_cl m = u_ocl p else u_C p m = 0
  refine ⟨lc_band _ a fun i hi h => by simpa only [if_neg h] using b i hi, fun t ht => ⟨by omega, ?_⟩⟩
  --> t : ℕ;  ht : t < u_len p  ⊢ u_cl (u_off p + t) = u_ocl p
  simpa [ht] using b (u_off p + t) (by omega)
theorem u_par (F : Orbu.Facts) {p} (hp : p < u_M) : Par (u_ocl p) (ev (u_φ p)) := by
  rw [(u_band F hp).1]; /-> ⊢ Par (u_ocl p) (ev (lc (u_len p) (fun t => u_C p (u_off p + t)) fun t => u_b (u_off p + t))) -/ exact par_lc fun t ht => .inr (((u_band F hp).2 t ht).2 ▸ par_pr rfl rfl)
def u_HX (j : ℕ) : Ty := ⟨u_xp (u_hxs j), 0, u_hxt j, add_pos (mpos _) (mpos _)⟩
def u_HZ (j : ℕ) : Ty := ⟨u_zp (u_hzs j), u_zP (u_hzs j), u_hzt j, add_pos (mpos _) (mpos _)⟩
def u_H (h : ℕ) : Fn := he (u_HX (u_hx h)) (u_HX (u_hy h)) (u_HZ (u_hz h))
theorem u_half (F : Orbu.Facts) (L : ℕ → Fn →ₗ[ℝ] ℝ) (sz : ℕ → ℕ) (k : ℕ) (A0 A1 A3 : ℕ → ℝ) (A2 : ℕ → ℕ → ℝ)
    (h0 : ∀ h < u_nH, k < sz (u_hcl h) → L (u_hcl h) (u_H h) = A0 h)
    (h1 : ∀ i, let m := u_pp1 i; let n := u_pp2 i; k < sz (cls2 (u_cl m) (u_cl n)) → A1 i = ∑ t ∈ range (u_ti (u_x m) + u_ti (u_x n) + 1), u_Ex (u_x m) (u_x n) t *
      ∑ u ∈ range (u_ti (u_y m) + u_ti (u_y n) + 1), u_Ex (u_y m) (u_y n) u * ∑ v ∈ range (u_zi (u_z m) + u_zi (u_z n) + 1), u_Ez (u_z m) (u_z n) v * A0 (u_src i t u v))
    (h2 : ∀ m q, k < sz (cls2 (u_cl m) (u_ocl q)) ∧ u_ocl q ≤ u_cl m → A2 m q = ∑ t ∈ range (u_len q), u_C q (u_off q + t) * A1 (u_pid m (u_off q + t)))
    (h3 : ∀ j, k < sz (u_jcl j) → A3 j = ∑ t ∈ range (u_len (u_j1 j)), u_C (u_j1 j) (u_off (u_j1 j) + t) * A2 (u_off (u_j1 j) + t) (u_j2 j))
    {j} (hj : j < u_nj) (hk : k < sz (u_jcl j)) : L (u_jcl j) (mul (u_φ (u_j1 j)) (u_φ (u_j2 j))) = A3 j := by
  have ⟨_, _, f1, f2, _, f4, _⟩ := F
  --> left✝² : ∀ i < u_M, 0 < u_GW i i
  --> left✝¹ : ∀ p < u_M, u_off p + u_len p ≤ u_n ∧ ∀ m < u_n, if u_off p ≤ m ∧ m < u_off p + u_len p then u_cl m = u_ocl p else u_C p m = 0
  --> f2 : ∀ m < u_n, ∀ n < u_n, u_pid m n < u_npp ∧ (u_pp1 (u_pid m n) = m ∧ u_pp2 (u_pid m n) = n ∨ u_pp1 (u_pid m n) = n ∧ u_pp2 (u_pid m n) = m)
  --> left✝ : ∀ m < u_M, ∀ n < u_M, u_jid m n < u_nj ∧ (u_j1 (u_jid m n) = m ∧ u_j2 (u_jid m n) = n ∨ u_j1 (u_jid m n) = n ∧ u_j2 (u_jid m n) = m)
  --> f4 : ∀ j < u_nj, u_j1 j < u_M ∧ u_j2 j < u_M ∧ u_jo (u_jcl j) ≤ j ∧ j < u_jo (u_jcl j) + u_jn (u_jcl j) ∧ u_ocl (u_j2 j) ≤ u_ocl (u_j1 j)
  --> right✝ : (∀ h < u_nH, u_ho (u_hcl h) ≤ h ∧ h < u_ho (u_hcl h) + u_hn (u_hcl h) ∧ ∀ k < u_jn (u_hcl h), u_jo (u_hcl h) + k < u_nj ∧ u_jcl (u_jo (u_hcl h) + k) = u_hcl h) ∧ (∀ h < u_nH, u_ho (u_hcl h) + u_hn (u_hcl h) ≤ u_nH ∧ u_xp (u_hxs (u_hx h)) = u_zp (u_hzs (u_hz h)) ∧ u_xp (u_hxs (u_hy h)) = u_zp (u_hzs (u_hz h)) ∧ u_hxt (u_hx h) + u_hxt (u_hy h) + u_hzt (u_hz h) ≤ 6) ∧ True
  have a i (hi : i < u_npp) (hk : k < sz (cls2 (u_cl (u_pp1 i)) (u_cl (u_pp2 i)))) :
      L (cls2 (u_cl (u_pp1 i)) (u_cl (u_pp2 i))) (mul (u_b (u_pp1 i)) (u_b (u_pp2 i))) = A1 i := by
    rw [h1 i hk, u_b, u_b, mul_pr]
    refine lin_lc _ fun t ht => (f1 i hi t ht).imp id fun f => lin_lc _ fun u hu => (f u hu).imp id fun f => lin_lc _ fun v hv => .inr ?_
    --> t : ℕ;  ht : t < (u_T (u_x (u_pp1 i))).i + (u_T (u_x (u_pp2 i))).i + 1;  u : ℕ
    --> hu : u < (u_T (u_y (u_pp1 i))).i + (u_T (u_y (u_pp2 i))).i + 1;  v : ℕ
    --> hv : v < (u_Z (u_z (u_pp1 i))).i + (u_Z (u_z (u_pp2 i))).i + 1
    --> ⊢ … (he ((u_T (u_x (u_pp1 i))).p (u_T (u_x (u_pp2 i))) t) ((u_T (u_y (u_pp1 i))).p (u_T (u_y (u_pp2 i))) u) ((u_Z (u_z (u_pp1 i))).p (u_Z (u_z (u_pp2 i))) v)) = A0 (u_src i t u v)
    obtain ⟨a, b, c, d, e, f, g, h, l⟩ := f v hv
    --> a : u_src i t u v < u_nH;  b : u_hcl (u_src i t u v) = cls2 (u_cl (u_pp1 i)) (u_cl (u_pp2 i))
    --> c : u_xp (u_hxs (u_hx (u_src i t u v))) = u_ta (u_x (u_pp1 i)) + u_ta (u_x (u_pp2 i))
    --> d : u_hxt (u_hx (u_src i t u v)) = t
    --> e : u_xp (u_hxs (u_hy (u_src i t u v))) = u_ta (u_y (u_pp1 i)) + u_ta (u_y (u_pp2 i))
    --> f : u_hxt (u_hy (u_src i t u v)) = u
    --> g : u_zp (u_hzs (u_hz (u_src i t u v))) = u_za (u_z (u_pp1 i)) + u_za (u_z (u_pp2 i))
    --> h : u_zm (u_hzs (u_hz (u_src i t u v))) = u_za (u_z (u_pp1 i)) * u_zc (u_z (u_pp1 i)) + u_za (u_z (u_pp2 i)) * u_zc (u_z (u_pp2 i))
    --> l : u_hzt (u_hz (u_src i t u v)) = v
    rw [← h0 _ a (b ▸ hk), b, u_H]; congr 2 <;> symm
    --> ⊢ u_HX (u_hx (u_src i t u v)) = (u_T (u_x (u_pp1 i))).p (u_T (u_x (u_pp2 i))) t
    · exact Ty.ext' c (by simp [u_HX, Ty.p, u_T]) d
    --> ⊢ u_HX (u_hy (u_src i t u v)) = (u_T (u_y (u_pp1 i))).p (u_T (u_y (u_pp2 i))) u
    · exact Ty.ext' e (by simp [u_HX, Ty.p, u_T]) f
    --> ⊢ u_HZ (u_hz (u_src i t u v)) = (u_Z (u_z (u_pp1 i))).p (u_Z (u_z (u_pp2 i))) v
    · exact Ty.ext' g (congrArg₂ (· / ·) h g) l
  have b m (hm : m < u_n) n (hn : n < u_n) : k < sz (cls2 (u_cl m) (u_cl n)) → L (cls2 (u_cl m) (u_cl n)) (mul (u_b m) (u_b n)) = A1 (u_pid m n) := by
    obtain ⟨p, ⟨q, r⟩ | ⟨q, r⟩⟩ := f2 m hm n hn <;> have := a _ p <;> rw [q, r] at this
    --> p : u_pid m n < u_npp;  q : u_pp1 (u_pid m n) = m;  r : u_pp2 (u_pid m n) = n
    --> this : k < sz (cls2 (u_cl m) (u_cl n)) → (L (cls2 (u_cl m) (u_cl n))) ((mul (u_b m)) (u_b n)) = A1 (u_pid m n)
    · exact this
    --> p : u_pid m n < u_npp;  q : u_pp1 (u_pid m n) = n;  r : u_pp2 (u_pid m n) = m
    --> this : k < sz (cls2 (u_cl n) (u_cl m)) → (L (cls2 (u_cl n) (u_cl m))) ((mul (u_b n)) (u_b m)) = A1 (u_pid m n)
    · rwa [mul_comm', show cls2 (u_cl m) (u_cl n) = cls2 (u_cl n) (u_cl m) by simp [cls2, add_comm]]
  obtain ⟨p, p'⟩ := u_band F (f4 j hj).1
  --> p : u_φ (u_j1 j) = lc (u_len (u_j1 j)) (fun t => u_C (u_j1 j) (u_off (u_j1 j) + t)) fun t => u_b (u_off (u_j1 j) + t)
  --> p' : ∀ t < u_len (u_j1 j), u_off (u_j1 j) + t < u_n ∧ u_cl (u_off (u_j1 j) + t) = u_ocl (u_j1 j)
  obtain ⟨q, q'⟩ := u_band F (f4 j hj).2.1
  --> q : u_φ (u_j2 j) = lc (u_len (u_j2 j)) (fun t => u_C (u_j2 j) (u_off (u_j2 j) + t)) fun t => u_b (u_off (u_j2 j) + t)
  --> q' : ∀ t < u_len (u_j2 j), u_off (u_j2 j) + t < u_n ∧ u_cl (u_off (u_j2 j) + t) = u_ocl (u_j2 j)
  rw [h3 j hk, mul_comm', p, mul_lc]; refine lin_lc _ fun t ht => .inr ?_
  --> t : ℕ;  ht : t < u_len (u_j1 j)
  --> ⊢ (L (u_jcl j)) ((mul (u_φ (u_j2 j))) (u_b (u_off (u_j1 j) + t))) = A2 (u_off (u_j1 j) + t) (u_j2 j)
  rw [u_jcl, ← (p' t ht).2] at hk ⊢
  --> hk : k < sz (cls2 (u_cl (u_off (u_j1 j) + t)) (u_ocl (u_j2 j)))
  --> ⊢ (L (cls2 (u_cl (u_off (u_j1 j) + t)) (u_ocl (u_j2 j)))) … = A2 (u_off (u_j1 j) + t) (u_j2 j)
  rw [h2 _ _ ⟨hk, (f4 j hj).2.2.2.2.trans (p' t ht).2.ge⟩, mul_comm', q, mul_lc]; refine lin_lc _ fun u hu => .inr ?_
  --> u : ℕ;  hu : u < u_len (u_j2 j)
  --> ⊢ … ((mul (u_b (u_off (u_j1 j) + t))) (u_b (u_off (u_j2 j) + u))) = A1 (u_pid (u_off (u_j1 j) + t) (u_off (u_j2 j) + u))
  rw [← (q' u hu).2] at hk ⊢; /-> hk : k < sz (cls2 (u_cl (u_off (u_j1 j) + t)) (u_cl (u_off (u_j2 j) + u)))  ⊢ (L (cls2 (u_cl (u_off (u_j1 j) + t)) (u_cl (u_off (u_j2 j) + u)))) … = … -/ exact b _ (p' t ht).1 _ (q' u hu).1 hk
def cI (u v : Fn) := ∫ y : C2, 1 / ‖y 0 - y 1‖ * tn u v y
theorem cI_int (u v) : Integrable fun y : C2 => 1 / ‖y 0 - y 1‖ * tn u v y := by fun_prop
theorem cI_comm (u v) : cI u v = cI v u := by
  rw [cI, ← integral_relabel (Equiv.swap 0 1)]; congr 1; funext y; /-> y : Config 2  ⊢ 1 / ‖(y ∘ ⇑(Equiv.swap 0 1)) 0 - (y ∘ ⇑(Equiv.swap 0 1)) 1‖ * tn u v (y ∘ ⇑(Equiv.swap 0 1)) = 1 / ‖y 0 - y 1‖ * tn v u y -/ simp [tn, norm_sub_rev (y 0), mul_comm]
theorem cI_add (u v w) : cI (u + v) w = cI u w + cI v w := by
  simp only [cI, ← integral_add (cI_int u w) (cI_int v w)]; /-> ⊢ ∫ (y : C2), 1 / ‖y 0 - y 1‖ * tn (u + v) w y = ∫ (a : C2), 1 / ‖a 0 - a 1‖ * tn u w a + 1 / ‖a 0 - a 1‖ * tn v w a -/ simp [tn, add_mul, mul_add]
theorem cI_mul (c : ℝ) (u v) : cI (c • u) v = c * cI u v := by
  simp only [cI, ← integral_const_mul, tn, ev_smul]; congr 1; funext y; /-> y : C2  ⊢ 1 / ‖y 0 - y 1‖ * (c * ev u (y 0) * ev v (y 1)) = c * (1 / ‖y 0 - y 1‖ * (ev u (y 0) * ev v (y 1))) -/ ring
def cB : BF := LinearMap.mk₂ ℝ cI cI_add cI_mul (fun u _ _ => by simp only [cI_comm u, cI_add]) fun _ u _ => by simp only [cI_comm u, cI_mul]; /-> ⊢ x✝¹ * cI x✝ u = x✝¹ • cI x✝ u -/ rfl
theorem cB_comm (u v) : cB u v = cB v u := cI_comm u v
theorem cB_eq (u v) : cB u v = ∫ x, ∫ y, ev u x * ev v y / ‖x - y‖ := (integral_two_particles (cI_int u v)).1.trans (by simp [tn, div_eq_inv_mul])
theorem Par.cB {c d u v} (a : Par c (ev u)) (b : Par d (ev v)) (hc : c < 4) (hd : d < 4) (h : c ≠ d) : cB u v = 0 := by
  obtain ⟨i, j, e⟩ := sg_ne hc hd h
  --> i j : ℕ;  e : sg c i j * sg d i j = -1
  have : W.cB u v = -1 * W.cB u v := by
    rw [cB_eq]; conv_lhs => rw [← int_iso (rf i j)]
    --> ⊢ ∫ (x : Space) (y : Space), ev u ((rf i j) x) * ev v y / ‖(rf i j) x - y‖ = -1 * ∫ (x : Space) (y : Space), ev u x * ev v y / ‖x - y‖
    rw [← integral_const_mul]; congr 1; funext x
    --> x : Space
    --> ⊢ ∫ (y : Space), ev u ((rf i j) x) * ev v y / ‖(rf i j) x - y‖ = -1 * ∫ (y : Space), ev u x * ev v y / ‖x - y‖
    conv_lhs => rw [← int_iso (rf i j)]
    --> ⊢ ∫ (x_1 : Space), ev u ((rf i j) x) * ev v ((rf i j) x_1) / ‖(rf i j) x - (rf i j) x_1‖ = …
    rw [← integral_const_mul]; congr 1; funext y
    --> y : Space
    --> ⊢ ev u ((rf i j) x) * ev v ((rf i j) y) / ‖(rf i j) x - (rf i j) y‖ = -1 * (ev u x * ev v y / ‖x - y‖)
    simp only [a i j, b i j, ← map_sub, LinearIsometryEquiv.norm_map, ← e]; /-> ⊢ sg c i j * ev u x * (sg d i j * ev v y) / ‖x - y‖ = sg c i j * sg d i j * (ev u x * ev v y / ‖x - y‖) -/ ring
  linarith
theorem he_eq {x y z : Ty} (a : x.a = z.a) (b : y.a = z.a) (c : x.c = 0) (d : y.c = 0) (v) :
    ev (he x y z) v = hermiteGauss z.a ![x.i, y.i, z.i] (ax z.c - v) := by
  simp [hermiteGauss_eq_prod, Fin.prod_univ_three, he, sep, Ty.d, a, b, c, d, ax]
theorem u_R_eq (F : Orbu.Facts) {h k} (hh : h < u_nH) (hk : k < u_hn (u_hcl h)) : cB (u_H h) (u_H (u_ho (u_hcl h) + k)) = u_Rt k h := by
  obtain ⟨_, _, _, _, _, _, _, f, _⟩ := F
  --> left✝⁶ : ∀ i < u_M, 0 < u_GW i i
  --> left✝⁵ : ∀ p < u_M, u_off p + u_len p ≤ u_n ∧ ∀ m < u_n, if u_off p ≤ m ∧ m < u_off p + u_len p then u_cl m = u_ocl p else u_C p m = 0
  --> left✝³ : ∀ m < u_n, ∀ n < u_n, u_pid m n < u_npp ∧ (u_pp1 (u_pid m n) = m ∧ u_pp2 (u_pid m n) = n ∨ u_pp1 (u_pid m n) = n ∧ u_pp2 (u_pid m n) = m)
  --> left✝² : ∀ m < u_M, ∀ n < u_M, u_jid m n < u_nj ∧ (u_j1 (u_jid m n) = m ∧ u_j2 (u_jid m n) = n ∨ u_j1 (u_jid m n) = n ∧ u_j2 (u_jid m n) = m)
  --> left✝¹ : ∀ j < u_nj, u_j1 j < u_M ∧ u_j2 j < u_M ∧ u_jo (u_jcl j) ≤ j ∧ j < u_jo (u_jcl j) + u_jn (u_jcl j) ∧ u_ocl (u_j2 j) ≤ u_ocl (u_j1 j)
  --> left✝ : ∀ h < u_nH, u_ho (u_hcl h) ≤ h ∧ h < u_ho (u_hcl h) + u_hn (u_hcl h) ∧ ∀ k < u_jn (u_hcl h), u_jo (u_hcl h) + k < u_nj ∧ u_jcl (u_jo (u_hcl h) + k) = u_hcl h
  --> f : ∀ h < u_nH, u_ho (u_hcl h) + u_hn (u_hcl h) ≤ u_nH ∧ u_xp (u_hxs (u_hx h)) = u_zp (u_hzs (u_hz h)) ∧ u_xp (u_hxs (u_hy h)) = u_zp (u_hzs (u_hz h)) ∧ u_hxt (u_hx h) + u_hxt (u_hy h) + u_hzt (u_hz h) ≤ 6
  --> right✝ : True
  obtain ⟨l, a, b, c⟩ := f h hh
  --> l : u_ho (u_hcl h) + u_hn (u_hcl h) ≤ u_nH;  a : u_xp (u_hxs (u_hx h)) = u_zp (u_hzs (u_hz h))
  --> b : u_xp (u_hxs (u_hy h)) = u_zp (u_hzs (u_hz h))
  --> c : u_hxt (u_hx h) + u_hxt (u_hy h) + u_hzt (u_hz h) ≤ 6
  obtain ⟨-, a', b', c'⟩ := f (u_ho (u_hcl h) + k) (by omega)
  --> a' : u_xp (u_hxs (u_hx (u_ho (u_hcl h) + k))) = u_zp (u_hzs (u_hz (u_ho (u_hcl h) + k)))
  --> b' : u_xp (u_hxs (u_hy (u_ho (u_hcl h) + k))) = u_zp (u_hzs (u_hz (u_ho (u_hcl h) + k)))
  --> c' : u_hxt (u_hx (u_ho (u_hcl h) + k)) + u_hxt (u_hy (u_ho (u_hcl h) + k)) + u_hzt (u_hz (u_ho (u_hcl h) + k)) ≤ 6
  simp only [u_Rt, if_pos hk]; generalize u_ho (u_hcl h) + k = g at *
  --> g : ℕ;  a' : u_xp (u_hxs (u_hx g)) = u_zp (u_hzs (u_hz g))
  --> b' : u_xp (u_hxs (u_hy g)) = u_zp (u_hzs (u_hz g))
  --> c' : u_hxt (u_hx g) + u_hxt (u_hy g) + u_hzt (u_hz g) ≤ 6
  --> ⊢ (cB (u_H h)) (u_H g) = u_R1 (u_hzs (u_hz h)) (u_hzs (u_hz g)) (u_hxt (u_hx g) + u_hxt (u_hy g) + u_hzt (u_hz g)) (u_hxt (u_hx h) + u_hxt (u_hx g)) (u_hxt (u_hy h) + u_hxt (u_hy g)) (u_hzt (u_hz h) + u_hzt (u_hz g))
  simp only [cB_eq, u_H, he_eq (x := u_HX _) (y := u_HX _) (z := u_HZ _) a b rfl rfl, he_eq (x := u_HX _) (y := u_HX _) (z := u_HZ _) a' b' rfl rfl]
  --> ⊢ ∫ (x : Space) (y : Space), hermiteGauss (u_HZ (u_hz h)).a ![(u_HX (u_hx h)).i, (u_HX (u_hy h)).i, (u_HZ (u_hz h)).i] (ax (u_HZ (u_hz h)).c - x) * hermiteGauss (u_HZ (u_hz g)).a ![(u_HX (u_hx g)).i, (u_HX (u_hy g)).i, (u_HZ (u_hz g)).i] (ax (u_HZ (u_hz g)).c - y) / ‖x - y‖ = …
  rw [hermiteGauss_repulsion (Ty.pos _) (Ty.pos _), hermiteCoulomb_eq_sum, u_R1, ← mul_assoc]
  have z (a b : ℝ) : (if a = 0 then 0 else a * b) = a * b := by split_ifs with h <;> simp [h]
  have x (a b) : (ax a - ax b) 0 = 0 ∧ (ax a - ax b) 1 = 0 ∧ (ax a - ax b) 2 = a - b := by simp [ax]
  simp only [z, x, zero_add, zero_pow two_ne_zero]
  refine congrArg _ (scongr fun i hi => congrArg _ (scongr fun j hj => congrArg _ (scongr fun m hm => ?_)))
  --> i : ℕ
  --> hi : i < (![(u_HX (u_hx h)).i, (u_HX (u_hy h)).i, (u_HZ (u_hz h)).i] + ![(u_HX (u_hx g)).i, (u_HX (u_hy g)).i, (u_HZ (u_hz g)).i]) 0 + 1
  --> j : ℕ
  --> hj : j < (![(u_HX (u_hx h)).i, (u_HX (u_hy h)).i, (u_HZ (u_hz h)).i] + ![(u_HX (u_hx g)).i, (u_HX (u_hy g)).i, (u_HZ (u_hz g)).i]) 1 + 1
  --> m : ℕ
  --> hm : m < (![(u_HX (u_hx h)).i, (u_HX (u_hy h)).i, (u_HZ (u_hz h)).i] + ![(u_HX (u_hx g)).i, (u_HX (u_hy g)).i, (u_HZ (u_hz g)).i]) 2 + 1
  --> ⊢ (long)
  simp only [Pi.add_apply, Matrix.cons_val, u_HX, u_HZ] at hi hj hm ⊢
  --> hi : i < u_hxt (u_hx h) + u_hxt (u_hx g) + 1;  hj : j < u_hxt (u_hy h) + u_hxt (u_hy g) + 1
  --> hm : m < u_hzt (u_hz h) + u_hzt (u_hz g) + 1  ⊢ (long)
  split_ifs with e
  --> e : 2 * m < u_hzt (u_hz h) + u_hzt (u_hz g)
  --> ⊢ qm_gauss_coefficient (u_hzt (u_hz h) + u_hzt (u_hz g)) m (u_zP (u_hzs (u_hz h)) - u_zP (u_hzs (u_hz g))) * ((-2 * (u_zp (u_hzs (u_hz h)) * u_zp (u_hzs (u_hz g)) / (u_zp (u_hzs (u_hz h)) + u_zp (u_hzs (u_hz g))))) ^ (i + j + m) * boys (i + j + m) (u_zp (u_hzs (u_hz h)) * u_zp (u_hzs (u_hz g)) / (u_zp (u_hzs (u_hz h)) + u_zp (u_hzs (u_hz g))) * (u_zP (u_hzs (u_hz h)) - u_zP (u_hzs (u_hz g))) ^ 2)) = 0
  · rw [HermiteGaussian.coefficient_eq_zero (.inr e), zero_mul]
  --> e : ¬2 * m < u_hzt (u_hz h) + u_hzt (u_hz g)  ⊢ (long)
  · rw [u_ex, u_top, boys_down (by omega)]; rfl
theorem u_eri_eq (F : Orbu.Facts) {p q r s} (hp : p < u_M) (hq : q < u_M) (hr : r < u_M) (hs : s < u_M) :
    cB (mul (u_φ p) (u_φ q)) (mul (u_φ r) (u_φ s)) = u_eri p q r s := by
  have ⟨_, _, _, _, f3, f4, f5, _⟩ := F
  --> left✝³ : ∀ i < u_M, 0 < u_GW i i
  --> left✝² : ∀ p < u_M, u_off p + u_len p ≤ u_n ∧ ∀ m < u_n, if u_off p ≤ m ∧ m < u_off p + u_len p then u_cl m = u_ocl p else u_C p m = 0
  --> left✝ : ∀ m < u_n, ∀ n < u_n, u_pid m n < u_npp ∧ (u_pp1 (u_pid m n) = m ∧ u_pp2 (u_pid m n) = n ∨ u_pp1 (u_pid m n) = n ∧ u_pp2 (u_pid m n) = m)
  --> f3 : ∀ m < u_M, ∀ n < u_M, u_jid m n < u_nj ∧ (u_j1 (u_jid m n) = m ∧ u_j2 (u_jid m n) = n ∨ u_j1 (u_jid m n) = n ∧ u_j2 (u_jid m n) = m)
  --> f4 : ∀ j < u_nj, u_j1 j < u_M ∧ u_j2 j < u_M ∧ u_jo (u_jcl j) ≤ j ∧ j < u_jo (u_jcl j) + u_jn (u_jcl j) ∧ u_ocl (u_j2 j) ≤ u_ocl (u_j1 j)
  --> f5 : ∀ h < u_nH, u_ho (u_hcl h) ≤ h ∧ h < u_ho (u_hcl h) + u_hn (u_hcl h) ∧ ∀ k < u_jn (u_hcl h), u_jo (u_hcl h) + k < u_nj ∧ u_jcl (u_jo (u_hcl h) + k) = u_hcl h
  --> right✝ : (∀ h < u_nH, u_ho (u_hcl h) + u_hn (u_hcl h) ≤ u_nH ∧ u_xp (u_hxs (u_hx h)) = u_zp (u_hzs (u_hz h)) ∧ u_xp (u_hxs (u_hy h)) = u_zp (u_hzs (u_hz h)) ∧ u_hxt (u_hx h) + u_hxt (u_hy h) + u_hzt (u_hz h) ≤ 6) ∧ True
  let K := cB
  let ρ (j) := mul (u_φ (u_j1 j)) (u_φ (u_j2 j))
  have a (k j) := u_half F (fun c => K.flip (u_H (u_ho c + k))) u_hn k (u_Rt k) (u_T1t k) (u_T3t k) (u_T2t k) (fun h hh hk => by
    --> k j h : ℕ;  hh : h < u_nH;  hk : k < u_hn (u_hcl h)
    --> ⊢ ((LinearMap.flip K) (u_H (u_ho (u_hcl h) + k))) (u_H h) = u_Rt k h
    rw [← u_R_eq F hh hk]; rfl) (fun i h => if_pos h) (fun _ _ h => if_pos h) (fun _ h => if_pos h) (j := j)
  --> a : ∀ (k j : ℕ), j < u_nj → k < u_hn (u_jcl j) → ((LinearMap.flip K) (u_H (u_ho (u_jcl j) + k))) ((mul (u_φ (u_j1 j))) (u_φ (u_j2 j))) = u_T3t k j
  have b (k j) := u_half F (fun c => K.flip (ρ (u_jo c + k))) u_jn k (u_U0 · k) (u_U1t k) (u_U3t k) (u_U2t k) (fun h hh hk => by
    --> k j h : ℕ;  hh : h < u_nH;  hk : k < u_jn (u_hcl h)
    --> ⊢ ((LinearMap.flip K) (ρ (u_jo (u_hcl h) + k))) (u_H h) = u_U0 h k
    obtain ⟨x, y, z⟩ := f5 h hh
    --> x : u_ho (u_hcl h) ≤ h;  y : h < u_ho (u_hcl h) + u_hn (u_hcl h)
    --> z : ∀ k < u_jn (u_hcl h), u_jo (u_hcl h) + k < u_nj ∧ u_jcl (u_jo (u_hcl h) + k) = u_hcl h
    obtain ⟨z, w⟩ := z k hk
    --> z : u_jo (u_hcl h) + k < u_nj;  w : u_jcl (u_jo (u_hcl h) + k) = u_hcl h
    rw [u_U0, if_pos hk, ← a _ _ z (by rw [w]; omega), w, Nat.add_sub_cancel' x]; /-> ⊢ … = ((LinearMap.flip K) (u_H h)) ((mul (u_φ (u_j1 (u_jo (u_hcl h) + k)))) (u_φ (u_j2 (u_jo (u_hcl h) + k)))) -/ exact cB_comm ..)
    (fun i h => if_pos h) (fun _ _ h => if_pos h) (fun _ h => if_pos h) (j := j)
  --> b : ∀ (k j : ℕ), j < u_nj → k < u_jn (u_jcl j) → ((LinearMap.flip K) (ρ (u_jo (u_jcl j) + k))) ((mul (u_φ (u_j1 j))) (u_φ (u_j2 j))) = u_U3t k j
  have e p (hp : p < u_M) q (hq : q < u_M) : mul (u_φ p) (u_φ q) = ρ (u_jid p q) := by
    obtain ⟨x, y⟩ | ⟨x, y⟩ := (f3 p hp q hq).2 <;> simp only [ρ, x, y, mul_comm' (u_φ p)]
  have i := (f3 p hp q hq).1; have j := (f3 r hr s hs).1
  --> i : u_jid p q < u_nj;  j : u_jid r s < u_nj
  obtain ⟨x, y, z, w, _⟩ := f4 _ j
  --> x : u_j1 (u_jid r s) < u_M;  y : u_j2 (u_jid r s) < u_M;  z : u_jo (u_jcl (u_jid r s)) ≤ u_jid r s
  --> w : u_jid r s < u_jo (u_jcl (u_jid r s)) + u_jn (u_jcl (u_jid r s))
  --> right✝ : u_ocl (u_j2 (u_jid r s)) ≤ u_ocl (u_j1 (u_jid r s))
  rw [e p hp q hq, e r hr s hs, u_eri]; split_ifs with h
  --> h : u_jcl (u_jid p q) = u_jcl (u_jid r s)
  --> ⊢ (cB (ρ (u_jid p q))) (ρ (u_jid r s)) = u_U3t (u_jid r s - u_jo (u_jcl (u_jid r s))) (u_jid p q)
  · rw [← b _ _ i (by rw [h]; omega), h, Nat.add_sub_cancel' z]; /-> ⊢ … = ((LinearMap.flip K) (ρ (u_jid r s))) ((mul (u_φ (u_j1 (u_jid p q)))) (u_φ (u_j2 (u_jid p q)))) -/ rfl
  --> h : ¬u_jcl (u_jid p q) = u_jcl (u_jid r s)  ⊢ (cB (ρ (u_jid p q))) (ρ (u_jid r s)) = 0
  exact (par_mul (u_par F (f4 _ i).1) (u_par F (f4 _ i).2.1)).cB (par_mul (u_par F x) (u_par F y)) (by omega) (by omega) h
end W
end
end

-- Module Cid
section
set_option maxHeartbeats 300000
set_option autoImplicit false
noncomputable section
namespace W
open QM Finset Real Numerics
namespace Cid
open QM.CI
def d (p : ℕ) : Module.End ℝ CI.Vec := if p < 18 then cre p else ann p
def e (p : ℕ) : Module.End ℝ CI.Vec := if p < 18 then ann p else cre p
def F0 : CI.Vec := CI.basis (range 18)
theorem de (p q u) : d p (e q u) = dl p q • u - e q (d p u) := by
  by_cases h : p = q
  --> h : p = q
  · subst h; /-> ⊢ (d p) ((e p) u) = dl p p • u - (e p) ((d p) u) -/ by_cases a : p < 18 <;> simp [d, e, dl, a, ann_cre]
  --> h : ¬p = q
  by_cases a : p < 18 <;> by_cases b : q < 18 <;> simp [d, e, dl, a, b, h, Ne.symm h, ann_cre]
  --> a : p < 18;  b : ¬q < 18  ⊢ (cre p) ((cre q) u) = -(cre q) ((cre p) u)
  exacts [cre_cre .., ann_ann ..]
theorem dd (p q u) : d p (d q u) = -d q (d p u) := by
  by_cases a : p < 18 <;> by_cases b : q < 18 <;> simp only [d, a, b, if_true, if_false]
  --> a : p < 18;  b : q < 18  ⊢ (cre p) ((cre q) u) = -(cre q) ((cre p) u)
  · exact cre_cre ..
  --> a : p < 18;  b : ¬q < 18  ⊢ (cre p) ((ann q) u) = -(ann q) ((cre p) u)
  · simp [ann_cre, show q ≠ p by omega]
  --> a : ¬p < 18;  b : q < 18  ⊢ (ann p) ((cre q) u) = -(cre q) ((ann p) u)
  · simp [ann_cre, show p ≠ q by omega]
  --> a : ¬p < 18;  b : ¬q < 18  ⊢ (ann p) ((ann q) u) = -(ann q) ((ann p) u)
  · exact ann_ann ..
theorem d0 (p) : d p F0 = 0 := by by_cases a : p < 18 <;> simp [d, F0, a, cre_basis, ann_basis]
variable {v : ℕ}
theorem adj {p} (h : p < 18 + v) (u w) : dot (18 + v) (e p u) w = dot (18 + v) u (d p w) := by
  unfold e d; split_ifs
  --> h✝ : p < 18  ⊢ ((dot (18 + v)) ((ann p) u)) w = ((dot (18 + v)) u) ((cre p) w)
  · rw [dot_comm, ← dot_cre h, dot_comm]
  --> h✝ : ¬p < 18  ⊢ ((dot (18 + v)) ((cre p) u)) w = ((dot (18 + v)) u) ((ann p) w)
  · exact dot_cre h ..
theorem adj' {p} (h : p < 18 + v) (u w) : dot (18 + v) w (e p u) = dot (18 + v) (d p w) u := by rw [dot_comm, adj h, dot_comm]
def Dg (o n : ℕ) (m : ℝ) (u : CI.Vec) := ∑ a ∈ range n, e (o + a) (d (o + a) u) = m • u
section
variable {o n : ℕ} {m k : ℝ} {u w : CI.Vec}
theorem sdl (p) (f : ℕ → CI.Vec) : ∑ a ∈ range n, dl (o + a) p • f (o + a) = (if o ≤ p ∧ p < o + n then (1 : ℝ) else 0) • f p := by
  have := sum_Ico_eq_sum_range (fun q => dl q p • f q) o (o + n)
  --> this : ∑ k ∈ Ico o (o + n), dl k p • f k = ∑ k ∈ range (o + n - o), dl (o + k) p • f (o + k)
  rw [Nat.add_sub_cancel_left] at this; rw [← this]; /-> this : ∑ k ∈ Ico o (o + n), dl k p • f k = ∑ k ∈ range n, dl (o + k) p • f (o + k)  ⊢ ∑ k ∈ Ico o (o + n), dl k p • f k = (if o ≤ p ∧ p < o + n then 1 else 0) • f p -/ simp [dl]
theorem Dg.d (h : Dg o n m u) (p) (e : m - (if o ≤ p ∧ p < o + n then 1 else 0) = k) : Dg o n k (d p u) := by
  have := congrArg (Cid.d p) h
  --> this : (Cid.d p) (∑ a ∈ range n, (Cid.e (o + a)) ((Cid.d (o + a)) u)) = (Cid.d p) (m • u)
  simp only [map_sum, de, sum_sub_distrib, dl_comm p, sdl p fun q => Cid.d q u, dd p, map_neg, sum_neg_distrib, map_smul] at this
  --> this : (if o ≤ p ∧ p < o + n then 1 else 0) • (Cid.d p) u - -∑ x ∈ range n, (Cid.e (o + x)) ((Cid.d (o + x)) ((Cid.d p) u)) = m • (Cid.d p) u
  rw [Dg, ← e, sub_smul, ← this]; /-> ⊢ ∑ a ∈ range n, (Cid.e (o + a)) ((Cid.d (o + a)) ((Cid.d p) u)) = (if o ≤ p ∧ p < o + n then 1 else 0) • (Cid.d p) u - -∑ x ∈ range n, (Cid.e (o + x)) ((Cid.d (o + x)) ((Cid.d p) u)) - (if o ≤ p ∧ p < o + n then 1 else 0) • (Cid.d p) u -/ abel
theorem Dg.e (h : Dg o n m u) (p) (z : m + (if o ≤ p ∧ p < o + n then 1 else 0) = k) : Dg o n k (e p u) := by
  have ee (q u) : Cid.e q (Cid.e p u) = -Cid.e p (Cid.e q u) := by
    by_cases a : p < 18 <;> by_cases b : q < 18 <;> simp only [Cid.e, a, b, if_true, if_false]
    --> a : p < 18;  b : q < 18  ⊢ (ann q) ((ann p) u) = -(ann p) ((ann q) u)
    · exact ann_ann ..
    --> a : p < 18;  b : ¬q < 18  ⊢ (cre q) ((ann p) u) = -(ann p) ((cre q) u)
    · simp [ann_cre, show p ≠ q by omega]
    --> a : ¬p < 18;  b : q < 18  ⊢ (ann q) ((cre p) u) = -(cre p) ((ann q) u)
    · simp [ann_cre, show q ≠ p by omega]
    --> a : ¬p < 18;  b : ¬q < 18  ⊢ (cre q) ((cre p) u) = -(cre p) ((cre q) u)
    · exact cre_cre ..
  simp only [Dg, de, map_sub, map_smul, sum_sub_distrib, sdl p fun q => Cid.e q u, ee, sum_neg_distrib, ← map_sum]
  --> ⊢ (if o ≤ p ∧ p < o + n then 1 else 0) • (Cid.e p) u - -(Cid.e p) (∑ x ∈ range n, (Cid.e (o + x)) ((Cid.d (o + x)) u)) = k • (Cid.e p) u
  rw [h, ← z, map_smul]; /-> ⊢ … - -(m • (Cid.e p) u) = (m + if o ≤ p ∧ p < o + n then 1 else 0) • (Cid.e p) u -/ module
theorem Dg.sum {ι} (s : Finset ι) {f : ι → CI.Vec} (h : ∀ i ∈ s, Dg o n m (f i)) : Dg o n m (∑ i ∈ s, f i) := by
  simp only [Dg, map_sum, smul_sum]; rw [sum_comm]; /-> ⊢ ∑ y ∈ s, ∑ x ∈ range n, (Cid.e (o + x)) ((Cid.d (o + x)) (f y)) = ∑ x ∈ s, m • f x -/ exact sum_congr rfl h
theorem Dg.smul (h : Dg o n m u) (c : ℝ) : Dg o n m (c • u) := by simp only [Dg, map_smul, ← smul_sum]; /-> ⊢ c • ∑ x ∈ range n, (Cid.e (o + x)) ((Cid.d (o + x)) u) = m • c • u -/ rw [h, smul_comm]
theorem Dg.dot (h : Dg o n m u) (l : o + n ≤ 18 + v) (w) : ∑ a ∈ range n, dot (18 + v) (Cid.d (o + a) u) (Cid.d (o + a) w) = m * dot (18 + v) u w := by
  rw [← scongr fun a ha => adj' (show o + a < 18 + v by omega) _ _]
  --> ⊢ ∑ i ∈ range n, ((CI.dot (18 + v)) u) ((Cid.e (o + i)) ((Cid.d (o + i)) w)) = m * ((CI.dot (18 + v)) u) w
  simp only [dot_comm u]; rw [scongr fun a ha => (adj (show o + a < 18 + v by omega) _ _).trans (adj' (show o + a < 18 + v by omega) _ _).symm, ← map_sum, h, map_smul]; /-> ⊢ m • ((CI.dot (18 + v)) w) u = m * ((CI.dot (18 + v)) w) u -/ rfl
theorem Dg.perp (h : Dg 18 v m u) (g : Dg 18 v k w) (n : m ≠ k) : CI.dot (18 + v) u w = 0 := by
  have a := h.dot le_rfl w; have b := g.dot le_rfl u
  --> a : ∑ a ∈ range v, ((CI.dot (18 + v)) ((Cid.d (18 + a)) u)) ((Cid.d (18 + a)) w) = m * ((CI.dot (18 + v)) u) w
  --> b : ∑ a ∈ range v, ((CI.dot (18 + v)) ((Cid.d (18 + a)) w)) ((Cid.d (18 + a)) u) = k * ((CI.dot (18 + v)) w) u
  simp only [dot_comm w u, dot_comm (Cid.d _ w), a] at b; /-> b : m * ((CI.dot (18 + v)) u) w = k * ((CI.dot (18 + v)) u) w -/ exact (mul_eq_mul_right_iff.1 b).resolve_left n
end
variable (v) (U : ℕ → ℕ → ℕ → ℕ → ℝ)
def T : CI.Vec := ∑ a ∈ range v, ∑ i ∈ range 18, ∑ b ∈ range v, ∑ j ∈ range 18, U a i b j • e (18 + a) (e i (e (18 + b) (e j F0)))
def t (a i b j : ℕ) := U a i b j - U b i a j - U a j b i + U b j a i
def X (a i c k : ℕ) := ∑ b ∈ range v, ∑ j ∈ range 18, t U a i b j * t U c k b j
def Dv (a c : ℕ) := (∑ i ∈ range 18, X v U a i c i) / 2
def Do (i k : ℕ) := (∑ a ∈ range v, X v U a i a k) / 2
def nn := 1 + (∑ i ∈ range 18, Do v U i i) / 2
def VV (a b c f : ℕ) := ∑ i ∈ range 18, ∑ j ∈ range i, t U a i b j * t U c i f j
def OO (i j k l : ℕ) := (∑ a ∈ range v, ∑ b ∈ range v, t U a i b j * t U a k b l) / 2
def VO (a i c k : ℕ) := dl i k * Dv v U a c - X v U a k c i
def G1 (p q : ℕ) := if p < 18 then (if q < 18 then dl p q * nn v U - Do v U q p else 0) else if q < 18 then 0 else Dv v U (p - 18) (q - 18)
def G2 (p r q s : ℕ) :=
  if p < 18 then (if r < 18 then
    (if q < 18 then (if s < 18 then (dl r s * dl p q - dl s p * dl r q) * nn v U - dl r s * Do v U q p - dl p q * Do v U s r + dl s p * Do v U q r + dl r q * Do v U s p + OO v U s q r p else 0)
      else if s < 18 then 0 else t U (q - 18) p (s - 18) r) else
    (if q < 18 then (if s < 18 then 0 else VO v U (r - 18) p (s - 18) q) else if s < 18 then -VO v U (r - 18) p (q - 18) s else 0))
  else if r < 18 then (if q < 18 then (if s < 18 then 0 else -VO v U (p - 18) r (s - 18) q) else if s < 18 then VO v U (p - 18) r (q - 18) s else 0)
  else if q < 18 then (if s < 18 then t U (p - 18) q (r - 18) s else 0) else if s < 18 then 0 else VV U (p - 18) (r - 18) (q - 18) (s - 18)
theorem mem : F0 + T v U ∈ sector (18 + v) (· % 2) 9 9 ∨ ∃ a i b j, U a i b j ≠ 0 ∧ ¬(a % 2 = i % 2 ∧ b % 2 = j % 2) := by
  refine or_iff_not_imp_right.2 fun h => ?_
  --> h : ¬∃ a i b j, U a i b j ≠ 0 ∧ ¬(a % 2 = i % 2 ∧ b % 2 = j % 2)
  --> ⊢ F0 + T v U ∈ sector (18 + v) (fun x => x % 2) 9 9
  have z : F0 ∈ sector (18 + v) (· % 2) 9 9 := basis_mem ⟨range_subset_range.2 (by omega), by decide, by decide, by decide⟩
  refine add_mem z (sum_mem fun a ha => sum_mem fun i hi => sum_mem fun b hb => sum_mem fun j hj => ?_)
  --> a : ℕ;  ha : a ∈ range v;  i : ℕ;  hi : i ∈ range 18;  b : ℕ;  hb : b ∈ range v;  j : ℕ
  --> hj : j ∈ range 18
  --> ⊢ U a i b j • (e (18 + a)) ((e i) ((e (18 + b)) ((e j) F0))) ∈ sector (18 + v) (fun x => x % 2) 9 9
  rw [mem_range] at ha hi hb hj
  --> ha : a < v;  hi : i < 18;  hb : b < v;  hj : j < 18
  by_cases k : U a i b j = 0; rw [k, zero_smul]; /-> k : U a i b j = 0  ⊢ 0 ∈ sector (18 + v) (fun x => x % 2) 9 9 -/ exact zero_mem _
  --> k : ¬U a i b j = 0
  obtain ⟨x, y⟩ := not_not.1 fun n => h ⟨a, i, b, j, k, n⟩
  --> x : a % 2 = i % 2;  y : b % 2 = j % 2
  simp only [e, hi, hj, add_lt_iff_neg_left, Nat.not_lt_zero, if_true, if_false]
  --> ⊢ U a i b j • (cre (18 + a)) ((ann i) ((cre (18 + b)) ((ann j) F0))) ∈ sector (18 + v) (fun x => x % 2) 9 9
  exact Submodule.smul_mem _ _ (excite_mem (excite_mem z (by omega) (by omega)) (by omega) (by omega))
theorem rdm : let P := F0 + T v U; dot (18 + v) P P = nn v U ∧ (∀ p < 18 + v, ∀ q < 18 + v, dot (18 + v) (ann p P) (ann q P) = G1 v U p q) ∧
    ∀ p < 18 + v, ∀ r < 18 + v, ∀ q < 18 + v, ∀ s < 18 + v, dot (18 + v) (ann r (ann p P)) (ann s (ann q P)) = G2 v U p r q s := by
  intro P
  --> P : Vec
  --> ⊢ ((dot (18 + v)) P) P = nn v U ∧ (∀ p < 18 + v, ∀ q < 18 + v, ((dot (18 + v)) ((ann p) P)) ((ann q) P) = G1 v U p q) ∧ ∀ p < 18 + v, ∀ r < 18 + v, ∀ q < 18 + v, ∀ s < 18 + v, ((dot (18 + v)) ((ann r) ((ann p) P))) ((ann s) ((ann q) P)) = G2 v U p r q s
  have z (o n) : Dg o n 0 F0 := by simp [Dg, d0]
  have n0 : dot (18 + v) F0 F0 = 1 := (dot_basis (range_subset_range.2 (by omega)) _).trans (by simp [F0, CI.basis])
  have Tp : Dg 18 v 2 (T v U) := .sum _ fun a ha => .sum _ fun i hi => .sum _ fun b hb => .sum _ fun j hj => .smul
    (((((z 18 v).e j rfl).e _ rfl).e i rfl).e _ (by rw [mem_range] at *; norm_num [ha, hb, hi.not_ge, hj.not_ge])) _
  have Th : Dg 0 18 2 (T v U) := .sum _ fun a ha => .sum _ fun i hi => .sum _ fun b hb => .sum _ fun j hj => .smul
    (((((z 0 18).e j rfl).e _ rfl).e i rfl).e _ (by rw [mem_range] at *; norm_num [hi, hj])) _
  have T4 {a i b j} (ha : a < v) (hi : i < 18) (hb : b < v) (hj : j < 18) : d j (d (18 + b) (d i (d (18 + a) (T v U)))) = t U a i b j • F0 := by
    have n (a) {i} (h : i < 18) : dl (18 + a) i = 0 ∧ dl i (18 + a) = 0 := ⟨if_neg (by omega), if_neg (by omega)⟩
    trans (∑ c ∈ range v, ∑ k ∈ range 18, ∑ f ∈ range v, ∑ l ∈ range 18, U c k f l *
      ((dl (18 + a) (18 + c) * dl (18 + b) (18 + f) - dl (18 + b) (18 + c) * dl (18 + a) (18 + f)) * (dl i k * dl j l - dl j k * dl i l))) • F0
    --> ⊢ … = (∑ c ∈ range v, ∑ k ∈ range 18, ∑ f ∈ range v, ∑ l ∈ range 18, U c k f l * ((dl (18 + a) (18 + c) * dl (18 + b) (18 + f) - dl (18 + b) (18 + c) * dl (18 + a) (18 + f)) * (dl i k * dl j l - dl j k * dl i l))) • F0
    · simp only [T, map_sum, sum_smul]; refine scongr fun c _ => scongr fun k hk => scongr fun f _ => scongr fun l hl => ?_
      --> c : ℕ;  x✝¹ : c < v;  k : ℕ;  hk : k < 18;  f : ℕ;  x✝ : f < v;  l : ℕ;  hl : l < 18
      --> ⊢ (d j) ((d (18 + b)) ((d i) ((d (18 + a)) (U c k f l • (e (18 + c)) ((e k) ((e (18 + f)) ((e l) F0))))))) = (U c k f l * …) • F0
      simp only [map_smul, de, map_sub, d0, map_zero, n _ hi, n _ hj, n _ hk, n _ hl]; module
    --> ⊢ (∑ c ∈ range v, ∑ k ∈ range 18, ∑ f ∈ range v, ∑ l ∈ range 18, U c k f l * ((dl (18 + a) (18 + c) * dl (18 + b) (18 + f) - dl (18 + b) (18 + c) * dl (18 + a) (18 + f)) * (dl i k * dl j l - dl j k * dl i l))) • F0 = t U a i b j • F0
    · congr 1; simp [t, dl, mul_sub, sub_mul, ha, hb, hi, hj]; /-> ⊢ U a i b j - U b i a j - (U a j b i - U b j a i) = U a i b j - U b i a j - U a j b i + U b j a i -/ ring
  have hP : P = F0 + T v U := rfl
  clear_value P; generalize T v U = S at *
  --> S : Vec;  Tp : Dg 18 v 2 S;  Th : Dg 0 18 2 S
  --> T4 : ∀ {a i b j : ℕ}, a < v → i < 18 → b < v → j < 18 → (d j) ((d (18 + b)) ((d i) ((d (18 + a)) S))) = t U a i b j • F0
  --> hP : P = F0 + S
  have pv {m u a} (h : Dg 18 v m u) (ha : a < v) : Dg 18 v (m - 1) (d (18 + a) u) := h.d _ (by simp [ha])
  have po {m u i} (h : Dg 18 v m u) (hi : i < 18) : Dg 18 v m (d i u) := h.d _ (by simp [hi.not_ge])
  have pe {m u i} (h : Dg 18 v m u) (hi : i < 18) : Dg 18 v m (e i u) := h.e _ (by simp [hi.not_ge])
  have hv {m u} (h : Dg 0 18 m u) (a) : Dg 0 18 m (d (18 + a) u) := h.d _ (by simp)
  have ho {m u i} (h : Dg 0 18 m u) (hi : i < 18) : Dg 0 18 (m - 1) (d i u) := h.d _ (by simp [hi])
  have hd {m u} (h : Dg 0 18 m u) (w) : ∑ a ∈ range 18, dot (18 + v) (d a u) (d a w) = m * dot (18 + v) u w := by simpa only [zero_add] using h.dot (v := v) (by omega) w
  have tt (a b : ℝ) : dot (18 + v) (a • F0) (b • F0) = a * b := by simp [n0, mul_comm]
  have sw (p q u w) : dot (18 + v) (d p (d q u)) (d p (d q w)) = dot (18 + v) (d q (d p u)) (d q (d p w)) := by simp [dd p q]
  have hX {a i c k} (ha : a < v) (hi : i < 18) (hc : c < v) (hk : k < 18) : dot (18 + v) (d i (d (18 + a) S)) (d k (d (18 + c) S)) = X v U a i c k := by
    have := (po (pv Tp ha) hi).dot le_rfl (d k (d (18 + c) S)); norm_num1 at this; rw [one_mul] at this
    --> this : ∑ a_1 ∈ range v, ((dot (18 + v)) ((d (18 + a_1)) ((d i) ((d (18 + a)) S)))) ((d (18 + a_1)) ((d k) ((d (18 + c)) S))) = ((dot (18 + v)) ((d i) ((d (18 + a)) S))) ((d k) ((d (18 + c)) S))
    rw [← this]; refine scongr fun b hb => ?_
    --> b : ℕ;  hb : b < v
    --> ⊢ ((dot (18 + v)) ((d (18 + b)) ((d i) ((d (18 + a)) S)))) ((d (18 + b)) ((d k) ((d (18 + c)) S))) = ∑ j ∈ range 18, t U a i b j * t U c k b j
    have := hd (hv (ho (hv Th a) hi) b) (d (18 + b) (d k (d (18 + c) S))); norm_num1 at this; rw [one_mul] at this
    --> this : ∑ a_1 ∈ range 18, ((dot (18 + v)) ((d a_1) ((d (18 + b)) ((d i) ((d (18 + a)) S))))) ((d a_1) ((d (18 + b)) ((d k) ((d (18 + c)) S)))) = ((dot (18 + v)) ((d (18 + b)) ((d i) ((d (18 + a)) S)))) ((d (18 + b)) ((d k) ((d (18 + c)) S)))
    rw [← this]; /-> ⊢ ∑ a_1 ∈ range 18, ((dot (18 + v)) ((d a_1) …)) ((d a_1) …) = … -/ exact scongr fun j hj => by rw [T4 ha hi hb hj, T4 hc hk hb hj, tt]
  have hDv {a c} (ha : a < v) (hc : c < v) : dot (18 + v) (d (18 + a) S) (d (18 + c) S) = Dv v U a c := by
    rw [Dv, ← scongr fun i hi => hX ha hi hc hi, hd (hv Th a)]; /-> ⊢ … = 2 * ((dot (18 + v)) ((d (18 + a)) S)) ((d (18 + c)) S) / 2 -/ ring
  have hDo {i k} (hi : i < 18) (hk : k < 18) : dot (18 + v) (d i S) (d k S) = Do v U i k := by
    rw [Do, ← scongr fun a ha => hX ha hi ha hk]; simp only [dd i, dd k, map_neg, LinearMap.neg_apply, neg_neg]; rw [(po Tp hi).dot le_rfl]; /-> ⊢ ((dot (18 + v)) ((d i) S)) ((d k) S) = 2 * ((dot (18 + v)) ((d i) S)) ((d k) S) / 2 -/ ring
  have FS : dot (18 + v) F0 S = 0 := (z 18 v).perp Tp (by norm_num)
  have hn : dot (18 + v) P P = nn v U := by
    rw [nn, ← scongr fun i hi => hDo hi hi, hd Th]; /-> ⊢ ((dot (18 + v)) P) P = 1 + 2 * ((dot (18 + v)) S) S / 2 -/ simp [hP, n0, FS, dot_comm S F0]
  have hV {a b c f} (ha : a < v) (hb : b < v) (hc : c < v) (hf : f < v) : dot (18 + v) (d (18 + b) (d (18 + a) S)) (d (18 + f) (d (18 + c) S)) = VV U a b c f := by
    have x := hd (hv (hv Th a) b) (d (18 + f) (d (18 + c) S))
    --> x : ∑ a_1 ∈ range 18, ((dot (18 + v)) ((d a_1) ((d (18 + b)) ((d (18 + a)) S)))) ((d a_1) ((d (18 + f)) ((d (18 + c)) S))) = 2 * ((dot (18 + v)) ((d (18 + b)) ((d (18 + a)) S))) ((d (18 + f)) ((d (18 + c)) S))
    rw [scongr (g := fun i => ∑ j ∈ range 18, t U a i b j * t U c i f j) fun i hi => by
      --> i : ℕ;  hi : i < 18
      --> ⊢ ((dot (18 + v)) ((d i) ((d (18 + b)) ((d (18 + a)) S)))) ((d i) ((d (18 + f)) ((d (18 + c)) S))) = ∑ j ∈ range 18, t U a i b j * t U c i f j
      have := hd (ho (hv (hv Th a) b) hi) (d i (d (18 + f) (d (18 + c) S))); norm_num1 at this; rw [one_mul] at this
      --> this : ∑ a_1 ∈ range 18, ((dot (18 + v)) ((d a_1) ((d i) ((d (18 + b)) ((d (18 + a)) S))))) ((d a_1) ((d i) ((d (18 + f)) ((d (18 + c)) S)))) = ((dot (18 + v)) ((d i) ((d (18 + b)) ((d (18 + a)) S)))) ((d i) ((d (18 + f)) ((d (18 + c)) S)))
      rw [← this]; exact scongr fun j hj => by rw [dd i (18 + b), dd i (18 + f)]; simp only [map_neg, LinearMap.neg_apply, neg_neg, T4 ha hi hb hj, T4 hc hi hf hj, tt]] at x
    --> x : ∑ i ∈ range 18, ∑ j ∈ range 18, t U a i b j * t U c i f j = …
    have y (n) : ∑ i ∈ range n, ∑ j ∈ range n, t U a i b j * t U c i f j = 2 * ∑ i ∈ range n, ∑ j ∈ range i, t U a i b j * t U c i f j := by
      induction n with
      --> ⊢ ∑ i ∈ range 0, ∑ j ∈ range 0, t U a i b j * t U c i f j = 2 * ∑ i ∈ range 0, …
      | zero => simp
      | succ n ih =>
        --> ih : ∑ i ∈ range n, ∑ j ∈ range n, t U a i b j * t U c i f j = 2 * ∑ i ∈ range n, ∑ j ∈ range i, t U a i b j * t U c i f j
        --> ⊢ ∑ i ∈ range (n + 1), ∑ j ∈ range (n + 1), t U a i b j * t U c i f j = 2 * ∑ i ∈ range (n + 1), …
        simp only [sum_range_succ, sum_add_distrib, ih]
        --> ⊢ 2 * ∑ i ∈ range n, … + ∑ j ∈ range n, t U a n b j * t U c n f j + (∑ x ∈ range n, t U a x b n * t U c x f n + t U a n b n * t U c n f n) = 2 * (∑ i ∈ range n, ∑ j ∈ range i, t U a i b j * t U c i f j + ∑ j ∈ range n, t U a n b j * t U c n f j)
        rw [scongr (f := fun i => t U a i b n * t U c i f n) (g := fun j => t U a n b j * t U c n f j) fun _ _ => by simp only [t]; ring, show t U a n b n = 0 by rw [t]; ring]; /-> ⊢ … + (∑ i ∈ range n, t U a n b i * t U c n f i + 0 * t U c n f n) = … -/ ring
    rw [VV]; /-> ⊢ … = ∑ i ∈ range 18, ∑ j ∈ range i, t U a i b j * t U c i f j -/ linarith only [x, y 18]
  have hO {i j k l} (hi : i < 18) (hj : j < 18) (hk : k < 18) (hl : l < 18) : dot (18 + v) (d j (d i S)) (d l (d k S)) = OO v U i j k l := by
    rw [OO, eq_div_iff two_ne_zero, mul_comm, ← (po (po Tp hi) hj).dot le_rfl]; refine scongr fun a ha => ?_
    --> a : ℕ;  ha : a < v
    --> ⊢ ((dot (18 + v)) ((d (18 + a)) ((d j) ((d i) S)))) ((d (18 + a)) ((d l) ((d k) S))) = ∑ b ∈ range v, t U a i b j * t U a k b l
    have := (pv (po (po Tp hi) hj) ha).dot le_rfl (d (18 + a) (d l (d k S))); norm_num1 at this; rw [one_mul] at this
    --> this : ∑ a_1 ∈ range v, ((dot (18 + v)) ((d (18 + a_1)) ((d (18 + a)) ((d j) ((d i) S))))) ((d (18 + a_1)) ((d (18 + a)) ((d l) ((d k) S)))) = ((dot (18 + v)) ((d (18 + a)) ((d j) ((d i) S)))) ((d (18 + a)) ((d l) ((d k) S)))
    rw [← this]; refine scongr fun b hb => ?_
    --> b : ℕ;  hb : b < v
    --> ⊢ ((dot (18 + v)) ((d (18 + b)) ((d (18 + a)) ((d j) ((d i) S))))) ((d (18 + b)) ((d (18 + a)) ((d l) ((d k) S)))) = t U a i b j * t U a k b l
    have x (i j) : d (18 + b) (d (18 + a) (d j (d i S))) = -d j (d (18 + b) (d i (d (18 + a) S))) := by
      simp only [dd (18 + a) j, dd (18 + b) j, dd (18 + a) i, map_neg, neg_neg]
    simp only [x, map_neg, LinearMap.neg_apply, neg_neg, T4 ha hi hb hj, T4 ha hk hb hl, tt]
  have dP (p) : d p P = d p S := by simp [hP, d0]
  have ao {i} (h : i < 18) : ann i = e i := (if_pos h).symm
  have av (a) : ann (18 + a) = d (18 + a) := (if_neg (by omega)).symm
  have ee {i} (hi : i < 18) {k} (hk : k < 18) (u w) : dot (18 + v) (e i u) (e k w) = dl i k * dot (18 + v) u w - dot (18 + v) (d k u) (d i w) := by
    rw [adj (by omega), de, map_sub, adj' (by omega), map_smul]; /-> ⊢ dl i k • ((dot (18 + v)) u) w - … = dl i k * ((dot (18 + v)) u) w - ((dot (18 + v)) ((d k) u)) ((d i) w) -/ rfl
  have sp {p} (h : p < 18 + v) : p < 18 ∨ ∃ a < v, p = 18 + a := (lt_or_ge p 18).imp id fun _ => ⟨p - 18, by omega, by omega⟩
  refine ⟨hn, fun p hp q hq => ?_, fun p hp r hr q hq s hs => ?_⟩
  --> p : ℕ;  hp : p < 18 + v;  q : ℕ;  hq : q < 18 + v
  --> ⊢ ((dot (18 + v)) ((ann p) P)) ((ann q) P) = G1 v U p q
  · have x {a i} (ha : a < v) (hi : i < 18) : dot (18 + v) (d (18 + a) S) (e i P) = 0 := by
      rw [hP, map_add, map_add, (pv Tp ha).perp (pe (z 18 v) hi) (by norm_num), (pv Tp ha).perp (pe Tp hi) (by norm_num), add_zero]
    obtain p | ⟨a, p, rfl⟩ := sp hp <;> obtain q | ⟨c, q, rfl⟩ := sp hq <;>
      simp only [G1, p, q, av, dP, add_lt_iff_neg_left, Nat.not_lt_zero, if_true, if_false, Nat.add_sub_cancel_left]
    --> hp : p✝ < 18 + v;  hq : q✝ < 18 + v;  p : p✝ < 18;  q : q✝ < 18
    --> ⊢ ((dot (18 + v)) ((ann p✝) P)) ((ann q✝) P) = dl p✝ q✝ * nn v U - Do v U q✝ p✝
    · rw [ao p, ao q, ee p q, hn, dP, dP, hDo q p]
    --> hp : p✝ < 18 + v;  p : p✝ < 18;  c : ℕ;  q : c < v;  hq : 18 + c < 18 + v
    --> ⊢ ((dot (18 + v)) ((ann p✝) P)) ((d (18 + c)) S) = 0
    · rw [ao p, dot_comm, x q p]
    --> hq : q✝ < 18 + v;  a : ℕ;  p : a < v;  hp : 18 + a < 18 + v;  q : q✝ < 18
    --> ⊢ ((dot (18 + v)) ((d (18 + a)) S)) ((ann q✝) P) = 0
    · rw [ao q, x p q]
    --> a : ℕ;  p : a < v;  hp : 18 + a < 18 + v;  c : ℕ;  q : c < v;  hq : 18 + c < 18 + v
    --> ⊢ ((dot (18 + v)) ((d (18 + a)) S)) ((d (18 + c)) S) = Dv v U a c
    · exact hDv p q
  --> p : ℕ;  hp : p < 18 + v;  r : ℕ;  hr : r < 18 + v;  q : ℕ;  hq : q < 18 + v;  s : ℕ;  hs : s < 18 + v
  have c1 {a i c k} (ha : a < v) (hi : i < 18) (hc : c < v) (hk : k < 18) : dot (18 + v) (ann i (ann (18 + a) P)) (ann k (ann (18 + c) P)) = VO v U a i c k := by
    rw [ao hi, ao hk, av, av, dP, dP, ee hi hk, hDv ha hc, hX ha hk hc hi, VO]
  have c2 {a i c f} (ha : a < v) (hi : i < 18) (hc : c < v) (hf : f < v) : dot (18 + v) (ann i (ann (18 + a) P)) (ann (18 + f) (ann (18 + c) P)) = 0 := by
    simp only [ao hi, av, dP]; /-> ⊢ ((dot (18 + v)) ((e i) ((d (18 + a)) S))) ((d (18 + f)) ((d (18 + c)) S)) = 0 -/ exact (pe (pv Tp ha) hi).perp (pv (pv Tp hc) hf) (by norm_num)
  have c3 {a i k l} (ha : a < v) (hi : i < 18) (hk : k < 18) (hl : l < 18) : dot (18 + v) (ann i (ann (18 + a) P)) (ann l (ann k P)) = 0 := by
    simp only [ao hi, ao hk, ao hl, av, dP]; simp only [hP, map_add]
    --> ⊢ ((dot (18 + v)) ((e i) ((d (18 + a)) S))) ((e l) ((e k) F0)) + ((dot (18 + v)) ((e i) ((d (18 + a)) S))) ((e l) ((e k) S)) = 0
    rw [(pe (pv Tp ha) hi).perp (pe (pe (z 18 v) hk) hl) (by norm_num), (pe (pv Tp ha) hi).perp (pe (pe Tp hk) hl) (by norm_num), add_zero]
  have c4 {a b k l} (ha : a < v) (hb : b < v) (hk : k < 18) (hl : l < 18) : dot (18 + v) (ann (18 + b) (ann (18 + a) P)) (ann l (ann k P)) = t U a k b l := by
    simp only [ao hk, ao hl, av, dP]; rw [adj' (by omega), adj' (by omega), dd k l, dd k (18 + b), map_neg (d l), neg_neg, T4 ha hk hb hl]; /-> ⊢ ((dot (18 + v)) (t U a k b l • F0)) P = t U a k b l -/ simp [hP, n0, FS]
  have fl (a i) (u : CI.Vec) := ann_ann (18 + a) i u
  --> fl : ∀ (a i : ℕ) (u : Vec), (ann (18 + a)) ((ann i) u) = -(ann i) ((ann (18 + a)) u)
  obtain p | ⟨a, p, rfl⟩ := sp hp <;> obtain r | ⟨b, r, rfl⟩ := sp hr <;> obtain q | ⟨c, q, rfl⟩ := sp hq <;> obtain s | ⟨f, s, rfl⟩ := sp hs <;>
    simp only [G2, p, q, r, s, add_lt_iff_neg_left, Nat.not_lt_zero, if_true, if_false, Nat.add_sub_cancel_left]
  --> hp : p✝ < 18 + v;  hr : r✝ < 18 + v;  hq : q✝ < 18 + v;  hs : s✝ < 18 + v;  p : p✝ < 18;  r : r✝ < 18
  --> q : q✝ < 18;  s : s✝ < 18
  --> ⊢ ((dot (18 + v)) ((ann r✝) ((ann p✝) P))) ((ann s✝) ((ann q✝) P)) = (dl r✝ s✝ * dl p✝ q✝ - dl s✝ p✝ * dl r✝ q✝) * nn v U - dl r✝ s✝ * Do v U q✝ p✝ - dl p✝ q✝ * Do v U s✝ r✝ + dl s✝ p✝ * Do v U q✝ r✝ + dl r✝ q✝ * Do v U s✝ p✝ + OO v U s✝ q✝ r✝ p✝
  · rw [ao p, ao q, ao r, ao s, ee r s]
    --> ⊢ dl r✝ s✝ * ((dot (18 + v)) ((e p✝) P)) ((e q✝) P) - ((dot (18 + v)) ((d s✝) ((e p✝) P))) ((d r✝) ((e q✝) P)) = …
    simp only [de, map_sub, map_smul, LinearMap.sub_apply, LinearMap.smul_apply, smul_eq_mul, ee p q]
    --> ⊢ dl r✝ s✝ * (dl p✝ q✝ * ((dot (18 + v)) P) P - ((dot (18 + v)) ((d q✝) P)) ((d p✝) P)) - (dl r✝ q✝ * (dl s✝ p✝ * ((dot (18 + v)) P) P - ((dot (18 + v)) ((e p✝) ((d s✝) P))) P) - (dl s✝ p✝ * ((dot (18 + v)) P) ((e q✝) ((d r✝) P)) - (dl p✝ q✝ * ((dot (18 + v)) ((d s✝) P)) ((d r✝) P) - ((dot (18 + v)) ((d q✝) ((d s✝) P))) ((d p✝) ((d r✝) P))))) = …
    simp only [adj hp, adj' hq, dP, hn, hDo q p, hDo s r, hDo q r, hDo s p, hO s q r p]; /-> ⊢ dl r✝ s✝ * (dl p✝ q✝ * nn v U - Do v U q✝ p✝) - (dl r✝ q✝ * (dl s✝ p✝ * nn v U - Do v U s✝ p✝) - (dl s✝ p✝ * Do v U q✝ r✝ - (dl p✝ q✝ * Do v U s✝ r✝ - OO v U s✝ q✝ r✝ p✝))) = … -/ ring
  --> hp : p✝ < 18 + v;  hr : r✝ < 18 + v;  hq : q✝ < 18 + v;  p : p✝ < 18;  r : r✝ < 18;  q : q✝ < 18
  --> f : ℕ;  s : f < v;  hs : 18 + f < 18 + v
  --> ⊢ ((dot (18 + v)) ((ann r✝) ((ann p✝) P))) ((ann (18 + f)) ((ann q✝) P)) = 0
  · rw [dot_comm, fl, map_neg, LinearMap.neg_apply, c3 s q p r, neg_zero]
  --> hp : p✝ < 18 + v;  hr : r✝ < 18 + v;  hs : s✝ < 18 + v;  p : p✝ < 18;  r : r✝ < 18;  c : ℕ;  q : c < v
  --> hq : 18 + c < 18 + v;  s : s✝ < 18
  --> ⊢ ((dot (18 + v)) ((ann r✝) ((ann p✝) P))) ((ann s✝) ((ann (18 + c)) P)) = 0
  · rw [dot_comm, c3 q s p r]
  --> hp : p✝ < 18 + v;  hr : r✝ < 18 + v;  p : p✝ < 18;  r : r✝ < 18;  c : ℕ;  q : c < v
  --> hq : 18 + c < 18 + v;  f : ℕ;  s : f < v;  hs : 18 + f < 18 + v
  --> ⊢ ((dot (18 + v)) ((ann r✝) ((ann p✝) P))) ((ann (18 + f)) ((ann (18 + c)) P)) = t U c p✝ f r✝
  · rw [dot_comm, c4 q s p r]
  --> hp : p✝ < 18 + v;  hq : q✝ < 18 + v;  hs : s✝ < 18 + v;  p : p✝ < 18;  b : ℕ;  r : b < v
  --> hr : 18 + b < 18 + v;  q : q✝ < 18;  s : s✝ < 18
  --> ⊢ ((dot (18 + v)) ((ann (18 + b)) ((ann p✝) P))) ((ann s✝) ((ann q✝) P)) = 0
  · rw [fl, map_neg, LinearMap.neg_apply, c3 r p q s, neg_zero]
  --> hp : p✝ < 18 + v;  hq : q✝ < 18 + v;  p : p✝ < 18;  b : ℕ;  r : b < v;  hr : 18 + b < 18 + v
  --> q : q✝ < 18;  f : ℕ;  s : f < v;  hs : 18 + f < 18 + v
  --> ⊢ ((dot (18 + v)) ((ann (18 + b)) ((ann p✝) P))) ((ann (18 + f)) ((ann q✝) P)) = VO v U b p✝ f q✝
  · rw [fl b, fl f]; /-> ⊢ ((dot (18 + v)) (-(ann p✝) ((ann (18 + b)) P))) (-(ann q✝) ((ann (18 + f)) P)) = VO v U b p✝ f q✝ -/ simp only [map_neg, LinearMap.neg_apply, neg_neg, c1 r p s q]
  --> hp : p✝ < 18 + v;  hs : s✝ < 18 + v;  p : p✝ < 18;  b : ℕ;  r : b < v;  hr : 18 + b < 18 + v;  c : ℕ
  --> q : c < v;  hq : 18 + c < 18 + v;  s : s✝ < 18
  --> ⊢ ((dot (18 + v)) ((ann (18 + b)) ((ann p✝) P))) ((ann s✝) ((ann (18 + c)) P)) = -VO v U b p✝ c s✝
  · rw [fl b, map_neg, LinearMap.neg_apply, c1 r p q s]
  --> hp : p✝ < 18 + v;  p : p✝ < 18;  b : ℕ;  r : b < v;  hr : 18 + b < 18 + v;  c : ℕ;  q : c < v
  --> hq : 18 + c < 18 + v;  f : ℕ;  s : f < v;  hs : 18 + f < 18 + v
  --> ⊢ ((dot (18 + v)) ((ann (18 + b)) ((ann p✝) P))) ((ann (18 + f)) ((ann (18 + c)) P)) = 0
  · rw [fl b, map_neg, LinearMap.neg_apply, c2 r p q s, neg_zero]
  --> hr : r✝ < 18 + v;  hq : q✝ < 18 + v;  hs : s✝ < 18 + v;  a : ℕ;  p : a < v;  hp : 18 + a < 18 + v
  --> r : r✝ < 18;  q : q✝ < 18;  s : s✝ < 18
  --> ⊢ ((dot (18 + v)) ((ann r✝) ((ann (18 + a)) P))) ((ann s✝) ((ann q✝) P)) = 0
  · exact c3 p r q s
  --> hr : r✝ < 18 + v;  hq : q✝ < 18 + v;  a : ℕ;  p : a < v;  hp : 18 + a < 18 + v;  r : r✝ < 18
  --> q : q✝ < 18;  f : ℕ;  s : f < v;  hs : 18 + f < 18 + v
  --> ⊢ ((dot (18 + v)) ((ann r✝) ((ann (18 + a)) P))) ((ann (18 + f)) ((ann q✝) P)) = -VO v U a r✝ f q✝
  · rw [fl f, map_neg, c1 p r s q]
  --> hr : r✝ < 18 + v;  hs : s✝ < 18 + v;  a : ℕ;  p : a < v;  hp : 18 + a < 18 + v;  r : r✝ < 18;  c : ℕ
  --> q : c < v;  hq : 18 + c < 18 + v;  s : s✝ < 18
  --> ⊢ ((dot (18 + v)) ((ann r✝) ((ann (18 + a)) P))) ((ann s✝) ((ann (18 + c)) P)) = VO v U a r✝ c s✝
  · exact c1 p r q s
  --> hr : r✝ < 18 + v;  a : ℕ;  p : a < v;  hp : 18 + a < 18 + v;  r : r✝ < 18;  c : ℕ;  q : c < v
  --> hq : 18 + c < 18 + v;  f : ℕ;  s : f < v;  hs : 18 + f < 18 + v
  --> ⊢ ((dot (18 + v)) ((ann r✝) ((ann (18 + a)) P))) ((ann (18 + f)) ((ann (18 + c)) P)) = 0
  · exact c2 p r q s
  --> hq : q✝ < 18 + v;  hs : s✝ < 18 + v;  a : ℕ;  p : a < v;  hp : 18 + a < 18 + v;  b : ℕ;  r : b < v
  --> hr : 18 + b < 18 + v;  q : q✝ < 18;  s : s✝ < 18
  --> ⊢ ((dot (18 + v)) ((ann (18 + b)) ((ann (18 + a)) P))) ((ann s✝) ((ann q✝) P)) = t U a q✝ b s✝
  · exact c4 p r q s
  --> hq : q✝ < 18 + v;  a : ℕ;  p : a < v;  hp : 18 + a < 18 + v;  b : ℕ;  r : b < v;  hr : 18 + b < 18 + v
  --> q : q✝ < 18;  f : ℕ;  s : f < v;  hs : 18 + f < 18 + v
  --> ⊢ ((dot (18 + v)) ((ann (18 + b)) ((ann (18 + a)) P))) ((ann (18 + f)) ((ann q✝) P)) = 0
  · rw [dot_comm, fl f, map_neg, LinearMap.neg_apply, c2 s q p r, neg_zero]
  --> hs : s✝ < 18 + v;  a : ℕ;  p : a < v;  hp : 18 + a < 18 + v;  b : ℕ;  r : b < v;  hr : 18 + b < 18 + v
  --> c : ℕ;  q : c < v;  hq : 18 + c < 18 + v;  s : s✝ < 18
  --> ⊢ ((dot (18 + v)) ((ann (18 + b)) ((ann (18 + a)) P))) ((ann s✝) ((ann (18 + c)) P)) = 0
  · rw [dot_comm, c2 q s p r]
  --> a : ℕ;  p : a < v;  hp : 18 + a < 18 + v;  b : ℕ;  r : b < v;  hr : 18 + b < 18 + v;  c : ℕ
  --> q : c < v;  hq : 18 + c < 18 + v;  f : ℕ;  s : f < v;  hs : 18 + f < 18 + v
  --> ⊢ ((dot (18 + v)) ((ann (18 + b)) ((ann (18 + a)) P))) ((ann (18 + f)) ((ann (18 + c)) P)) = VV U a b c f
  · simp only [av, dP]; /-> ⊢ ((dot (18 + v)) ((d (18 + b)) ((d (18 + a)) S))) ((d (18 + f)) ((d (18 + c)) S)) = VV U a b c f -/ exact hV p r q s
end Cid
end W
end
end

-- Module Up
def Up.Facts : Prop :=
  ((∀ «m» : ℕ, «m» < (Numerics.«u_n») → (((Numerics.«u_ta» (Numerics.«u_x» «m»)) = (Numerics.«u_za» (Numerics.«u_z» «m»))) ∧ ((Numerics.«u_ta» (Numerics.«u_y» «m»)) = (Numerics.«u_za» (Numerics.«u_z» «m»))))) ∧ (((18 : ℕ) + (Numerics.«uv»)) = ((2 : ℕ) * (Numerics.«u_M»)))) ∧
  (((0 : ℝ) < (Numerics.«unn» * Numerics.«umn»)) ∧ ((Numerics.«uEnv») < (Numerics.«upE»))) ∧
  True
section
set_option maxHeartbeats 300000
set_option autoImplicit false
noncomputable section
namespace W
open QM Finset Real Numerics
theorem ax_dist' (a b) : ‖ax a - ax b‖ = |a - b| := by
  rw [← sq_eq_sq₀ (norm_nonneg _) (abs_nonneg _), nsq]; simp [ax]
theorem nuc_eq' : nuclei = [(nucZ 0, ax (nucP 0)), (nucZ 1, ax (nucP 1)), (nucZ 2, ax (nucP 2))] := rfl
def NB : BF := bs 3 nucZ fun a => pot (i1 (ax (nucP a)))
theorem hNB (u v) : HI (fun x => (nuclei.map fun n => n.1 / ‖x - n.2‖).sum * (ev u x * ev v x)) (NB u v) := by
  rw [NB, bs_eq]; /-> ⊢ HI … (∑ k ∈ range 3, nucZ k * ((pot (i1 (ax (nucP k)))) u) v) -/ exact (HI.sum _ fun a => (hpot (i1_w _) u v).mul _).congr fun x => by simp [nuc_eq', sum_range_succ, i1]; /-> x : Space  ⊢ (nucZ 0 / ‖x - ax (nucP 0)‖ + (nucZ 1 / ‖x - ax (nucP 1)‖ + nucZ 2 / ‖x - ax (nucP 2)‖)) * (ev u x * ev v x) = nucZ 0 * (‖x - ax (nucP 0)‖⁻¹ * (ev u x * ev v x)) + nucZ 1 * (‖x - ax (nucP 1)‖⁻¹ * (ev u x * ev v x)) + nucZ 2 * (‖x - ax (nucP 2)‖⁻¹ * (ev u x * ev v x)) -/ ring
def vm (m : Fn) (y : Space) := pot (i1 y) m m
theorem vm_slow (m) : Slow (vm m) := by
  refine .of_bounded ?_ (ov m m + 4 * gr m m) fun y => ?_
  --> ⊢ Measurable (vm m)
  · unfold vm; simp only [pot_eq (i1_w _)]; have := (ev_cont m).measurable
    --> this : Measurable fun x => ev m x  ⊢ Measurable fun y => ∫ (x : Space), i1 y x * (ev m x * ev m x)
    exact (Measurable.stronglyMeasurable (f := fun z : Space × Space => 1 / ‖z.2 - z.1‖ * (ev m z.2 * ev m z.2)) (by fun_prop)).integral_prod_right'.measurable
  --> y : Space  ⊢ |vm m y| ≤ (ov m) m + 4 * (gr m) m
  rw [abs_of_nonneg (by rw [vm, pot_self (i1_w y)]; unfold i1; /-> ⊢ 0 ≤ ∫ (x : Space), 1 / ‖x - y‖ * ev m x ^ 2 -/ positivity)]
  --> ⊢ vm m y ≤ (ov m) m + 4 * (gr m) m
  refine ((hpot (i1_w y) m m).le ((hov m m).add (hpot (i2_w y) m m)) y fun x _ => ?_).trans (add_le_add le_rfl (hardyF y m))
  --> x : Space;  x✝ : 0 < ‖x - y‖
  --> ⊢ i1 y x * (ev m x * ev m x) ≤ ev m x * ev m x + i2 y x * (ev m x * ev m x)
  rw [i2, ← one_div_pow, i1]; /-> ⊢ 1 / ‖x - y‖ * (ev m x * ev m x) ≤ ev m x * ev m x + (1 / ‖x - y‖) ^ 2 * (ev m x * ev m x) -/ linarith only [sq_nonneg ((1 / ‖x - y‖ - 1 / 2) * ev m x), sq_nonneg (ev m x)]
theorem upper19 {f : Config 18 → ℝ} (t : Trial f) (p : Pauli 9 f) (m : Fn) {E} (h : ov m m * (molecule 18 9 nuclei).energy f +
    (∫ x, f x ^ 2) * (gr m m / (2 * 206.768283) + NB m m) - ∫ x, (∑ i, vm m (x i)) * f x ^ 2 < E * ((∫ x, f x ^ 2) * ov m m)) : particles.groundEnergy < E := by
  let ψ (x : Config 19) := f (Fin.init x) * ev m (x (Fin.last 18))
  have tψ : Trial ψ := (t.tensor (ev_trial m)).comp (A := fun x : Config 19 => (Fin.init x, x (Fin.last 18))) ⟨by unfold Fin.init; fun_prop, 1, fun x =>
    (pi_norm_le_iff_of_nonneg (by positivity)).2 fun i => by
      --> x : Config 19;  i : Fin 19  ⊢ ‖x i‖ ≤ 1 * (1 + ‖(Fin.init x, x (Fin.last 18))‖)
      rw [one_mul]; /-> ⊢ ‖x i‖ ≤ 1 + ‖(Fin.init x, x (Fin.last 18))‖ -/ refine le_add_of_nonneg_of_le zero_le_one (i.lastCases (le_max_right ..) fun i => le_max_of_le_left (norm_le_pi_norm (Fin.init x) i))⟩
  have fu {G : Config 19 → ℝ} (i : Integrable G) : ∫ x, G x = ∫ z, ∫ y, G (Fin.snoc z y) := by simpa only [Fin.insertNth_last'] using integral_insertNth i (Fin.last 18)
  have pr (F : Config 18 → ℝ) (G : Space → ℝ) : ∫ x : Config 19, F (Fin.init x) * G (x (Fin.last 18)) = (∫ x, F x) * ∫ x, G x := by
    rw [mul_comm, ← integral_prod_mul]; erw [← (volume_preserving_piFinSuccAbove (fun _ => Space) (Fin.last 18)).integral_comp']
    --> ⊢ … = ∫ (x : Fin (18 + 1) → Space), G ((MeasurableEquiv.piFinSuccAbove (fun x => Space) (Fin.last 18)) x).1 * F ((MeasurableEquiv.piFinSuccAbove (fun x => Space) (Fin.last 18)) x).2 ∂volume
    congr 1; funext x; rw [mul_comm]; congr 2; funext i; /-> x : Config 19;  i : Fin 18  ⊢ Fin.init x i = ((MeasurableEquiv.piFinSuccAbove (fun x => Space) (Fin.last 18)) x).2 i -/ exact congrArg x (Fin.succAbove_last_apply i).symm
  have w := reg19.weight; have w' := (regular_molecule 18 9 nuclei).weight; have sv := vm_slow m
  --> w : Weight particles.potential;  w' : Weight (molecule 18 9 nuclei).potential;  sv : Slow (vm m)
  refine reg19.groundEnergy_lt ((smoothable_labels _ _).admits tψ fun i j => ?_) ?_
  --> i j : Fin 19
  --> ⊢ i ≠ j → ![0, 0, 0, 0, 0, 0, 0, 0, 0, 1, 1, 1, 1, 1, 1, 1, 1, 1, 2] i = ![0, 0, 0, 0, 0, 0, 0, 0, 0, 1, 1, 1, 1, 1, 1, 1, 1, 1, 2] j → ∀ (x : Fin 19 → Space), ψ (x ∘ ⇑(Equiv.swap i j)) = if ![0, 0, 0, 0, 0, 0, 0, 0, 0, 1, 1, 1, 1, 1, 1, 1, 1, 1, 2] i ∈ [] then ψ x else -ψ x
  · refine i.lastCases (j.lastCases (fun h => (h rfl).elim) fun j _ h => ?_) fun i => j.lastCases (fun _ h => ?_) fun j ij h x => ?_
    --> j : Fin 18;  x✝ : Fin.last 18 ≠ j.castSucc
    --> h : ![0, 0, 0, 0, 0, 0, 0, 0, 0, 1, 1, 1, 1, 1, 1, 1, 1, 1, 2] (Fin.last 18) = ![0, 0, 0, 0, 0, 0, 0, 0, 0, 1, 1, 1, 1, 1, 1, 1, 1, 1, 2] j.castSucc
    --> ⊢ ∀ (x : Fin 19 → Space), ψ (x ∘ ⇑(Equiv.swap (Fin.last 18) j.castSucc)) = if … (Fin.last 18) ∈ [] then ψ x else -ψ x
    · exact ((by decide : ∀ j : Fin 18, lab19 (Fin.last 18) ≠ lab19 j.castSucc) j h).elim
    --> i : Fin 18;  x✝ : i.castSucc ≠ Fin.last 18
    --> h : ![0, 0, 0, 0, 0, 0, 0, 0, 0, 1, 1, 1, 1, 1, 1, 1, 1, 1, 2] i.castSucc = ![0, 0, 0, 0, 0, 0, 0, 0, 0, 1, 1, 1, 1, 1, 1, 1, 1, 1, 2] (Fin.last 18)
    --> ⊢ ∀ (x : Fin 19 → Space), ψ (x ∘ ⇑(Equiv.swap i.castSucc (Fin.last 18))) = if … i.castSucc ∈ [] then ψ x else -ψ x
    · exact ((by decide : ∀ j : Fin 18, lab19 (Fin.last 18) ≠ lab19 j.castSucc) i h.symm).elim
    --> i j : Fin 18;  ij : i.castSucc ≠ j.castSucc
    --> h : ![0, 0, 0, 0, 0, 0, 0, 0, 0, 1, 1, 1, 1, 1, 1, 1, 1, 1, 2] i.castSucc = ![0, 0, 0, 0, 0, 0, 0, 0, 0, 1, 1, 1, 1, 1, 1, 1, 1, 1, 2] j.castSucc
    --> x : Fin 19 → Space
    --> ⊢ ψ (x ∘ ⇑(Equiv.swap i.castSucc j.castSucc)) = if … i.castSucc ∈ [] then ψ x else -ψ x
    rw [← Fin.snoc_init_self x, snoc_swap]; simp only [ψ, Fin.init_snoc, Fin.snoc_last, p i j (by simpa using ij) ((lab_eq i j).1 h)]; /-> ⊢ -f (Fin.init x) * ev m (x (Fin.last 18)) = if … then f (Fin.init x) * ev m (x (Fin.last 18)) else -(f (Fin.init x) * ev m (x (Fin.last 18))) -/ simp
  --> ⊢ particles.energy ψ < E * ∫ (x : Config 19), ψ x ^ 2
  have ae : ∀ᵐ x, DifferentiableAt ℝ ψ x := tψ.ae_differentiableAt
  have af : ∀ᵐ x : Config 19, DifferentiableAt ℝ f (Fin.init x) := by
    have := (Measure.quasiMeasurePreserving_snd.comp (volume_preserving_piFinSuccAbove (fun _ => Space) (Fin.last 18)).quasiMeasurePreserving).ae t.ae_differentiableAt
    --> this : ∀ᵐ (x : Fin (18 + 1) → Space), DifferentiableAt ℝ f ((Prod.snd ∘ ⇑(MeasurableEquiv.piFinSuccAbove (fun x => Space) (Fin.last 18))) x)
    refine this.mono fun x h => cast (congrArg _ (funext fun i => ?_)) h; /-> x : Fin (18 + 1) → Space;  h : DifferentiableAt ℝ f ((Prod.snd ∘ ⇑(MeasurableEquiv.piFinSuccAbove (fun x => Space) (Fin.last 18))) x);  i : Fin 18  ⊢ (Prod.snd ∘ ⇑(MeasurableEquiv.piFinSuccAbove (fun x => Space) (Fin.last 18))) x i = Fin.init x i -/ exact congrArg x (Fin.succAbove_last_apply i)
  have dv : ∀ᵐ x : Config 19, ∀ v : Config 19, pd v ψ x = pd (Fin.init v) f (Fin.init x) * ev m (x (Fin.last 18)) + f (Fin.init x) * pd (v (Fin.last 18)) (ev m) (x (Fin.last 18)) := by
    filter_upwards [ae, af] with x a b v
    --> x : Config 19;  a : DifferentiableAt ℝ ψ x;  b : DifferentiableAt ℝ f (Fin.init x);  v : Config 19
    refine pd_of_line a ((HasDerivAt.mul (b.hasFDerivAt.hasLineDerivAt (Fin.init v)) ((ev_diff m _).hasFDerivAt.hasLineDerivAt (v (Fin.last 18)))).congr_deriv ?_)
    --> ⊢ (fderiv ℝ f (Fin.init x)) (Fin.init v) * ev m (x (Fin.last 18) + 0 • v (Fin.last 18)) + f (Fin.init x + 0 • Fin.init v) * (fderiv ℝ (ev m) (x (Fin.last 18))) (v (Fin.last 18)) = …
    simp only [zero_smul, add_zero, pd]
  have k1 (i : Fin 18) : ∫ x, gradSqOf i.castSucc ψ x = (∫ x, gradSqOf i f x) * ov m m := by
    rw [ov_self, ← pr]; refine integral_congr_ae (dv.mono fun x h => ?_)
    --> x : Config 19
    --> h : ∀ (v : Config 19), pd v ψ x = pd (Fin.init v) f (Fin.init x) * ev m (x (Fin.last 18)) + f (Fin.init x) * pd (v (Fin.last 18)) (ev m) (x (Fin.last 18))
    --> ⊢ gradSqOf i.castSucc ψ x = (fun x => gradSqOf i f (Fin.init x) * ev m (x (Fin.last 18)) ^ 2) x
    have a (k) : Fin.init (unitOf i.castSucc k) = unitOf i k := by funext j; /-> j : Fin 18  ⊢ Fin.init (unitOf i.castSucc k) j = unitOf i k j -/ simp [Fin.init, unitOf, Pi.single_apply]
    have b (k) : unitOf i.castSucc k (Fin.last 18) = 0 := Pi.single_eq_of_ne (Fin.castSucc_lt_last i).ne' _
    simp only [gradSqOf, h, a, b, sum_mul]; /-> ⊢ ∑ x_1, (pd (unitOf i x_1) f (Fin.init x) * ev m (x (Fin.last 18)) + f (Fin.init x) * pd 0 (ev m) (x (Fin.last 18))) ^ 2 = ∑ i_1, pd (unitOf i i_1) f (Fin.init x) ^ 2 * ev m (x (Fin.last 18)) ^ 2 -/ simp [pd, mul_pow]
  have k2 : ∫ x, gradSqOf (Fin.last 18) ψ x = (∫ x, f x ^ 2) * gr m m := by
    rw [gr_self, ← pr]; refine integral_congr_ae (dv.mono fun x h => ?_)
    --> x : Config 19
    --> h : ∀ (v : Config 19), pd v ψ x = pd (Fin.init v) f (Fin.init x) * ev m (x (Fin.last 18)) + f (Fin.init x) * pd (v (Fin.last 18)) (ev m) (x (Fin.last 18))
    --> ⊢ gradSqOf (Fin.last 18) ψ x = (fun x => f (Fin.init x) ^ 2 * gradSq (ev m) (x (Fin.last 18))) x
    have a (k) : Fin.init (unitOf (Fin.last 18) k) = 0 := funext fun j => Pi.single_eq_of_ne (M := fun _ => Space) (Fin.castSucc_lt_last j).ne _
    have b (k) : unitOf (Fin.last 18) k (Fin.last 18) = unit k := Pi.single_eq_same ..
    simp only [gradSqOf, gradSq, h, a, b, mul_sum]; /-> ⊢ ∑ x_1, (pd 0 f (Fin.init x) * ev m (x (Fin.last 18)) + f (Fin.init x) * pd (unit x_1) (ev m) (x (Fin.last 18))) ^ 2 = ∑ i, f (Fin.init x) ^ 2 * pd (unit i) (ev m) (x (Fin.last 18)) ^ 2 -/ simp [pd, mul_pow]
  have k3 : ∫ x, particles.potential x * ψ x ^ 2 = ∫ x, (ov m m * ((molecule 18 9 nuclei).potential x * f x ^ 2) + NB m m * f x ^ 2 - (∑ i, vm m (x i)) * f x ^ 2) := by
    rw [fu (w.mul_rapid (tψ.rapid.pow 2)).integrable]; congr 1; funext z
    --> z : Fin 18 → Space
    --> ⊢ ∫ (y : Space), particles.potential (Fin.snoc z y) * ψ (Fin.snoc z y) ^ 2 = (ov m) m * ((molecule 18 9 nuclei).potential z * f z ^ 2) + (NB m) m * f z ^ 2 - (∑ i, vm m (z i)) * f z ^ 2
    refine ((((((hov m m).mul ((molecule 18 9 nuclei).potential z)).add (hNB m m)).sub (.sum univ fun i => hpot (i1_w (z i)) m m)).mul (f z ^ 2)).congr fun y => ?_).2.trans (by simp only [vm]; /-> ⊢ f z ^ 2 * ((molecule 18 9 nuclei).potential z * (ov m) m + (NB m) m - ∑ i, ((pot fun x => i1 (z i) x) m) m) = … - (∑ i, ((pot (i1 (z i))) m) m) * f z ^ 2 -/ ring)
    --> y : Space
    --> ⊢ … = f z ^ 2 * ((molecule 18 9 nuclei).potential z * (ev m y * ev m y) + (List.map (fun n => n.1 / ‖y - n.2‖) nuclei).sum * (ev m y * ev m y) - ∑ i, i1 (z i) y * (ev m y * ev m y))
    simp only [pot19, ψ, Fin.init_snoc, Fin.snoc_last, molecule, coulomb, ← sum_mul]; rw [nuclearRepulsion]
    --> ⊢ (∑ i, (∑ j < i, 1 / ‖z i - z j‖ - (List.map (fun n => n.1 / ‖z i - n.2‖) ((1, y) :: nuclei)).sum) + ((List.map (fun m => (1, y).1 * m.1 / ‖(1, y).2 - m.2‖) nuclei).sum + nuclearRepulsion nuclei)) * (f z * ev m y) ^ 2 = f z ^ 2 * ((∑ i, (∑ j < i, 1 / ‖z i - z j‖ - (List.map (fun n => n.1 / ‖z i - n.2‖) nuclei).sum) + nuclearRepulsion nuclei) * (ev m y * ev m y) + … - (∑ i, i1 (z i) y) * (ev m y * ev m y))
    simp only [List.map_cons, List.sum_cons, sum_sub_distrib, sum_add_distrib, i1, one_mul, norm_sub_rev y (z _)]; ring
  rw [energy_eq w tψ, Fin.sum_univ_castSucc, massl, k2, k3]
  --> ⊢ ∑ i, (∫ (x : Config 19), gradSqOf i.castSucc ψ x) / (2 * particles.mass i.castSucc) + (∫ (x : Config 18), f x ^ 2) * (gr m) m / (2 * 206.768283) + ∫ (x : Fin 18 → Space), (ov m) m * ((molecule 18 9 nuclei).potential x * f x ^ 2) + (NB m) m * f x ^ 2 - (∑ i, vm m (x i)) * f x ^ 2 < E * ∫ (x : Config 19), ψ x ^ 2
  simp (disch := fun_prop) only [integral_add, integral_sub, integral_const_mul]
  --> ⊢ … + ((((ov m) m * ∫ (a : Fin 18 → Space), (molecule 18 9 nuclei).potential a * f a ^ 2) + (NB m) m * ∫ (a : Fin 18 → Space), f a ^ 2) - ∫ (a : Fin 18 → Space), (∑ i, vm m (a i)) * f a ^ 2) < E * ∫ (x : Config 19), ψ x ^ 2
  simp only [k1, mass19, ← sum_div, ← sum_mul]; simp only [ψ, mul_pow]; rw [pr (f · ^ 2) (ev m · ^ 2), ← ov_self]
  --> ⊢ (∑ i, ∫ (x : Config 18), gradSqOf i f x) * (ov m) m / (2 * 1) + … + … < E * ((∫ (x : Config 18), f x ^ 2) * (ov m) m)
  rw [energy_eq w' t] at h; simp only [show ∀ i, (molecule 18 9 nuclei).mass i = 1 from fun _ => rfl, ← sum_div] at h; /-> h : (ov m) m * ((∑ i, ∫ (x : Config 18), gradSqOf i f x) / (2 * 1) + ∫ (x : Fin 18 → Space), (molecule 18 9 nuclei).potential x * f x ^ 2) + … - … < … -/ exact lt_of_eq_of_lt (by ring) h
theorem t_eq : Cid.t uU = ut := rfl
theorem X_eq : Cid.X uv uU = uX := by unfold Cid.X; rw [t_eq]; /-> ⊢ (fun a i c k => ∑ b ∈ range uv, ∑ j ∈ range 18, ut a i b j * ut c k b j) = uX -/ rfl
theorem Dv_eq : Cid.Dv uv uU = uDv := by unfold Cid.Dv; rw [X_eq]; /-> ⊢ (fun a c => (∑ i ∈ range 18, uX a i c i) / 2) = uDv -/ rfl
theorem Do_eq : Cid.Do uv uU = uDo := by unfold Cid.Do; rw [X_eq]; /-> ⊢ (fun i k => (∑ a ∈ range uv, uX a i a k) / 2) = uDo -/ rfl
theorem nn_eq : Cid.nn uv uU = unn := by unfold Cid.nn; rw [Do_eq]; /-> ⊢ 1 + (∑ i ∈ range 18, uDo i i) / 2 = unn -/ rfl
theorem G1_eq : Cid.G1 uv uU = uG1 := by unfold Cid.G1; rw [Do_eq, Dv_eq, nn_eq]; /-> ⊢ (fun p q => if p < 18 then if q < 18 then dl p q * unn - uDo q p else 0 else if q < 18 then 0 else uDv (p - 18) (q - 18)) = uG1 -/ rfl
theorem G2_eq : Cid.G2 uv uU = uG2 := by unfold Cid.G2 Cid.VO Cid.OO Cid.VV; rw [Do_eq, Dv_eq, nn_eq, X_eq, t_eq]; rfl
theorem hN (iso : ∀ m < u_n, u_ta (u_x m) = u_za (u_z m) ∧ u_ta (u_y m) = u_za (u_z m)) (p q) : NB (u_φ p) (u_φ q) = uN p q := by
  have g m (h : m < u_n) : ev (u_b m) = gto (u_za (u_z m)) (ax (u_zc (u_z m))) ![u_ti (u_x m), u_ti (u_y m), u_zi (u_z m)] := by
    funext x; simp only [gto_eq_prod, Fin.prod_univ_three, u_b, pr, ev_mk, sep, Ty.l, u_T, iso m h]; rfl
  rw [u_φ, lc_left]; refine scongr fun m hm => congrArg _ ?_
  --> m : ℕ;  hm : m < u_n  ⊢ (NB (u_b m)) (u_φ q) = uNh q m
  rw [u_φ, lc_right]; refine scongr fun n hn => congrArg _ ?_
  --> n : ℕ;  hn : n < u_n  ⊢ (NB (u_b m)) (u_b n) = uN0 m n
  simp only [NB, bs_eq, pot_eq (i1_w _)]
  --> ⊢ ∑ x ∈ range 3, nucZ x * ∫ (x_1 : Space), i1 (ax (nucP x)) x_1 * (ev (u_b m) x_1 * ev (u_b n) x_1) = uN0 m n
  simp only [g m hm, g n hn, i1, gto_coulomb (show 0 < u_za (u_z m) + u_za (u_z n) from add_pos (mpos _) (mpos _)), hermiteCoulomb_eq]; rfl
theorem two_eq (O : Orbu.Facts) (hM : 18 + uv = 2 * u_M) (P : CI.Vec)
    (r2 : ∀ p < 18 + uv, ∀ r < 18 + uv, ∀ q < 18 + uv, ∀ s < 18 + uv, CI.dot (18 + uv) (CI.ann r (CI.ann p P)) (CI.ann s (CI.ann q P)) = uG2 p r q s) :
    S4 (18 + uv) (fun p q r s => (if p % 2 = q % 2 ∧ r % 2 = s % 2 then cB (mul (u_φ (p / 2)) (u_φ (q / 2))) (mul (u_φ (r / 2)) (u_φ (s / 2))) else 0) *
      CI.dot (18 + uv) (CI.ann r (CI.ann p P)) (CI.ann s (CI.ann q P))) = utwo := by
    let f (p q r s) := (if p % 2 = q % 2 ∧ r % 2 = s % 2 then cB (mul (u_φ (p / 2)) (u_φ (q / 2))) (mul (u_φ (r / 2)) (u_φ (s / 2))) else 0) *
      CI.dot (18 + uv) (CI.ann r (CI.ann p P)) (CI.ann s (CI.ann q P))
    let w (p q r s : ℕ) : ℝ := if max r s ≤ max p q then (if max r s = max p q then 1 else 2) else 0
    have s1 (p q r s) : f r s p q = f p q r s := by
      simp only [f, and_comm (a := r % 2 = s % 2), cB_comm (mul (u_φ (r / 2)) _), CI.ann_ann p r, CI.ann_ann q s, map_neg, LinearMap.neg_apply, neg_neg]
    have s2 (p q r s) : f q p s r * w q p s r = f p q r s * w p q r s := by
      simp only [f, w, eq_comm (a := q % 2), eq_comm (a := s % 2), mul_comm' (u_φ (q / 2)), mul_comm' (u_φ (s / 2)), CI.dot_comm (CI.ann s _), max_comm]
    have a : S4 (18 + uv) (fun p q r s => f p q r s * w p q r s) = S4 (18 + uv) f := by
      have : S4 (18 + uv) (fun p q r s => f p q r s * w p q r s) = 2 * S4 (18 + uv) f - S4 (18 + uv) fun p q r s => f p q r s * w p q r s := by
        conv_lhs => rw [S4_23, S4_12, S4_34, S4_23]
        --> ⊢ (S4 (18 + uv) fun p q r s => f r s p q * w r s p q) = …
        simp only [S4, ← S2_mul, ← S2_sub]; refine S4c fun p _ q _ r _ s _ => ?_
        --> p : ℕ;  x✝³ : p < 18 + uv;  q : ℕ;  x✝² : q < 18 + uv;  r : ℕ;  x✝¹ : r < 18 + uv;  s : ℕ
        --> x✝ : s < 18 + uv  ⊢ f r s p q * w r s p q = 2 * f p q r s - f p q r s * w p q r s
        rw [s1]; simp only [w]; clear * -; generalize max r s = x; generalize max p q = y; /-> x y : ℕ  ⊢ (f p q r s * if y ≤ x then if y = x then 1 else 2 else 0) = 2 * f p q r s - f p q r s * if x ≤ y then if x = y then 1 else 2 else 0 -/ split_ifs <;> first | omega | ring
      linarith only [this]
    have b p (hp : p < 18 + uv) q (hq : q < 18 + uv) : upq p q = S2 (18 + uv) fun r s => f p q r s * w p q r s := by
      rw [upq]; split_ifs with h; swap; /-> h : ¬p % 2 = q % 2  ⊢ 0 = S2 (18 + uv) fun r s => f p q r s * w p q r s -/ simp [f, h, S2]
      --> h : p % 2 = q % 2
      --> ⊢ (∑ r ∈ range (18 + uv), ∑ s ∈ range (18 + uv), if r % 2 = s % 2 ∧ max r s ≤ max p q ∧ u_jcl (u_jid (p / 2) (q / 2)) = u_jcl (u_jid (r / 2) (s / 2)) then u_eri (p / 2) (q / 2) (r / 2) (s / 2) * uG2 p r q s * if max r s = max p q then 1 else 2 else 0) = …
      refine S2c fun r hr s hs => ?_
      --> r : ℕ;  hr : r < 18 + uv;  s : ℕ;  hs : s < 18 + uv  ⊢ (if … then … else 0) = f p q r s * w p q r s
      simp only [f, w, h, true_and, r2 p hp r hr q hq s hs]; rw [u_eri_eq O (by omega) (by omega) (by omega) (by omega), u_eri]
      by_cases x : r % 2 = s % 2 <;> by_cases y : max r s ≤ max p q <;> by_cases z : u_jcl (u_jid (p / 2) (q / 2)) = u_jcl (u_jid (r / 2) (s / 2)) <;>
        simp only [x, y, z, and_true, and_false, if_true, if_false, mul_zero, zero_mul]
    have c := quad_tri (n := 18 + uv) (A := upq) (fun p hp q hq => by rw [b p hp q hq, b q hq p hp, S2_sw]; exact S2c fun r _ s _ => s2 ..) fun _ => 1
    --> c : (quad (18 + uv) (fun i j => if i < j then 0 else if i = j then upq i j else 2 * upq i j) fun x => 1) = quad (18 + uv) upq fun x => 1
    simp only [quad, one_mul, mul_one] at c
    --> c : (∑ x ∈ range (18 + uv), ∑ x_1 ∈ range (18 + uv), if x < x_1 then 0 else if x = x_1 then upq x x_1 else 2 * upq x x_1) = ∑ x ∈ range (18 + uv), ∑ x_1 ∈ range (18 + uv), upq x x_1
    exact (c.trans ((S2c b).trans a)).symm
theorem uEnv_eq : uEnv = (((((Numerics.umn * (((((((30 : ℝ) / (2.735 : ℝ)) + ((25 : ℝ) / (5.286 : ℝ))) + ((30 : ℝ) / (2.551 : ℝ))) * Numerics.unn) + Numerics.uone) + (Numerics.utwo / (2 : ℝ)))) + (Numerics.unn * (((∑ r ∈ Finset.range (Numerics.u_M), (∑ s ∈ Finset.range (Numerics.u_M), (((Numerics.umu r) * (Numerics.uK r s)) * (Numerics.umu s)))) / ((2 : ℝ) * (206.768283 : ℝ))) + (∑ r ∈ Finset.range (Numerics.u_M), (∑ s ∈ Finset.range (Numerics.u_M), (((Numerics.umu r) * (Numerics.uN r s)) * (Numerics.umu s))))))) - Numerics.uem) / (Numerics.unn * Numerics.umn))) := rfl
theorem upper (O : Orbu.Facts) (F : Up.Facts) : particles.groundEnergy < upE := by
  obtain ⟨⟨iso, hM⟩, ⟨pos, lt⟩, _⟩ := F
  --> iso : ∀ m < u_n, u_ta (u_x m) = u_za (u_z m) ∧ u_ta (u_y m) = u_za (u_z m);  hM : 18 + uv = 2 * u_M
  --> right✝ : True;  pos : 0 < unn * umn;  lt : uEnv < upE
  rw [uEnv_eq] at lt
  --> lt : (umn * ((30 / 2.735 + 25 / 5.286 + 30 / 2.551) * unn + uone + utwo / 2) + unn * ((∑ r ∈ range u_M, ∑ s ∈ range u_M, umu r * uK r s * umu s) / (2 * 206.768283) + ∑ r ∈ range u_M, ∑ s ∈ range u_M, umu r * uN r s * umu s) - uem) / (unn * umn) < upE
  have sb : CI.SpinOrbitals (18 + uv) (· % 2) fun p => ev (u_φ (p / 2)) := hM ▸ CI.SpinOrbitals.interleave (φ := fun _ p => ev (u_φ p))
    fun _ _ => ⟨fun _ _ => ev_trial _, fun i hi j hj => (ov_eq ..).symm.trans (u_on O i hi j hj)⟩
  have me := (Cid.mem uv uU).resolve_right fun ⟨a, i, b, j, h, n⟩ => h (if_neg n)
  --> me : Cid.F0 + Cid.T uv uU ∈ CI.sector (18 + uv) (fun x => x % 2) 9 9
  have r := Cid.rdm uv uU; dsimp only at r
  generalize Cid.F0 + Cid.T uv uU = P at me r
  --> P : CI.Vec;  me : P ∈ CI.sector (18 + uv) (fun x => x % 2) 9 9
  --> r : ((CI.dot (18 + uv)) P) P = Cid.nn uv uU ∧ (∀ p < 18 + uv, ∀ q < 18 + uv, ((CI.dot (18 + uv)) ((CI.ann p) P)) ((CI.ann q) P) = Cid.G1 uv uU p q) ∧ ∀ p < 18 + uv, ∀ r < 18 + uv, ∀ q < 18 + uv, ∀ s < 18 + uv, ((CI.dot (18 + uv)) ((CI.ann r) ((CI.ann p) P))) ((CI.ann s) ((CI.ann q) P)) = Cid.G2 uv uU p r q s
  obtain ⟨r0, r1, r2⟩ := r
  --> r0 : ((CI.dot (18 + uv)) P) P = Cid.nn uv uU
  --> r1 : ∀ p < 18 + uv, ∀ q < 18 + uv, ((CI.dot (18 + uv)) ((CI.ann p) P)) ((CI.ann q) P) = Cid.G1 uv uU p q
  --> r2 : ∀ p < 18 + uv, ∀ r < 18 + uv, ∀ q < 18 + uv, ∀ s < 18 + uv, ((CI.dot (18 + uv)) ((CI.ann r) ((CI.ann p) P))) ((CI.ann s) ((CI.ann q) P)) = Cid.G2 uv uU p r q s
  rw [nn_eq] at r0; rw [G1_eq] at r1; rw [G2_eq] at r2
  --> r0 : ((CI.dot (18 + uv)) P) P = unn
  --> r1 : ∀ p < 18 + uv, ∀ q < 18 + uv, ((CI.dot (18 + uv)) ((CI.ann p) P)) ((CI.ann q) P) = uG1 p q
  --> r2 : ∀ p < 18 + uv, ∀ r < 18 + uv, ∀ q < 18 + uv, ∀ s < 18 + uv, … = uG2 p r q s
  have hK (p q) : gr (u_φ p) (u_φ q) = uK p q := gram gr (b := u_b) (c := u_b) (A := uK0) (fun _ _ => by simp only [u_b, gr_pr]; rfl) u_n u_n (u_C p) (u_C q)
  have hN := hN iso
  --> hN : ∀ (p q : ℕ), (NB (u_φ p)) (u_φ q) = uN p q
  refine upper19 (CI.trial_wave (N := 18) (up := 9) (v := P) sb) CI.pauli_wave (lc u_M umu u_φ) ?_
  have e0 := CI.overlap_wave (N := 18) sb rfl me me
  --> e0 : ∫ (x : Config 18), CI.wave 18 9 (18 + uv) (fun x => x % 2) (fun p => ev (u_φ (p / 2))) P x * CI.wave 18 9 (18 + uv) (fun x => x % 2) (fun p => ev (u_φ (p / 2))) P x = ((CI.dot (18 + uv)) P) P
  --> ⊢ (long)
  have e1 := CI.element_wave (elements_molecule 18 9 nuclei) sb rfl me me
  have e2 := CI.element_wave (elements_mean (N := 18) (V := fun x => ∑ i, vm (lc u_M umu u_φ) (x i)) (c := 0) (w := fun _ _ => 0)
    ⟨by simp, by simp, (vm_slow (lc u_M umu u_φ)).weight, by fun_prop⟩) sb rfl me me
  have mn : ov (lc u_M umu u_φ) (lc u_M umu u_φ) = umn := by rw [lc_left]; /-> ⊢ ∑ i ∈ range u_M, umu i * (ov (u_φ i)) (lc u_M umu u_φ) = umn -/ exact scongr fun p hp => by rw [(u_on O).co hp]
  rw [← form_self, e1]; simp only [sq]; rw [e0, e2, mn, lc_quad, lc_quad]; simp only [hK, hN, CI.element, r0]
  have fin {a b c d a' b' c' d' k E : ℝ} (h : umn * (a' * unn + b' + c' / 2) + k - d' < E) (_ : a = a') (_ : b = b') (_ : c = c') (_ : d = d') : umn * (a * unn + b + c / 2) + k - d < E := by
    rwa [‹a = a'›, ‹b = b'›, ‹c = c'›, ‹d = d'›]
  unfold quad; refine fin ((div_lt_iff₀ pos).1 lt) ?_ ?_ ?_ ?_ <;> clear fin lt e0 e1 e2
  --> ⊢ nuclearRepulsion nuclei = 30 / 2.735 + 25 / 5.286 + 30 / 2.551
  · simp only [nuc_eq', nuclearRepulsion, List.map, List.sum_cons, List.sum_nil, ax_dist']; norm_num [nucZ, nucP]
  --> ⊢ ∑ x ∈ range (18 + uv), ∑ x_1 ∈ range (18 + uv), (if x % 2 = x_1 % 2 then form₁ (fun y => -(List.map (fun n => n.1 / ‖y - n.2‖) nuclei).sum) (ev (u_φ (x / 2))) (ev (u_φ (x_1 / 2))) else 0) * ((CI.dot (18 + uv)) ((CI.ann x) P)) ((CI.ann x_1) P) = uone
  · refine scongr fun p hp => scongr fun q hq => congrArg₂ (fun a b => ite _ a 0 * b) ?_ (r1 p hp q hq)
    --> p : ℕ;  hp : p < 18 + uv;  q : ℕ;  hq : q < 18 + uv
    --> ⊢ form₁ … (ev (u_φ (p / 2))) (ev (u_φ (q / 2))) = uK (p / 2) (q / 2) / 2 - uN (p / 2) (q / 2)
    rw [← hK, ← hN, div_eq_inv_mul, gr, ← ((HI.mul ⟨by fun_prop, (kin_eq (Weight.const 1) (u_φ (p / 2)) (u_φ (q / 2))).symm⟩ 2⁻¹).sub (hNB (u_φ (p / 2)) (u_φ (q / 2)))).2, form₁]
    --> ⊢ ∫ (x : Space), ∑ k, pd (unit k) (ev (u_φ (p / 2))) x * pd (unit k) (ev (u_φ (q / 2))) x / 2 + -(List.map (fun n => n.1 / ‖x - n.2‖) nuclei).sum * (ev (u_φ (p / 2)) x * ev (u_φ (q / 2)) x) = ∫ (x : Space), (fun x => 2⁻¹ * (1 * ∑ k, dv k (u_φ (p / 2)) x * dv k (u_φ (q / 2)) x) - (List.map (fun n => n.1 / ‖x - n.2‖) nuclei).sum * (ev (u_φ (p / 2)) x * ev (u_φ (q / 2)) x)) x
    congr 1; funext x; simp only [← sum_div, dv]; /-> x : Space  ⊢ (∑ i, pd (unit i) (ev (u_φ (p / 2))) x * pd (unit i) (ev (u_φ (q / 2))) x) / 2 + … = 2⁻¹ * (1 * ∑ i, pd (unit i) (ev (u_φ (p / 2))) x * pd (unit i) (ev (u_φ (q / 2))) x) - … -/ ring
  --> ⊢ ∑ x ∈ range (18 + uv), ∑ x_1 ∈ range (18 + uv), ∑ x_2 ∈ range (18 + uv), ∑ x_3 ∈ range (18 + uv), (if x % 2 = x_1 % 2 ∧ x_2 % 2 = x_3 % 2 then ∫ (y : Space) (z : Space), (ev (u_φ (x / 2)) * ev (u_φ (x_1 / 2))) y * (ev (u_φ (x_2 / 2)) * ev (u_φ (x_3 / 2))) z / ‖y - z‖ else 0) * ((CI.dot (18 + uv)) ((CI.ann x_2) ((CI.ann x) P))) ((CI.ann x_3) ((CI.ann x_1) P)) = utwo
  · rw [← two_eq O hM P r2]; /-> ⊢ … = S4 (18 + uv) fun p q r s => (if p % 2 = q % 2 ∧ r % 2 = s % 2 then (cB ((mul (u_φ (p / 2))) (u_φ (q / 2)))) ((mul (u_φ (r / 2))) (u_φ (s / 2))) else 0) * ((CI.dot (18 + uv)) ((CI.ann r) ((CI.ann p) P))) ((CI.ann s) ((CI.ann q) P)) -/ simp only [S4, S2, cB_eq, ev_mul, Pi.mul_apply]
  · simp only [zero_mul, mul_zero, integral_zero, ite_self, sum_const_zero, zero_div, add_zero, zero_add]
    --> ⊢ ∑ x ∈ range (18 + uv), ∑ x_1 ∈ range (18 + uv), (if x % 2 = x_1 % 2 then ∫ (y : Space), vm (lc u_M umu u_φ) y * (ev (u_φ (x / 2)) y * ev (u_φ (x_1 / 2)) y) else 0) * ((CI.dot (18 + uv)) ((CI.ann x) P)) ((CI.ann x_1) P) = uem
    refine scongr fun p hp => scongr fun q hq => congrArg₂ (fun a b => ite _ a 0 * b) ?_ (r1 p hp q hq)
    --> p : ℕ;  hp : p < 18 + uv;  q : ℕ;  hq : q < 18 + uv
    --> ⊢ ∫ (y : Space), vm (lc u_M umu u_φ) y * (ev (u_φ (p / 2)) y * ev (u_φ (q / 2)) y) = uJ (p / 2) (q / 2)
    trans (mul.compr₂ (cB (mul (u_φ (p / 2)) (u_φ (q / 2))))) (lc u_M umu u_φ) (lc u_M umu u_φ)
    --> ⊢ … = ((mul.compr₂ (cB ((mul (u_φ (p / 2))) (u_φ (q / 2))))) (lc u_M umu u_φ)) (lc u_M umu u_φ)
    · simp only [LinearMap.compr₂_apply, cB_eq, vm, pot_eq (i1_w _), ← integral_mul_const]
      --> ⊢ ∫ (y : Space) (a : Space), i1 y a * (ev (lc u_M umu u_φ) a * ev (lc u_M umu u_φ) a) * … = ∫ (x : Space) (y : Space), ev ((mul (u_φ (p / 2))) (u_φ (q / 2))) x * ev ((mul (lc u_M umu u_φ)) (lc u_M umu u_φ)) y / ‖x - y‖
      congr 1; funext x; congr 1; funext y; rw [i1, norm_sub_rev, ev_mul, ev_mul]; /-> x y : Space  ⊢ 1 / ‖x - y‖ * (ev (lc u_M umu u_φ) y * ev (lc u_M umu u_φ) y) * (ev (u_φ (p / 2)) x * ev (u_φ (q / 2)) x) = ev (u_φ (p / 2)) x * ev (u_φ (q / 2)) x * (ev (lc u_M umu u_φ) y * ev (lc u_M umu u_φ) y) / ‖x - y‖ -/ ring
    --> ⊢ ((mul.compr₂ (cB ((mul (u_φ (p / 2))) (u_φ (q / 2))))) (lc u_M umu u_φ)) (lc u_M umu u_φ) = uJ (p / 2) (q / 2)
    · rw [lc_quad]; /-> ⊢ quad u_M (fun i j => (… (u_φ i)) (u_φ j)) umu = uJ (p / 2) (q / 2) -/ exact qcongr (fun r hr s hs => u_eri_eq O (by omega) (by omega) hr hs) _
end W
end
end

-- Module Main
def Main.Facts : Prop :=
  (((-(93.001 : ℝ)) ≤ (Numerics.«lowE»)) ∧ ((Numerics.«upE») ≤ (-(88.0073 : ℝ)))) ∧
  True
theorem Facts.Pool (h : _root_.Facts) : Pool.Facts :=
  ⟨h.1, h.2.1, h.2.2.1, h.2.2.2.1, h.2.2.2.2.1, h.2.2.2.2.2.1, trivial⟩
theorem Facts.Orbo (h : _root_.Facts) : Orbo.Facts :=
  ⟨h.2.2.2.2.2.2.1, h.2.2.2.2.2.2.2.1, h.2.2.2.2.2.2.2.2.1, h.2.2.2.2.2.2.2.2.2.1, h.2.2.2.2.2.2.2.2.2.2.1, h.2.2.2.2.2.2.2.2.2.2.2.1, h.2.2.2.2.2.2.2.2.2.2.2.2.1, trivial⟩
theorem Facts.Bb (h : _root_.Facts) : Bb.Facts :=
  ⟨h.2.2.2.2.2.2.2.2.2.2.2.2.2.1, h.2.2.2.2.2.2.2.2.2.2.2.2.2.2.1, trivial⟩
theorem Facts.Two (h : _root_.Facts) : Two.Facts := …  -- left out, as it's much like another proof
theorem Facts.Src (h : _root_.Facts) : Src.Facts :=
  ⟨h.2.2.2.2.2.2.2.2.2.2.2.2.2.2.2.2.2.2.2.2.2.2.2.2.2.2.1, h.2.2.2.2.2.2.2.2.2.2.2.2.2.2.2.2.2.2.2.2.2.2.2.2.2.2.2.1, h.2.2.2.2.2.2.2.2.2.2.2.2.2.2.2.2.2.2.2.2.2.2.2.2.2.2.2.2.1, h.2.2.2.2.2.2.2.2.2.2.2.2.2.2.2.2.2.2.2.2.2.2.2.2.2.2.2.2.2.1, h.2.2.2.2.2.2.2.2.2.2.2.2.2.2.2.2.2.2.2.2.2.2.2.2.2.2.2.2.2.2.1, h.2.2.2.2.2.2.2.2.2.2.2.2.2.2.2.2.2.2.2.2.2.2.2.2.2.2.2.2.2.2.2.1, h.2.2.2.2.2.2.2.2.2.2.2.2.2.2.2.2.2.2.2.2.2.2.2.2.2.2.2.2.2.2.2.2.1, trivial⟩
theorem Facts.Tree (h : _root_.Facts) : Tree.Facts := …  -- left out, as it's much like another proof
theorem Facts.Onb (h : _root_.Facts) : Onb.Facts :=
  ⟨h.2.2.2.2.2.2.2.2.2.2.2.2.2.2.2.2.2.2.2.2.2.2.2.2.2.2.2.2.2.2.2.2.2.2.2.2.2.2.2.2.1, h.2.2.2.2.2.2.2.2.2.2.2.2.2.2.2.2.2.2.2.2.2.2.2.2.2.2.2.2.2.2.2.2.2.2.2.2.2.2.2.2.2.1, h.2.2.2.2.2.2.2.2.2.2.2.2.2.2.2.2.2.2.2.2.2.2.2.2.2.2.2.2.2.2.2.2.2.2.2.2.2.2.2.2.2.2.1, h.2.2.2.2.2.2.2.2.2.2.2.2.2.2.2.2.2.2.2.2.2.2.2.2.2.2.2.2.2.2.2.2.2.2.2.2.2.2.2.2.2.2.2.1, h.2.2.2.2.2.2.2.2.2.2.2.2.2.2.2.2.2.2.2.2.2.2.2.2.2.2.2.2.2.2.2.2.2.2.2.2.2.2.2.2.2.2.2.2.1, h.2.2.2.2.2.2.2.2.2.2.2.2.2.2.2.2.2.2.2.2.2.2.2.2.2.2.2.2.2.2.2.2.2.2.2.2.2.2.2.2.2.2.2.2.2.1, h.2.2.2.2.2.2.2.2.2.2.2.2.2.2.2.2.2.2.2.2.2.2.2.2.2.2.2.2.2.2.2.2.2.2.2.2.2.2.2.2.2.2.2.2.2.2.1, trivial⟩
theorem Facts.Cls (h : _root_.Facts) : Cls.Facts := …  -- left out, as it's much like another proof
theorem Facts.Cor (h : _root_.Facts) : Cor.Facts := …  -- left out, as it's much like another proof
theorem Facts.Low (h : _root_.Facts) : Low.Facts :=
  ⟨h.2.2.2.2.2.2.2.2.2.2.2.2.2.2.2.2.2.2.2.2.2.2.2.2.2.2.2.2.2.2.2.2.2.2.2.2.2.2.2.2.2.2.2.2.2.2.2.2.2.2.2.2.2.2.2.2.2.2.1, h.2.2.2.2.2.2.2.2.2.2.2.2.2.2.2.2.2.2.2.2.2.2.2.2.2.2.2.2.2.2.2.2.2.2.2.2.2.2.2.2.2.2.2.2.2.2.2.2.2.2.2.2.2.2.2.2.2.2.2.1, h.2.2.2.2.2.2.2.2.2.2.2.2.2.2.2.2.2.2.2.2.2.2.2.2.2.2.2.2.2.2.2.2.2.2.2.2.2.2.2.2.2.2.2.2.2.2.2.2.2.2.2.2.2.2.2.2.2.2.2.2.1, h.2.2.2.2.2.2.2.2.2.2.2.2.2.2.2.2.2.2.2.2.2.2.2.2.2.2.2.2.2.2.2.2.2.2.2.2.2.2.2.2.2.2.2.2.2.2.2.2.2.2.2.2.2.2.2.2.2.2.2.2.2.1, h.2.2.2.2.2.2.2.2.2.2.2.2.2.2.2.2.2.2.2.2.2.2.2.2.2.2.2.2.2.2.2.2.2.2.2.2.2.2.2.2.2.2.2.2.2.2.2.2.2.2.2.2.2.2.2.2.2.2.2.2.2.2.1, trivial⟩
theorem Facts.Orbu (h : _root_.Facts) : Orbu.Facts :=
  ⟨h.2.2.2.2.2.2.2.2.2.2.2.2.2.2.2.2.2.2.2.2.2.2.2.2.2.2.2.2.2.2.2.2.2.2.2.2.2.2.2.2.2.2.2.2.2.2.2.2.2.2.2.2.2.2.2.2.2.2.2.2.2.2.2.1, h.2.2.2.2.2.2.2.2.2.2.2.2.2.2.2.2.2.2.2.2.2.2.2.2.2.2.2.2.2.2.2.2.2.2.2.2.2.2.2.2.2.2.2.2.2.2.2.2.2.2.2.2.2.2.2.2.2.2.2.2.2.2.2.2.1, h.2.2.2.2.2.2.2.2.2.2.2.2.2.2.2.2.2.2.2.2.2.2.2.2.2.2.2.2.2.2.2.2.2.2.2.2.2.2.2.2.2.2.2.2.2.2.2.2.2.2.2.2.2.2.2.2.2.2.2.2.2.2.2.2.2.1, h.2.2.2.2.2.2.2.2.2.2.2.2.2.2.2.2.2.2.2.2.2.2.2.2.2.2.2.2.2.2.2.2.2.2.2.2.2.2.2.2.2.2.2.2.2.2.2.2.2.2.2.2.2.2.2.2.2.2.2.2.2.2.2.2.2.2.1, h.2.2.2.2.2.2.2.2.2.2.2.2.2.2.2.2.2.2.2.2.2.2.2.2.2.2.2.2.2.2.2.2.2.2.2.2.2.2.2.2.2.2.2.2.2.2.2.2.2.2.2.2.2.2.2.2.2.2.2.2.2.2.2.2.2.2.2.1, h.2.2.2.2.2.2.2.2.2.2.2.2.2.2.2.2.2.2.2.2.2.2.2.2.2.2.2.2.2.2.2.2.2.2.2.2.2.2.2.2.2.2.2.2.2.2.2.2.2.2.2.2.2.2.2.2.2.2.2.2.2.2.2.2.2.2.2.2.1, h.2.2.2.2.2.2.2.2.2.2.2.2.2.2.2.2.2.2.2.2.2.2.2.2.2.2.2.2.2.2.2.2.2.2.2.2.2.2.2.2.2.2.2.2.2.2.2.2.2.2.2.2.2.2.2.2.2.2.2.2.2.2.2.2.2.2.2.2.2.1, h.2.2.2.2.2.2.2.2.2.2.2.2.2.2.2.2.2.2.2.2.2.2.2.2.2.2.2.2.2.2.2.2.2.2.2.2.2.2.2.2.2.2.2.2.2.2.2.2.2.2.2.2.2.2.2.2.2.2.2.2.2.2.2.2.2.2.2.2.2.2.1, trivial⟩
theorem Facts.Up (h : _root_.Facts) : Up.Facts :=
  ⟨h.2.2.2.2.2.2.2.2.2.2.2.2.2.2.2.2.2.2.2.2.2.2.2.2.2.2.2.2.2.2.2.2.2.2.2.2.2.2.2.2.2.2.2.2.2.2.2.2.2.2.2.2.2.2.2.2.2.2.2.2.2.2.2.2.2.2.2.2.2.2.2.1, h.2.2.2.2.2.2.2.2.2.2.2.2.2.2.2.2.2.2.2.2.2.2.2.2.2.2.2.2.2.2.2.2.2.2.2.2.2.2.2.2.2.2.2.2.2.2.2.2.2.2.2.2.2.2.2.2.2.2.2.2.2.2.2.2.2.2.2.2.2.2.2.2.1, trivial⟩
theorem Facts.Main (h : _root_.Facts) : Main.Facts :=
  ⟨h.2.2.2.2.2.2.2.2.2.2.2.2.2.2.2.2.2.2.2.2.2.2.2.2.2.2.2.2.2.2.2.2.2.2.2.2.2.2.2.2.2.2.2.2.2.2.2.2.2.2.2.2.2.2.2.2.2.2.2.2.2.2.2.2.2.2.2.2.2.2.2.2.2.1, trivial⟩
section
theorem main : Facts → Claim (-93.001) ∧ ¬Claim (-88.0073) := fun h =>
  ⟨le_trans h.Main.1.1 (W.lower ⟨h.Pool, h.Orbo, h.Two, h.Bb, h.Src, h.Tree, h.Onb⟩ h.Cls h.Cor h.Low),
    not_le.2 (lt_of_lt_of_le (W.upper h.Orbu h.Up) h.Main.1.2)⟩
end
```
